# Free energy of a classical Heisenberg antiferromagnet on the kagome lattice: bounds proved in Lean

## Problem

Each site of the kagome lattice carries a unit vector s in R³, and the energy E is the sum of s(x)·s(y) over the pairs of nearest neighbours. Let Z(L) be the mean of exp(−2E) over independent, uniformly distributed unit vectors on a torus of L by L cells, which has 3L² sites. The number is the limit of log Z(L) / (3L²).

## Result

The exact value is between 0.81695005215265234056644739842901068328533011314070277656491710900132038770790 and 0.81695005215265234056644739842901068328533011314070277656491710900132038792523. The gap is 2.7e-73 of its size.

## The claim in Lean 4

```lean
import Mathlib

namespace Problem

noncomputable section

open MeasureTheory

abbrev Spin := Metric.sphere (0 : EuclideanSpace ℝ (Fin 3)) 1

/-- Each cell of the torus has three sites. -/
abbrev Site (L : ℕ) := (ZMod L × ZMod L) × Fin 3

def dot (s t : Spin) : ℝ := ∑ i : Fin 3, s.val i * t.val i

def triangle (a b c : Spin) : ℝ := dot a b + dot b c + dot c a

def energy (L : ℕ) [NeZero L] (s : Site L → Spin) : ℝ :=
  ∑ x : ZMod L × ZMod L, (triangle (s (x, 0)) (s (x, 1)) (s (x, 2))
    + triangle (s (x, 0)) (s (x + (1, 0), 1)) (s (x + (0, 1), 2)))

/-- Surface area on the unit sphere. -/
def area : Measure Spin := volume.toSphere

def partition (L : ℕ) [NeZero L] : ℝ :=
  ⨍ s : Site L → Spin, Real.exp (-2 * energy L s) ∂Measure.pi fun _ => area

end

end Problem

noncomputable def value : ℝ :=
  Filter.limsup (fun L : ℕ => Real.log (Problem.partition (L + 1)) / (3 * ((L : ℝ) + 1) ^ 2))
    Filter.atTop

def Lower (b : ℝ) : Prop := b ≤ value

def Upper (b : ℝ) : Prop := value ≤ b
```

## Numerical facts for the lower bound

These assertions were checked in ball arithmetic. The proof assumes them, as the proposition `Facts` about exact real numbers, with their definitions in the namespace `Numerics`. A body of `...` stands for an array in the certificate.

```python
bits = 320

# The partition function per triangle, over e^3.
kap = 0.1695555085383037627168760151024847696777811802116818985981791516826545230085042500481

# About the operator norm of the discarded part, and the rounding error of C M C.
tail = 3.5e-13
noise = 3.88e-40

lowerbound = 0.81695005215265234056644739842901068328533011314070277656491710900132038770790
upperbound = 0.81695005215265234056644739842901068328533011314070277656491710900132038792523

# ---- The 3j and 6j symbols. The states of spin j are k = 0, ..., 2 j.

@table(480, 240)
def bino(n: Nat, k: Nat) -> Real:
    return choose(n, k)

@table(480)
def fac(n: Nat) -> Real:
    return factorial(n)

@table(32, 64)
def sb(j: Nat, k: Nat) -> Real:
    return sqrt(bino(2 * j, k))

def dim(j: Nat) -> Real:
    return 2 * real(j) + 1

# Zero if the three spins satisfy the triangle inequalities.
def skew(a: Nat, b: Nat, c: Nat) -> Nat:
    return a - (b + c) + (b - (a + c)) + (c - (a + b))

# The coefficient of u^x v^y in (u - v)^c (u - 1)^b (v - 1)^a.
def trip(a: Nat, b: Nat, c: Nat, x: Nat, y: Nat) -> Real:
    return sum((-1) ** (i + c + (x - i + b) + (y - (c - i) + a)) * bino(c, i) * bino(b, x - i) * bino(a, y - (c - i))
               if i <= x and c - i <= y else 0 for i in range(c + 1))

def theta(a: Nat, b: Nat, c: Nat) -> Real:
    return sqrt(fac(a + b + c + 1) * fac(a) * fac(b) * fac(c) / (fac(b + c) * fac(a + c) * fac(a + b)))

def t3(a: Nat, b: Nat, c: Nat, x: Nat, y: Nat, z: Nat) -> Real:
    return (trip(b + c - a, a + c - b, a + b - c, x, y) / (theta(b + c - a, a + c - b, a + b - c) * sb(a, x) * sb(b, y) * sb(c, z))
            if skew(a, b, c) == 0 and x + y + z == a + b + c and x <= 2 * a and y <= 2 * b and z <= 2 * c else 0)

@table(31, 31, 31, 76)
def t3first(a: Nat, b: Nat, c: Nat, y: Nat) -> Real:
    return t3(a, b, c, 0, y, a + b + c - y)

@table(31, 16, 16, 31, 31)
def t3last(a: Nat, b: Nat, c: Nat, y: Nat, z: Nat) -> Real:
    return t3(a, b, c, a + b + c - (y + z), y, z)

def six(k: Nat, l: Nat, m: Nat, p: Nat, r: Nat, q: Nat) -> Real:
    return sum(t3first(k, l, m, l + k + r - (q + i)) * t3last(l, p, r, p + q - k, i) * ((-1) ** i * t3last(m, r, q, 2 * r - i, 0))
               for i in range(2 * r + 1)) / ((-1) ** (p + q - k) * t3last(k, p, q, k + p - q, 2 * q))

# ---- The weight of a triangle, which is w3 times t3 in the basis of spherical harmonics.

# The eigenvalue of the kernel (x . y)^p on the harmonics of degree l.
@table(240, 120)
def fh(p: Nat, l: Nat) -> Real:
    return bino((p + l) // 2, l) * real(2) ** l / (real(p + l + 1) * bino(p + l, l)) if (p + l) % 2 == 0 else 0

@table(120)
def tay(n: Nat) -> Real:
    return (-1) ** n / fac(n) / kap

@table(120, 120, 240)
def pair(a: Nat, b: Nat, s: Nat) -> Real:
    return (sum(fh(a + 2 * i, a) * fh(s - (a + 2 * i), b) * bino(s, a + 2 * i) for i in range((s + 2 - (a + b)) // 2))
            if (a + b + s) % 2 == 0 else 0)

@table(120, 240)
def third(c: Nat, s: Nat) -> Real:
    return sum(tay(n) * dim(n) * fh(2 * n - s, c) * bino(2 * n, s) for n in range(120))

@table(120)
def ynorm(l: Nat) -> Real:
    return sqrt(fh(l, l) * real(2) ** l)

def gaunt0(e: Nat, a: Nat, b: Nat, c: Nat) -> Real:
    return fh(a + b, c) * real(2) ** e * (-2) ** (e + (a - e) + (c - (a - e))) * bino(c, a - e) / bino(a + b, a)

# The mean of a product of three harmonics is this times t3, unless the degrees make it vanish.
def gaunt(a: Nat, b: Nat, c: Nat) -> Real:
    return gaunt0((a + b - c) // 2, a, b, c) * theta(b + c - a, a + c - b, a + b - c) / (ynorm(a) * ynorm(b) * ynorm(c))

@table(120, 120, 120)
def w3low(a: Nat, b: Nat, c: Nat) -> Real:
    return (sum(pair(a, b, a + b + 2 * i) * third(c, a + b + 2 * i) for i in range(120 - (a + b + c) // 2)) * gaunt(a, b, c)
            if skew(a, b, c) + (a + b + c) % 2 == 0 else 0)

def w3(a: Nat, b: Nat, c: Nat) -> Real:
    return w3low(a, b, c) if a < 120 and b < 120 and c < 120 else 0

@table(240, 240)
def w2(a: Nat, c: Nat) -> Real:
    return sum(w3(a, b, c) * w3(a, b, c) for b in range(240)) / dim(a)

@table(240)
def w1(a: Nat) -> Real:
    return sum(w2(a, c) for c in range(240))

wsq = sum(dim(a) * w1(a) for a in range(240))

# ---- The chevron transfer matrices of circumference four, with degrees up to 10. Harmonic (l, k) has index l * l + k.
# Matrix t has the leading vector xD(2 t), and xD(2 t + 1) is an intermediate result. Matrix 1 is twisted by the parity.

def lev(a: Nat) -> Nat: ...
def xD(k: Nat, a: Nat, b: Nat, c: Nat, d: Nat) -> Real: ...

assert all(lev(a) * lev(a) <= a and a < (lev(a) + 1) * (lev(a) + 1) for a in range(121))

# The magnetic number, plus 10.
@table(121)
def mag(a: Nat) -> Nat:
    return a - lev(a) * lev(a) + 10 - lev(a)

@table(121, 121, 121)
def wt(a: Nat, b: Nat, c: Nat) -> Real:
    return (w3(lev(a), lev(b), lev(c)) * t3(lev(a), lev(b), lev(c), a - lev(a) * lev(a), b - lev(b) * lev(b), c - lev(c) * lev(c))
            if mag(a) + mag(b) + mag(c) == 30 else 0)

wsq0 = sum(wt(a, b, c) * wt(a, b, c) for a in range(121) for b in range(121) for c in range(121))

assert show(wsq) <= 2.56 and show(wsq - wsq0) <= 9e-12

@table(121, 121)
def gw(s: Nat, t: Nat) -> Real:
    return sum(wt(s, a, b) * wt(t, a, b) for a in range(121) for b in range(121)) if mag(s) == mag(t) else 0

def twist(t: Nat, a: Nat) -> Real:
    return (-1) ** (t * lev(a))

def growth(t: Nat) -> Real:
    return 1.0011086 if t == 0 else 0.9988918

@table(4, 16, 16, 16, 16)
def yD(k: Nat, a: Nat, b: Nat, c: Nat, d: Nat) -> Real:
    return xD(k + 1, c, a, d, b) if k % 2 == 0 else growth(k // 2) * (twist(k // 2, a) * xD(k - 1, c, d, a, b))

@table(16, 16, 121, 121)
def d1(i: Nat, j: Nat, a: Nat, b: Nat) -> Real:
    return sum(wt(i, a, s) * wt(j, b, s) for s in range(121)) if mag(i) + mag(a) == mag(j) + mag(b) else 0

@table(16, 16, 16, 16)
def d2(i: Nat, j: Nat, k: Nat, l: Nat) -> Real:
    return (sum(d1(i, j, a, b) * d1(k, l, a, b) if mag(i) + mag(a) == mag(j) + mag(b) else 0 for a in range(121) for b in range(121))
            if mag(i) + mag(l) == mag(j) + mag(k) else 0)

dsq = sum(gw(s, t) * gw(s, t) for s in range(121) for t in range(121))

assert show(dsq) <= 2.03
assert show(dsq - sum(d2(i, j, i, j) for i in range(16) for j in range(16))) <= 0.001
assert show(sum(d2(i, j, k, l) * d2(i, j, k, l) for i in range(16) for j in range(16) for k in range(16) for l in range(16))) <= 1.2521

def form2(k: Nat) -> Real:
    return sum(xD(k, a, b, c, d) * sum(d2(a, b, i, j) * xD(k, i, j, c, d) for i in range(16) for j in range(16))
               for a in range(16) for b in range(16) for c in range(16) for d in range(16))

def form1(k: Nat) -> Real:
    return sum(yD(k, a, b, c, d) * sum(d1(a, b, i, j) * xD(k, i, j, c, d) for i in range(16) for j in range(16))
               for a in range(16) for b in range(16) for c in range(16) for d in range(16))

def form0(k: Nat) -> Real:
    return sum(yD(k, a, b, c, d) * yD(k, a, b, c, d) for a in range(16) for b in range(16) for c in range(16) for d in range(16))

def xdot(k: Nat) -> Real:
    return sum(xD(k, a, b, c, d) * xD(k, a, b, c, d) for a in range(16) for b in range(16) for c in range(16) for d in range(16))

assert all(show(form2(k) - 2 * form1(k) + form0(k)) <= 1.2e-10 + 6e-10 * (k % 2) and show(xdot(k)) <= 1.03 for k in range(4))
assert all(0.9999 <= xdot(2 * t) and xdot(2 * t) <= 1 for t in range(2))
assert all(0.9729 <= sum(twist(t, c) * twist(t, a) * xD(2 * t, d, c, b, a) * xD(2 * t, a, b, c, d)
                         for a in range(16) for b in range(16) for c in range(16) for d in range(16)) for t in range(2))

# ---- Rounding. The proof doesn't rely on what the searches return.

@table(64)
def two(n: Nat) -> Nat:
    return 2 ** n

# About 2^(n / 16 - 512).
@table(16384)
def level(n: Nat) -> Real:
    return real(16 + n % 16) * real(2) ** (n // 16) / real(2) ** 516

def climb(x: Real, n: Nat, b: Nat) -> Nat:
    return n if b == 0 else climb(x, n + two(b - 1) if level(n + two(b - 1) - 1) < x else n, b - 1)

def lg(x: Real) -> Nat:
    return climb(x * 1.000001, 0, 14)

one = lg(1) - 1

# The sum of n and the bits from a to a + b - 1 of x.
def whole(x: Real, n: Nat, a: Nat, b: Nat) -> Nat:
    return n if b == 0 else whole(x, n if x < real(n + two(a + b - 1)) else n + two(a + b - 1), a, b - 1)

def above(x: Real) -> Real:
    u = level(lg(x) // 16 * 16 - 160)
    y = u * (whole(x / u * 1.000001, 0, 0, 11) + 1)
    return y if x <= y else x

def lane0(x: Nat) -> Nat:
    return x % 65536

def lane1(x: Nat) -> Nat:
    return x % 4294967296 // 65536

def lane2(x: Nat) -> Nat:
    return x // 4294967296 % 65536

def lane3(x: Nat) -> Nat:
    return x // 281474976710656

def lanes(a: Nat, b: Nat, c: Nat, d: Nat) -> Nat:
    return a + 65536 * (b + 65536 * (c + 65536 * d))

# ---- The solution (C, M) of the corner transfer matrix equations.
# Sector a has cnt(a) multiplets of spin a // 2 and parity a % 2. C is cc times the metric, and M is G^-1 xx G^-1 times t3.

def cnt(a: Nat) -> Nat: ...
def sec(p: Nat) -> Nat: ...
def gD(k: Nat, p: Nat) -> Real: ...
def minus(p: Nat) -> Nat: ...
def probeD(v: Nat, p: Nat) -> Nat: ...
def nearD(g: Nat, i: Nat, p: Nat) -> Nat: ...

@table(33)
def off(a: Nat) -> Nat:
    return sum(cnt(b) for b in range(a))

nv = off(32)

def gg(p: Nat) -> Real:
    return sum(gD(k, p) for k in range(6))

# The power e - 5 of |cc|.
@table(12, nv)
def cp(e: Nat, p: Nat) -> Real:
    return (gg(p) ** 2) ** (e - 5) / (gg(p) ** 2) ** (5 - e)

@table(nv)
def cc(p: Nat) -> Real:
    return (-1) ** minus(p) * gg(p) ** 2

assert (0 < nv and sec(0) == 0 and gg(0) == 1 and minus(0) == 0 and nv < 65536
        and all(sec(off(a) + i) == a for a in range(32) for i in range(cnt(a)))
        and all(sec(p) < 32 and 0 < gg(p) and gg(p) <= 1 for p in range(nv)))

# Zero if degree l couples sectors a and b. Those degrees are deg(a, b, i) for i < nl(a, b).
def bad(l: Nat, a: Nat, b: Nat) -> Nat:
    return skew(l, a // 2, b // 2) + (l + a + b) % 2

def deg(a: Nat, b: Nat, i: Nat) -> Nat:
    return a // 2 - b // 2 + (b // 2 - a // 2) + (a // 2 + b // 2 + a + b) % 2 + 2 * i

def nl(a: Nat, b: Nat) -> Nat:
    return (a // 2 + b // 2 + 2 - deg(a, b, 0)) // 2

# The rows (m, r) of each sector are numbered by decreasing |cc(r)|.
@table(nv)
def lc(p: Nat) -> Nat:
    return lg(cp(4, p)) - one

@table(nv)
def rank(p: Nat) -> Nat:
    return sum(1 if lc(r) * nv + r < lc(p) * nv + p else 0 for r in range(nv))

@table(nv)
def ranked(i: Nat) -> Nat:
    return sum(r if rank(r) == i else 0 for r in range(nv))

@table(32 * nv + 1)
def rowstart(i: Nat) -> Nat:
    return 0 if i == 0 else rowstart(i - 1) + nl(sec(ranked((i - 1) % nv)), (i - 1) // nv)

# How many of the rows of sector g have an r of rank below i.
def rows(g: Nat, i: Nat) -> Nat:
    return rowstart(g * nv + i) - rowstart(g * nv)

def findrow(w: Nat, i: Nat, n: Nat) -> Nat:
    return i if n < 2 else findrow(w, i + n // 2, n - n // 2) if rowstart(i + n // 2) <= w else findrow(w, i, n // 2)

def flip(r: Nat) -> Nat:
    return (minus(r) + sec(r) + sec(r) // 2) % 2

def tag(m: Nat, r: Nat) -> Nat:
    return m + 32 * (sec(r) // 2) + 512 * flip(r) + 1024 * rank(r)

@table(32 * 65536)
def rowtag(i: Nat) -> Nat:
    g = i // 65536
    w = rowstart(g * nv) + i % 65536
    j = findrow(w, g * nv, nv)
    return tag(deg(sec(ranked(j % nv)), g, w - rowstart(j)), ranked(j % nv))

# ---- The decoder. The proof knows nothing about what it returns but what is asserted below.
# An entry is a column q and one of its rows (k, p) with rank(p) <= rank(q). See work/quantise.py and work/encode.py.

def costD(j: Nat, q: Nat) -> Nat: ...
def pivotD(j: Nat, g: Nat, i: Nat, p: Nat) -> Nat: ...
def limitD(b: Nat, t: Nat, i: Nat) -> Nat: ...
def featureD(f: Nat, p: Nat) -> Real: ...
def layerD(side: Nat, f: Nat, j: Nat) -> Real: ...
def thresholdD(i: Nat) -> Nat: ...
def frequencyD(i: Nat) -> Nat: ...
def streamD(i: Nat) -> Nat: ...

@table(32, nv)
def owned(b: Nat, q: Nat) -> Nat:
    return sum(1 if rank(off(b) + i) <= rank(q) else 0 for i in range(cnt(b)))

# Run 16 (b nv + q) + t has the entries of column q with p in sector b and k = deg(sec(q), b, t), apart from the final zeros.
def runlength(b: Nat, q: Nat, t: Nat) -> Nat:
    return min(owned(b, q), 4 * limitD(b, t, q // 16)) if t < nl(sec(q), b) else 0

@table(512 * nv + 1)
def run(s: Nat) -> Nat:
    return 1 if s == 0 else run(s - 1) + runlength((s - 1) // 16 // nv, (s - 1) // 16 % nv, (s - 1) % 16)

ne = run(512 * nv)

def findrun(e: Nat, s: Nat, n: Nat) -> Nat:
    return s if n < 2 else findrun(e, s + n // 2, n - n // 2) if run(s + n // 2) <= e else findrun(e, s, n // 2)

@table(ne // 16 + 2)
def nearrun(i: Nat) -> Nat:
    return findrun(16 * i, 0, 512 * nv)

# The k, p and q of an entry.
def locate(e: Nat) -> Nat:
    s = findrun(e, nearrun(e // 16), nearrun(e // 16 + 1) + 1 - nearrun(e // 16))
    b = s // 16 // nv
    q = s // 16 % nv
    return lanes(deg(sec(q), b, s % 16), off(b) + (e - run(s)), q, 0)

ltail = lg(1 / tail) - one
lnoise = lg(1 / noise ** 2) - one

# Costs are logarithms. This is the logarithm of a sum.
def plus(a: Nat, b: Nat) -> Nat:
    d = 72 + min(a, b) - max(a, b)
    return max(a, b) + d * d // 324

@table(nv)
def costs(q: Nat) -> Nat:
    return lanes(lc(q), costD(0, q), costD(1, q) - ltail, costD(2, q))

# The cost of a squared residual, from the costs of its two multiplets.
def cost(x: Nat, y: Nat) -> Nat:
    return plus(plus(lane1(x), lane1(y)), plus(lane2(x) + lane0(y), lane0(x) + lane2(y)))

def other(x: Nat) -> Nat:
    return ranked(rowtag(x // 65536) // 1024)

def nearcost(k: Nat, p: Nat, q: Nat) -> Nat:
    return 1024 + costD(5, q) - plus(1024, 1120 + ltail - lc(q) - 32 * nearD(sec(q), k // 2, p))

def sensitivity(k: Nat, p: Nat, q: Nat) -> Nat:
    return plus(cost(costs(p), costs(q)), plus(nearcost(k, p, q), nearcost(k, q, p)))

# The number of bits of an entry after the point.
def point(k: Nat, p: Nat, q: Nat) -> Nat:
    pivot = max(pivotD(0, sec(q), k // 2, p) + costD(3, q), pivotD(1, sec(q), k // 2, p) + costD(4, q)) - one
    return (max(sensitivity(k, p, q), pivot) + lnoise + 16 - one - lc(p) - lc(q)) // 32

def neuron(p: Nat, i: Nat) -> Nat:
    return whole(12288.50001 + sum(featureD(f, p) * layerD(i // 128 % 2, f, i % 128) for f in range(16)), 0, 0, 16)

@table(64 * nv)
def hidden(i: Nat) -> Nat:
    return sum(neuron(i // 64, 4 * i + j) * two(16 * j) for j in range(4))

# The point of an entry, and a guess of its length by a network with one hidden layer.
@table(ne)
def prior(e: Nat) -> Nat:
    x = locate(e)
    k = lane0(x)
    p = lane1(x)
    q = lane2(x)
    b = point(k, p, q)
    def four(j: Nat) -> Nat:
        y = hidden(64 * q + j) + hidden(64 * p + 32 + j) + thresholdD(32 * k + j)
        return lane0(y) - 32768 + (lane1(y) - 32768) + (lane2(y) - 32768) + (lane3(y) - 32768)
    def layer(n: Nat) -> Nat:
        return sum(four(n + j) + four(n + j + 8) for j in range(8))
    return b + 256 * min(624, (layer(0) + 128 * (b + 16) + 4 * (lc(p) + lc(q)) - layer(16) - 4 * lnoise) // 32)

# The symbols are in a range asymmetric numeral system. A symbol is twice the length of an entry, plus its second bit.
@table(327680)
def cumulative(i: Nat) -> Nat:
    return sum(frequencyD(i // 512 * 512 + s) for s in range(i % 512))

def findsymbol(x: Nat, i: Nat, n: Nat) -> Nat:
    return i if n < 2 else findsymbol(x, i + n // 2 if cumulative(i + n // 2) <= x else i, n // 2)

@table(131072)
def missing(x: Nat) -> Nat:
    return sum(1 if x < two(i + 1) else 0 for i in range(16))

def peek(i: Nat, n: Nat) -> Nat:
    return 0 if n == 0 else (65536 * streamD(i // 16) + streamD(i // 16 + 1)) * two(i % 16) % 4294967296 * two(n) // 4294967296

# The symbol of an entry, the position in the stream of its sign and other bits, a moving average of the errors of the guesses,
# and the state of the coder.
def advance(e: Nat, last: Nat) -> Nat:
    x = 2097152 + last // 8796093022208
    trend = last // 137438953472 % 64
    guess = prior(e) // 256
    c = (guess + trend // 4) * 512
    i = c if x % 65536 < frequencyD(c) else findsymbol(x % 65536, c, 512)
    y = x // 65536 * frequencyD(i) + x % 65536 - cumulative(i)
    n = missing(y // 32)
    position = last // 512 % 268435456 + (0 if last % 512 == 0 else last % 512 // 2 - 2 + 1)
    miss = min(3, 64 - guess) if i == c else min(16, 67 + 2 * (i - c) - guess)
    return 8796093022208 * (y * two(n) % 2097152 + peek(position, n)) + 137438953472 * ((4 * trend + 3 * miss + 2) // 5) + 512 * (position + n) + i % 512

@table(ne)
def decoded(e: Nat) -> Nat:
    return 8796093022208 * (65536 * peek(0, 5) + peek(5, 16)) + 512 * 21 if e == 0 else advance(e, decoded(e - 1))

# An entry is split into words of 16 bits. A group is a sign, plus twice the number of hexadecimal places.
def group(w: Nat) -> Nat:
    return w // 65536 % 256

def degree(w: Nat) -> Nat:
    return w // 16777216 % 32

def padding(e: Nat) -> Nat:
    return prior(e) % 256 + 16 - decoded(e) % 512 // 2

def pieces(e: Nat) -> Nat:
    return 0 if decoded(e) % 512 == 0 else (padding(e) % 4 + decoded(e) % 512 // 2 + 15) // 16

def piece(e: Nat, u: Nat) -> Nat:
    position = decoded(e) // 512 % 268435456
    end = 16 * u + 16 - padding(e) % 4
    a = max(2, end - 16)
    b = min(decoded(e) % 512 // 2, end)
    m = peek(position + a - 1, b - a) * two(end - b) + ((2 + decoded(e) % 2) * two(end - 2) if u == 0 else 0)
    return m + 65536 * peek(position, 1) + 131072 * (padding(e) // 4 + 4 * u)

# The first run that has q and r, and their place in it.
def spot(q: Nat, r: Nat) -> Nat:
    return 65536 * (sec(r) * nv + q) + r - off(sec(r)) if rank(r) < rank(q) else 65536 * (sec(q) * nv + r) + q - off(sec(q))

# Entry 0 stands for the zeros that aren't stored.
def entry(x: Nat, t: Nat) -> Nat:
    e = run(x // 65536 * 16 + t) + x % 65536
    return e if e < run(x // 65536 * 16 + t + 1) else 0

# Word u of the last n entries at a spot, of which the first has degree l.
def findpiece(x: Nat, l: Nat, u: Nat, n: Nat) -> Nat:
    e = entry(x, 16 - n)
    m = pieces(e)
    return 0 if n == 0 else 16777216 * l + piece(e, u) if u < m else findpiece(x, l + 2, u - m, n - 1)

# This must be a table. A loop inside a table that uses itself would start all the threads for each entry.
@table(nv * nv)
def contents(i: Nat) -> Nat:
    q = i // nv
    r = ranked(i % nv)
    x = spot(q, r)
    def summary(t: Nat, m: Nat) -> Nat:
        return 0 if m == 0 else m + two(21 - deg(sec(q), sec(r), t) // 2)
    return sum(summary(t, pieces(entry(x, t))) for t in range(nl(sec(q), sec(r))))

# Cell q * nv + rank(r) has the number of words for q and r, a bit for each degree among them, and the index of the first.
@table(nv * nv + 1)
def cell(i: Nat) -> Nat:
    return (0 if i == 0 else 4194304 * (cell(i - 1) // 4194304 + cell(i - 1) % 64)) + (contents(i) if i < nv * nv else 0)

def column(q: Nat) -> Nat:
    return cell(q * nv) // 4194304

nw = column(nv)

def findcell(w: Nat, i: Nat, n: Nat) -> Nat:
    return i if n < 2 else findcell(w, i + n // 2, n - n // 2) if cell(i + n // 2) // 4194304 <= w else findcell(w, i, n // 2)

@table(nw // 16 + 2)
def nearcell(i: Nat) -> Nat:
    return findcell(16 * i, 0, nv * nv)

# A mantissa, a group, a degree and a cell.
@table(nw)
def word(w: Nat) -> Nat:
    i = findcell(w, nearcell(w // 16), nearcell(w // 16 + 1) + 1 - nearcell(w // 16))
    r = ranked(i % nv)
    return 536870912 * i + findpiece(spot(i // nv, r), deg(sec(i // nv), sec(r), 0), w - cell(i) // 4194304, 16)

# ---- The words of each column, sorted by group.

def lowest(w: Nat, n: Nat) -> Nat:
    return group(word(w)) if n < 2 else min(lowest(w, n // 2), lowest(w + n // 2, n - n // 2))

def highest(w: Nat, n: Nat) -> Nat:
    return group(word(w)) if n < 2 else max(highest(w, n // 2), highest(w + n // 2, n - n // 2))

# Column q has the groups 2 * lead(q) + c for c < 2 * span(q).
@table(nv)
def lead(q: Nat) -> Nat:
    return lowest(column(q), column(q + 1) - column(q)) // 2

@table(nv)
def span(q: Nat) -> Nat:
    return highest(column(q), column(q + 1) - column(q)) // 2 + 1 - lead(q)

def tally(c: Nat, w: Nat, n: Nat) -> Nat:
    return sum(1 if group(word(w + i)) == c else 0 for i in range(n))

@table(128 * nv)
def size(i: Nat) -> Nat:
    q = i // 128
    return tally(2 * lead(q) + i % 128, column(q), column(q + 1) - column(q)) if i % 128 < 2 * span(q) else 0

# Groups are padded with zeros to a multiple of four words.
@table(128 * nv)
def quarter(i: Nat) -> Nat:
    return 0 if i == 0 else quarter(i - 1) + (size(i - 1) + 3) // 4

def first(i: Nat) -> Nat:
    return 4 * quarter(i)

# The first word of group c among the n words from w.
def seek(c: Nat, w: Nat, n: Nat) -> Nat:
    return (0 if n == 0 else w if group(word(w)) == c
            else seek(c, w + 64, n - 64) if n % 64 == 0 and tally(c, w, 64) == 0 else seek(c, w + 1, n - 1))

@table(128 * nv)
def head(i: Nat) -> Nat:
    q = i // 128
    return 0 if size(i) == 0 else seek(2 * lead(q) + i % 128, column(q), column(q + 1) - column(q))

@table(nw)
def successor(w: Nat) -> Nat:
    return seek(group(word(w)), w + 1, column(word(w) // 536870912 // nv + 1) - w - 1)

def findgroup(w: Nat, i: Nat, n: Nat) -> Nat:
    return i if n < 2 else findgroup(w, i + n // 2, n - n // 2) if first(i + n // 2) <= w else findgroup(w, i, n // 2)

def describe(w: Nat) -> Nat:
    x = word(w)
    g = sec(x // 536870912 // nv)
    i = x // 536870912 % nv
    return rows(g, i) + (degree(x) - deg(sec(ranked(i)), g, 0)) // 2 + 65536 * (x % 65536) + 4294967296 * w

# A row, a mantissa and the index of the word.
@table(first(128 * nv - 1))
def item(i: Nat) -> Nat:
    w = 0 if i == 0 else successor(item(i - 1) // 4294967296)
    return describe(w) if w != 0 else item(i - 1) - 65536 * (item(i - 1) // 65536 % 65536) if i % 4 != 0 else describe(head(findgroup(i, 0, 128 * nv)))

def finditem(w: Nat, i: Nat, n: Nat) -> Nat:
    return i if n < 2 else finditem(w, i + n // 2, n - n // 2) if item(i + n // 2) // 4294967296 <= w else finditem(w, i, n // 2)

# A bound on the rows of the earlier groups of a column.
@table(128 * nv)
def extent(i: Nat) -> Nat:
    return 0 if i % 128 == 0 else max(extent(i - 1), 0 if size(i - 1) == 0 else item(first(i) - 1) % 65536 + 1)

def place(w: Nat, c: Nat) -> Nat:
    return finditem(w, first(c), size(c)) - first(c)

def count(p: Nat, r: Nat) -> Nat:
    return cell(p * nv + rank(r)) % 64

def start(p: Nat, r: Nat) -> Nat:
    return cell(p * nv + rank(r)) // 4194304

def present(l: Nat, p: Nat, r: Nat) -> Nat:
    return cell(p * nv + rank(r)) % 4194304 * two(l // 2) // 2097152 % 2

def mantissa(c: Nat, i: Nat) -> Nat:
    return item(first(c) + i) // 65536 % 65536

def label(q: Nat, c: Nat, i: Nat) -> Nat:
    return rowtag(65536 * sec(q) + item(first(128 * q + c) + i) % 65536)

def listed(q: Nat, r: Nat, w: Nat) -> Nat:
    x = word(w)
    c = group(x) - 2 * lead(q)
    i = place(w, 128 * q + c)
    return 1 if (2 * lead(q) <= group(x) and group(x) < 128 and c < 2 * span(q) and i < size(128 * q + c)
                 and item(first(128 * q + c) + i) // 4294967296 == w and mantissa(128 * q + c, i) == x % 65536
                 and label(q, c, i) == tag(degree(x), r) and bad(degree(x), sec(r), sec(q)) == 0 and present(degree(x), q, r) == 1) else 0

assert all(ranked(rank(q)) == q and sum(count(q, r) for r in range(nv)) == sum(size(128 * q + c) for c in range(2 * span(q)))
           and all(count(q, r) == count(r, q)
                   and all(word(start(q, r) + u) % 536870912 == word(start(r, q) + u) % 536870912 and listed(q, r, start(q, r) + u) == 1
                           for u in range(count(q, r))) for r in range(nv)) for q in range(nv))

@table(512)
def unit(c: Nat) -> Real:
    return (-1) ** c / real(16) ** (c // 2)

def collect(l: Nat, w: Nat, n: Nat) -> Real:
    return (0 if n == 0 else collect(l, w, n - 1) if degree(word(w + (n - 1))) != l
            else collect(l, w, n - 1) + real(word(w + (n - 1)) % 65536) * unit(group(word(w + (n - 1)))))

def xx(l: Nat, p: Nat, r: Nat) -> Real:
    return collect(l, start(p, r), count(p, r))

# ---- The enlarged corner K takes (m, r) to (k, p), in sector g, with the sum over l of coef(k, l, m, sec(p), sec(r), g) * M(l, p, r).

def wsix(k: Nat, l: Nat, m: Nat, p: Nat, r: Nat, q: Nat) -> Real:
    return w3(k, l, m) * six(k, l, m, p, r, q) if skew(k, l, m) == 0 else 0

def keyed(z: Nat, l: Nat) -> Real:
    return wsix(z // 512 % 32, l, z % 32, z // 262144, z // 32 % 16, z // 16384 % 16)

def kind(k: Nat, p: Nat, q: Nat) -> Nat:
    return 512 * k + 16384 * q + 262144 * p

def lowdegree(z: Nat) -> Nat:
    return deg(z // 262144 * 2, z // 32 % 16 * 2 + (z // 512 + z) % 2, 0)

def slots(z: Nat) -> Nat:
    p = z // 262144
    q = z // 16384 % 16
    r = z // 32 % 16
    return (p + r + 2 - lowdegree(z)) // 2 if q <= p and skew(z // 512 % 32, p, q) + skew(z % 32, r, q) == 0 and off(2 * max(q, r)) < nv else 0

keys = max(4194304, nv)

@table(keys + 1)
def slotstart(z: Nat) -> Nat:
    return 32 * nv + 32 if z == 0 else slotstart(z - 1) + slots(z - 1)

ns = slotstart(keys)

@table(keys)
def slotbase(z: Nat) -> Nat:
    return slotstart(z) - lowdegree(z) // 2

def findkey(s: Nat, z: Nat, n: Nat) -> Nat:
    return z if n < 2 else findkey(s, z + n // 2, n - n // 2) if slotstart(z + n // 2) <= s else findkey(s, z, n // 2)

@table(ns)
def slotkey(s: Nat) -> Nat:
    z = findkey(s, 0, keys)
    return 32 * z + lowdegree(z) + 2 * (s - slotstart(z))

@table(ns)
def slotvalue(s: Nat) -> Real:
    return keyed(slotkey(s) // 32, slotkey(s) % 32)

def cached(z: Nat, l: Nat) -> Real:
    s = slotbase(z) + l // 2
    return slotvalue(s) if s < ns and slotkey(s) // 32 == z and slotkey(s) % 32 == l else keyed(z, l)

def coef(k: Nat, l: Nat, m: Nat, a: Nat, b: Nat, g: Nat) -> Real:
    return cached(kind(k, a // 2, g // 2) + (m + 32 * (b // 2)), l) if g <= a else cached(kind(k, g // 2, a // 2) + (l + 32 * (b // 2)), m)

# ---- Sums over the multiplets r of a sector, skipping the zeros.

def trim(l: Nat, p: Nat, r: Nat, n: Nat) -> Nat:
    return 0 if n == 0 else trim(l, p, r, n - 1) if present(l, p, r + (n - 1)) == 0 else n

@table(nv, 32, 16)
def used(p: Nat, b: Nat, i: Nat) -> Nat:
    return trim(deg(sec(p), b, i), p, off(b), cnt(b)) if i < nl(sec(p), b) else 0

def moment(e: Nat, l: Nat, m: Nat, p: Nat, r: Nat) -> Real:
    return (0 if present(m, p, r) == 0 else xx(m, p, r) ** 2 * cp(e, r) if l == m
            else 0 if present(l, p, r) == 0 else xx(l, p, r) * xx(m, p, r) * cp(e, r))

def segment(e: Nat, p: Nat, b: Nat, i: Nat, j: Nat) -> Real:
    l = deg(sec(p), b, i)
    m = deg(sec(p), b, j)
    return sum(moment(e, l, m, p, off(b) + r) for r in range(used(p, b, j)))

@table(nv, 32, 16)
def xnorm(p: Nat, b: Nat, i: Nat) -> Real:
    return sqrt(segment(5, p, b, i, i))

@table(nv)
def xsq(p: Nat) -> Real:
    return sum(xnorm(p, b, i) ** 2 for b in range(32) for i in range(nl(sec(p), b)))

# Gram matrices v = 0, ..., 3 are those of G^-1 M, M, G^-1 M G^-1 and C M C.
def left(v: Nat) -> Nat:
    return 3 + v % 2 * v

def right(v: Nat) -> Nat:
    return 4 if v == 0 else left(v)

# The first two share their segments. The largest of these are kept.
@table(nv, 20, 7, 7)
def kept(p: Nat, b: Nat, i: Nat, j: Nat) -> Real:
    return segment(4, p, b, i, j) if i <= j and j < nl(sec(p), b) else 0

def shared(e: Nat, p: Nat, b: Nat, i: Nat, j: Nat) -> Real:
    return kept(p, b, i, j) if e == 4 and b < 20 and j < 7 and i <= j and j < nl(sec(p), b) else segment(e, p, b, i, j)

@table(32, 32, 16, 4, 16)
def halfgram(a: Nat, b: Nat, i: Nat, v: Nat, j: Nat) -> Real:
    return (sum(cp(left(v), off(a) + p) * shared(right(v), off(a) + p, b, i, j) for p in range(cnt(a)))
            if (v == 0 or b <= a) and (v < 2 or i == j) and i <= j and j < nl(a, b) else 0)

def gram(v: Nat, a: Nat, b: Nat, i: Nat, j: Nat) -> Real:
    return halfgram(a, b, min(i, j), v, max(i, j)) if v == 0 or b <= a else halfgram(b, a, min(i, j), v, max(i, j))

@table(4, 240)
def spectrum(v: Nat, l: Nat) -> Real:
    return sum(gram(v, a, b, i, i) if deg(a, b, i) == l else 0 for a in range(32) for b in range(32) for i in range(nl(a, b)))

# Schur test 0 is for B = G^-1 U G, and test 1 for the constant harmonic of G^-1 M G^-1.
@table(2, nv)
def probe(v: Nat, q: Nat) -> Real:
    return above(level(7500 + 4 * probeD(v, q)) * cp(3 + v, q))

def absolute(l: Nat, p: Nat, r: Nat, x: Real) -> Real:
    return 0 if present(l, p, r) == 0 else abs(xx(l, p, r)) * x

@table(32, 16, nv, 2)
def rowsum(g: Nat, i: Nat, r: Nat, v: Nat) -> Real:
    l = deg(sec(r), g, i)
    return sum(absolute(l, r, off(g) + p, probe(v, off(g) + p)) for p in range(used(r, g, i))) * cp(5 - 2 * v, r) if v * l == 0 else 0

def columnsum(v: Nat, q: Nat, b: Nat, i: Nat) -> Real:
    l = deg(sec(q), b, i)
    return sum(absolute(l, q, off(b) + r, rowsum(sec(q), i, off(b) + r, v)) for r in range(used(q, b, i))) if v * l == 0 else 0

@table(nv, 2)
def schur(q: Nat, v: Nat) -> Real:
    return sum(columnsum(v, q, b, i) for b in range(32) for i in range(nl(sec(q), b))) * cp(3 + v, q) ** 2 / dim(sec(q) // 2) / probe(v, q)

def largest(v: Nat, q: Nat, n: Nat) -> Real:
    return 0 if n == 0 else max(schur(q, v) * 1.000001, largest(v, q + 1, n - 1))

@table(32)
def nB(g: Nat) -> Real:
    return sqrt(largest(0, off(g), cnt(g)))

peak = largest(1, 1, nv - 1)

assert (all(nB(g) <= 1.03 for g in range(32))
        and all(schur(q, 0) <= nB(sec(q)) ** 2 and schur(q, 1) <= (1 if q == 0 else peak) for q in range(nv)))

# ---- The coefficients in fixed point. Degree k = 31 stands for the overlaps of the columns, which use the first slots.

def mass(c: Nat) -> Nat:
    return sum(mantissa(c, i) for i in range(size(c)))

def ingroup(q: Nat, c: Nat, t: Nat) -> Nat:
    w = cell(q * nv + t // 1024) // 4194304
    return sum(word(w + u) % 65536 if group(word(w + u)) == c and degree(word(w + u)) == t % 32 else 0 for u in range(cell(q * nv + t // 1024) % 64))

def energy(q: Nat, c: Nat) -> Nat:
    return sum(mantissa(128 * q + c, i) * ingroup(q, 2 * lead(q) + c, label(q, c, i)) for i in range(size(128 * q + c)))

@table(nv, 128)
def total(q: Nat, c: Nat) -> Real:
    return unit(2 * lead(q) + c) * mass(128 * q + c)

# The groups 2 c and 2 c + 1 have opposite signs.
@table(nv, 64)
def length(q: Nat, c: Nat) -> Real:
    return unit(2 * lead(q) + 2 * c) * sqrt(energy(q, 2 * c) + energy(q, 2 * c + 1))

@table(nv)
def xabs(q: Nat) -> Real:
    return sum(abs(total(q, c)) for c in range(2 * span(q)))

@table(16)
def spinabs(j: Nat) -> Real:
    return sum(xabs(q) if sec(q) // 2 == j else 1e-40 for q in range(nv))

# The number of bits after the point.
@table(8192)
def depth(z: Nat) -> Nat:
    x = spinabs(z // 512)
    y = spinabs(z // 32 % 16)
    return 200 if z % 32 == 31 else min(296, (lg(x * y * (1e8 * min(x, y) / noise + 1e11 / tail) / noise) - one) // 16)

def slotdepth(s: Nat) -> Nat:
    return depth(31 if s < slotstart(0) else slotkey(s) // 16384) + 1

def source(s: Nat) -> Real:
    x = slotvalue(s) if slotstart(0) <= s else (-1) ** flip(ranked(s // 32)) * cp(6, ranked(s // 32)) if s % 32 == 16 and s < 32 * nv else 0
    return x + 0.3 * level(8192 - 16 * slotdepth(s))

def zeros(x: Real, i: Nat, n: Nat) -> Nat:
    return i if n == 0 else zeros(x, i + 1, n - 1) if x < unit(8 * i + 8) else i

# The sign, and the number of leading digits in base 2^16 that are zero.
@table(ns)
def slothead(s: Nat) -> Nat:
    x = source(s)
    return 2 * zeros(abs(x), 0, 20) + (1 if x < 0 else 0)

def remainder(s: Nat) -> Real:
    return abs(source(s)) * level(9216 + 256 * (slothead(s) // 2))

def chunk(x: Real, s: Nat, j: Nat) -> Nat:
    n = slotdepth(s) - slothead(s) // 2 * 16 - 64 * j
    return whole(x, 0, 64 - n, min(n, 64))

@table(ns)
def chunk0(s: Nat) -> Nat:
    return chunk(remainder(s), s, 0)

@table(ns)
def chunk1(s: Nat) -> Nat:
    return chunk((remainder(s) - chunk0(s)) * level(9216), s, 1)

def expansion(x: Real, s: Nat, i: Nat, j: Nat) -> Nat:
    d = chunk0(s) if i == 0 else chunk1(s) if i == 1 else chunk(x, s, i)
    return d if j == 0 else expansion((x - d) * level(9216), s, i + 1, j - 1)

@table(ns, 5)
def slotbits(s: Nat, j: Nat) -> Nat:
    return expansion(remainder(s), s, 0, j) if slothead(s) // 2 * 16 + 64 * j < slotdepth(s) else 0

def slotdigit(s: Nat, i: Nat) -> Nat:
    h = slothead(s)
    j = i - h // 2
    d = 0 if i < h // 2 else slotbits(s, j // 4) // two(48 - j % 4 * 16) % 65536
    return d if h % 2 == 0 else 65535 - d

# In two's complement, with digit 0 before the point.
def digit(s: Nat, i: Nat) -> Nat:
    return 65535 * (slothead(s) % 2) if i == 0 else slotdigit(s, i - 1) % 65536 if i < 20 else 0

@table(24 * ns)
def window(n: Nat) -> Nat:
    return 65536 * (65536 * (65536 * digit(n // 24, n % 24 - 3) + digit(n // 24, n % 24 - 2)) + digit(n // 24, n % 24 - 1)) + digit(n // 24, n % 24)

def fixed(s: Nat) -> Real:
    return sum(window(24 * s + (4 * i + 4)) * unit(32 * i + 32) for i in range(5)) - slothead(s) % 2

def slack(z: Nat) -> Real:
    return level(8192 - 16 * depth(z // 512))

assert all(abs(fixed(32 * rank(r) + i) - ((-1) ** flip(r) * cp(6, r) if i == 16 else 0)) <= slack(kind(31, sec(r) // 2, 0)) for r in range(nv) for i in range(32))

def fits(k: Nat, l: Nat, m: Nat, a: Nat, b: Nat, g: Nat) -> Real:
    return abs(fixed(slotbase(kind(k, a // 2, g // 2) + (m + 32 * (b // 2))) + l // 2) - coef(k, l, m, a, b, g)) - slack(kind(k, a // 2, g // 2))

assert all(a < g or cnt(a) * cnt(b) == 0 or
           all(fits(deg(a, g, t), deg(a, b, i), deg(b, g, j), a, b, g) <= 0 for t in range(nl(a, g)) for j in range(nl(b, g)) for i in range(nl(a, b)))
           for g in range(32) for a in range(32) for b in range(32))

# ---- The products of a vector y, which is a row of K or a column of C xx, with the columns of xx.

# A function of O and I is called once, with O = 0, so it is just its last branch. The rest is padding for speed:
# without it g++ inlines neither a table nor a large loop body.

# Digit j, in base 2^32, of 2^t times the entry of y in row n.
def ydigit(p: Nat, z: Nat, t: Nat, j: Nat, n: Nat) -> Nat:
    def rowtag0(O: Nat, I: Nat) -> Nat: return I*I*I*I*I*I*I*I*I*I*I*I*I*I*I*I*I if O // I == 1 and I % 5 == 1 and I % 7 == 1 and I % 9 == 1 else rowtag(I)
    def cell0(O: Nat, I: Nat) -> Nat: return I*I*I*I*I*I*I*I*I*I*I*I*I*I*I*I*I if O // I == 2 and I % 5 == 1 and I % 7 == 1 and I % 9 == 1 else cell(I)
    def slotbase0(O: Nat, I: Nat) -> Nat: return I*I*I*I*I*I*I*I*I*I*I*I*I*I*I*I*I if O // I == 3 and I % 5 == 1 and I % 7 == 1 and I % 9 == 1 else slotbase(I)
    def word0(O: Nat, I: Nat) -> Nat: return I*I*I*I*I*I*I*I*I*I*I*I*I*I*I*I*I if O // I == 4 and I % 5 == 1 and I % 7 == 1 and I % 9 == 1 else word(I)
    def two0(O: Nat, I: Nat) -> Nat: return I*I*I*I*I*I*I*I*I*I*I*I*I*I*I*I*I if O // I == 5 and I % 5 == 1 and I % 7 == 1 and I % 9 == 1 else two(I)
    def window0(O: Nat, I: Nat) -> Nat: return I*I*I*I*I*I*I*I*I*I*I*I*I*I*I*I*I if O // I == 6 and I % 5 == 1 and I % 7 == 1 and I % 9 == 1 else window(I)
    # The digit that ends b - 256 bits after the point, of a word times a coefficient.
    def term(u: Nat, s: Nat, f: Nat, b: Nat) -> Nat:
        w = word0(0, u)
        e = b - 4 * (group(w) // 2)
        m = w % 65536 * (two0(0, e % 16) % 65536)
        x = window0(0, 24 * (s + degree(w) // 2) + min(e // 16 - 14, 23))
        d = x if (group(w) + f) % 2 == 0 else 18446744073709551615 - x
        return m * (d // 4294967296) % 4294967296 + m * (d % 4294967296) // 4294967296
    def term0(O: Nat, I: Nat, s: Nat, f: Nat, b: Nat) -> Nat: return I*I*I*I*I*I*I*I*I*I*I if O // I == 7 and I % 5 == 1 and I % 7 == 1 else term(I, s, f, b)
    x = rowtag0(0, n)
    c = cell0(0, p * nv + x // 1024)
    def terms(s: Nat, b: Nat) -> Nat:
        return sum(term0(0, c // 4194304 + u, s, x // 512, b) for u in range(c % 64))
    d = 0 if c % 64 == 0 else terms(x // 1024 * 32 + 16 - x % 32 // 2 if z // 512 % 32 == 31 else slotbase0(0, z + x % 512), 256 + (t + 32 * j))
    return (2147483648 + d) % 4294967296 if j == 0 else d

def field(i: Nat, u: Nat) -> Nat:
    return item(4 * (i // 2) + u) // 65536 ** (i % 2) % 65536

# The rows of four items, and then their mantissas.
@table(2 * quarter(128 * nv - 1))
def pairs(i: Nat) -> Nat:
    return lanes(field(i, 0), field(i, 1), field(i, 2), field(i, 3))

def quads(c: Nat) -> Nat:
    return quarter(c + 1) - quarter(c)

assert all(c < 127 and quarter(128 * q + c + 1) < 4294967296 and size(128 * q + c) <= 4 * quads(128 * q + c)
           and all(e <= c or extent(128 * q + c + 1) <= extent(128 * q + e) for e in range(128))
           and all(mantissa(128 * q + c, i) == 0 or i < size(128 * q + c) and item(first(128 * q + c) + i) % 65536 < extent(128 * q + c + 1)
                   for i in range(4 * quads(128 * q + c)))
           for q in range(nv) for c in range(2 * span(q)))

@table(32, 32, 16, 32, 16)
def coefnorm(a: Nat, g: Nat, t: Nat, b: Nat, i: Nat) -> Real:
    return (sqrt(sum(coef(deg(a, g, t), deg(a, b, i), deg(b, g, j), a, b, g) ** 2 for j in range(nl(b, g))))
            if g <= a and t < nl(a, g) and i < nl(a, b) and 0 < cnt(a) * cnt(b) else 0)

# With the cut n, the groups 2 c and 2 c + 1 use this many digits of y if c < n.
def levels(n: Nat, c: Nat) -> Nat:
    return (n + 2 - c) // 8 + 1

@table(nv, 84)
def error(q: Nat, n: Nat) -> Real:
    return above(sum((abs(total(q, 2 * c)) + abs(total(q, 2 * c + 1))) * (96 * unit(16 * (levels(n, c) - 1)) + 1048576 * unit(2 * n)) if c < n
                     else 2147483648 * length(q, c) for c in range(span(q))))

@table(nv, 84)
def bias(q: Nat, n: Nat) -> Real:
    return 2147483648 * sum(total(q, c) for c in range(2 * min(n, span(q))))

# How many rows of digit j a product with the cut c needs.
def need(q: Nat, c: Nat, j: Nat) -> Nat:
    return extent(128 * q + min(2 * (c - (8 * j - 3)), 127))

def work(q: Nat, n: Nat) -> Nat:
    return sum((size(128 * q + c) + 50) * levels(n, c // 2) for c in range(2 * min(n, span(q)))) + sum(need(q, n, j) for j in range(8)) // 8

@table(84 * nv)
def benefit(i: Nat) -> Nat:
    return lg(error(i // 84, i % 84) / sqrt(work(i // 84, i % 84 + 1) - work(i // 84, i % 84) + 1))

def enough(i: Nat, goal: Nat, n: Nat) -> Nat:
    return 0 if n == 0 or benefit(i) <= goal else enough(i + 1, goal, n - 1) + 1

@table(5, nv)
def wup(j: Nat, q: Nat) -> Real:
    return above(cp(j, q))

# Row (k, p) of sector g has the weight push(nearD(g, k // 2, p)), which is large if U is small there. See Corner.nZ.
@table(32)
def push(n: Nat) -> Real:
    return 64 / tail / real(4) ** n

@table(32, nv)
def shade(n: Nat, q: Nat) -> Real:
    return min(1, above(1 / (1 + push(n) * cp(6, q))))

def fade(k: Nat, p: Nat, q: Nat) -> Real:
    return shade(nearD(sec(q), k // 2, p), q)

# Sums of the squared errors of the products that are skipped.
@table(5, nv + 1)
def skipped(j: Nat, q: Nat) -> Real:
    return 0 if q == 0 else skipped(j, q - 1) + error(q - 1, 0) ** 2 * wup(j, q - 1)

squares = lg(0.0011 * noise)
firsts = lg(0.000045 * noise ** 2)

def topword(l: Nat, w: Nat, n: Nat) -> Nat:
    return 0 if n == 0 else word(w) if degree(word(w)) == l else topword(l, w + 1, n - 1)

# The logarithms of the errors that a residual may have, where it is squared, and where it is multiplied by the word w.
def quadratic(k: Nat, x: Nat, y: Nat) -> Nat:
    s = lane0(x) + lane0(y)
    return squares - s - max(40, 110 + 3 * s // 2 - 3 * ltail) if k == 31 else 4096 + squares - (cost(x, y) + s) // 2

def linear(w: Nat, x: Nat, y: Nat) -> Nat:
    return 7936 + firsts + 64 * (group(w) // 2) + 16 * missing(w % 65536) - plus(lane3(x), lane3(y))

def cut(k: Nat, p: Nat, q: Nat, t: Nat, nonzero: Nat) -> Nat:
    x = costs(p)
    y = costs(q)
    return enough(84 * q, min(quadratic(k, x, y), 16384 if nonzero == 0 else linear(topword(k, start(p, q), count(p, q)), x, y)) + 16 * t, 83)

def root(x: Nat, i: Nat, n: Nat) -> Nat:
    return i if n == 0 else root(x, i + n if (i + n - 1) * (i + n - 1) < x else i, n // 2)

# In base 560, half the number of products, the number of digits, and roots of the numbers of rows of the first five digits.
@table(84 * nv)
def demand(i: Nat) -> Nat:
    q = i // 84
    return (q - off(sec(q))) // 2 + 1 + 560 * levels(i % 84, 0) + sum(root(8 * need(q, i % 84, j), 0, 512) * 560 ** (j + 2) for j in range(5))

def widest(x: Nat, y: Nat, n: Nat) -> Nat:
    return x if n == 0 or y == 0 else max(x % 560, y % 560) + 560 * widest(x // 560, y // 560, n - 1)

def needed(k: Nat, p: Nat, q: Nat, t: Nat) -> Nat:
    x = present(k, p, q)
    c = cut(k, p, q, t, x)
    return 0 if c + x + k // 31 == 0 else demand(84 * q + c)

def needs(k: Nat, p: Nat, q: Nat, t: Nat, n: Nat) -> Nat:
    return needed(k, p, q, t) if n < 2 else widest(needs(k, p, q, t, n // 2), needs(k, p, q + n // 2, t, n - n // 2), 7)

def target(k: Nat, p: Nat, q: Nat) -> Real:
    return (dim(sec(p) // 2) * cp(10, p) if p == q else 0) if k == 31 else xx(k, p, q) * cc(p) * cc(q)

def codebase(k: Nat, p: Nat, j: Nat) -> Nat:
    x = one - lnoise - lc(p) - 270
    over = lc(p) - ltail
    return (x - lc(p) + (3 - j) * (ltail - over) + 70 if k == 31 else x + one - costD(2, p) - 30 if j == 0
            else x + (4 - j) * ltail - min(j, 4) * over if j < 7 else x + 4 * ltail + 80)

# Eight upper bounds are packed in the integer part of the result, and a signed sum in its fractional part.
def unpack(k: Nat, p: Nat, j: Nat, code: Nat) -> Real:
    return level(codebase(k, p, j) + code // 256 ** j % 256 * 3 // 2)

def row(k: Nat, p: Nat, g: Nat, ysq: Real) -> Real:
    z = kind(k, sec(p) // 2, g // 2)
    q0 = off(g)
    n = min(cnt(g), p + 1 - q0)
    t = (8687 - lg(sqrt(ysq) + 4096 * slack(z) * xabs(p))) // 16
    scale = real(2) ** t
    most = (8512 - lg(slack(z) * xabs(p) * scale)) // 64
    @table(n)
    def nonzero(i: Nat) -> Nat:
        return present(k, p, q0 + i)
    @table(n)
    def cuts(i: Nat) -> Nat:
        return min(most, cut(k, p, q0 + i, t, nonzero(i)))
    maxima = needs(k, p, q0, t, n)
    active = min(n, maxima % 560 * 2)
    deepest = maxima // 560 % 560 - 1
    @table(deepest + 1)
    def reach(j: Nat) -> Nat:
        return (maxima // 560 ** min(j + 2, 6) % 560) ** 2 // 8
    @table(deepest + 1)
    def base(j: Nat) -> Nat:
        return sum(reach(u + 1) for u in range(j))
    @table(reach(0))
    def high(i: Nat) -> Nat:
        return ydigit(p, z, t, 0, 65536 * g + i)
    n1 = base(min(1, deepest))
    def deep(j: Nat, i: Nat) -> Nat:
        return ydigit(p, z, t, j + 1, 65536 * g + (i - base(j)))
    @table(base(deepest))
    def low(i: Nat) -> Nat:
        return ydigit(p, z, t, 1, 65536 * g + i) if i < n1 else deep(sum(1 if base(u + 1) <= i else 0 for u in range(deepest)), i)
    def top(e: Nat, f: Nat) -> Nat:
        def pairs0(O: Nat, I: Nat) -> Nat: return I*I*I*I*I*I*I*I*I*I*I*I*I*I*I*I*I if O // I == 8 and I % 5 == 1 and I % 7 == 1 and I % 9 == 1 else pairs(I)
        def pairs1(O: Nat, I: Nat) -> Nat: return I*I*I*I*I*I*I*I*I*I*I*I*I*I*I*I*I if O // I == 9 and I % 5 == 1 and I % 7 == 1 and I % 9 == 1 else pairs(I)
        def high0(O: Nat, I: Nat) -> Nat: return I*I*I*I*I*I*I*I*I*I*I*I*I*I*I*I*I if O // I == 10 and I % 5 == 1 and I % 7 == 1 and I % 9 == 1 else high(I)
        def high1(O: Nat, I: Nat) -> Nat: return I*I*I*I*I*I*I*I*I*I*I*I*I*I*I*I*I if O // I == 11 and I % 5 == 1 and I % 7 == 1 and I % 9 == 1 else high(I)
        def high2(O: Nat, I: Nat) -> Nat: return I*I*I*I*I*I*I*I*I*I*I*I*I*I*I*I*I if O // I == 12 and I % 5 == 1 and I % 7 == 1 and I % 9 == 1 else high(I)
        def high3(O: Nat, I: Nat) -> Nat: return I*I*I*I*I*I*I*I*I*I*I*I*I*I*I*I*I if O // I == 13 and I % 5 == 1 and I % 7 == 1 and I % 9 == 1 else high(I)
        x = pairs1(0, f)
        u = pairs0(0, e)
        return (lane0(x) * (high0(0, lane0(u)) % 4294967296) + lane1(x) * (high1(0, lane1(u)) % 4294967296)
                + (lane2(x) * (high2(0, lane2(u)) % 4294967296) + lane3(x) * (high3(0, lane3(u)) % 4294967296)))
    def quad(e: Nat, f: Nat, o: Nat) -> Nat:
        def pairs0(O: Nat, I: Nat) -> Nat: return I*I*I*I*I*I*I*I*I*I*I*I*I*I*I*I*I if O // I == 14 and I % 5 == 1 and I % 7 == 1 and I % 9 == 1 else pairs(I)
        def pairs1(O: Nat, I: Nat) -> Nat: return I*I*I*I*I*I*I*I*I*I*I*I*I*I*I*I*I if O // I == 15 and I % 5 == 1 and I % 7 == 1 and I % 9 == 1 else pairs(I)
        def low0(O: Nat, I: Nat) -> Nat: return I*I*I*I*I*I*I*I*I*I*I*I*I*I*I*I*I if O // I == 16 and I % 5 == 1 and I % 7 == 1 and I % 9 == 1 else low(I)
        def low1(O: Nat, I: Nat) -> Nat: return I*I*I*I*I*I*I*I*I*I*I*I*I*I*I*I*I if O // I == 17 and I % 5 == 1 and I % 7 == 1 and I % 9 == 1 else low(I)
        def low2(O: Nat, I: Nat) -> Nat: return I*I*I*I*I*I*I*I*I*I*I*I*I*I*I*I*I if O // I == 18 and I % 5 == 1 and I % 7 == 1 and I % 9 == 1 else low(I)
        def low3(O: Nat, I: Nat) -> Nat: return I*I*I*I*I*I*I*I*I*I*I*I*I*I*I*I*I if O // I == 19 and I % 5 == 1 and I % 7 == 1 and I % 9 == 1 else low(I)
        b = o % 4294967296
        x = pairs1(0, f)
        u = pairs0(0, e)
        return (lane0(x) * (low0(0, b + lane0(u)) % 1099511627776) + lane1(x) * (low1(0, b + lane1(u)) % 1099511627776)
                + (lane2(x) * (low2(0, b + lane2(u)) % 1099511627776) + lane3(x) * (low3(0, b + lane3(u)) % 1099511627776)))
    def top0(O: Nat, I: Nat, a: Nat) -> Nat: return I*I*I*I*I*I*I*I*I*I*I if O // I == 20 and I % 5 == 1 and I % 7 == 1 else top(I, a)
    def quad0(O: Nat, I: Nat, a: Nat, b: Nat) -> Nat: return I*I*I*I*I*I*I*I*I*I*I if O // I == 21 and I % 5 == 1 and I % 7 == 1 else quad(I, a, b)
    def gather(c: Nat, j: Nat) -> Nat:
        a = quarter(c)
        m = quarter(c + 1) - a
        b = 0 if j == 0 else base(j - 1)
        return (sum(top0(0, 2 * (a % 4294967296 + i % 4294967296), 2 * (a % 4294967296 + i % 4294967296) + 1) for i in range(m)) if j == 0
                else sum(quad0(0, 2 * (a % 4294967296 + i % 4294967296), 2 * (a % 4294967296 + i % 4294967296) + 1, b) for i in range(m)))
    def signed(q: Nat, c: Nat, j: Nat) -> Real:
        x = gather(128 * q + 2 * c, j)
        y = gather(128 * q + (2 * c + 1), j)
        return real(x - y + (y - x)) * unit(2 * (lead(q) + c + 8 * j) + (1 if x < y else 0))
    def product(q: Nat, m: Nat) -> Real:
        return sum(signed(q, c, 0) if levels(m, c) == 1 else sum(signed(q, c, j) for j in range(levels(m, c))) for c in range(min(m, span(q)))) - bias(q, m)
    filled = active if k == 31 else trim(k, p, q0, active)
    @table(filled)
    def wanted(i: Nat) -> Real:
        return 0 if k != 31 and nonzero(i) == 0 else target(k, p, q0 + i) * scale
    @table(active)
    def residual(i: Nat) -> Real:
        return product(q0 + i, cuts(i)) - wanted(i) if i < filled else product(q0 + i, cuts(i))
    @table(active)
    def square(i: Nat) -> Real:
        x = abs(residual(i)) + error(q0 + i, cuts(i))
        return x * x
    def halved(i: Nat, x: Real) -> Real:
        return x * cp(4, p) / 2 if q0 + i == p else x * cp(4, q0 + i)
    @table(filled)
    def partner(i: Nat) -> Real:
        return 0 if nonzero(i) == 0 else halved(i, wanted(i))
    @table(filled)
    def centre(i: Nat) -> Real:
        return residual(i) * partner(i)
    @table(filled)
    def radius(i: Nat) -> Real:
        return error(q0 + i, cuts(i)) * abs(partner(i))
    def weighted(j: Nat) -> Real:
        return (sum(square(i) * wup(j, q0 + i) for i in range(active)) if j < 5
                else sum(square(i) * (wup(4, q0 + i) * (fade(k, p, q0 + i) if j == 5 else fade(k, q0 + i, p))) for i in range(active)))
    def complete(j: Nat) -> Real:
        return weighted(j) + (skipped(min(j, 4), q0 + n) - skipped(min(j, 4), q0 + active))
    computed = sum(halved(i, residual(i) * residual(i)) for i in range(active))
    plain = complete(4)
    @table(8)
    def bound(j: Nat) -> Real:
        return (0 if k == 31 and 3 < j else (plain if j == 4 else complete(j)) if j < 7 and (k == 31 or j != 0)
                else sum(radius(i) for i in range(filled)) + (plain - computed) if j == 0
                else sum((radius(i) - centre(i)) * cp(1, q0 + i) for i in range(filled))) / scale ** 2
    code = sum((lg(bound(j) + unpack(k, p, j, 0)) + 1 - codebase(k, p, j)) * 2 // 3 * 256 ** j for j in range(8))
    h = (sum(centre(i) for i in range(filled)) + computed) / scale ** 2 * (1e33 * cp(4, p))
    return code + h if (abs(h) < 0.5 and ysq * scale ** 2 <= 4.6e18 and all(bound(j) <= unpack(k, p, j, code) for j in range(8))
                        and slack(z) * xabs(p) * scale <= 1048576 * unit(2 * most) and base(deepest) < 4294967296
                        and all((i < active or cuts(i) + nonzero(i) + k // 31 == 0) and levels(cuts(i), 0) <= deepest + 1
                                and all(need(q0 + i, cuts(i), j) <= reach(j) for j in range(levels(cuts(i), 0)))
                                for i in range(n))) else -1

def recoupled(t: Nat, p: Nat, g: Nat) -> Real:
    return sum(sum(coefnorm(sec(p), g, t, b, i) * xnorm(p, b, i) for i in range(nl(sec(p), b))) ** 2 for b in range(32))

@table(32, nv, 16)
def residuals(g: Nat, p: Nat, t: Nat) -> Real:
    return row(deg(sec(p), g, t), p, g, recoupled(t, p, g)) if g <= sec(p) and t < nl(sec(p), g) else 0

@table(nv)
def overlaps(p: Nat) -> Real:
    return row(31, p, sec(p), sum(segment(7, p, b, i, i) for b in range(32) for i in range(nl(sec(p), b))))

def nearest(x: Real) -> Nat:
    return whole(x + 0.5, 0, 0, 64)

@table(32, nv, 16)
def rcode(g: Nat, p: Nat, t: Nat) -> Nat:
    return nearest(residuals(g, p, t)) if g <= sec(p) and t < nl(sec(p), g) else 0

@table(nv)
def ocode(p: Nat) -> Nat:
    return nearest(overlaps(p))

assert all(abs(overlaps(p) - ocode(p)) < 0.5
           and all(abs(residuals(g, p, t) - rcode(g, p, t)) < 0.5 for g in range(sec(p) + 1) for t in range(nl(sec(p), g))) for p in range(nv))

# Bounds on sums over the q <= p of sector g, with the weight cp(e, q). For v = 0, ..., 6 the terms are r^2, -r (h + r), r (h + r),
# the squared overlaps, r^2 fade(k, p, q), r^2 fade(k, q, p) and -r h, where h is a target and r its residual.
def rowbound(v: Nat, e: Nat, g: Nat, p: Nat, t: Nat) -> Real:
    def bound(j: Nat) -> Real:
        return unpack(deg(sec(p), g, t), p, j, rcode(g, p, t))
    def centre(n: Nat) -> Real:
        return (-1) ** n * ((residuals(g, p, t) - rcode(g, p, t)) / (1e33 * cp(4, p)))
    return bound(e) if v == 0 else bound(0) + centre(v) if v < 3 else bound(0) + centre(1) + bound(4) if v + e == 10 else bound(v + 1)

def lowersum(v: Nat, e: Nat, g: Nat, p: Nat) -> Real:
    return ((unpack(31, p, e, ocode(p)) if g == sec(p) else 0) if v == 3
            else sum(rowbound(v, e, g, p, t) for t in range(nl(sec(p), g))) if g <= sec(p) else 0)

# The same over all p and the q of sector g, with the weight cp(i, p) cp(j, q).
def both(v: Nat, i: Nat, j: Nat, g: Nat) -> Real:
    return sum(cp(i, p) * lowersum(v, j, g, p) + (cp(j, p) * sum(lowersum(5 if v == 4 else v, i, b, p) for b in range(32)) if sec(p) == g else 0)
               for p in range(nv)) / dim(g // 2)

# ---- Frobenius norms in one copy of sector g. See Corner.lean for the meaning of each.

# G^-k (K U - U C) G^l.
@table(2, 5, 32)
def nE(k: Nat, l: Nat, g: Nat) -> Real:
    return sqrt(both(0, 4 - k, l, g))

# G^k (U^T U - 1) G^l.
@table(4, 4, 32)
def nO(k: Nat, l: Nat, g: Nat) -> Real:
    return sqrt(both(3, k, l, g) / dim(g // 2))

# (K U - U C) G^4 with the weights fade, and U G with the weights push.
@table(2, 32)
def nN(v: Nat, g: Nat) -> Real:
    return sqrt(both(4, 4, 4, g) if v == 0 else sum(push(nearD(g, deg(sec(p), g, t) // 2, p)) * cp(6, p) * segment(1, p, g, t, t)
                                                    for p in range(nv) for t in range(nl(sec(p), g))) / dim(g // 2))

def kblock(v: Nat, k: Nat, m: Nat, a: Nat, b: Nat, g: Nat) -> Real:
    @table(nl(a, b))
    def factor(i: Nat) -> Real:
        return coef(k, deg(a, b, i), m, a, b, g)
    return sum(factor(i) * sum(factor(j) * gram(v, a, b, i, j) for j in range(nl(a, b))) for i in range(nl(a, b)))

# The square for G^(v - 1) K.
@table(32, 2)
def ksector(g: Nat, v: Nat) -> Real:
    return sum(0 if cnt(a) * cnt(b) == 0 else kblock(v, deg(g, a, i), deg(g, b, j), a, b, g)
               for a in range(32) for i in range(nl(g, a)) for b in range(32) for j in range(nl(g, b)))

tau = 6 * tail

def bsq(p: Nat, x: Real) -> Real:
    return cp(1, p) * x ** 2 * xsq(p)

# The main parts of the squares for R and G^-1 R, and the squares for B / (tau + G^2) and P.
@table(32, 4)
def nsq(g: Nat, v: Nat) -> Real:
    return (ksector(g, 1) - sum(cp(7, off(g) + i) for i in range(cnt(g))) + 2 * both(6, 4, 0, g) if v == 0
            else ksector(g, 0) - sum(bsq(off(g) + i, gg(off(g) + i)) for i in range(cnt(g))) / dim(g // 2) if v == 1
            else sum(bsq(off(g) + i, 1 / (tau + gg(off(g) + i) ** 2)) for i in range(cnt(g))) / dim(g // 2) if v == 2
            else sum(gram(2, g, b, i, i) for b in range(32) for i in range(nl(g, b))) / dim(g // 2))

def nU(g: Nat) -> Real:
    return sqrt(nO(0, 0, g) + 1)

def nR(g: Nat) -> Real:
    return sqrt(nsq(g, 0) + nO(1, 1, g) ** 2)

def nRU(l: Nat, g: Nat) -> Real:
    return nE(0, l, g) + nU(g) * nO(min(2, l), max(2, l), g)

def nZ(g: Nat) -> Real:
    return sqrt((nO(0, 0, g) + 1 + nN(1, g) ** 2) * nN(0, g) ** 2 + nO(3, 3, g) ** 2)

def nGR(g: Nat) -> Real:
    return sqrt(nsq(g, 1) + (tau * (nB(g) * nO(1, 1, g) + 2 * nE(1, 1, g)) + (nB(g) * nO(1, 3, g) + 2 * nE(1, 3, g))) * sqrt(nsq(g, 2)))

def nF(g: Nat) -> Real:
    return nB(g) * nZ(g) + nGR(g) * nE(0, 3, g)

def nT(g: Nat) -> Real:
    return nGR(g) * nR(g) + nB(g) * nE(0, 1, g) + nU(g) * (nE(1, 2, g) + nB(g) * nO(1, 2, g))

def nquart(g: Nat) -> Real:
    return nT(g) * nT(g) + nB(g) * (2 * nF(g) + nB(g) * nO(3, 3, g)) + nE(1, 2, g) * nE(1, 2, g)

def nY(g: Nat) -> Real:
    return nB(g) * (nZ(g) + nO(3, 3, g)) + nT(g) * nE(0, 1, g)

def ncube(g: Nat) -> Real:
    r = nR(g)
    a = nZ(g) + nO(3, 3, g) + nO(1, 1, g) * (nO(1, 3, g) + nU(g) * nRU(2, g))
    x = nE(0, 4, g) ** 2 + 2 * nE(0, 3, g) * r * nRU(3, g) + (r * nRU(2, g)) ** 2 + nO(1, 1, g) * (nE(0, 3, g) + r * nRU(1, g)) ** 2
    y = nZ(g) + nRU(1, g) ** 2
    return sqrt(r ** 6 + 4 * r ** 2 * nRU(2, g) * nE(0, 2, g) + nRU(1, g) ** 2 * r * (4 * r ** 2 + 2 * nU(g) * nRU(2, g))
                + 2 * x + 2 * y ** 2 + 4 * a * y + a ** 2) + nE(0, 1, g) * nE(0, 1, g)

def nk(g: Nat) -> Real:
    return nZ(g) * nZ(g) + nE(0, 3, g) * (nR(g) * nE(0, 3, g))

# ---- The gaps of the channels. Their Gram matrices are g0 and g2.

@table(240)
def g0(l: Nat) -> Real:
    return spectrum(2, l) / dim(l)

@table(240)
def g1(a: Nat) -> Real:
    return sum(w2(a, c) * g0(c) for c in range(240))

@table(240)
def g2(a: Nat) -> Real:
    return sum(w2(a, c) * g1(c) for c in range(240))

ref = sum(w2(0, c) * w2(c, 0) for c in range(240)) * g0(0)
e00 = sum(dim(l) * (g0(l) * g0(l)) for l in range(240))
e10 = sum(dim(l) * (g2(l) * g0(l)) for l in range(240))
e11 = sum(dim(l) * (g2(l) * g2(l)) for l in range(240))
gap0 = sqrt(peak) + sqrt(e00 - g0(0) * g0(0))
gap1 = sqrt(peak) + sqrt(e10 - ref * g0(0))
gap2 = sqrt(peak) + sqrt(e11 - ref * ref)

assert (e00 <= 3.42 and e10 <= 3.42 and show(e11) <= 3.42 and show(gap0) <= 0.704 and show(gap1) <= 0.704 and show(gap2) <= 0.704
        and show(sqrt(sum(dim(l) * (w1(l) * g0(l)) for l in range(240)) - w1(0) * g0(0))) <= 0.33 and 0.0103 <= peak and peak <= 0.101
        and all(w1(l) <= 1.32 and w2(l, 0) <= (1 if l == 0 else 0.101) for l in range(240)))

def csum(e: Nat) -> Real:
    return sum(dim(sec(p) // 2) * cp(e, p) for p in range(nv))

assert 0.998 <= xx(0, 0, 0) and csum(9) <= 1.033 and 1 <= csum(11)

# ---- The error bound, from the totals over all sectors. See Plane.trial in Fine.lean.

def outside(v: Nat) -> Real:
    return sqrt(sum(w1(l) * spectrum(v, l) for l in range(240)) - sum(dim(g // 2) * ksector(g, v) for g in range(32)))

def tE(k: Nat, l: Nat) -> Real:
    return sqrt(sum(dim(g // 2) * nE(k, l, g) ** 2 for g in range(32)))

def tO(k: Nat) -> Real:
    return sqrt(sum(dim(g // 2) * nO(k, k, g) ** 2 for g in range(32)))

def drift(v: Nat) -> Real:
    return sum(dim(g // 2) * both(v, 4, 4, g) for g in range(32))

hsq = sum(spectrum(3, l) for l in range(240))
oT = outside(0) * outside(1)
tF = sqrt(sum(dim(g // 2) * nF(g) ** 2 for g in range(32)))
tKF = 1.15 * sqrt(sum(dim(g // 2) * (nF(g) * sqrt(nsq(g, 3))) ** 2 for g in range(32)))
tY = sqrt(sum(dim(g // 2) * nY(g) ** 2 for g in range(32)))
tL = 1.15 * tE(1, 2)
tT = sqrt(sum(dim(g // 2) * nT(g) ** 2 for g in range(32)) + oT ** 2)
opT = sqrt(sqrt(sum(dim(g // 2) * (nT(g) * nT(g)) ** 2 for g in range(32)) + (oT * oT) ** 2))
variance = sum(dim(g // 2) * (ncube(g) ** 2 - nE(0, 4, g) ** 2) for g in range(32)) + (outside(1) ** 3) ** 2
tcube = sqrt(variance + tE(0, 4) ** 2)
delta = sqrt(sum(dim(g // 2) * nquart(g) ** 2 for g in range(32)) + (oT * oT) ** 2) + 2.06 * tKF + 2.72 * opT * tL + (1.36 * tL) ** 2
tf = abs(show(hsq - csum(11)))
th = max(show(drift(1)), show(drift(2)))
tk = sum(dim(g // 2) * nk(g) for g in range(32))
second0 = 1 / (0.978 - gap0) * tO(3) ** 2
second1 = tF ** 2 + 1 / (0.978 - gap1) * (tF + tKF) ** 2
second2 = (tF * (6 * tF + 4 * tY + 2 * tKF) + 2 * (1.03 * tF + opT * tL) ** 2 + 4 * tcube * opT * tL
           + tL ** 2 * (2.72 * tcube + 2 * delta + 2 * tE(0, 4) + 2 * tL ** 2))
lo = tf + 2 * th + 2 * tk + second0 + second1 + 1e-76
hi = (2 * tf + 4 * th + 4 * tk + 1.62 * second0 + 5.24 * second1
      + 3.62 * (tO(3) ** 2 + variance + second2 + 1.06 * (1 + 1 / (0.978 - gap2)) * delta ** 2) + 1e-75)

assert tE(0, 2) <= 1e-24 and tO(2) <= 1e-10 and tT <= 1e-11 and hi + tE(0, 4) ** 2 <= 1e-56 and tO(3) + tF + tKF + delta <= 1e-25 and tL <= 1e-13 and 0 <= variance

estimate = 2 * (3 + log(kap)) / 3

assert (1e-75 <= lo and lo <= 1e-50 and 1e-75 <= hi and hi <= 1e-55
        and lowerbound <= show(estimate) - 0.34 * show(lo)
        and estimate + 0.168 * show(hi) <= upperbound)
```

The certificate's arrays, by value or by size: cnt: 32; sec: 6823; gD: 6 × 6823; minus: 6823; costD: 6 × 6823; nearD: 32 × 16 × 6823; pivotD: 2 × 32 × 16 × 6823; limitD: 32 × 16 × 427; probeD: 2 × 6823; featureD: 16 × 6823; layerD: 2 × 16 × 128; thresholdD: 1024; frequencyD: 327680; streamD: 9781399; lev: 121; xD: 4 × 16 × 16 × 16 × 16.

The calls to `show` printed:

```text
[2.538723281397960072981818 +/- 4.72e-25]
[6.552481198585371964787319e-12 +/- 3.12e-37]
[2.020108648071210834911554 +/- 3.95e-25]
[0.0007252550225910087699992440 +/- 2.47e-29]
[1.252000952260691779883715 +/- 2.77e-25]
[1.126656863904515789453889e-10 +/- 3.25e-35]
[0.9999798951550786796360626 +/- 1.15e-26]
[7.079567826726571764611391e-10 +/- 2.48e-35]
[1.025882896435348357044859 +/- 1.43e-25]
[9.185364586863890413321141e-11 +/- 8.62e-37]
[0.9999800202037505414409679 +/- 3.61e-26]
[5.336247972540182296024404e-10 +/- 3.90e-35]
[1.022794311072090067682439 +/- 4.70e-25]
[3.334318851998615948933081 +/- 4.35e-25]
[0.3747691670344377018603051 +/- 2.51e-26]
[0.5489353452251752766650922 +/- 2.19e-26]
[0.6954293989716131400404617 +/- 4.34e-26]
[0.3216781257018437441144492 +/- 2.89e-26]
[-9.363352709384396654311699e-97 +/- 3.81e-94]
[1.196184620768924429090829e-74 +/- 2.82e-95]
[1.196184620716792067798068e-74 +/- 2.82e-95]
[4.248714394035169882609893e-74 +/- 4.37e-94]
[0.8169500521526523405664474 +/- 1.58e-27]
[1.207583988321090935306195e-72 +/- 8.75e-94]
```

## Proof for the lower bound

Comments that start with `-->` or `/->` are Lean's own output: what is new in the first goal and its hypotheses before the next tactic, apart from very long entries. In them, … is a subterm that hasn't changed since that goal or hypothesis was last shown.

```lean
section -- K.Form


/-! The coefficients of `(u - v) ^ C * (u - w) ^ B * (v - w) ^ A`, which are the 3j symbols up to scale. -/

namespace Kg
noncomputable section
open Finset
open Numerics (bino fac sb dim skew trip theta t3)

/-- The image of `(u - v) ^ c` under the linear map that takes `u ^ i * v ^ j` to `φ i j`. -/
def alt (c : ℕ) (φ : ℕ → ℕ → ℝ) : ℝ := ∑ i ∈ range (c + 1), (-1) ^ (i + c) * c.choose i * φ i (c - i)

theorem alt_congr {c : ℕ} {φ ψ : ℕ → ℕ → ℝ} (h : ∀ i j, i + j = c → φ i j = ψ i j) : alt c φ = alt c ψ :=
  sum_congr rfl fun i hi => by rw [h _ _ (by rw [mem_range] at hi; /-> hi : i < c + 1  ⊢ i + (c - i) = c -/ omega)]

theorem alt_zero (c : ℕ) : alt c (fun _ _ => 0) = 0 := by simp [alt]

theorem alt_add (c : ℕ) (φ ψ : ℕ → ℕ → ℝ) : alt c (fun i j => φ i j + ψ i j) = alt c φ + alt c ψ := by
  simp only [alt, mul_add, sum_add_distrib]

theorem alt_mul (c : ℕ) (r : ℝ) (φ : ℕ → ℕ → ℝ) : alt c (fun i j => r * φ i j) = r * alt c φ := by
  simp only [alt, mul_sum, mul_left_comm r]

theorem alt_comm (c d : ℕ) (φ : ℕ → ℕ → ℕ → ℕ → ℝ) :
    alt c (fun i i' => alt d fun j j' => φ i i' j j') = alt d fun j j' => alt c fun i i' => φ i i' j j' := by
  simp only [alt, mul_sum]
  --> ⊢ ∑ x ∈ range (c + 1), ∑ i ∈ range (d + 1), (-1) ^ (x + c) * ↑(c.choose x) * ((-1) ^ (i + d) * ↑(d.choose i) * φ x (c - x) i (d - i)) = ∑ x ∈ range (d + 1), ∑ i ∈ range (c + 1), (-1) ^ (x + d) * ↑(d.choose x) * ((-1) ^ (i + c) * ↑(c.choose i) * φ i (c - i) x (d - x))
  rw [sum_comm]
  --> ⊢ ∑ y ∈ range (d + 1), ∑ x ∈ range (c + 1), (-1) ^ (x + c) * ↑(c.choose x) * ((-1) ^ (y + d) * ↑(d.choose y) * φ x (c - x) y (d - y)) = …
  congr! 2
  --> a✝¹ : x✝¹ ∈ range (d + 1);  a✝ : x✝ ∈ range (c + 1)
  --> ⊢ (-1) ^ (x✝ + c) * ↑(c.choose x✝) * ((-1) ^ (x✝¹ + d) * ↑(d.choose x✝¹) * φ x✝ (c - x✝) x✝¹ (d - x✝¹)) = (-1) ^ (x✝¹ + d) * ↑(d.choose x✝¹) * ((-1) ^ (x✝ + c) * ↑(c.choose x✝) * φ x✝ (c - x✝) x✝¹ (d - x✝¹))
  ring

theorem alt_swap (c : ℕ) (φ : ℕ → ℕ → ℝ) : alt c φ = (-1) ^ c * alt c fun i j => φ j i := by
  rw [alt, alt, ← sum_flip, mul_sum]
  --> ⊢ ∑ r ∈ range (c + 1), (-1) ^ (c - r + c) * ↑(c.choose (c - r)) * φ (c - r) (c - (c - r)) = ∑ i ∈ range (c + 1), (-1) ^ c * ((-1) ^ (i + c) * ↑(c.choose i) * φ (c - i) i)
  refine sum_congr rfl fun i hi => ?_
  --> i : ℕ;  hi : i ∈ range (c + 1)
  --> ⊢ (-1) ^ (c - i + c) * ↑(c.choose (c - i)) * φ (c - i) (c - (c - i)) = …
  rw [mem_range_succ_iff] at hi
  --> hi : i ≤ c
  rw [Nat.choose_symm hi, Nat.sub_sub_self hi, neg_one_pow_congr (n := c + (i + c)) (by grind)]
  --> ⊢ (-1) ^ (c + (i + c)) * ↑(c.choose i) * φ (c - i) i = (-1) ^ c * ((-1) ^ (i + c) * ↑(c.choose i) * φ (c - i) i)
  ring

theorem alt_ladder (c : ℕ) (φ : ℕ → ℕ → ℝ) : alt c (fun i j => j * φ (i + 1) j + i * φ i (j + 1)) = 0 := by
  rw [alt_add, alt, alt, sum_range_succ, sum_range_succ', add_add_add_comm, ← sum_add_distrib, sum_eq_zero]
  --> ⊢ 0 + ((-1) ^ (c + c) * ↑(c.choose c) * (↑(c - c) * φ (c + 1) (c - c)) + (-1) ^ (0 + c) * ↑(c.choose 0) * (↑0 * φ 0 (c - 0 + 1))) = 0
  · simp
  --> ⊢ ∀ x ∈ range c, (-1) ^ (x + c) * ↑(c.choose x) * (↑(c - x) * φ (x + 1) (c - x)) + (-1) ^ (x + 1 + c) * ↑(c.choose (x + 1)) * (↑(x + 1) * φ (x + 1) (c - (x + 1) + 1)) = 0
  intro i hi
  --> i : ℕ;  hi : i ∈ range c
  --> ⊢ (-1) ^ (i + c) * ↑(c.choose i) * (↑(c - i) * φ (i + 1) (c - i)) + (-1) ^ (i + 1 + c) * ↑(c.choose (i + 1)) * (↑(i + 1) * φ (i + 1) (c - (i + 1) + 1)) = 0
  have : (c.choose (i + 1) * (i + 1 : ℕ) : ℝ) = c.choose i * (c - i : ℕ) := mod_cast Nat.choose_succ_right_eq c i
  rw [show c - (i + 1) + 1 = c - i by rw [mem_range] at hi; /-> hi : i < c -/ omega]
  --> ⊢ … + … * (↑(i + 1) * φ (i + 1) (c - i)) = 0
  linear_combination -(-1) ^ (i + c) * φ (i + 1) (c - i) * this

/-- The action of an element of the Lie algebra on linear maps from polynomials of degree `n`. -/
def act (α β γ : ℝ) (n : ℕ) (f : ℕ → ℝ) (i : ℕ) : ℝ :=
  α * (n - i) * f (i + 1) + β * i * f (i - 1) + γ * (2 * i - n) * f i

theorem act_add (α β γ : ℝ) (m n : ℕ) (f : ℕ → ℝ) (i j : ℕ) :
    act α β γ (m + n) f (i + j) = act α β γ m (fun i => f (i + j)) i + act α β γ n (fun j => f (i + j)) j := by
  have h1 : i * f (i - 1 + j) = i * f (i + j - 1) := by cases i <;> simp
  have h2 : j * f (i + (j - 1)) = j * f (i + j - 1) := by cases j <;> simp
  simp only [act, Nat.cast_add, add_right_comm i 1, ← add_assoc i]
  --> ⊢ α * (↑m + ↑n - (↑i + ↑j)) * f (i + j + 1) + β * (↑i + ↑j) * f (i + j - 1) + γ * (2 * (↑i + ↑j) - (↑m + ↑n)) * f (i + j) = α * (↑m - ↑i) * f (i + j + 1) + β * ↑i * f (i - 1 + j) + γ * (2 * ↑i - ↑m) * f (i + j) + (α * (↑n - ↑j) * f (i + j + 1) + β * ↑j * f (i + (j - 1)) + γ * (2 * ↑j - ↑n) * f (i + j))
  linear_combination -β * (h1 + h2)

theorem alt_act (α β γ : ℝ) (c : ℕ) (φ : ℕ → ℕ → ℝ) :
    alt c (fun i j => act α β γ c (φ · j) i + act α β γ c (φ i) j) = 0 := by
  refine (alt_congr (ψ := fun i j => _) fun i j h => ?_).trans
    (alt_ladder c fun i j => α * φ i j + β * φ (i - 1) (j - 1))
  --> i j : ℕ;  h : i + j = c
  --> ⊢ … = ↑j * (α * φ (i + 1) j + β * φ (i + 1 - 1) (j - 1)) + ↑i * (α * φ i (j + 1) + β * φ (i - 1) (j + 1 - 1))
  simp only [act, ← h, Nat.cast_add, Nat.add_sub_cancel]
  --> ⊢ α * (↑i + ↑j - ↑i) * φ (i + 1) j + β * ↑i * φ (i - 1) j + γ * (2 * ↑i - (↑i + ↑j)) * φ i j + (α * (↑i + ↑j - ↑j) * φ i (j + 1) + β * ↑j * φ i (j - 1) + γ * (2 * ↑j - (↑i + ↑j)) * φ i j) = ↑j * (α * φ (i + 1) j + β * φ i (j - 1)) + ↑i * (α * φ i (j + 1) + β * φ (i - 1) j)
  ring

theorem act_alt (α β γ : ℝ) (c n : ℕ) (φ : ℕ → ℕ → ℕ → ℝ) (x : ℕ) :
    act α β γ n (fun x => alt c (φ x)) x = alt c fun i j => act α β γ n (φ · i j) x := by
  simp only [act, alt_add, alt_mul]

def form (A B C : ℕ) (F : ℕ → ℕ → ℕ → ℝ) : ℝ :=
  alt C fun i i' => alt B fun j j' => alt A fun k k' => F (i + j) (i' + k) (j' + k')

theorem form_congr {A B C : ℕ} {F G : ℕ → ℕ → ℕ → ℝ}
    (h : ∀ x y z, x ≤ C + B → y ≤ C + A → z ≤ B + A → x + y + z = A + B + C → F x y z = G x y z) :
    form A B C F = form A B C G :=
  alt_congr fun _ _ _ => alt_congr fun _ _ _ => alt_congr fun _ _ _ => by apply h <;> omega

theorem form_act (α β γ : ℝ) (A B C : ℕ) (F : ℕ → ℕ → ℕ → ℝ) : form A B C (fun x y z =>
    act α β γ (C + B) (F · y z) x + act α β γ (C + A) (F x · z) y + act α β γ (B + A) (F x y) z) = 0 := by
  have h1 := alt_act α β γ C fun i i' => alt B fun j j' => alt A fun k k' => F (i + j) (i' + k) (j' + k')
  --> h1 : (alt C fun i j => act α β γ C (fun x => alt B fun j_1 j' => alt A fun k k' => F (x + j_1) (j + k) (j' + k')) i + act α β γ C (fun i' => alt B fun j j' => alt A fun k k' => F (i + j) (i' + k) (j' + k')) j) = 0
  have h2 := alt_congr (c := C) fun i i' _ => alt_act α β γ B fun j j' => alt A fun k k' => F (i + j) (i' + k) (j' + k')
  --> h2 : (alt C fun i i' => alt B fun i_1 j => act α β γ B (fun x => alt A fun k k' => F (i + x) (i' + k) (j + k')) i_1 + act α β γ B (fun j' => alt A fun k k' => F (i + i_1) (i' + k) (j' + k')) j) = alt C fun i i' => 0
  have h3 := alt_congr (c := C) fun i i' _ => alt_congr (c := B) fun j j' _ =>
    alt_act α β γ A fun k k' => F (i + j) (i' + k) (j' + k')
  --> h3 : (alt C fun i i' => alt B fun j j' => alt A fun i_1 j_1 => act α β γ A (fun x => F (i + j) (i' + x) (j' + j_1)) i_1 + act α β γ A (fun k' => F (i + j) (i' + i_1) (j' + k')) j_1) = alt C fun i i' => alt B fun j j' => 0
  simp only [form, act_add, act_alt, alt_add, alt_zero] at h1 h2 h3 ⊢
  --> h1 : ((alt C fun i j => alt B fun i_1 j_1 => alt A fun i_2 j_2 => act α β γ C (fun x => F (x + i_1) (j + i_2) (j_1 + j_2)) i) + alt C fun i j => alt B fun i_1 j_1 => alt A fun i_2 j_2 => act α β γ C (fun x => F (i + i_1) (x + i_2) (j_1 + j_2)) j) = 0
  --> h2 : ((alt C fun i j => alt B fun i_1 j_1 => alt A fun i_2 j_2 => act α β γ B (fun x => F (i + x) (j + i_2) (j_1 + j_2)) i_1) + alt C fun i j => alt B fun i_1 j_1 => alt A fun i_2 j_2 => act α β γ B (fun x => F (i + i_1) (j + i_2) (x + j_2)) j_1) = 0
  --> h3 : ((alt C fun i j => alt B fun i_1 j_1 => alt A fun i_2 j_2 => act α β γ A (fun x => F (i + i_1) (j + x) (j_1 + j_2)) i_2) + alt C fun i j => alt B fun i_1 j_1 => alt A fun i_2 => act α β γ A fun k' => F (i + i_1) (j + i_2) (j_1 + k')) = 0
  --> ⊢ (long)
  linear_combination h1 + h2 + h3

theorem form_swap12 (A B C : ℕ) (F : ℕ → ℕ → ℕ → ℝ) :
    form A B C F = (-1) ^ C * form B A C fun x y z => F y x z := by
  rw [form, alt_swap]
  --> ⊢ ((-1) ^ C * alt C fun i j => alt B fun j_1 j' => alt A fun k k' => F (j + j_1) (i + k) (j' + k')) = …
  simp only [form, alt_comm B A, add_comm]

theorem form_swap23 (A B C : ℕ) (F : ℕ → ℕ → ℕ → ℝ) :
    form A B C F = (-1) ^ A * form A C B fun x y z => F x z y := by
  rw [form, form, alt_comm, ← alt_mul]
  --> ⊢ (alt B fun j j' => alt C fun i i' => alt A fun k k' => F (i + j) (i' + k) (j' + k')) = alt B fun i j => (-1) ^ A * alt C fun j_1 j' => alt A fun k k' => F (i + j_1) (j' + k') (j + k)
  refine alt_congr fun i i' _ => ?_
  --> i i' : ℕ;  x✝ : i + i' = B
  --> ⊢ (alt C fun i_1 i'_1 => alt A fun k k' => F (i_1 + i) (i'_1 + k) (i' + k')) = (-1) ^ A * alt C fun j j' => alt A fun k k' => F (i + j) (j' + k') (i' + k)
  rw [← alt_mul]
  --> ⊢ … = alt C fun i_1 j => (-1) ^ A * alt A fun k k' => F (i + i_1) (j + k') (i' + k)
  refine alt_congr fun j j' _ => ?_
  --> j j' : ℕ;  x✝ : j + j' = C
  --> ⊢ (alt A fun k k' => F (j + i) (j' + k) (i' + k')) = (-1) ^ A * alt A fun k k' => F (i + j) (j' + k') (i' + k)
  rw [alt_swap, add_comm]

def tau (A B C x y z : ℕ) : ℝ := form A B C fun i j k => if i = x ∧ j = y ∧ k = z then 1 else 0

theorem alt_pick (c a x : ℕ) (r : ℝ) :
    alt c (fun i _ => if a + i = x then r else 0) = if a ≤ x then (-1) ^ (x - a + c) * c.choose (x - a) * r else 0 := by
  refine (sum_eq_single (x - a) (fun i _ h => mul_eq_zero_of_right _ (if_neg (by omega))) fun h => ?_).trans (by grind)
  --> h : x - a ∉ range (c + 1)
  --> ⊢ (-1) ^ (x - a + c) * ↑(c.choose (x - a)) * (fun i x_1 => if a + i = x then r else 0) (x - a) (c - (x - a)) = 0
  rw [Nat.choose_eq_zero_of_lt (by rw [mem_range] at h; omega)]; /-> ⊢ (-1) ^ (x - a + c) * ↑0 * (fun i x_1 => if a + i = x then r else 0) (x - a) (c - (x - a)) = 0 -/ simp

theorem tau_eq (A B C x y z : ℕ) : tau A B C x y z = if x + y + z = A + B + C then trip A B C x y else 0 := by
  split_ifs with h
  --> h : x + y + z = A + B + C  ⊢ tau A B C x y z = trip A B C x y
  · rw [tau, form_congr (G := fun i j _ => if j = y then if i = x then 1 else 0 else 0) (by grind), trip, form, alt]
    --> ⊢ (∑ i ∈ range (C + 1), (-1) ^ (i + C) * ↑(C.choose i) * alt B fun j j' => alt A fun k k' => if C - i + k = y then if i + j = x then 1 else 0 else 0) = ∑ i ∈ range (C + 1), if i ≤ x ∧ C - i ≤ y then (-1) ^ (i + C + (x - i + B) + (y - (C - i) + A)) * bino C i * bino B (x - i) * bino A (y - (C - i)) else 0
    refine sum_congr rfl fun i _ => ?_
    --> i : ℕ;  x✝ : i ∈ range (C + 1)  ⊢ ((-1) ^ (i + C) * ↑(C.choose i) * …) = …
    simp only [alt_pick]
    --> ⊢ ((-1) ^ (i + C) * ↑(C.choose i) * alt B fun j j' => if C - i ≤ y then (-1) ^ (y - (C - i) + A) * ↑(A.choose (y - (C - i))) * if i + j = x then 1 else 0 else 0) = …
    by_cases h1 : C - i ≤ y
    --> h1 : C - i ≤ y
    · simp only [h1, if_true, and_true, alt_mul, alt_pick, bino]
      --> ⊢ (-1) ^ (i + C) * ↑(C.choose i) * (… * if i ≤ x then (-1) ^ (x - i + B) * ↑(B.choose (x - i)) * 1 else 0) = if i ≤ x then … * ↑(C.choose i) * ↑(B.choose (x - i)) * ↑(A.choose (y - (C - i))) else 0
      split_ifs <;> ring
    --> h1 : ¬C - i ≤ y
    · simp [h1, alt_zero]
  --> h : ¬x + y + z = A + B + C  ⊢ tau A B C x y z = 0
  · rw [tau, form_congr (G := fun _ _ _ => 0) (by grind)]
    --> ⊢ (form A B C fun x x_1 x_2 => 0) = 0
    simp only [form, alt_zero]

theorem skew_iff {a b c : ℕ} : skew a b c = 0 ↔ a ≤ b + c ∧ b ≤ a + c ∧ c ≤ a + b := by unfold skew; /-> ⊢ a - (b + c) + (b - (a + c)) + (c - (a + b)) = 0 ↔ a ≤ b + c ∧ b ≤ a + c ∧ c ≤ a + b -/ omega

theorem dim_pos (j : ℕ) : 0 < dim j := by unfold dim; positivity

theorem theta_pos (A B C : ℕ) : 0 < theta A B C := by unfold theta fac; /-> ⊢ 0 < √(↑(A + B + C + 1).factorial * ↑A.factorial * ↑B.factorial * ↑C.factorial / (↑(B + C).factorial * ↑(A + C).factorial * ↑(A + B).factorial)) -/ positivity

theorem sb_pos {j x : ℕ} (h : x ≤ 2 * j) : 0 < sb j x := Real.sqrt_pos.2 (Nat.cast_pos.2 (Nat.choose_pos h))

theorem sb_zero {j x : ℕ} (h : ¬x ≤ 2 * j) : sb j x = 0 := by simp [sb, bino, Nat.choose_eq_zero_of_lt (not_le.1 h)]

theorem sb_sq (j x : ℕ) : sb j x ^ 2 = (2 * j).choose x := Real.sq_sqrt (Nat.cast_nonneg _)

theorem t3_zero {a b c x y z : ℕ}
    (h : ¬((a ≤ b + c ∧ b ≤ a + c ∧ c ≤ a + b) ∧ x + y + z = a + b + c ∧ x ≤ 2 * a ∧ y ≤ 2 * b ∧ z ≤ 2 * c)) :
    t3 a b c x y z = 0 :=
  if_neg (by rwa [skew_iff])

theorem t3_skew {a b c : ℕ} (h : ¬skew a b c = 0) (x y z : ℕ) : t3 a b c x y z = 0 := if_neg fun h' => h h'.1

theorem t3_tau {a b c : ℕ} (h : skew a b c = 0) (x y z : ℕ) : t3 a b c x y z =
    tau (b + c - a) (a + c - b) (a + b - c) x y z /
      (theta (b + c - a) (a + c - b) (a + b - c) * sb a x * sb b y * sb c z) := by
  rw [t3, tau_eq, show b + c - a + (a + c - b) + (a + b - c) = a + b + c by rw [skew_iff] at h; /-> h : a ≤ b + c ∧ b ≤ a + c ∧ c ≤ a + b -/ omega]
  --> ⊢ (if skew a b c = 0 ∧ x + y + z = a + b + c ∧ x ≤ 2 * a ∧ y ≤ 2 * b ∧ z ≤ 2 * c then trip (b + c - a) (a + c - b) (a + b - c) x y / … else 0) = (if x + y + z = a + b + c then trip (b + c - a) (a + c - b) (a + b - c) x y else 0) / (theta (b + c - a) (a + c - b) (a + b - c) * sb a x * sb b y * sb c z)
  simp only [h, true_and, ite_and]
  --> ⊢ (if x + y + z = a + b + c then if x ≤ 2 * a then if y ≤ 2 * b then if z ≤ 2 * c then … else 0 else 0 else 0 else 0) = …
  split_ifs <;> simp [sb_zero, *]

theorem t3_swap12 (a b c x y z : ℕ) : t3 a b c x y z = (-1) ^ (a + b + c) * t3 b a c y x z := by
  have e : skew a b c = skew b a c := by unfold skew; /-> ⊢ a - (b + c) + (b - (a + c)) + (c - (a + b)) = b - (a + c) + (a - (b + c)) + (c - (b + a)) -/ omega
  by_cases h : skew a b c = 0
  --> h : skew a b c = 0
  · rw [t3_tau h, t3_tau (e ▸ h), tau, form_swap12, neg_one_pow_congr (n := a + b + c) (by grind [skew_iff])]
    --> ⊢ ((-1) ^ (a + b + c) * form (a + c - b) (b + c - a) (a + b - c) fun x_1 y_1 z_1 => if y_1 = x ∧ x_1 = y ∧ z_1 = z then 1 else 0) / (theta (b + c - a) (a + c - b) (a + b - c) * sb a x * sb b y * sb c z) = (-1) ^ (a + b + c) * (tau (a + c - b) (b + c - a) (b + a - c) y x z / (theta (a + c - b) (b + c - a) (b + a - c) * sb b y * sb a x * sb c z))
    simp only [tau, theta, and_left_comm]
    ring_nf
  --> h : ¬skew a b c = 0
  · simp [t3_skew h, t3_skew (e ▸ h)]

theorem t3_swap23 (a b c x y z : ℕ) : t3 a b c x y z = (-1) ^ (a + b + c) * t3 a c b x z y := by
  have e : skew a b c = skew a c b := by unfold skew; /-> ⊢ a - (b + c) + (b - (a + c)) + (c - (a + b)) = a - (c + b) + (c - (a + b)) + (b - (a + c)) -/ omega
  by_cases h : skew a b c = 0
  --> h : skew a b c = 0
  · rw [t3_tau h, t3_tau (e ▸ h), tau, form_swap23, neg_one_pow_congr (n := a + b + c) (by grind [skew_iff])]
    --> ⊢ ((-1) ^ (a + b + c) * form (b + c - a) (a + b - c) (a + c - b) fun x_1 y_1 z_1 => if x_1 = x ∧ z_1 = y ∧ y_1 = z then 1 else 0) / (theta (b + c - a) (a + c - b) (a + b - c) * sb a x * sb b y * sb c z) = (-1) ^ (a + b + c) * (tau (c + b - a) (a + b - c) (a + c - b) x z y / (theta (c + b - a) (a + b - c) (a + c - b) * sb a x * sb c z * sb b y))
    simp only [tau, theta, and_comm]
    ring_nf
  --> h : ¬skew a b c = 0
  · simp [t3_skew h, t3_skew (e ▸ h)]

theorem sign_sq (n : ℕ) : ((-1 : ℝ) ^ n) ^ 2 = 1 := by rw [pow_right_comm]; simp

theorem t3_cycle (a b c x y z : ℕ) : t3 a b c x y z = t3 c a b z x y := by
  rw [t3_swap23, t3_swap12, add_right_comm, ← mul_assoc, ← sq, sign_sq, one_mul]

theorem t3_edge {a b c i j B C : ℕ} (ha : B + C = 2 * a) (hb : i + j + C = 2 * b) (hc : i + j + B = 2 * c) :
    t3 a b c 0 (C + i) (B + j) = (-1) ^ j * (i + j).choose i / (theta (i + j) B C * sb b (C + i) * sb c (B + j)) := by
  rw [t3, if_pos (by rw [skew_iff]; omega), show b + c - a = i + j by omega, show a + c - b = B by omega,
    show a + b - c = C by omega, trip, sum_range_succ', neg_one_pow_congr (n := j) (by grind)]
  --> ⊢ ((∑ k ∈ range C, if k + 1 ≤ 0 ∧ C - (k + 1) ≤ C + i then (-1) ^ (k + 1 + C + (0 - (k + 1) + B) + (C + i - (C - (k + 1)) + (i + j))) * bino C (k + 1) * bino B (0 - (k + 1)) * bino (i + j) (C + i - (C - (k + 1))) else 0) + if 0 ≤ 0 ∧ C - 0 ≤ C + i then (-1) ^ j * bino C 0 * bino B (0 - 0) * bino (i + j) (C + i - (C - 0)) else 0) / (theta (i + j) B C * sb a 0 * sb b (C + i) * sb c (B + j)) = …
  simp [sb, bino]

theorem t3_edge_sq {a b c i j B C : ℕ} (ha : B + C = 2 * a) (hb : i + j + C = 2 * b) (hc : i + j + B = 2 * c) :
    t3 a b c 0 (C + i) (B + j) ^ 2 =
      (C + i).choose C * (B + j).choose B / (B + C + 1 + (i + j)).choose (B + C + 1) / dim a := by
  rw [t3_edge ha hb hc, show dim a = B + C + 1 by unfold dim; norm_cast; /-> ⊢ 2 * a + 1 = B + C + 1 -/ omega]
  --> ⊢ ((-1) ^ j * ↑((i + j).choose i) / (theta (i + j) B C * sb b (C + i) * sb c (B + j))) ^ 2 = … / (↑B + ↑C + 1)
  simp only [div_pow, mul_pow, sign_sq, sb_sq, theta, fac]
  --> ⊢ 1 * ↑((i + j).choose i) ^ 2 / (√(↑(i + j + B + C + 1).factorial * ↑(i + j).factorial * ↑B.factorial * ↑C.factorial / (↑(B + C).factorial * ↑(i + j + C).factorial * ↑(i + j + B).factorial)) ^ 2 * ↑((2 * b).choose (C + i)) * ↑((2 * c).choose (B + j))) = …
  rw [Real.sq_sqrt (by positivity), show i + j + B + C + 1 = B + C + 1 + (i + j) by omega, hb, hc,
    show 2 * b = C + i + j by omega, show 2 * c = B + j + i by omega]
  --> ⊢ 1 * ↑((i + j).choose i) ^ 2 / (↑(B + C + 1 + (i + j)).factorial * ↑(i + j).factorial * ↑B.factorial * ↑C.factorial / (↑(B + C).factorial * ↑(C + i + j).factorial * ↑(B + j + i).factorial) * ↑((C + i + j).choose (C + i)) * ↑((B + j + i).choose (B + j))) = …
  simp only [Nat.cast_add_choose, Nat.factorial_succ, Nat.cast_mul, Nat.cast_add, Nat.cast_one]
  --> ⊢ 1 * (↑(i + j).factorial / (↑i.factorial * ↑j.factorial)) ^ 2 / (… * (↑(C + i + j).factorial / (↑(C + i).factorial * ↑j.factorial)) * (↑(B + j + i).factorial / (↑(B + j).factorial * ↑i.factorial))) = ↑(C + i).factorial / (↑C.factorial * ↑i.factorial) * (↑(B + j).factorial / (↑B.factorial * ↑j.factorial)) / (↑(B + C + 1 + (i + j)).factorial / ((↑B + ↑C + 1) * ↑(B + C).factorial * ↑(i + j).factorial)) / (↑B + ↑C + 1)
  field_simp

theorem sum_choose_mul (A B C : ℕ) :
    ∑ p ∈ antidiagonal A, ((C + p.1).choose C * (B + p.2).choose B : ℝ) = (B + C + 1 + A).choose (B + C + 1) := by
  have := congrArg (PowerSeries.coeff A) (pow_add (PowerSeries.mk 1 : PowerSeries ℝ) (C + 1) (B + 1))
  --> this : (PowerSeries.coeff A) (PowerSeries.mk 1 ^ (C + 1 + (B + 1))) = (PowerSeries.coeff A) (PowerSeries.mk 1 ^ (C + 1) * PowerSeries.mk 1 ^ (B + 1))
  rw [show C + 1 + (B + 1) = B + C + 1 + 1 by omega] at this
  --> this : (PowerSeries.coeff A) (PowerSeries.mk 1 ^ (B + C + 1 + 1)) = …
  simpa [PowerSeries.mk_one_pow_eq_mk_choose_add, PowerSeries.coeff_mul] using this.symm

/-- The states of spin `j`. -/
abbrev Mg (j : ℕ) := Fin (2 * j + 1)

/-- The states of `n` multiplets, with spins `j`. -/
abbrev Sp (n : ℕ) (j : ℕ → ℕ) := Σ p : Fin n, Mg (j p)

/-- The spherical harmonics with degrees below `B`. -/
abbrev Hs (B : ℕ) := Σ l : Fin B, Mg l

theorem Sp.ext_iff {n : ℕ} {j : ℕ → ℕ} {x y : Sp n j} : x = y ↔ x.1.1 = y.1 ∧ x.2.1 = y.2 := by
  rw [Sigma.ext_iff, Fin.val_inj]
  --> ⊢ x.fst = y.fst ∧ x.snd ≍ y.snd ↔ x.fst = y.fst ∧ ↑x.snd = ↑y.snd
  exact and_congr_right fun h => Fin.heq_ext_iff (by rw [h])

theorem Hs.ext_iff {B : ℕ} {x y : Hs B} : x = y ↔ x.1.1 = y.1 ∧ x.2.1 = y.2 := Sp.ext_iff (j := id)

theorem t3_norm {a b c : ℕ} (h : skew a b c = 0) : ∑ y : Mg b, ∑ z : Mg c, t3 a b c 0 y z ^ 2 = (dim a)⁻¹ := by
  obtain ⟨A, B, C, ha, hb, hc⟩ : ∃ A B C, B + C = 2 * a ∧ A + C = 2 * b ∧ A + B = 2 * c :=
    ⟨b + c - a, a + c - b, a + b - c, by rw [skew_iff] at h; /-> h : a ≤ b + c ∧ b ≤ a + c ∧ c ≤ a + b  ⊢ a + c - b + (a + b - c) = 2 * a ∧ b + c - a + (a + b - c) = 2 * b ∧ b + c - a + (a + c - b) = 2 * c -/ omega⟩
  have e : ∑ p ∈ antidiagonal A, t3 a b c 0 (C + p.1) (B + p.2) ^ 2 = (dim a)⁻¹ := by
    rw [← one_div, ← (div_eq_one_iff_eq (Nat.cast_ne_zero.2 (Nat.choose_ne_zero (by omega)))).2 (sum_choose_mul A B C), sum_div, sum_div]
    --> ⊢ … = ∑ i ∈ HasAntidiagonal.antidiagonal A, ↑((C + i.1).choose C) * ↑((B + i.2).choose B) / ↑((B + C + 1 + A).choose (B + C + 1)) / dim a
    refine sum_congr rfl fun p hp => ?_
    --> p : ℕ × ℕ;  hp : p ∈ HasAntidiagonal.antidiagonal A
    --> ⊢ t3 a b c 0 (C + p.1) (B + p.2) ^ 2 = ↑((C + p.1).choose C) * ↑((B + p.2).choose B) / … / dim a
    rw [HasAntidiagonal.mem_antidiagonal] at hp
    --> hp : p.1 + p.2 = A
    rw [t3_edge_sq ha (by omega) (by omega), hp]
  rw [← e, sum_of_injOn (s := antidiagonal A) (t := range (2 * b + 1) ×ˢ range (2 * c + 1))
    (g := fun p => t3 a b c 0 p.1 p.2 ^ 2) (fun p => (C + p.1, B + p.2))]
  --> ⊢ ∑ y, ∑ z, t3 a b c 0 ↑y ↑z ^ 2 = ∑ j ∈ range (2 * b + 1) ×ˢ range (2 * c + 1), t3 a b c 0 j.1 j.2 ^ 2
  · simp only [sum_product, sum_range]
  --> ⊢ Set.InjOn (fun p => (C + p.1, B + p.2)) ↑(HasAntidiagonal.antidiagonal A)
  · intro p _ q _; /-> p : ℕ × ℕ;  a✝¹ : p ∈ ↑(HasAntidiagonal.antidiagonal A);  q : ℕ × ℕ;  a✝ : q ∈ ↑(HasAntidiagonal.antidiagonal A)  ⊢ (fun p => (C + p.1, B + p.2)) p = (fun p => (C + p.1, B + p.2)) q → p = q -/ grind
  --> ⊢ Set.MapsTo (fun p => (C + p.1, B + p.2)) ↑(HasAntidiagonal.antidiagonal A) ↑(range (2 * b + 1) ×ˢ range (2 * c + 1))
  · intro p hp; simp at hp ⊢; /-> p : ℕ × ℕ;  hp : p.1 + p.2 = A  ⊢ C + p.1 ≤ 2 * b ∧ B + p.2 ≤ 2 * c -/ omega
  --> ⊢ ∀ i ∈ range (2 * b + 1) ×ˢ range (2 * c + 1), i ∉ (fun p => (C + p.1, B + p.2)) '' ↑(HasAntidiagonal.antidiagonal A) → t3 a b c 0 i.1 i.2 ^ 2 = 0
  · refine fun p _ hp => sq_eq_zero_iff.2 (t3_zero fun h => hp ⟨(p.1 - C, p.2 - B), ?_⟩)
    --> p : ℕ × ℕ;  x✝ : p ∈ range (2 * b + 1) ×ˢ range (2 * c + 1)
    --> hp : p ∉ (fun p => (C + p.1, B + p.2)) '' ↑(HasAntidiagonal.antidiagonal A)
    --> h : (a ≤ b + c ∧ b ≤ a + c ∧ c ≤ a + b) ∧ 0 + p.1 + p.2 = a + b + c ∧ 0 ≤ 2 * a ∧ p.1 ≤ 2 * b ∧ p.2 ≤ 2 * c
    --> ⊢ (p.1 - C, p.2 - B) ∈ ↑(HasAntidiagonal.antidiagonal A) ∧ (fun p => (C + p.1, B + p.2)) (p.1 - C, p.2 - B) = p
    simp [Prod.ext_iff]; /-> ⊢ p.1 - C + (p.2 - B) = A ∧ C + (p.1 - C) = p.1 ∧ B + (p.2 - B) = p.2 -/ omega
  --> ⊢ ∀ i ∈ HasAntidiagonal.antidiagonal A, t3 a b c 0 (C + i.1) (B + i.2) ^ 2 = t3 a b c 0 (C + i.1, B + i.2).1 (C + i.1, B + i.2).2 ^ 2
  · simp

theorem t3_scalar {j y z : ℕ} (h : y + z = 2 * j) : t3 0 j j 0 y z = (-1) ^ y / √(dim j) := by
  have := t3_edge (a := 0) (B := 0) (C := 0) rfl h h
  --> this : t3 0 j j 0 (0 + y) (0 + z) = (-1) ^ z * ↑((y + z).choose y) / (theta (y + z) 0 0 * sb j (0 + y) * sb j (0 + z))
  have e : theta (2 * j) 0 0 = √(dim j) := by
    simp only [theta, fac, dim, Nat.factorial, add_zero]
    --> ⊢ √(↑((2 * j).succ * (2 * j).factorial) * ↑(2 * j).factorial * ↑1 * ↑1 / (↑1 * ↑(2 * j).factorial * ↑(2 * j).factorial)) = √(2 * ↑j + 1)
    push_cast
    --> ⊢ √((2 * ↑j + 1) * ↑(2 * j).factorial * ↑(2 * j).factorial * 1 * 1 / (1 * ↑(2 * j).factorial * ↑(2 * j).factorial)) = √(2 * ↑j + 1)
    field_simp
  rw [zero_add, zero_add, h, e, ← sb_sq, show sb j z = sb j y by simp only [sb, bino, Nat.choose_symm_of_eq_add h.symm]] at this
  --> this : t3 0 j j 0 y z = (-1) ^ z * sb j y ^ 2 / (√(dim j) * sb j y * sb j y)
  rw [this, neg_one_pow_congr (n := y) (by grind)]
  --> ⊢ (-1) ^ y * sb j y ^ 2 / (√(dim j) * sb j y * sb j y) = (-1) ^ y / √(dim j)
  have := sb_pos (j := j) (x := y) (by omega)
  --> this : 0 < sb j y
  field_simp

end
end Kg

end

section -- K.Sphere


/-! The moments of a linear form on the sphere. -/

namespace Kg
noncomputable section
open MeasureTheory Problem Set

abbrev E3 := EuclideanSpace ℝ (Fin 3)

instance area_finite : IsFiniteMeasure area := by unfold area; infer_instance

instance area_neZero : NeZero area := ⟨Measure.toSphere_ne_zero _⟩

/-- The uniform probability measure on the sphere. -/
def unif : Measure Spin := (area univ)⁻¹ • area

instance unif_prob : IsProbabilityMeasure unif := by unfold unif; infer_instance

theorem integrable_cont {X E : Type} [TopologicalSpace X] [CompactSpace X] [MeasurableSpace X]
    [OpensMeasurableSpace X] [NormedAddCommGroup E] {μ : Measure X} [IsFiniteMeasure μ] {f : X → E}
    (hf : Continuous f) : Integrable f μ :=
  hf.integrable_of_hasCompactSupport (.of_compactSpace f)

open scoped Pointwise in
theorem unif_rotate (f : E3 ≃ₗᵢ[ℝ] E3) (G : E3 → ℝ) : ∫ x, G (f x.1) ∂unif = ∫ x, G x.1 ∂unif := by
  let g : Spin ≃ₜ Spin := f.toHomeomorph.subtype (by simp)
  refine (MeasurePreserving.smul_measure ⟨g.measurable, Measure.ext fun s hs => ?_⟩ _).integral_comp g.measurableEmbedding (G ·.1)
  --> s : Set ↑Spin;  hs : MeasurableSet s  ⊢ (Measure.map (⇑g) area) s = area s
  rw [Measure.map_apply g.measurable hs, area, Measure.toSphere_apply' _ hs, Measure.toSphere_apply' _ (g.measurable hs),
    ← f.symm.measurePreserving.measure_preimage_emb f.symm.toHomeomorph.measurableEmbedding, ← f.image_eq_preimage_symm, ← image2_smul,
    image_image2_distrib_right (map_smul f), image_comm (f := f) (g := Subtype.val) (f' := g) (g' := Subtype.val) fun _ => rfl, g.image_preimage, image2_smul]

def axial (n : ℕ) : ℝ := ∫ x, x.1 0 ^ n ∂unif

theorem moment_axial (v : E3) (n : ℕ) : ∫ x, inner ℝ v x.1 ^ n ∂unif = ‖v‖ ^ n * axial n := by
  obtain ⟨f, hf⟩ : ∃ f : E3 ≃ₗᵢ[ℝ] E3, f (.single 0 ‖v‖) = v := ⟨_, Submodule.reflection_sub (by simp)⟩
  nth_rw 1 [← unif_rotate f (inner ℝ v · ^ n), ← hf]
  --> ⊢ ∫ (x : ↑Spin), inner ℝ (f (EuclideanSpace.single 0 ‖v‖)) (f ↑x) ^ n ∂unif = ‖v‖ ^ n * axial n
  simp [EuclideanSpace.inner_single_left, mul_pow, integral_const_mul, axial]

open Polynomial in
theorem axial_step (k : ℕ) (i : Fin 3) (hi : i ≠ 0) : (2 * k + 1) * ∫ x, x.1 i ^ 2 * x.1 0 ^ (2 * k) ∂unif = axial (2 * (k + 1)) := by
  have : ∑ j ∈ .range (2 * (k + 1) + 1), monomial j ((∫ x, x.1 i ^ j * x.1 0 ^ (2 * (k + 1) - j) ∂unif) * (2 * (k + 1)).choose j) =
      ∑ j ∈ .range (k + 1 + 1), monomial (2 * j) ((k + 1).choose j * axial (2 * (k + 1))) := Polynomial.funext fun t => by
    --> t : (fun x => ℝ) i
    --> ⊢ eval t (∑ j ∈ Finset.range (2 * (k + 1) + 1), (monomial j) ((∫ (x : ↑Spin), (↑x).ofLp i ^ j * (↑x).ofLp 0 ^ (2 * (k + 1) - j) ∂unif) * ↑((2 * (k + 1)).choose j))) = eval t (∑ j ∈ Finset.range (k + 1 + 1), (monomial (2 * j)) (↑((k + 1).choose j) * axial (2 * (k + 1))))
    have := moment_axial (.single i t + .single 0 1) (2 * (k + 1))
    --> this : ∫ (x : ↑Spin), inner ℝ (EuclideanSpace.single i t + EuclideanSpace.single 0 1) ↑x ^ (2 * (k + 1)) ∂unif = ‖EuclideanSpace.single i t + EuclideanSpace.single 0 1‖ ^ (2 * (k + 1)) * axial (2 * (k + 1))
    rw [pow_mul ‖_‖, norm_add_sq_real] at this
    --> this : … = (‖EuclideanSpace.single i t‖ ^ 2 + 2 * inner ℝ (EuclideanSpace.single i t) (EuclideanSpace.single 0 1) + ‖EuclideanSpace.single 0 1‖ ^ 2) ^ (k + 1) * axial (2 * (k + 1))
    simp [inner_add_left, EuclideanSpace.inner_single_left, hi, add_pow] at this
    --> this : ∫ (x : ↑Spin), ∑ m ∈ Finset.range (2 * (k + 1) + 1), (t * (↑x).ofLp i) ^ m * (↑x).ofLp 0 ^ (2 * (k + 1) - m) * ↑((2 * (k + 1)).choose m) ∂unif = (∑ x ∈ Finset.range (k + 1 + 1), (t ^ 2) ^ x * ↑((k + 1).choose x)) * axial (2 * (k + 1))
    rw [integral_finsetSum _ fun _ _ => integrable_cont (by fun_prop)] at this
    --> this : ∑ i_1 ∈ Finset.range (2 * (k + 1) + 1), ∫ (a : ↑Spin), (t * (↑a).ofLp i) ^ i_1 * (↑a).ofLp 0 ^ (2 * (k + 1) - i_1) * ↑((2 * (k + 1)).choose i_1) ∂unif = …
    simp only [integral_mul_const] at this
    --> this : ∑ x ∈ Finset.range (2 * (k + 1) + 1), (∫ (a : ↑Spin), (t * (↑a).ofLp i) ^ x * (↑a).ofLp 0 ^ (2 * (k + 1) - x) ∂unif) * ↑((2 * (k + 1)).choose x) = …
    simpa only [eval_finsetSum, eval_monomial, mul_pow, mul_assoc, integral_const_mul, mul_comm _ (t ^ _), Finset.sum_mul, ← pow_mul] using this
  replace := congrArg (coeff · 2) this
  --> this : (∑ j ∈ Finset.range (2 * (k + 1) + 1), …).coeff 2 = (∑ j ∈ Finset.range (k + 1 + 1), …).coeff 2
  simp [coeff_monomial, Nat.cast_choose_two, mul_add_one] at this ⊢
  --> this : (∫ (x : ↑Spin), (↑x).ofLp i ^ 2 * (↑x).ofLp 0 ^ (2 * k) ∂unif) * ((2 * ↑k + 2) * (2 * ↑k + 2 - 1) / 2) = (↑k + 1) * axial (2 * k + 2)
  --> ⊢ (2 * ↑k + 1) * ∫ (x : ↑Spin), (↑x).ofLp i ^ 2 * (↑x).ofLp 0 ^ (2 * k) ∂unif = axial (2 * k + 2)
  exact mul_left_cancel₀ k.cast_add_one_ne_zero (by linear_combination this)

theorem axial_even (k : ℕ) : (2 * k + 1) * axial (2 * k) = 1 := by
  induction k with
  --> ⊢ (2 * ↑0 + 1) * axial (2 * 0) = 1
  | zero => simp [axial]
  | succ k ih =>
    --> ih : (2 * ↑k + 1) * axial (2 * k) = 1  ⊢ (2 * ↑(k + 1) + 1) * axial (2 * (k + 1)) = 1
    have := integral_finsetSum (μ := unif) (f := fun i x => x.1 i ^ 2 * x.1 0 ^ (2 * k)) .univ fun _ _ => integrable_cont (by fun_prop)
    --> this : ∫ (a : ↑Spin), ∑ i, (↑a).ofLp i ^ 2 * (↑a).ofLp 0 ^ (2 * k) ∂unif = ∑ i, ∫ (a : ↑Spin), (↑a).ofLp i ^ 2 * (↑a).ofLp 0 ^ (2 * k) ∂unif
    simp only [← Finset.sum_mul, ← EuclideanSpace.real_norm_sq_eq, norm_eq_of_mem_sphere, one_pow, one_mul] at this
    --> this : ∫ (a : ↑Spin), (↑a).ofLp 0 ^ (2 * k) ∂unif = ∑ x, ∫ (a : ↑Spin), (↑a).ofLp x ^ 2 * (↑a).ofLp 0 ^ (2 * k) ∂unif
    simp only [Fin.sum_univ_three, ← pow_add, add_comm 2, ← mul_add_one, ← axial.eq_1] at this
    --> this : axial (2 * k) = axial (2 * (k + 1)) + ∫ (a : ↑Spin), (↑a).ofLp 1 ^ 2 * (↑a).ofLp 0 ^ (2 * k) ∂unif + ∫ (a : ↑Spin), (↑a).ofLp 2 ^ 2 * (↑a).ofLp 0 ^ (2 * k) ∂unif
    push_cast
    --> ⊢ (2 * (↑k + 1) + 1) * axial (2 * (k + 1)) = 1
    linear_combination ih - (2 * k + 1) * this - axial_step k 1 (by decide) - axial_step k 2 (by decide)

theorem unif_moment (v : E3) (n : ℕ) : ∫ x, inner ℝ v x.1 ^ n ∂unif = if Even n then (‖v‖ ^ 2) ^ (n / 2) / (n + 1) else 0 := by
  split_ifs with h
  --> h : Even n  ⊢ ∫ (x : ↑Spin), inner ℝ v ↑x ^ n ∂unif = (‖v‖ ^ 2) ^ (n / 2) / (↑n + 1)
  · obtain ⟨k, rfl⟩ := h.two_dvd
    --> k : ℕ;  h : Even (2 * k)
    --> ⊢ ∫ (x : ↑Spin), inner ℝ v ↑x ^ (2 * k) ∂unif = (‖v‖ ^ 2) ^ (2 * k / 2) / (↑(2 * k) + 1)
    rw [moment_axial, eq_inv_of_mul_eq_one_right (axial_even k)]
    --> ⊢ ‖v‖ ^ (2 * k) * (2 * ↑k + 1)⁻¹ = (‖v‖ ^ 2) ^ (2 * k / 2) / (↑(2 * k) + 1)
    simp [pow_mul, div_eq_mul_inv]
  --> h : ¬Even n  ⊢ ∫ (x : ↑Spin), inner ℝ v ↑x ^ n ∂unif = 0
  have := moment_axial (-v) n
  --> this : ∫ (x : ↑Spin), inner ℝ (-v) ↑x ^ n ∂unif = ‖-v‖ ^ n * axial n
  simp only [inner_neg_left, (Nat.not_even_iff_odd.1 h).neg_pow, integral_neg, norm_neg] at this
  --> this : -∫ (a : ↑Spin), inner ℝ v ↑a ^ n ∂unif = ‖v‖ ^ n * axial n
  linarith [moment_axial v n]

abbrev Fn := C(Spin, ℂ)

/-- The mean of a continuous function on the sphere. -/
def Ex : Fn →ₗ[ℂ] ℂ where
  toFun f := ∫ x, f x ∂unif
  map_add' f g := integral_add (integrable_cont f.2) (integrable_cont g.2)
  map_smul' c f := integral_smul c f

theorem Ex_apply (f : Fn) : Ex f = ∫ x, f x ∂unif := rfl

def cvec (x : Spin) : Fin 3 → ℂ := fun i => x.1 i

/-- A linear form. -/
def lin : (Fin 3 → ℂ) →ₗ[ℂ] Fn where
  toFun v := ⟨fun x => v ⬝ᵥ cvec x, by unfold cvec; /-> ⊢ Continuous fun x => v ⬝ᵥ fun i => ↑((↑x).ofLp i) -/ fun_prop⟩
  map_add' v w := by ext; /-> a✝ : ↑Spin  ⊢ { toFun := fun x => (v + w) ⬝ᵥ cvec x, continuous_toFun := ⋯ } a✝ = ({ toFun := fun x => v ⬝ᵥ cvec x, continuous_toFun := ⋯ } + { toFun := fun x => w ⬝ᵥ cvec x, continuous_toFun := ⋯ }) a✝ -/ simp
  map_smul' c v := by ext; /-> a✝ : ↑Spin  ⊢ { toFun := fun x => c • v ⬝ᵥ cvec x, continuous_toFun := ⋯ } a✝ = ((RingHom.id ℂ) c • { toFun := fun x => v ⬝ᵥ cvec x, continuous_toFun := ⋯ }) a✝ -/ simp

theorem lin_apply (v : Fin 3 → ℂ) (x : Spin) : lin v x = v ⬝ᵥ cvec x := rfl

theorem dot_self (x : Spin) : dot x x = 1 := by
  simpa [dot, sq] using (EuclideanSpace.norm_sq_eq x.1).symm

theorem cvec_dot (x y : Spin) : cvec x ⬝ᵥ cvec y = dot x y := by simp [dot, cvec, dotProduct]

theorem cvec_self (x : Spin) : cvec x ⬝ᵥ cvec x = 1 := by simp [cvec_dot, dot_self]

open Polynomial in
theorem Ex_moment (v : Fin 3 → ℂ) (n : ℕ) :
    Ex (lin v ^ n) = (if n % 2 = 0 then 1 / (n + 1 : ℂ) else 0) * (v ⬝ᵥ v) ^ (n / 2) := by
  have re (w : Fin 3 → ℝ) : Ex (lin (fun i => w i) ^ n) =
      (if n % 2 = 0 then 1 / (n + 1 : ℂ) else 0) * ((fun i => (w i : ℂ)) ⬝ᵥ fun i => w i) ^ (n / 2) := by
    have := congrArg Complex.ofReal (unif_moment (WithLp.toLp 2 w) n)
    --> this : ↑(∫ (x : ↑Spin), inner ℝ (WithLp.toLp 2 w) ↑x ^ n ∂unif) = ↑(if Even n then (‖WithLp.toLp 2 w‖ ^ 2) ^ (n / 2) / (↑n + 1) else 0)
    rw [← integral_complex_ofReal, EuclideanSpace.norm_sq_eq] at this
    --> this : ∫ (x : ↑Spin), ↑(inner ℝ (WithLp.toLp 2 w) ↑x ^ n) ∂unif = ↑(if Even n then (∑ i, ‖(WithLp.toLp 2 w).ofLp i‖ ^ 2) ^ (n / 2) / (↑n + 1) else 0)
    simpa [Ex_apply, lin_apply, dotProduct, cvec, PiLp.inner_apply, mul_comm, Nat.even_iff,
      apply_ite Complex.ofReal, sq, div_eq_mul_inv] using this
  generalize (if n % 2 = 0 then 1 / (n + 1 : ℂ) else 0) = c at re
  --> c : ℂ
  --> re : ∀ (w : Fin 3 → ℝ), Ex ((lin fun i => ↑(w i)) ^ n) = c * ((fun i => ↑(w i)) ⬝ᵥ fun i => ↑(w i)) ^ (n / 2)
  --> ⊢ Ex (lin v ^ n) = c * (v ⬝ᵥ v) ^ (n / 2)
  let a : Fin 3 → ℂ := fun i => (v i).re
  let b : Fin 3 → ℂ := fun i => (v i).im
  obtain ⟨p, hp⟩ : ∃ p : ℂ[X], ∀ t, p.eval t = Ex (lin (t • b + a) ^ n) := by
    refine ⟨∑ k ∈ Finset.range (n + 1), X ^ k * C (Ex (lin b ^ k * lin a ^ (n - k) * n.choose k)), fun t => ?_⟩
    --> t : ℂ
    --> ⊢ eval t (∑ k ∈ Finset.range (n + 1), X ^ k * C (Ex (lin b ^ k * lin a ^ (n - k) * ↑(n.choose k)))) = Ex (lin (t • b + a) ^ n)
    simp only [eval_finsetSum, eval_mul, eval_pow, eval_X, eval_C, map_add, map_smul, add_pow, _root_.smul_pow,
      smul_mul_assoc, map_sum, smul_eq_mul]
  obtain ⟨q, hq⟩ : ∃ q : ℂ[X], ∀ t, q.eval t = c * ((t • b + a) ⬝ᵥ (t • b + a)) ^ (n / 2) :=
    ⟨C c * (∑ i, (X * C (b i) + C (a i)) ^ 2) ^ (n / 2), fun t => by
      --> t : ℂ
      --> ⊢ eval t (C c * (∑ i, (X * C (b i) + C (a i)) ^ 2) ^ (n / 2)) = c * ((t • b + a) ⬝ᵥ (t • b + a)) ^ (n / 2)
      simp [eval_finsetSum, dotProduct, sq, mul_comm t]⟩
  have : p = q := by
    refine eq_of_infinite_eval_eq _ _ (infinite_of_injective_forall_mem Complex.ofReal_injective fun t => ?_)
    --> t : ℝ  ⊢ ↑t ∈ {x | eval x p = eval x q}
    rw [mem_ofPred_eq, hp, hq, show (t : ℂ) • b + a = fun i => ((t * (v i).im + (v i).re : ℝ) : ℂ) by
      ext; simp [a, b], re]
  rw [show v = Complex.I • b + a by ext; simp [a, b, Complex.ext_iff], ← hp, this, hq]

end
end Kg

end

section -- K.Harm



/-! Spherical harmonics, as the coefficients of powers of a null linear form. -/

namespace Kg
noncomputable section
open Problem Polynomial Finset
open Numerics (fh bino sb skew theta t3 ynorm gaunt0 gaunt)

set_option maxSynthPendingDepth 3

theorem exists_cf (k : ℕ) : ∃ φ : (ℂ → ℂ) →ₗ[ℂ] ℂ, ∀ e : ℕ, φ (fun t => t ^ e) = if e = k then 1 else 0 := by
  have := CharZero.infinite ℂ
  --> this : Infinite ℂ
  obtain ⟨g, hg⟩ := (LinearMap.pi fun t : ℂ => leval t).exists_leftInverse_of_injective
    (LinearMap.ker_eq_bot.2 fun p q h => Polynomial.funext (congrFun h))
  --> g : (ℂ → ℂ) →ₗ[ℂ] ℂ[X];  hg : (g ∘ₗ LinearMap.pi fun t => leval t) = LinearMap.id
  refine ⟨lcoeff ℂ k ∘ₗ g, fun e => ?_⟩
  --> e : ℕ  ⊢ ((lcoeff ℂ k ∘ₗ g) fun t => t ^ e) = if e = k then 1 else 0
  have : g (fun t => (X ^ e : ℂ[X]).eval t) = X ^ e := LinearMap.congr_fun hg (X ^ e)
  simp only [eval_pow, eval_X] at this
  --> this : (g fun t => t ^ e) = X ^ e
  simp [this, eq_comm]

/-- The coefficient of `t ^ k` in a polynomial function of `t`. -/
def cf (k : ℕ) (f : ℂ → ℂ) : ℂ := (exists_cf k).choose f

theorem cf_pow (k e : ℕ) : cf k (fun t => t ^ e) = if e = k then 1 else 0 := (exists_cf k).choose_spec e

theorem cf_const_mul (k : ℕ) (c : ℂ) (f : ℂ → ℂ) : cf k (fun t => c * f t) = c * cf k f :=
  (exists_cf k).choose.map_smul c f

theorem cf_mul_const (k : ℕ) (c : ℂ) (f : ℂ → ℂ) : cf k (fun t => f t * c) = cf k f * c := by
  simp only [mul_comm _ c, cf_const_mul]

theorem cf_sum (k : ℕ) (s : Finset ℕ) (f : ℕ → ℂ → ℂ) : cf k (fun t => ∑ i ∈ s, f i t) = ∑ i ∈ s, cf k (f i) := by
  simp only [cf, ← map_sum, Finset.sum_fn]

theorem polarize (p q : Fin 3 → ℂ) (g : Fn) (l a : ℕ) :
    Ex (lin q ^ l * lin p ^ a * g) = cf l (fun t => Ex (lin (t • q + p) ^ (l + a) * g)) / (l + a).choose l := by
  simp only [map_add, map_smul, add_pow, ← nsmul_eq_mul', _root_.smul_pow, sum_mul, smul_mul_assoc, map_sum,
    map_nsmul]
  --> ⊢ Ex (lin q ^ l * lin p ^ a * g) = (cf l fun t => ∑ x ∈ range (l + a + 1), (l + a).choose x • t ^ x • Ex (lin q ^ x * lin p ^ (l + a - x) * g)) / ↑((l + a).choose l)
  simp only [nsmul_eq_mul, smul_eq_mul, cf_sum, cf_const_mul, cf_mul_const, cf_pow]
  --> ⊢ Ex (lin q ^ l * lin p ^ a * g) = (∑ x ∈ range (l + a + 1), ↑((l + a).choose x) * ((if x = l then 1 else 0) * …)) / ↑((l + a).choose l)
  simp [(Nat.choose_pos (Nat.le_add_right l a)).ne']

theorem fh_zero {p l : ℕ} (h : ¬((p + l) % 2 = 0 ∧ l ≤ p)) : fh p l = 0 := by
  unfold fh bino
  --> ⊢ (if (p + l) % 2 = 0 then ↑(((p + l) / 2).choose l) * 2 ^ l / (↑(p + l + 1) * ↑((p + l).choose l)) else 0) = 0
  split_ifs
  --> h✝ : (p + l) % 2 = 0  ⊢ ↑(((p + l) / 2).choose l) * 2 ^ l / (↑(p + l + 1) * ↑((p + l).choose l)) = 0
  · rw [Nat.choose_eq_zero_of_lt (by omega)]; /-> ⊢ ↑0 * 2 ^ l / (↑(p + l + 1) * ↑((p + l).choose l)) = 0 -/ simp
  --> h✝ : ¬(p + l) % 2 = 0  ⊢ 0 = 0
  · rfl

theorem funk (p q : Fin 3 → ℂ) (hq : q ⬝ᵥ q = 0) (a l : ℕ) :
    Ex (lin p ^ a * lin q ^ l) = fh a l * (p ⬝ᵥ p) ^ ((a - l) / 2) * (p ⬝ᵥ q) ^ l := by
  have e (t : ℂ) : (t • q + p) ⬝ᵥ (t • q + p) = t * (2 * p ⬝ᵥ q) + p ⬝ᵥ p := by
    simp [hq, dotProduct_comm q p]; /-> ⊢ t * p ⬝ᵥ q + (t * p ⬝ᵥ q + p ⬝ᵥ p) = t * (2 * p ⬝ᵥ q) + p ⬝ᵥ p -/ ring
  rw [mul_comm, ← mul_one (_ * _), polarize]
  --> ⊢ (cf l fun t => Ex (lin (t • q + p) ^ (l + a) * 1)) / ↑((l + a).choose l) = …
  simp only [mul_one, Ex_moment, e, add_pow, mul_pow, cf_const_mul, cf_sum, cf_mul_const, cf_pow]
  --> ⊢ ((if (l + a) % 2 = 0 then 1 / (↑(l + a) + 1) else 0) * ∑ x ∈ range ((l + a) / 2 + 1), (if x = l then 1 else 0) * (2 ^ x * (p ⬝ᵥ q) ^ x) * (p ⬝ᵥ p) ^ ((l + a) / 2 - x) * ↑(((l + a) / 2).choose x)) / ↑((l + a).choose l) = …
  rw [sum_eq_single l (fun b _ h => by simp [h]) (fun h => by
    --> h : l ∉ range ((l + a) / 2 + 1)
    --> ⊢ (if l = l then 1 else 0) * (2 ^ l * (p ⬝ᵥ q) ^ l) * (p ⬝ᵥ p) ^ ((l + a) / 2 - l) * ↑(((l + a) / 2).choose l) = 0
    rw [Nat.choose_eq_zero_of_lt (by simpa using h)]; simp), show (l + a) / 2 - l = (a - l) / 2 by omega,
    add_comm l a, if_pos rfl]
  --> ⊢ (if (a + l) % 2 = 0 then 1 / (↑(a + l) + 1) else 0) * (1 * (2 ^ l * (p ⬝ᵥ q) ^ l) * (p ⬝ᵥ p) ^ ((a - l) / 2) * ↑(((a + l) / 2).choose l)) / ↑((a + l).choose l) = …
  unfold fh bino
  --> ⊢ … = ↑(if (a + l) % 2 = 0 then ↑(((a + l) / 2).choose l) * 2 ^ l / (↑(a + l + 1) * ↑((a + l).choose l)) else 0) * (p ⬝ᵥ p) ^ ((a - l) / 2) * (p ⬝ᵥ q) ^ l
  split_ifs
  --> h✝ : (a + l) % 2 = 0
  --> ⊢ 1 / (↑(a + l) + 1) * … / ↑((a + l).choose l) = ↑(↑(((a + l) / 2).choose l) * 2 ^ l / …) * (p ⬝ᵥ p) ^ ((a - l) / 2) * (p ⬝ᵥ q) ^ l
  · push_cast; simp only [div_eq_mul_inv, mul_inv]; /-> ⊢ 1 * (↑a + ↑l + 1)⁻¹ * … * (↑((a + l).choose l))⁻¹ = ↑(((a + l) / 2).choose l) * 2 ^ l * ((↑a + ↑l + 1)⁻¹ * (↑((a + l).choose l))⁻¹) * (p ⬝ᵥ p) ^ ((a - l) / 2) * (p ⬝ᵥ q) ^ l -/ ring
  --> h✝ : ¬(a + l) % 2 = 0  ⊢ 0 * … / ↑((a + l).choose l) = ↑0 * (p ⬝ᵥ p) ^ ((a - l) / 2) * (p ⬝ᵥ q) ^ l
  · simp

def nul (u : ℂ) : Fin 3 → ℂ := ![1 - u ^ 2, Complex.I * (1 + u ^ 2), 2 * u]

def nul' (u : ℂ) : Fin 3 → ℂ := ![1 - u ^ 2, -Complex.I * (1 + u ^ 2), 2 * u]

theorem nul_nul (u v : ℂ) : nul u ⬝ᵥ nul v = -2 * (u - v) ^ 2 := by
  simp only [nul, Matrix.vec3_dotProduct']
  --> ⊢ (1 - u ^ 2) * (1 - v ^ 2) + Complex.I * (1 + u ^ 2) * (Complex.I * (1 + v ^ 2)) + 2 * u * (2 * v) = -2 * (u - v) ^ 2
  linear_combination (1 + u ^ 2) * (1 + v ^ 2) * Complex.I_sq

theorem nul_nul' (u v : ℂ) : nul u ⬝ᵥ nul' v = 2 * (u * v + 1) ^ 2 := by
  simp only [nul, nul', Matrix.vec3_dotProduct']
  --> ⊢ (1 - u ^ 2) * (1 - v ^ 2) + Complex.I * (1 + u ^ 2) * (-Complex.I * (1 + v ^ 2)) + 2 * u * (2 * v) = 2 * (u * v + 1) ^ 2
  linear_combination -(1 + u ^ 2) * (1 + v ^ 2) * Complex.I_sq

theorem nul_self (u : ℂ) : nul u ⬝ᵥ nul u = 0 := by simp [nul_nul]

theorem nul'_self (u : ℂ) : nul' u ⬝ᵥ nul' u = 0 := by
  simp only [nul', Matrix.vec3_dotProduct']
  --> ⊢ (1 - u ^ 2) * (1 - u ^ 2) + -Complex.I * (1 + u ^ 2) * (-Complex.I * (1 + u ^ 2)) + 2 * u * (2 * u) = 0
  linear_combination (1 + u ^ 2) ^ 2 * Complex.I_sq

def gen : Fn[X] := C (lin ![-1, Complex.I, 0]) * X ^ 2 + C (lin ![0, 0, 2]) * X + C (lin ![1, Complex.I, 0])

/-- The spherical harmonic of degree `l` and order `k - l`, not normalised. -/
def yy (l k : ℕ) : Fn := (gen ^ l).coeff k

theorem yy_zero {l k : ℕ} (h : 2 * l < k) : yy l k = 0 :=
  coeff_eq_zero_of_natDegree_lt ((natDegree_pow_le_of_le l natDegree_quadratic_le).trans_lt (by omega))

theorem nul_pow (u : ℂ) (l : ℕ) : lin (nul u) ^ l = ∑ k ∈ range (2 * l + 1), u ^ k • yy l k := by
  have : lin (nul u) = gen.eval (u • 1) := by
    ext x
    --> x : ↑Spin  ⊢ (lin (nul u)) x = (eval (u • 1) gen) x
    simp [gen, lin_apply, nul, dotProduct, Fin.sum_univ_three]
    --> ⊢ (1 - u ^ 2) * cvec x 0 + Complex.I * (1 + u ^ 2) * cvec x 1 + 2 * u * cvec x 2 = (-cvec x 0 + Complex.I * cvec x 1) * u ^ 2 + u * (2 * cvec x 2) + (cvec x 0 + Complex.I * cvec x 1)
    ring
  rw [this, ← eval_pow, eval_eq_sum_range' (p := gen ^ l) (n := 2 * l + 1)
    ((natDegree_pow_le_of_le l natDegree_quadratic_le).trans_lt (by omega))]
  --> ⊢ ∑ i ∈ range (2 * l + 1), (gen ^ l).coeff i * (u • 1) ^ i = ∑ k ∈ range (2 * l + 1), u ^ k • yy l k
  simp [yy, _root_.smul_pow]

theorem nul'_pow (u : ℂ) (l : ℕ) : lin (nul' u) ^ l = ∑ k ∈ range (2 * l + 1), u ^ k • star (yy l k) := by
  have : lin (nul' u) = star (lin (nul (star u))) := by
    ext x
    --> x : ↑Spin  ⊢ (lin (nul' u)) x = (star (lin (nul (star u)))) x
    simp [lin_apply, nul, nul', dotProduct, Fin.sum_univ_three, cvec]
  rw [this, ← star_pow, nul_pow]
  --> ⊢ star (∑ k ∈ range (2 * l + 1), star u ^ k • yy l k) = ∑ k ∈ range (2 * l + 1), u ^ k • star (yy l k)
  simp

theorem cf_nul (φ : Fn →ₗ[ℂ] ℂ) (l k : ℕ) : φ (yy l k) = cf k fun u => φ (lin (nul u) ^ l) := by
  simp only [nul_pow, map_sum, map_smul, smul_eq_mul, cf_sum, cf_mul_const, cf_pow]
  --> ⊢ φ (yy l k) = ∑ x ∈ range (2 * l + 1), (if x = k then 1 else 0) * φ (yy l x)
  simp +contextual [yy_zero]

theorem cf_nul' (g : Fn) (l k : ℕ) : Ex (g * star (yy l k)) = cf k fun u => Ex (g * lin (nul' u) ^ l) := by
  simp only [nul'_pow, mul_sum, mul_smul_comm, map_sum, map_smul, smul_eq_mul, cf_sum, cf_mul_const, cf_pow]
  --> ⊢ Ex (g * star (yy l k)) = ∑ x ∈ range (2 * l + 1), (if x = k then 1 else 0) * Ex (g * star (yy l x))
  simp +contextual [yy_zero]

theorem cf_left (g : Fn) (l k : ℕ) : Ex (yy l k * g) = cf k fun u => Ex (lin (nul u) ^ l * g) :=
  cf_nul (Ex ∘ₗ LinearMap.mulRight ℂ g) l k

theorem cf_right (g : Fn) (l k : ℕ) : Ex (g * yy l k) = cf k fun u => Ex (g * lin (nul u) ^ l) :=
  cf_nul (Ex ∘ₗ LinearMap.mulLeft ℂ g) l k

theorem cf_mid (g h : Fn) (l k : ℕ) : Ex (g * yy l k * h) = cf k fun u => Ex (g * lin (nul u) ^ l * h) :=
  cf_nul (Ex ∘ₗ LinearMap.mulRight ℂ h ∘ₗ LinearMap.mulLeft ℂ g) l k

theorem funk_hecke (x : Spin) (p l k : ℕ) : Ex (lin (cvec x) ^ p * yy l k) = fh p l * yy l k x := by
  simp only [cf_right, funk _ _ (nul_self _), cvec_self, one_pow, mul_one, cf_const_mul]
  --> ⊢ (↑(fh p l) * cf k fun t => (cvec x ⬝ᵥ nul t) ^ l) = ↑(fh p l) * (yy l k) x
  simp only [dotProduct_comm (cvec x)]
  --> ⊢ (↑(fh p l) * cf k fun t => (nul t ⬝ᵥ cvec x) ^ l) = ↑(fh p l) * (yy l k) x
  exact congrArg _ (cf_nul (ContinuousMap.evalCLM ℂ x).toLinearMap l k).symm

def ysq (l k : ℕ) : ℝ := fh l l * 2 ^ l * bino (2 * l) k

theorem yy_orth (l k l' k' : ℕ) : Ex (yy l k * star (yy l' k')) = if l = l' ∧ k = k' then (ysq l k : ℂ) else 0 := by
  simp only [cf_left, cf_nul', funk _ _ (nul'_self _), nul_self, nul_nul', cf_const_mul]
  --> ⊢ (↑(fh l l') * 0 ^ ((l - l') / 2) * cf k' fun t => cf k fun t_1 => (2 * (t_1 * t + 1) ^ 2) ^ l') = …
  by_cases h : l = l'
  --> h : l = l'
  · subst h
    --> ⊢ (↑(fh l l) * 0 ^ ((l - l) / 2) * cf k' fun t => cf k fun t_1 => (2 * (t_1 * t + 1) ^ 2) ^ l) = if l = l ∧ k = k' then ↑(ysq l k) else 0
    simp only [mul_pow, ← pow_mul, cf_const_mul]
    --> ⊢ ↑(fh l l) * 0 ^ ((l - l) / 2) * (2 ^ l * cf k' fun t => cf k fun t_1 => (t_1 * t + 1) ^ (2 * l)) = if True ∧ k = k' then ↑(ysq l k) else 0
    simp only [add_pow, mul_pow, cf_const_mul, cf_sum, cf_mul_const, cf_pow]
    --> ⊢ ↑(fh l l) * 0 ^ ((l - l) / 2) * (2 ^ l * ∑ x ∈ range (2 * l + 1), ((if x = k then 1 else 0) * if x = k' then 1 else 0) * 1 ^ (2 * l - x) * ↑((2 * l).choose x)) = …
    rw [sum_eq_single k (fun b _ h => by simp [h]) (fun h => by
      --> h : k ∉ range (2 * l + 1)
      --> ⊢ ((if k = k then 1 else 0) * if k = k' then 1 else 0) * 1 ^ (2 * l - k) * ↑((2 * l).choose k) = 0
      rw [Nat.choose_eq_zero_of_lt (by simpa using h)]; /-> ⊢ ((if k = k then 1 else 0) * if k = k' then 1 else 0) * 1 ^ (2 * l - k) * ↑0 = 0 -/ simp)]
    --> ⊢ ↑(fh l l) * 0 ^ ((l - l) / 2) * (2 ^ l * (((if k = k then 1 else 0) * if k = k' then 1 else 0) * 1 ^ (2 * l - k) * ↑((2 * l).choose k))) = …
    simp [ysq, bino, mul_assoc]
  --> h : ¬l = l'
  · by_cases h' : (l + l') % 2 = 0 ∧ l' ≤ l
    --> h' : (l + l') % 2 = 0 ∧ l' ≤ l
    · rw [zero_pow (by omega)]; /-> ⊢ (↑(fh l l') * 0 * …) = … -/ simp [h]
    --> h' : ¬((l + l') % 2 = 0 ∧ l' ≤ l)
    · simp [h, fh_zero h']

theorem cf_trip (a b c k1 k2 k3 : ℕ) :
    (cf k3 fun w => cf k2 fun v => cf k1 fun u => (u - v) ^ c * ((u - w) ^ b * (v - w) ^ a)) = tau a b c k1 k2 k3 := by
  have e (u v w : ℂ) : (u - v) ^ c * ((u - w) ^ b * (v - w) ^ a) =
      ∑ i ∈ range (c + 1), ∑ j ∈ range (b + 1), ∑ k ∈ range (a + 1),
        (-1) ^ (i + c + (j + b) + (k + a)) * c.choose i * b.choose j * a.choose k *
          w ^ (b - j + (a - k)) * v ^ (c - i + k) * u ^ (i + j) := by
    rw [sub_pow, sub_pow, sub_pow, sum_mul_sum, sum_mul_sum]
    --> ⊢ ∑ i ∈ range (c + 1), ∑ j ∈ range (b + 1), (-1) ^ (i + c) * u ^ i * v ^ (c - i) * ↑(c.choose i) * ∑ j_1 ∈ range (a + 1), (-1) ^ (j + b) * u ^ j * w ^ (b - j) * ↑(b.choose j) * ((-1) ^ (j_1 + a) * v ^ j_1 * w ^ (a - j_1) * ↑(a.choose j_1)) = …
    simp only [mul_sum]
    --> ⊢ ∑ x ∈ range (c + 1), ∑ x_1 ∈ range (b + 1), ∑ i ∈ range (a + 1), (-1) ^ (x + c) * u ^ x * v ^ (c - x) * ↑(c.choose x) * ((-1) ^ (x_1 + b) * u ^ x_1 * w ^ (b - x_1) * ↑(b.choose x_1) * ((-1) ^ (i + a) * v ^ i * w ^ (a - i) * ↑(a.choose i))) = …
    congr! 3
    --> a✝² : x✝² ∈ range (c + 1);  a✝¹ : x✝¹ ∈ range (b + 1);  a✝ : x✝ ∈ range (a + 1)
    --> ⊢ (-1) ^ (x✝² + c) * u ^ x✝² * v ^ (c - x✝²) * ↑(c.choose x✝²) * ((-1) ^ (x✝¹ + b) * u ^ x✝¹ * w ^ (b - x✝¹) * ↑(b.choose x✝¹) * ((-1) ^ (x✝ + a) * v ^ x✝ * w ^ (a - x✝) * ↑(a.choose x✝))) = (-1) ^ (x✝² + c + (x✝¹ + b) + (x✝ + a)) * ↑(c.choose x✝²) * ↑(b.choose x✝¹) * ↑(a.choose x✝) * w ^ (b - x✝¹ + (a - x✝)) * v ^ (c - x✝² + x✝) * u ^ (x✝² + x✝¹)
    ring
  simp only [e, cf_sum, cf_const_mul, cf_mul_const, cf_pow, tau, form, alt, mul_sum, Complex.ofReal_sum, ite_and]
  congr! 3
  --> a✝² : x✝² ∈ range (c + 1);  a✝¹ : x✝¹ ∈ range (b + 1);  a✝ : x✝ ∈ range (a + 1)  ⊢ (long)
  split_ifs <;> push_cast <;> ring

theorem nul_triple (l1 l2 l3 c : ℕ) (hc : (l1 + l2 - l3) / 2 = c) (u v w : ℂ) :
    Ex (lin (nul u) ^ l1 * lin (nul v) ^ l2 * lin (nul w) ^ l3) =
      (if c ≤ l1 then gaunt0 c l1 l2 l3 else 0 : ℝ) *
      ((u - v) ^ (2 * c) * ((u - w) ^ (2 * (l1 - c)) * (v - w) ^ (2 * (l3 - (l1 - c))))) := by
  have e (t : ℂ) : Ex (lin (t • nul u + nul v) ^ (l1 + l2) * lin (nul w) ^ l3) = ∑ b ∈ range (l3 + 1),
      fh (l1 + l2) l3 * 2 ^ c * (nul u ⬝ᵥ nul v) ^ c * (nul u ⬝ᵥ nul w) ^ b * (nul v ⬝ᵥ nul w) ^ (l3 - b) *
        l3.choose b * t ^ (c + b) := by
    rw [funk _ _ (nul_self _), hc]
    --> ⊢ ↑(fh (l1 + l2) l3) * ((t • nul u + nul v) ⬝ᵥ (t • nul u + nul v)) ^ c * ((t • nul u + nul v) ⬝ᵥ nul w) ^ l3 = …
    simp only [add_dotProduct, dotProduct_add, smul_dotProduct, dotProduct_smul, nul_self, smul_eq_mul,
      dotProduct_comm (nul v) (nul u), add_pow _ _ l3, mul_sum]
    --> ⊢ ∑ i ∈ range (l3 + 1), ↑(fh (l1 + l2) l3) * (t * (t * 0 + nul u ⬝ᵥ nul v) + (t * nul u ⬝ᵥ nul v + 0)) ^ c * ((t * nul u ⬝ᵥ nul w) ^ i * (nul v ⬝ᵥ nul w) ^ (l3 - i) * ↑(l3.choose i)) = …
    congr! 1
    --> a✝ : x✝ ∈ range (l3 + 1)
    --> ⊢ … * ((t * nul u ⬝ᵥ nul w) ^ x✝ * (nul v ⬝ᵥ nul w) ^ (l3 - x✝) * ↑(l3.choose x✝)) = … * (nul u ⬝ᵥ nul w) ^ x✝ * (nul v ⬝ᵥ nul w) ^ (l3 - x✝) * ↑(l3.choose x✝) * t ^ (c + x✝)
    ring
  simp only [polarize, e, cf_sum, cf_const_mul, cf_pow]
  --> ⊢ (∑ x ∈ range (l3 + 1), ↑(fh (l1 + l2) l3) * 2 ^ c * (nul u ⬝ᵥ nul v) ^ c * (nul u ⬝ᵥ nul w) ^ x * (nul v ⬝ᵥ nul w) ^ (l3 - x) * ↑(l3.choose x) * if c + x = l1 then 1 else 0) / ↑((l1 + l2).choose l1) = …
  rw [sum_eq_single (l1 - c) (fun b _ h => by rw [if_neg (by omega), mul_zero]) (fun h => by
    --> h : l1 - c ∉ range (l3 + 1)
    --> ⊢ (… * (nul u ⬝ᵥ nul w) ^ (l1 - c) * (nul v ⬝ᵥ nul w) ^ (l3 - (l1 - c)) * ↑(l3.choose (l1 - c)) * if c + (l1 - c) = l1 then 1 else 0) = 0
    rw [Nat.choose_eq_zero_of_lt (by rw [mem_range] at h; omega)]; /-> ⊢ (… * ↑0 * if c + (l1 - c) = l1 then 1 else 0) = 0 -/ simp)]
  --> ⊢ (… * (nul u ⬝ᵥ nul w) ^ (l1 - c) * (nul v ⬝ᵥ nul w) ^ (l3 - (l1 - c)) * ↑(l3.choose (l1 - c)) * if c + (l1 - c) = l1 then 1 else 0) / ↑((l1 + l2).choose l1) = …
  by_cases h : c ≤ l1
  --> h : c ≤ l1
  · rw [if_pos h, if_pos (by omega)]
    --> ⊢ … * 1 / ↑((l1 + l2).choose l1) = ↑(gaunt0 c l1 l2 l3) * …
    simp only [gaunt0, bino, nul_nul, mul_pow, ← pow_mul, pow_add]
    --> ⊢ ↑(fh (l1 + l2) l3) * 2 ^ c * ((-2) ^ c * (u - v) ^ (2 * c)) * ((-2) ^ (l1 - c) * (u - w) ^ (2 * (l1 - c))) * ((-2) ^ (l3 - (l1 - c)) * (v - w) ^ (2 * (l3 - (l1 - c)))) * ↑(l3.choose (l1 - c)) * 1 / ↑((l1 + l2).choose l1) = ↑(fh (l1 + l2) l3 * 2 ^ c * ((-2) ^ c * (-2) ^ (l1 - c) * (-2) ^ (l3 - (l1 - c))) * ↑(l3.choose (l1 - c)) / ↑((l1 + l2).choose l1)) * …
    push_cast
    --> ⊢ … = ↑(fh (l1 + l2) l3) * 2 ^ c * … * ↑(l3.choose (l1 - c)) / ↑((l1 + l2).choose l1) * …
    ring
  --> h : ¬c ≤ l1
  · rw [if_neg h, if_neg (by omega)]; /-> ⊢ … * 0 / ↑((l1 + l2).choose l1) = ↑0 * … -/ simp

theorem yy_triple (l1 l2 l3 k1 k2 k3 : ℕ) : Ex (yy l1 k1 * yy l2 k2 * yy l3 k3) =
    (if skew l1 l2 l3 + (l1 + l2 + l3) % 2 = 0 then
      gaunt0 ((l1 + l2 - l3) / 2) l1 l2 l3 * tau (l2 + l3 - l1) (l1 + l3 - l2) (l1 + l2 - l3) k1 k2 k3 else 0 : ℝ) := by
  generalize hc : (l1 + l2 - l3) / 2 = c
  --> c : ℕ;  hc : (l1 + l2 - l3) / 2 = c
  --> ⊢ Ex (yy l1 k1 * yy l2 k2 * yy l3 k3) = ↑(if … then gaunt0 c l1 l2 l3 * … else 0)
  simp only [cf_right, cf_mid]
  --> ⊢ (cf k3 fun u => cf k2 fun u_1 => Ex (yy l1 k1 * lin (nul u_1) ^ l2 * lin (nul u) ^ l3)) = …
  simp only [mul_assoc, cf_left]
  --> ⊢ (cf k3 fun u => cf k2 fun u_1 => cf k1 fun u_2 => Ex (lin (nul u_2) ^ l1 * (lin (nul u_1) ^ l2 * lin (nul u) ^ l3))) = …
  simp only [← mul_assoc]
  --> ⊢ (cf k3 fun u => cf k2 fun u_1 => cf k1 fun u_2 => Ex (lin (nul u_2) ^ l1 * lin (nul u_1) ^ l2 * lin (nul u) ^ l3)) = …
  simp only [nul_triple l1 l2 l3 c hc, cf_const_mul, cf_trip, ← Complex.ofReal_mul, Complex.ofReal_inj,
    Nat.add_eq_zero_iff, skew_iff]
  --> ⊢ (if c ≤ l1 then gaunt0 c l1 l2 l3 else 0) * tau (2 * (l3 - (l1 - c))) (2 * (l1 - c)) (2 * c) k1 k2 k3 = if (l1 ≤ l2 + l3 ∧ l2 ≤ l1 + l3 ∧ l3 ≤ l1 + l2) ∧ (l1 + l2 + l3) % 2 = 0 then … else 0
  split_ifs with h1 h2 h2
  --> h1 : c ≤ l1;  h2 : (l1 ≤ l2 + l3 ∧ l2 ≤ l1 + l3 ∧ l3 ≤ l1 + l2) ∧ (l1 + l2 + l3) % 2 = 0
  --> ⊢ gaunt0 c l1 l2 l3 * … = …
  · congr 2 <;> omega
  --> h1 : c ≤ l1;  h2 : ¬((l1 ≤ l2 + l3 ∧ l2 ≤ l1 + l3 ∧ l3 ≤ l1 + l2) ∧ (l1 + l2 + l3) % 2 = 0)
  --> ⊢ gaunt0 c l1 l2 l3 * tau (2 * (l3 - (l1 - c))) (2 * (l1 - c)) (2 * c) k1 k2 k3 = 0
  · by_cases h3 : (l1 + l2 + l3) % 2 = 0 ∧ l3 ≤ l1 + l2
    --> h3 : (l1 + l2 + l3) % 2 = 0 ∧ l3 ≤ l1 + l2
    · simp [gaunt0, bino, Nat.choose_eq_zero_of_lt (show l3 < l1 - c by omega)]
    --> h3 : ¬((l1 + l2 + l3) % 2 = 0 ∧ l3 ≤ l1 + l2)
    · simp [gaunt0, fh_zero h3]
  --> h1 : ¬c ≤ l1;  h2 : (l1 ≤ l2 + l3 ∧ l2 ≤ l1 + l3 ∧ l3 ≤ l1 + l2) ∧ (l1 + l2 + l3) % 2 = 0
  --> ⊢ 0 * tau (2 * (l3 - (l1 - c))) (2 * (l1 - c)) (2 * c) k1 k2 k3 = gaunt0 c l1 l2 l3 * tau (l2 + l3 - l1) (l1 + l3 - l2) (l1 + l2 - l3) k1 k2 k3
  · omega
  --> h1 : ¬c ≤ l1;  h2 : ¬((l1 ≤ l2 + l3 ∧ l2 ≤ l1 + l3 ∧ l3 ≤ l1 + l2) ∧ (l1 + l2 + l3) % 2 = 0)
  --> ⊢ 0 * tau (2 * (l3 - (l1 - c))) (2 * (l1 - c)) (2 * c) k1 k2 k3 = 0
  · simp

theorem fh_pos (l : ℕ) : 0 < fh l l * 2 ^ l := by
  have h2 := Nat.choose_pos (Nat.le_add_right l l)
  --> h2 : 0 < (l + l).choose l
  have h3 := Nat.choose_pos (show l ≤ (l + l) / 2 by omega)
  --> h3 : 0 < ((l + l) / 2).choose l
  unfold fh bino
  --> ⊢ 0 < (if (l + l) % 2 = 0 then ↑(((l + l) / 2).choose l) * 2 ^ l / (↑(l + l + 1) * ↑((l + l).choose l)) else 0) * 2 ^ l
  rw [if_pos (by omega)]
  --> ⊢ 0 < ↑(((l + l) / 2).choose l) * 2 ^ l / (↑(l + l + 1) * ↑((l + l).choose l)) * 2 ^ l
  positivity

theorem ynorm_ne {l : ℕ} (k : Mg l) : ynorm l * sb l k ≠ 0 := (mul_pos (Real.sqrt_pos.2 (fh_pos l)) (sb_pos k.is_le)).ne'

/-- The orthonormal spherical harmonics. -/
def harm {B : ℕ} (a : Hs B) : Fn := ((ynorm a.1 * sb a.1 a.2 : ℝ) : ℂ)⁻¹ • yy a.1 a.2

theorem harm_orth {B : ℕ} (a b : Hs B) : Ex (harm a * star (harm b)) = if a = b then 1 else 0 := by
  simp only [harm, star_smul, smul_mul_smul_comm, map_smul, yy_orth, ← Hs.ext_iff]
  --> ⊢ (((↑(ynorm ↑a.fst * sb ↑a.fst ↑a.snd))⁻¹ * star (↑(ynorm ↑b.fst * sb ↑b.fst ↑b.snd))⁻¹) • if a = b then ↑(ysq ↑a.fst ↑a.snd) else 0) = if a = b then 1 else 0
  split_ifs with h
  --> h : a = b  ⊢ … • ↑(ysq ↑a.fst ↑a.snd) = 1
  · subst h
    --> ⊢ (… * star (↑(ynorm ↑a.fst * sb ↑a.fst ↑a.snd))⁻¹) • ↑(ysq ↑a.fst ↑a.snd) = 1
    rw [show ysq a.1 a.2 = (ynorm a.1 * sb a.1 a.2) ^ 2 by rw [mul_pow, sb_sq, ynorm, Real.sq_sqrt (fh_pos _).le]; /-> ⊢ ysq ↑a.fst ↑a.snd = fh ↑a.fst ↑a.fst * 2 ^ ↑a.fst * ↑((2 * ↑a.fst).choose ↑a.snd) -/ rfl]
    --> ⊢ … • ↑((ynorm ↑a.fst * sb ↑a.fst ↑a.snd) ^ 2) = 1
    have := Complex.ofReal_ne_zero.2 (ynorm_ne a.2)
    --> this : ↑(ynorm ↑a.fst * sb ↑a.fst ↑a.snd) ≠ 0
    generalize ynorm a.1 * sb a.1 a.2 = r at this
    --> r : ℝ;  this : ↑r ≠ 0  ⊢ ((↑r)⁻¹ * star (↑r)⁻¹) • ↑(r ^ 2) = 1
    simp [field]
  --> h : ¬a = b
  --> ⊢ ((↑(ynorm ↑a.fst * sb ↑a.fst ↑a.snd))⁻¹ * star (↑(ynorm ↑b.fst * sb ↑b.fst ↑b.snd))⁻¹) • 0 = 0
  · simp

def gau (a b c : ℕ) : ℝ := if skew a b c + (a + b + c) % 2 = 0 then gaunt a b c else 0

theorem harm_triple {B : ℕ} (a b c : Hs B) :
    Ex (harm a * harm b * harm c) = gau a.1 b.1 c.1 * t3 a.1 b.1 c.1 a.2 b.2 c.2 := by
  simp only [harm, smul_mul_smul_comm, map_smul, yy_triple, gau, smul_eq_mul]
  split_ifs with h
  --> h : skew ↑a.fst ↑b.fst ↑c.fst + (↑a.fst + ↑b.fst + ↑c.fst) % 2 = 0
  --> ⊢ (↑(ynorm ↑a.fst * sb ↑a.fst ↑a.snd))⁻¹ * (↑(ynorm ↑b.fst * sb ↑b.fst ↑b.snd))⁻¹ * (↑(ynorm ↑c.fst * sb ↑c.fst ↑c.snd))⁻¹ * ↑(gaunt0 ((↑a.fst + ↑b.fst - ↑c.fst) / 2) ↑a.fst ↑b.fst ↑c.fst * tau (↑b.fst + ↑c.fst - ↑a.fst) (↑a.fst + ↑c.fst - ↑b.fst) (↑a.fst + ↑b.fst - ↑c.fst) ↑a.snd ↑b.snd ↑c.snd) = ↑(gaunt ↑a.fst ↑b.fst ↑c.fst) * …
  · rw [t3_tau (by omega), gaunt]
    have := theta_pos (b.1 + c.1 - a.1) (a.1 + c.1 - b.1) (a.1 + b.1 - c.1)
    --> this : 0 < theta (↑b.fst + ↑c.fst - ↑a.fst) (↑a.fst + ↑c.fst - ↑b.fst) (↑a.fst + ↑b.fst - ↑c.fst)
    --> ⊢ (long)
    norm_cast
    field_simp
  --> h : ¬skew ↑a.fst ↑b.fst ↑c.fst + (↑a.fst + ↑b.fst + ↑c.fst) % 2 = 0
  --> ⊢ (↑(ynorm ↑a.fst * sb ↑a.fst ↑a.snd))⁻¹ * (↑(ynorm ↑b.fst * sb ↑b.fst ↑b.snd))⁻¹ * (↑(ynorm ↑c.fst * sb ↑c.fst ↑c.snd))⁻¹ * ↑0 = ↑0 * …
  · simp

theorem gen_closure {R : Type} [CommRing R] [Algebra ℂ R] (G : Submodule ℂ R[X])
    (hd : ∀ p ∈ G, derivative p ∈ G) (hX : ∀ p ∈ G, p * X ∈ G) {a b c : R} (disc : b * b = 4 + 4 * a * c)
    {g : R[X]} (hg : g = C c * X ^ 2 + C b * X + C a) {l : ℕ} (h : ∀ j ≤ l + 1, g ^ j ∈ G) :
    C a * g ^ l ∈ G ∧ C b * g ^ l ∈ G ∧ C c * g ^ l ∈ G := by
  have dv (n : ℕ) {p : R[X]} (hp : (n + 1 : ℕ) • p ∈ G) : p ∈ G := by
    rwa [← Nat.cast_smul_eq_nsmul ℂ, G.smul_mem_iff (Nat.cast_ne_zero.2 n.succ_ne_zero)] at hp
  have dg : derivative g = 2 * C c * X + C b := by simp [hg]; /-> ⊢ C c * ((1 + 1) * X) = 2 * C c * X -/ ring
  have h1 : g ^ l * (2 * C c * X + C b) ∈ G := by
    refine dv l ?_
    --> ⊢ (l + 1) • (g ^ l * (2 * C c * X + C b)) ∈ G
    convert hd _ (h _ le_rfl) using 1
    --> ⊢ (l + 1) • (g ^ l * (2 * C c * X + C b)) = derivative (g ^ (l + 1))
    simp [derivative_pow, dg, mul_assoc]
  have h2 : C c * g ^ l ∈ G := by
    refine dv (4 * l + 1) ?_
    --> ⊢ (4 * l + 1 + 1) • (C c * g ^ l) ∈ G
    convert G.sub_mem (hd _ h1) (nsmul_mem (h (l - 1) (by omega)) (4 * l)) using 1
    --> ⊢ (4 * l + 1 + 1) • (C c * g ^ l) = derivative (g ^ l * (2 * C c * X + C b)) - (4 * l) • g ^ (l - 1)
    have e1 : l * g ^ (l - 1) * g = l * g ^ l := by cases l <;> simp [pow_succ, mul_assoc]
    have e2 := congrArg C disc
    --> e2 : C (b * b) = C (4 + 4 * a * c)
    simp only [C_mul, C_add, C_ofNat] at e2
    --> e2 : C b * C b = 4 + 4 * C a * C c
    simp [derivative_pow, dg]
    --> ⊢ (4 * ↑l + 1 + 1) * (C c * g ^ l) = ↑l * g ^ (l - 1) * (2 * C c * X + C b) * (2 * C c * X + C b) + g ^ l * (2 * C c) - 4 * ↑l * g ^ (l - 1)
    linear_combination -4 * C c * e1 + l * g ^ (l - 1) * (4 * C c * hg - e2)
  have h3 : C b * g ^ l ∈ G := by
    convert G.sub_mem (G.sub_mem h1 (hX _ h2)) (hX _ h2) using 1
    --> ⊢ C b * g ^ l = g ^ l * (2 * C c * X + C b) - C c * g ^ l * X - C c * g ^ l * X
    ring
  refine ⟨?_, h3, h2⟩
  --> ⊢ C a * g ^ l ∈ G
  convert G.sub_mem (G.sub_mem (h _ le_rfl) (hX _ h3)) (hX _ (hX _ h2)) using 1
  --> ⊢ C a * g ^ l = g ^ (l + 1) - C b * g ^ l * X - C c * g ^ l * X * X
  linear_combination -g ^ l * hg

def harmSpan (B : ℕ) : Submodule ℂ Fn := Submodule.span ℂ (Set.range (harm (B := B)))

theorem yy_mem {l B : ℕ} (h : l < B) (k : ℕ) : yy l k ∈ harmSpan B := by
  rcases lt_or_ge (2 * l) k with hk | hk
  --> hk : 2 * l < k
  · simp [yy_zero hk]
  --> hk : k ≤ 2 * l
  have : harm ⟨⟨l, h⟩, k, Nat.lt_succ_of_le hk⟩ ∈ harmSpan B := Submodule.subset_span ⟨_, rfl⟩
  rwa [harm, Submodule.smul_mem_iff _ (inv_ne_zero (Complex.ofReal_ne_zero.2 (ynorm_ne _)))] at this

theorem lin_mul_yy (v : Fin 3 → ℂ) {l B : ℕ} (h : l < B) (k : ℕ) : lin v * yy l k ∈ harmSpan (B + 1) := by
  let G : Submodule ℂ Fn[X] :=
    { carrier := {p | ∀ k, p.coeff k ∈ harmSpan (B + 1)}
      add_mem' := fun ha hb k => by simpa using add_mem (ha k) (hb k)
      zero_mem' := by simp
      smul_mem' := fun c p hp k => by simpa using Submodule.smul_mem _ c (hp k) }
  obtain ⟨ha, hb, hc⟩ := gen_closure G
    (fun p hp k => by simpa [coeff_derivative, mul_comm] using nsmul_mem (hp (k + 1)) (k + 1))
    (fun p hp k => by cases k <;> simp [hp _])
    (a := lin ![1, Complex.I, 0]) (b := lin ![0, 0, 2]) (c := lin ![-1, Complex.I, 0]) (g := gen) (l := l)
    (by
      --> ⊢ lin ![0, 0, 2] * lin ![0, 0, 2] = 4 + 4 * lin ![1, Complex.I, 0] * lin ![-1, Complex.I, 0]
      ext x
      --> x : ↑Spin
      --> ⊢ (lin ![0, 0, 2] * lin ![0, 0, 2]) x = (4 + 4 * lin ![1, Complex.I, 0] * lin ![-1, Complex.I, 0]) x
      have := cvec_self x
      --> this : cvec x ⬝ᵥ cvec x = 1
      simp [lin_apply, dotProduct, Fin.sum_univ_three, show (4 : Fn) x = 4 from rfl] at this ⊢
      --> this : cvec x 0 * cvec x 0 + cvec x 1 * cvec x 1 + cvec x 2 * cvec x 2 = 1
      --> ⊢ 2 * cvec x 2 * (2 * cvec x 2) = 4 + 4 * (cvec x 0 + Complex.I * cvec x 1) * (-cvec x 0 + Complex.I * cvec x 1)
      linear_combination 4 * this - 4 * cvec x 1 ^ 2 * Complex.I_sq)
    rfl fun j hj => yy_mem (by omega)
  --> ha : C (lin ![1, Complex.I, 0]) * gen ^ l ∈ G;  hb : C (lin ![0, 0, 2]) * gen ^ l ∈ G
  --> hc : C (lin ![-1, Complex.I, 0]) * gen ^ l ∈ G
  have e : v = ((v 0 - Complex.I * v 1) / 2) • ![1, Complex.I, 0] + (v 2 / 2) • ![0, 0, 2] +
      ((-v 0 - Complex.I * v 1) / 2) • ![-1, Complex.I, 0] := by
    ext i
    --> i : Fin 3
    --> ⊢ v i = (((v 0 - Complex.I * v 1) / 2) • ![1, Complex.I, 0] + (v 2 / 2) • ![0, 0, 2] + ((-v 0 - Complex.I * v 1) / 2) • ![-1, Complex.I, 0]) i
    fin_cases i <;> simp
    --> ⊢ v 0 = (v 0 - Complex.I * v 1) / 2 + -((-v 0 - Complex.I * v 1) / 2)
    · ring
    --> ⊢ v 1 = (v 0 - Complex.I * v 1) / 2 * Complex.I + (-v 0 - Complex.I * v 1) / 2 * Complex.I
    · linear_combination v 1 * Complex.I_sq
  rw [e]
  --> ⊢ lin (((v 0 - Complex.I * v 1) / 2) • ![1, Complex.I, 0] + (v 2 / 2) • ![0, 0, 2] + ((-v 0 - Complex.I * v 1) / 2) • ![-1, Complex.I, 0]) * yy l k ∈ harmSpan (B + 1)
  simp only [map_add, map_smul, add_mul, smul_mul_assoc]
  --> ⊢ ((v 0 - Complex.I * v 1) / 2) • (lin ![1, Complex.I, 0] * yy l k) + (v 2 / 2) • (lin ![0, 0, 2] * yy l k) + ((-v 0 - Complex.I * v 1) / 2) • (lin ![-1, Complex.I, 0] * yy l k) ∈ harmSpan (B + 1)
  simp only [yy, ← coeff_C_mul]
  --> ⊢ ((v 0 - Complex.I * v 1) / 2) • (C (lin ![1, Complex.I, 0]) * gen ^ l).coeff k + (v 2 / 2) • (C (lin ![0, 0, 2]) * gen ^ l).coeff k + ((-v 0 - Complex.I * v 1) / 2) • (C (lin ![-1, Complex.I, 0]) * gen ^ l).coeff k ∈ harmSpan (B + 1)
  exact add_mem (add_mem (Submodule.smul_mem _ _ (ha k)) (Submodule.smul_mem _ _ (hb k))) (Submodule.smul_mem _ _ (hc k))

theorem lin_pow_mem (v : Fin 3 → ℂ) (p : ℕ) : ∀ B, p < B → lin v ^ p ∈ harmSpan B := by
  induction p with
  --> ⊢ ∀ (B : ℕ), 0 < B → lin v ^ 0 ∈ harmSpan B
  | zero => intro B h; /-> B : ℕ;  h : 0 < B -/ simpa [yy] using yy_mem h 0
  | succ p ih =>
    --> ih : ∀ (B : ℕ), p < B → lin v ^ p ∈ harmSpan B  ⊢ ∀ (B : ℕ), p + 1 < B → lin v ^ (p + 1) ∈ harmSpan B
    rintro (_ | B) h
    --> h : p + 1 < 0  ⊢ lin v ^ (p + 1) ∈ harmSpan 0
    · omega
    --> B : ℕ;  h : p + 1 < B + 1  ⊢ lin v ^ (p + 1) ∈ harmSpan (B + 1)
    rw [pow_succ']
    --> ⊢ lin v * lin v ^ p ∈ harmSpan (B + 1)
    refine Submodule.span_le (p := (harmSpan (B + 1)).comap (LinearMap.mulLeft ℂ (lin v))).2 ?_ (ih B (by omega))
    --> ⊢ Set.range harm ⊆ ↑(Submodule.comap (LinearMap.mulLeft ℂ (lin v)) (harmSpan (B + 1)))
    rintro _ ⟨a, rfl⟩
    --> a : Hs B  ⊢ harm a ∈ ↑(Submodule.comap (LinearMap.mulLeft ℂ (lin v)) (harmSpan (B + 1)))
    exact Submodule.smul_mem _ _ (Submodule.mem_comap.2 (lin_mul_yy v a.1.2 _))

theorem harm_expand {f : Fn} {B : ℕ} (h : f ∈ harmSpan B) :
    ∑ a : Hs B, Ex (f * star (harm a)) • harm a = f := by
  induction h using Submodule.span_induction with
  | mem f h =>
    --> h : f ∈ Set.range harm
    obtain ⟨a, rfl⟩ := h
    --> a : Hs B  ⊢ ∑ a_1, Ex (harm a * star (harm a_1)) • harm a_1 = harm a
    simp [harm_orth]
  --> ⊢ ∑ a, Ex (0 * star (harm a)) • harm a = 0
  | zero => simp
  --> g : Fn;  hx✝ : f ∈ Submodule.span ℂ (Set.range harm);  hy✝ : g ∈ Submodule.span ℂ (Set.range harm)
  --> hf : ∑ a, Ex (f * star (harm a)) • harm a = f;  hg : ∑ a, Ex (g * star (harm a)) • harm a = g
  --> ⊢ ∑ a, Ex ((f + g) * star (harm a)) • harm a = f + g
  | add f g _ _ hf hg => simp only [add_mul, map_add, add_smul, sum_add_distrib, hf, hg]
  --> c : ℂ;  hx✝ : f ∈ Submodule.span ℂ (Set.range harm);  hf : ∑ a, Ex (f * star (harm a)) • harm a = f
  --> ⊢ ∑ a, Ex (c • f * star (harm a)) • harm a = c • f
  | smul c f _ hf => simp only [smul_mul_assoc, map_smul, smul_assoc, ← Finset.smul_sum, hf]

theorem Ex_star (f : Fn) : Ex (star f) = star (Ex f) := integral_conj

theorem kernel_expand (x : Spin) {p B : ℕ} (h : p < B) :
    lin (cvec x) ^ p = ∑ a : Hs B, (fh p a.1 * star (harm a x)) • harm a := by
  rw [← harm_expand (lin_pow_mem _ p B h)]
  --> ⊢ ∑ a, Ex (lin (cvec x) ^ p * star (harm a)) • harm a = ∑ a, (↑(fh p ↑a.fst) * star ((harm a) x)) • harm a
  congr! 2 with a
  --> a : Hs B;  a✝ : a ∈ univ
  --> ⊢ Ex (lin (cvec x) ^ p * star (harm a)) = ↑(fh p ↑a.fst) * star ((harm a) x)
  have : lin (cvec x) = star (lin (cvec x)) := by ext; /-> ⊢ (lin (cvec x)) a✝ = (star (lin (cvec x))) a✝ -/ simp [lin_apply, cvec_dot]
  rw [this, ← star_pow, ← star_mul', Ex_star]
  --> ⊢ star (Ex (lin (cvec x) ^ p * harm a)) = ↑(fh p ↑a.fst) * star ((harm a) x)
  simp [harm, funk_hecke]
  --> ⊢ (↑(sb ↑a.fst ↑a.snd))⁻¹ * (↑(ynorm ↑a.fst))⁻¹ * (↑(fh p ↑a.fst) * (starRingEnd ℂ) ((yy ↑a.fst ↑a.snd) x)) = ↑(fh p ↑a.fst) * ((↑(sb ↑a.fst ↑a.snd))⁻¹ * (↑(ynorm ↑a.fst))⁻¹ * (starRingEnd ℂ) ((yy ↑a.fst ↑a.snd) x))
  ring

end
end Kg

end

section -- K.Frob


/-! The Frobenius norm and inner product of real matrices. -/

namespace Kg
noncomputable section
open Matrix
open scoped Matrix.Norms.Frobenius Kronecker

variable {m n p q : Type} [Fintype m] [Fintype n] [Fintype p] [Fintype q]

/-- The Frobenius inner product. -/
def ip (A B : Matrix m n ℝ) : ℝ := ∑ i, ∑ j, A i j * B i j

theorem fnorm_sq' {𝕜 : Type} [RCLike 𝕜] (A : Matrix m n 𝕜) : ‖A‖ ^ 2 = ∑ i, ∑ j, ‖A i j‖ ^ 2 := by
  rw [frobenius_norm_def, ← Real.sqrt_eq_rpow, Real.sq_sqrt (by positivity)]
  --> ⊢ ∑ i, ∑ j, ‖A i j‖ ^ 2 = ∑ i, ∑ j, ‖A i j‖ ^ 2
  simp

theorem fnorm_sq (A : Matrix m n ℝ) : ‖A‖ ^ 2 = ∑ i, ∑ j, A i j ^ 2 := by
  simp [fnorm_sq']

theorem ip_self (A : Matrix m n ℝ) : ip A A = ‖A‖ ^ 2 := by
  rw [fnorm_sq]; /-> ⊢ ip A A = ∑ i, ∑ j, A i j ^ 2 -/ simp [ip, sq]

theorem ip_comm (A B : Matrix m n ℝ) : ip A B = ip B A := by simp [ip, mul_comm]

theorem ip_add_left (A B C : Matrix m n ℝ) : ip (A + B) C = ip A C + ip B C := by
  simp [ip, add_mul, Finset.sum_add_distrib]

theorem ip_add_right (A B C : Matrix m n ℝ) : ip A (B + C) = ip A B + ip A C := by
  simp [ip, mul_add, Finset.sum_add_distrib]

theorem ip_sub_left (A B C : Matrix m n ℝ) : ip (A - B) C = ip A C - ip B C := by
  simp [ip, sub_mul]

theorem ip_sub_right (A B C : Matrix m n ℝ) : ip A (B - C) = ip A B - ip A C := by
  simp [ip, mul_sub]

theorem ip_neg_left (A B : Matrix m n ℝ) : ip (-A) B = -ip A B := by simp [ip]

theorem ip_smul_left (c : ℝ) (A B : Matrix m n ℝ) : ip (c • A) B = c * ip A B := by
  simp [ip, Finset.mul_sum, mul_assoc]

theorem ip_smul_right (c : ℝ) (A B : Matrix m n ℝ) : ip A (c • B) = c * ip A B := by
  rw [ip_comm, ip_smul_left, ip_comm]

@[simp] theorem ip_zero_left (A : Matrix m n ℝ) : ip 0 A = 0 := by simp [ip]

@[simp] theorem ip_zero_right (A : Matrix m n ℝ) : ip A 0 = 0 := by simp [ip]

theorem ip_sum_left {σ : Type} (s : Finset σ) (A : σ → Matrix m n ℝ) (B : Matrix m n ℝ) :
    ip (∑ i ∈ s, A i) B = ∑ i ∈ s, ip (A i) B := by
  classical
  induction s using Finset.induction_on with
  --> ⊢ ip (∑ i ∈ ∅, A i) B = ∑ i ∈ ∅, ip (A i) B
  | empty => simp
  --> a : σ;  h : a ∉ s;  ih : ip (∑ i ∈ s, A i) B = ∑ i ∈ s, ip (A i) B
  --> ⊢ ip (∑ i ∈ insert a s, A i) B = ∑ i ∈ insert a s, ip (A i) B
  | insert a s h ih => rw [Finset.sum_insert h, Finset.sum_insert h, ip_add_left, ih]

theorem ip_sum_right {σ : Type} (s : Finset σ) (A : Matrix m n ℝ) (B : σ → Matrix m n ℝ) :
    ip A (∑ i ∈ s, B i) = ∑ i ∈ s, ip A (B i) := by
  rw [ip_comm, ip_sum_left]; /-> ⊢ ∑ i ∈ s, ip (B i) A = ∑ i ∈ s, ip A (B i) -/ simp only [ip_comm]

theorem ip_eq_trace' (A B : Matrix m n ℝ) : ip A B = trace (A * Bᵀ) := by
  simp [ip, trace, Matrix.mul_apply]

theorem ip_transpose (A B : Matrix m n ℝ) : ip Aᵀ Bᵀ = ip A B := Finset.sum_comm

theorem ip_eq_trace (A B : Matrix m n ℝ) : ip A B = trace (Aᵀ * B) := by
  rw [← ip_transpose, ip_eq_trace', transpose_transpose]

theorem ip_mul_left (X : Matrix p m ℝ) (A : Matrix m n ℝ) (B : Matrix p n ℝ) :
    ip (X * A) B = ip A (Xᵀ * B) := by
  simp [ip_eq_trace, Matrix.mul_assoc]

theorem ip_mul_right (X : Matrix n p ℝ) (A : Matrix m n ℝ) (B : Matrix m p ℝ) :
    ip (A * X) B = ip A (B * Xᵀ) := by
  simp [ip_eq_trace', Matrix.mul_assoc]

theorem abs_ip_le (A B : Matrix m n ℝ) : |ip A B| ≤ ‖A‖ * ‖B‖ := by
  apply abs_le_of_sq_le_sq _ (by positivity)
  --> ⊢ ip A B ^ 2 ≤ (‖A‖ * ‖B‖) ^ 2
  rw [mul_pow, fnorm_sq, fnorm_sq, ip]
  --> ⊢ (∑ i, ∑ j, A i j * B i j) ^ 2 ≤ (∑ i, ∑ j, A i j ^ 2) * ∑ i, ∑ j, B i j ^ 2
  simp only [← Fintype.sum_prod_type']
  --> ⊢ (∑ x, A x.1 x.2 * B x.1 x.2) ^ 2 ≤ (∑ x, A x.1 x.2 ^ 2) * ∑ x, B x.1 x.2 ^ 2
  exact Finset.sum_mul_sq_le_sq_mul_sq _ _ _

theorem ip_le (A B : Matrix m n ℝ) : ip A B ≤ ‖A‖ * ‖B‖ := (le_abs_self _).trans (abs_ip_le A B)

theorem ip_kron (A A' : Matrix m n ℝ) (B B' : Matrix p q ℝ) :
    ip (A ⊗ₖ B) (A' ⊗ₖ B') = ip A A' * ip B B' := by
  simp only [ip, Fintype.sum_prod_type, kroneckerMap_apply, Finset.sum_mul_sum]
  --> ⊢ ∑ x, ∑ x_1, ∑ x_2, ∑ x_3, A x x_2 * B x_1 x_3 * (A' x x_2 * B' x_1 x_3) = ∑ x, ∑ x_1, ∑ i, ∑ j, A x i * A' x i * (B x_1 j * B' x_1 j)
  congr! 4
  --> x✝³ : m;  a✝³ : x✝³ ∈ Finset.univ;  x✝² : p;  a✝² : x✝² ∈ Finset.univ;  x✝¹ : n
  --> a✝¹ : x✝¹ ∈ Finset.univ;  x✝ : q;  a✝ : x✝ ∈ Finset.univ
  --> ⊢ A x✝³ x✝¹ * B x✝² x✝ * (A' x✝³ x✝¹ * B' x✝² x✝) = A x✝³ x✝¹ * A' x✝³ x✝¹ * (B x✝² x✝ * B' x✝² x✝)
  ring

theorem fnorm_add_sq (A B : Matrix m n ℝ) : ‖A + B‖ ^ 2 = ‖A‖ ^ 2 + 2 * ip A B + ‖B‖ ^ 2 := by
  simp only [← ip_self, ip_add_left, ip_add_right, ip_comm B A]; /-> ⊢ ip A A + ip A B + (ip A B + ip B B) = ip A A + 2 * ip A B + ip B B -/ ring

theorem fnorm_sub_sq (A B : Matrix m n ℝ) : ‖A - B‖ ^ 2 = ‖A‖ ^ 2 - 2 * ip A B + ‖B‖ ^ 2 := by
  simp only [← ip_self, ip_sub_left, ip_sub_right, ip_comm B A]; /-> ⊢ ip A A - ip A B - (ip A B - ip B B) = ip A A - 2 * ip A B + ip B B -/ ring

theorem fnorm_le_of_sq {A : Matrix m n ℝ} {a b : ℝ} (h : ‖A‖ ^ 2 ≤ b) (hb : b ≤ a ^ 2) (ha : 0 ≤ a) :
    ‖A‖ ≤ a := le_of_sq_le_sq (h.trans hb) ha

theorem nsq {A : Matrix m n ℝ} {a : ℝ} (h : ‖A‖ ≤ a) : ‖A‖ ^ 2 ≤ a ^ 2 := by gcongr

theorem nmul {A : Matrix m n ℝ} {B : Matrix n p ℝ} {a b : ℝ} (hA : ‖A‖ ≤ a) (hB : ‖B‖ ≤ b) :
    ‖A * B‖ ≤ a * b :=
  (frobenius_norm_mul A B).trans (mul_le_mul hA hB (norm_nonneg _) ((norm_nonneg _).trans hA))

theorem nadd {A B : Matrix m n ℝ} {a b : ℝ} (hA : ‖A‖ ≤ a) (hB : ‖B‖ ≤ b) : ‖A + B‖ ≤ a + b :=
  norm_add_le_of_le hA hB

theorem nsub {A B : Matrix m n ℝ} {a b : ℝ} (hA : ‖A‖ ≤ a) (hB : ‖B‖ ≤ b) : ‖A - B‖ ≤ a + b :=
  norm_sub_le_of_le hA hB

theorem ntr {A : Matrix m n ℝ} {a : ℝ} (hA : ‖A‖ ≤ a) : ‖Aᵀ‖ ≤ a := by
  rwa [frobenius_norm_transpose]

theorem nscal {A : Matrix m n ℝ} {c a b : ℝ} (hc : |c| ≤ a) (hA : ‖A‖ ≤ b) : ‖c • A‖ ≤ a * b := by
  rw [norm_smul]
  --> ⊢ ‖c‖ * ‖A‖ ≤ a * b
  exact mul_le_mul hc hA (norm_nonneg _) ((abs_nonneg _).trans hc)

theorem nip {A B : Matrix m n ℝ} {a b : ℝ} (hA : ‖A‖ ≤ a) (hB : ‖B‖ ≤ b) : |ip A B| ≤ a * b :=
  (abs_ip_le A B).trans (mul_le_mul hA hB (norm_nonneg _) ((norm_nonneg _).trans hA))

/-- Bounds a norm by rewriting the matrix and then weakening the bound. -/
theorem nof {A B : Matrix m n ℝ} {a b : ℝ} (hB : ‖B‖ ≤ b) (h : A = B) (hab : b ≤ a) : ‖A‖ ≤ a :=
  h ▸ hB.trans hab

/-- Proves that the inner products of two pairs of products are equal, by rotating the factors of a trace. -/
macro "cyclic" : tactic => `(tactic| (
  simp [ip_eq_trace, Matrix.mul_assoc]
  try rw [trace_mul_comm, eq_comm]
  iterate 9 try (rw [trace_mul_comm]; try simp [Matrix.mul_assoc])))

theorem nip' (A' B' : Matrix p q ℝ) {A B : Matrix m n ℝ} {a b : ℝ} (hA : ‖A‖ ≤ a) (hB : ‖B‖ ≤ b) (h : ip A' B' = ip A B := by cyclic) :
    -(a * b) ≤ ip A' B' ∧ ip A' B' ≤ a * b := h ▸ abs_le.1 (nip hA hB)

theorem four_sq (f : Matrix m n ℝ → Matrix m n ℝ) (hf : ∀ A B, ip (f A) (f B) = ip A B) (Q W V : Matrix m n ℝ) (hQ : f Q = Q) (hV : f V = V) :
    ‖Q + W + f W + V‖ ^ 2 = ‖Q‖ ^ 2 + 4 * ip Q W + 2 * ip Q V + 2 * ip W (f W) + 2 * ‖W + V‖ ^ 2 - ‖V‖ ^ 2 := by
  have h1 := hf Q W
  --> h1 : ip (f Q) (f W) = ip Q W
  have h2 := hf W V
  --> h2 : ip (f W) (f V) = ip W V
  have h3 := hf W W
  --> h3 : ip (f W) (f W) = ip W W
  simp only [hQ, hV, ip_self, fnorm_add_sq, ip_add_left] at h1 h2 h3 ⊢
  --> h1 : ip Q (f W) = ip Q W;  h2 : ip (f W) V = ip W V;  h3 : ‖f W‖ ^ 2 = ‖W‖ ^ 2
  --> ⊢ ‖Q‖ ^ 2 + 2 * ip Q W + ‖W‖ ^ 2 + 2 * (ip Q (f W) + ip W (f W)) + ‖f W‖ ^ 2 + 2 * (ip Q V + ip W V + ip (f W) V) + ‖V‖ ^ 2 = … + 2 * (‖W‖ ^ 2 + 2 * ip W V + ‖V‖ ^ 2) - ‖V‖ ^ 2
  linarith only [h1, h2, h3]

theorem npow [DecidableEq n] {N : Matrix n n ℝ} {γ : ℝ} (h : ‖N‖ ≤ γ) {k : ℕ} (hk : 1 ≤ k) :
    ‖N ^ k‖ ≤ γ ^ k := by
  induction k, hk using Nat.le_induction with
  --> ⊢ ‖N ^ 1‖ ≤ γ ^ 1
  | base => simpa using h
  --> ih : ‖N ^ k‖ ≤ γ ^ k  ⊢ ‖N ^ (k + 1)‖ ≤ γ ^ (k + 1)
  | succ k _ ih => rw [pow_succ, pow_succ]; /-> ⊢ ‖N ^ k * N‖ ≤ γ ^ k * γ -/ exact nmul ih h

theorem fnorm_one_sq [DecidableEq n] : ‖(1 : Matrix n n ℝ)‖ ^ 2 = Fintype.card n := by
  rw [← ip_self, ip_eq_trace]; /-> ⊢ (1ᵀ * 1).trace = ↑(Fintype.card n) -/ simp

/-- Column vectors. -/
abbrev Col (n : Type) := Matrix n Unit ℝ

omit [Fintype m] in
theorem outer_mul (v : Col m) (u w : Col n) : v * uᵀ * w = ip u w • v := by
  ext i j
  --> i : m;  j : Unit  ⊢ (v * uᵀ * w) i j = (ip u w • v) i j
  simp only [Matrix.mul_apply, ip, Matrix.smul_apply, smul_eq_mul, Finset.sum_mul, transpose_apply]
  --> ⊢ ∑ j_1, ∑ i_1, v i i_1 * u j_1 i_1 * w j_1 j = ∑ x, ∑ i_1, u x i_1 * w x i_1 * v i j
  congr! 2
  --> x✝¹ : n;  a✝¹ : x✝¹ ∈ Finset.univ;  a✝ : x✝ ∈ Finset.univ
  --> ⊢ v i x✝ * u x✝¹ x✝ * w x✝¹ j = u x✝¹ x✝ * w x✝¹ x✝ * v i j
  ring

theorem ip_outer (a : Matrix m p ℝ) (a' : Matrix n p ℝ) (b : Matrix m q ℝ) (b' : Matrix n q ℝ) :
    ip (a * a'ᵀ) (b * b'ᵀ) = ip (aᵀ * b) (a'ᵀ * b') := by
  rw [ip_mul_left, ← Matrix.mul_assoc, ← ip_mul_right, ip_comm]

theorem fnorm_mul_transpose (A : Matrix m n ℝ) : ‖A * Aᵀ‖ = ‖Aᵀ * A‖ := by
  rw [← sq_eq_sq₀ (by positivity) (by positivity), ← ip_self, ip_outer, ip_self]

/-- A matrix as a column. -/
def flat (Z : Matrix m n ℝ) : Col (m × n) := of fun i _ => Z i.1 i.2

theorem ip_flat (A B : Matrix m n ℝ) : ip (flat A) (flat B) = ip A B := by
  simp [ip, flat, Fintype.sum_prod_type]

theorem fnorm_flat (A : Matrix m n ℝ) : ‖flat A‖ = ‖A‖ := by
  rw [← sq_eq_sq₀ (by positivity) (by positivity), ← ip_self, ip_flat, ip_self]

omit [Fintype m] [Fintype n] in
theorem flat_sub (A B : Matrix m n ℝ) : flat (A - B) = flat A - flat B := rfl

omit [Fintype m] [Fintype n] in
theorem flat_smul (c : ℝ) (A : Matrix m n ℝ) : flat (c • A) = c • flat A := rfl

theorem fnorm_reindex (A : Matrix m n ℝ) (B : Matrix p q ℝ) (e : m × n ≃ p × q)
    (h : ∀ x : m × n, A x.1 x.2 = B (e x).1 (e x).2) : ‖A‖ = ‖B‖ := by
  rw [← sq_eq_sq₀ (by positivity) (by positivity), fnorm_sq, fnorm_sq]
  --> ⊢ ∑ i, ∑ j, A i j ^ 2 = ∑ i, ∑ j, B i j ^ 2
  simp only [← Fintype.sum_prod_type']
  --> ⊢ ∑ x, A x.1 x.2 ^ 2 = ∑ x, B x.1 x.2 ^ 2
  exact Fintype.sum_equiv e _ _ fun x => by rw [h]

theorem fnorm_proj {Q : Matrix m m ℝ} (h : Qᵀ * Q = Q) (A : Matrix m n ℝ) :
    ‖A - Q * A‖ ^ 2 = ‖A‖ ^ 2 - ‖Q * A‖ ^ 2 := by
  rw [fnorm_sub_sq, ← ip_self (Q * A), ip_mul_left, ← Matrix.mul_assoc, h]
  --> ⊢ ‖A‖ ^ 2 - 2 * ip A (Q * A) + ip A (Q * A) = ‖A‖ ^ 2 - ip A (Q * A)
  ring

/-- The operator norm of `A` is at most `c`. -/
structure Op (A : Matrix m n ℝ) (c : ℝ) : Prop where
  nonneg : 0 ≤ c
  col : ∀ y : Col n, ‖A * y‖ ≤ c * ‖y‖

theorem Op.mul {A : Matrix m n ℝ} {B : Matrix n p ℝ} {c b : ℝ} (h : Op A c) (hB : ‖B‖ ≤ b) :
    ‖A * B‖ ≤ c * b := by
  have := h.nonneg
  --> this : 0 ≤ c
  grw [← hB]
  --> ⊢ ‖A * B‖ ≤ c * ‖B‖
  refine fnorm_le_of_sq ?_ le_rfl (by positivity)
  --> ⊢ ‖A * B‖ ^ 2 ≤ (c * ‖B‖) ^ 2
  rw [mul_pow, fnorm_sq, fnorm_sq, Finset.sum_comm, Finset.sum_comm (γ := n), Finset.mul_sum]
  --> ⊢ ∑ y, ∑ x, (A * B) x y ^ 2 ≤ ∑ i, c ^ 2 * ∑ x, B x i ^ 2
  refine Finset.sum_le_sum fun j _ => ?_
  --> j : p;  x✝ : j ∈ Finset.univ  ⊢ ∑ x, (A * B) x j ^ 2 ≤ c ^ 2 * ∑ x, B x j ^ 2
  simpa [mul_pow, fnorm_sq, Matrix.mul_apply] using nsq (h.col (of fun i _ => B i j))

theorem Op.tr {A : Matrix m n ℝ} {c : ℝ} (h : Op A c) : Op Aᵀ c := by
  refine ⟨h.nonneg, fun y => ?_⟩
  --> y : Col m  ⊢ ‖Aᵀ * y‖ ≤ c * ‖y‖
  have := (abs_le.1 (nip (h.col (Aᵀ * y)) (le_refl ‖y‖))).2
  --> this : ip (A * (Aᵀ * y)) y ≤ c * ‖Aᵀ * y‖ * ‖y‖
  rw [ip_mul_left, ip_self] at this
  --> this : ‖Aᵀ * y‖ ^ 2 ≤ c * ‖Aᵀ * y‖ * ‖y‖
  by_contra! h'
  --> h' : c * ‖y‖ < ‖Aᵀ * y‖  ⊢ False
  nlinarith [mul_nonneg h.nonneg (norm_nonneg y)]

theorem Op.rmul {A : Matrix n p ℝ} {B : Matrix m n ℝ} {c b : ℝ} (h : Op A c) (hB : ‖B‖ ≤ b) :
    ‖B * A‖ ≤ c * b := by
  simpa using ntr (h.tr.mul (ntr hB))

theorem Op.of_norm {A : Matrix m n ℝ} {c : ℝ} (h : ‖A‖ ≤ c) : Op A c :=
  ⟨(norm_nonneg _).trans h, fun _ => nmul h le_rfl⟩

theorem Op.proj {Q : Matrix n n ℝ} (h : Qᵀ * Q = Q) : Op Q 1 :=
  ⟨zero_le_one, fun y => fnorm_le_of_sq le_rfl (by linarith [fnorm_proj h y, sq_nonneg ‖y - Q * y‖]) (by positivity)⟩

theorem Op.one [DecidableEq n] : Op (1 : Matrix n n ℝ) 1 := .proj (by simp)

variable {A A' : Matrix m n ℝ} {a b : ℝ}

theorem Op.of (h : Op A b) (e : A' = A) (hab : b ≤ a) : Op A' a :=
  ⟨h.nonneg.trans hab, fun y => by grw [e, h.col, hab]⟩

theorem Op.comp {B : Matrix n p ℝ} (hA : Op A a) (hB : Op B b) : Op (A * B) (a * b) :=
  ⟨mul_nonneg hA.nonneg hB.nonneg, fun y => nof (hA.mul (hB.col y)) (Matrix.mul_assoc _ _ _) (mul_assoc _ _ _).ge⟩

theorem Op.add (h : Op A a) (h' : Op A' b) : Op (A + A') (a + b) :=
  ⟨add_nonneg h.nonneg h'.nonneg, fun y => nof (nadd (h.col y) (h'.col y)) (Matrix.add_mul _ _ _) (add_mul _ _ _).ge⟩

theorem Op.sqrt (h : Op (Aᵀ * A) a) : Op A √a := by
  refine ⟨a.sqrt_nonneg, fun y => le_of_sq_le_sq ?_ (by positivity)⟩
  --> y : Col n  ⊢ ‖A * y‖ ^ 2 ≤ (√a * ‖y‖) ^ 2
  grw [← ip_self, ip_mul_left, ip_le, ← Matrix.mul_assoc, h.col, mul_pow, Real.sq_sqrt h.nonneg]
  --> ⊢ ‖y‖ * (a * ‖y‖) ≤ a * ‖y‖ ^ 2
  linarith

/-- `Aᵀ * A` is at most the diagonal matrix `w`. -/
def Below (A : Matrix m n ℝ) (w : n → ℝ) : Prop := ∀ y : n → ℝ, ∑ i, (∑ j, A i j * y j) ^ 2 ≤ ∑ j, w j * y j ^ 2

variable {w w' : n → ℝ}

theorem Below.mono (h : Below A w) (hw : ∀ j, w j ≤ w' j) : Below A w' := fun y => (h y).trans (by gcongr; /-> j : n;  a✝ : j ∈ Finset.univ  ⊢ w j ≤ w' j -/ apply hw)

theorem below_iff : Below A w ↔ ∀ y : Col n, ‖A * y‖ ^ 2 ≤ ∑ j, w j * y j () ^ 2 := by
  simp only [fnorm_sq, Fintype.sum_unique]
  --> ⊢ Below A w ↔ ∀ (y : Col n), ∑ x, (A * y) x default ^ 2 ≤ ∑ j, w j * y j () ^ 2
  exact ⟨fun h _ => h _, fun h y => h (of fun j _ => y j)⟩

theorem Below.le (h : Below A w) (a0 : 0 ≤ a) {y : Col n} (hy : ∀ j, y j () ≠ 0 → w j ≤ a ^ 2) : ‖A * y‖ ≤ a * ‖y‖ := by
  refine fnorm_le_of_sq (below_iff.1 h y) ?_ (by positivity)
  --> ⊢ ∑ j, w j * y j () ^ 2 ≤ (a * ‖y‖) ^ 2
  simp only [mul_pow, fnorm_sq, Fintype.sum_unique, Finset.mul_sum]
  --> ⊢ ∑ j, w j * y j () ^ 2 ≤ ∑ i, a ^ 2 * y i default ^ 2
  refine Finset.sum_le_sum fun j _ => ?_
  --> j : n;  x✝ : j ∈ Finset.univ  ⊢ w j * y j () ^ 2 ≤ a ^ 2 * y j default ^ 2
  by_cases h : y j () = 0
  --> h : y j () = 0
  · simp [h]
  --> h : ¬y j () = 0
  · grw [hy j h]

theorem Below.op (h : Below A w) (a0 : 0 ≤ a) (hw : ∀ j, w j ≤ a ^ 2) : Op A a := ⟨a0, fun _ => h.le a0 fun j _ => hw j⟩

theorem Below.near (h : Below A w) (hd : ‖A' - A‖ ≤ a) : Below A' fun j => 1.5 * w j + 3 * a ^ 2 := by
  refine below_iff.2 fun y => ?_
  --> y : Col n  ⊢ ‖A' * y‖ ^ 2 ≤ ∑ j, (1.5 * w j + 3 * a ^ 2) * y j () ^ 2
  have h1 := nsq (nmul hd (le_refl ‖y‖))
  --> h1 : ‖(A' - A) * y‖ ^ 2 ≤ (a * ‖y‖) ^ 2
  have h2 := sq_nonneg ‖(2 : ℝ) • (A' * y) - (3 : ℝ) • (A * y)‖
  --> h2 : 0 ≤ ‖2 • (A' * y) - 3 • (A * y)‖ ^ 2
  simp only [mul_pow, fnorm_sq y, Fintype.sum_unique, Matrix.sub_mul, fnorm_sub_sq, norm_smul, ip_smul_left, ip_smul_right,
    Real.norm_ofNat] at h1 h2
  --> h1 : ‖A' * y‖ ^ 2 - 2 * ip (A' * y) (A * y) + ‖A * y‖ ^ 2 ≤ a ^ 2 * ∑ x, y x default ^ 2
  --> h2 : 0 ≤ 2 ^ 2 * ‖A' * y‖ ^ 2 - 2 * (3 * (2 * ip (A' * y) (A * y))) + 3 ^ 2 * ‖A * y‖ ^ 2
  simp only [add_mul, Finset.sum_add_distrib, mul_assoc, ← Finset.mul_sum]
  --> ⊢ ‖A' * y‖ ^ 2 ≤ 1.5 * ∑ i, w i * y i () ^ 2 + 3 * (a ^ 2 * ∑ i, y i () ^ 2)
  linarith [below_iff.1 h y]

theorem Op.below {B : Matrix p m ℝ} (hB : Op B 1) (h : Below A w) : Below (B * A) w :=
  below_iff.2 fun y => by grw [Matrix.mul_assoc, hB.col, one_mul, below_iff.1 h]

/-- Schur's test. -/
theorem Below.of_gram (v : n → ℝ) (v0 : ∀ i, 0 < v i) (h : ∀ i, (∑ j, |(Aᵀ * A) i j| * v j) * (v i)⁻¹ ≤ w i) : Below A w := by
  refine .mono (below_iff.2 fun y => ?_) h
  --> y : Col n  ⊢ ‖A * y‖ ^ 2 ≤ ∑ j, (∑ j_1, |(Aᵀ * A) j j_1| * v j_1) * (v j)⁻¹ * y j () ^ 2
  have key (i j : n) : 2 * (y i () * ((Aᵀ * A) i j * y j ())) ≤
      |(Aᵀ * A) i j| * v j * (v i)⁻¹ * y i () ^ 2 + |(Aᵀ * A) j i| * v i * (v j)⁻¹ * y j () ^ 2 := by
    rw [← transpose_apply (Aᵀ * A) i j, transpose_mul, transpose_transpose]
    --> ⊢ … ≤ … + |(Aᵀ * A) i j| * v i * (v j)⁻¹ * y j () ^ 2
    generalize (Aᵀ * A) i j = a
    --> a : ℝ
    --> ⊢ 2 * (y i () * (a * y j ())) ≤ |a| * v j * (v i)⁻¹ * y i () ^ 2 + |a| * v i * (v j)⁻¹ * y j () ^ 2
    have := v0 i
    --> this : 0 < v i
    have := v0 j
    --> this : 0 < v j
    field_simp
    --> ⊢ 2 * y i () * a * y j () * v j * v i ≤ |a| * (y i () ^ 2 * v j ^ 2 + y j () ^ 2 * v i ^ 2)
    linarith [mul_nonneg (sub_nonneg.2 (le_abs_self a)) (sq_nonneg (y i () * v j + y j () * v i)),
      mul_nonneg (add_abs_nonneg a) (sq_nonneg (y i () * v j - y j () * v i))]
  have := Finset.sum_le_sum (s := .univ) fun i _ => Finset.sum_le_sum (s := .univ) fun j _ => key i j
  --> this : ∑ i, ∑ i_1, 2 * (y i () * ((Aᵀ * A) i i_1 * y i_1 ())) ≤ ∑ i, ∑ i_1, (|(Aᵀ * A) i i_1| * v i_1 * (v i)⁻¹ * y i () ^ 2 + |(Aᵀ * A) i_1 i| * v i * (v i_1)⁻¹ * y i_1 () ^ 2)
  simp only [Finset.sum_add_distrib] at this
  --> this : … ≤ ∑ x, ∑ x_1, |(Aᵀ * A) x x_1| * v x_1 * (v x)⁻¹ * y x () ^ 2 + ∑ x, ∑ x_1, |(Aᵀ * A) x_1 x| * v x * (v x_1)⁻¹ * y x_1 () ^ 2
  nth_rw 3 [Finset.sum_comm] at this
  --> this : … ≤ … + ∑ y_1, ∑ x, |(Aᵀ * A) y_1 x| * v x * (v y_1)⁻¹ * y y_1 () ^ 2
  rw [← ip_self, ip_mul_left, ← Matrix.mul_assoc]
  --> ⊢ ip y (Aᵀ * A * y) ≤ ∑ j, (∑ j_1, |(Aᵀ * A) j j_1| * v j_1) * (v j)⁻¹ * y j () ^ 2
  simp only [← Finset.mul_sum, ← Finset.sum_mul, ip, Fintype.sum_unique, Matrix.mul_apply] at this ⊢
  --> this : 2 * ∑ i, y i () * ∑ i_1, (∑ j, Aᵀ i j * A j i_1) * y i_1 () ≤ ∑ x, (∑ i, |∑ j, Aᵀ x j * A j i| * v i) * (v x)⁻¹ * y x () ^ 2 + ∑ x, (∑ i, |∑ j, Aᵀ x j * A j i| * v i) * (v x)⁻¹ * y x () ^ 2
  --> ⊢ ∑ i, y i default * ∑ j, (∑ j_1, Aᵀ i j_1 * A j_1 j) * y j default ≤ ∑ j, (∑ j_1, |∑ j_2, Aᵀ j j_2 * A j_2 j_1| * v j_1) * (v j)⁻¹ * y j () ^ 2
  linarith

variable [DecidableEq n]

theorem Below.of_diag (h : Aᵀ * A = diagonal w) : Below A w :=
  below_iff.2 fun y => by
    --> ⊢ ‖A * y‖ ^ 2 ≤ ∑ j, w j * y j () ^ 2
    rw [← ip_self, ip_mul_left, ← Matrix.mul_assoc, h]
    --> ⊢ ip y (diagonal w * y) ≤ ∑ j, w j * y j () ^ 2
    simp [ip, sq, mul_left_comm]

theorem Below.nonneg (h : Below A w) (j : n) : 0 ≤ w j :=
  le_trans (by positivity) ((h (Pi.single j 1)).trans (by simp [Pi.single_apply]))

theorem Below.kron {B : Matrix p q ℝ} {w' : q → ℝ} (hA : Below A w) (hB : Below B w') :
    Below (A ⊗ₖ B) fun j => w j.1 * w' j.2 := by
  intro y
  --> y : n × q → ℝ
  --> ⊢ ∑ i, (∑ j, kroneckerMap (fun x1 x2 => x1 * x2) A B i j * y j) ^ 2 ≤ ∑ j, (fun j => w j.1 * w' j.2) j * y j ^ 2
  rw [Fintype.sum_prod_type_right]
  --> ⊢ ∑ y_1, ∑ x, (∑ j, kroneckerMap (fun x1 x2 => x1 * x2) A B (x, y_1) j * y j) ^ 2 ≤ …
  simp only [Fintype.sum_prod_type, kroneckerMap_apply, mul_assoc, ← Finset.mul_sum]
  --> ⊢ ∑ x, ∑ x_1, (∑ x_2, A x_1 x_2 * ∑ i, B x i * y (x_2, i)) ^ 2 ≤ ∑ x, w x * ∑ i, w' i * y (x, i) ^ 2
  grw [Finset.sum_le_sum fun j _ => hA _, Finset.sum_comm]
  --> ⊢ ∑ y_1, ∑ x, w y_1 * (∑ i, B x i * y (y_1, i)) ^ 2 ≤ ∑ x, w x * ∑ i, w' i * y (x, i) ^ 2
  refine Finset.sum_le_sum fun k _ => ?_
  --> k : n;  x✝ : k ∈ Finset.univ
  --> ⊢ ∑ x, w k * (∑ i, B x i * y (k, i)) ^ 2 ≤ w k * ∑ i, w' i * y (k, i) ^ 2
  have := hA.nonneg k
  --> this : 0 ≤ w k
  grw [← Finset.mul_sum, hB fun i => y (k, i)]

end
end Kg

end

section -- K.Ring


/-! Matrix product states and operators on a ring, and the row transfer matrix. -/

namespace Kg
noncomputable section
open Matrix
open scoped Matrix.Norms.Frobenius Kronecker

variable {ι σ α β Y : Type} [Fintype ι] [Fintype σ] [Fintype α] [Fintype β] [Fintype Y]
  [DecidableEq ι] [DecidableEq α] [DecidableEq β] [DecidableEq Y]

/-- The product, over the cycles of `π`, of the trace of the product of the matrices. -/
def cyc (π : Equiv.Perm Y) (A : Y → Matrix α α ℝ) : ℝ := ∑ h : Y → α, ∏ i, A i (h i) (h (π i))

theorem cyc_mul (π : Equiv.Perm Y) (A : Y → Matrix α α ℝ) (B : Y → Matrix β β ℝ) :
    cyc π A * cyc π B = cyc π fun i => A i ⊗ₖ B i := by
  rw [cyc, cyc, Finset.sum_mul_sum, ← Fintype.sum_prod_type']
  --> ⊢ ∑ x, (∏ i, A i (x.1 i) (x.1 (π i))) * ∏ i, B i (x.2 i) (x.2 (π i)) = …
  exact Fintype.sum_equiv (Equiv.arrowProdEquivProdArrow _ _ _).symm _ _ fun x =>
    Finset.prod_mul_distrib.symm

theorem sum_cyc (π : Equiv.Perm Y) (A : Y → σ → Matrix α α ℝ) :
    ∑ s : Y → σ, cyc π (fun i => A i (s i)) = cyc π fun i => ∑ t, A i t := by
  simp only [cyc, Matrix.sum_apply, Fintype.prod_sum]
  --> ⊢ ∑ s, ∑ x, ∏ x_1, A x_1 (s x_1) (x x_1) (x (π x_1)) = ∑ x, ∑ x_1, ∏ i, A i (x_1 i) (x i) (x (π i))
  exact Finset.sum_comm

theorem cyc_rot (π : Equiv.Perm Y) (A B : Y → Matrix α α ℝ) :
    cyc π (fun i => A i * B i) = cyc π fun i => B i * A (π i) := by
  simp only [cyc, Matrix.mul_apply, Fintype.prod_sum, Finset.prod_mul_distrib]
  --> ⊢ ∑ h, ∑ x, (∏ x_1, A x_1 (h x_1) (x x_1)) * ∏ x_1, B x_1 (x x_1) (h (π x_1)) = ∑ h, ∑ x, (∏ x_1, B x_1 (h x_1) (x x_1)) * ∏ x_1, A (π x_1) (x x_1) (h (π x_1))
  rw [Finset.sum_comm]
  --> ⊢ ∑ y, ∑ x, (∏ x_1, A x_1 (x x_1) (y x_1)) * ∏ x_1, B x_1 (y x_1) (x (π x_1)) = …
  refine Finset.sum_congr rfl fun g _ => Fintype.sum_equiv (π.symm.arrowCongr (.refl _)) _ _ fun h => ?_
  --> g : Y → α;  x✝ : g ∈ Finset.univ;  h : Y → α
  --> ⊢ (∏ x, A x (h x) (g x)) * ∏ x, B x (g x) (h (π x)) = (∏ x, B x (g x) (((Equiv.symm π).arrowCongr (Equiv.refl α)) h x)) * ∏ x, A (π x) (((Equiv.symm π).arrowCongr (Equiv.refl α)) h x) (g (π x))
  rw [mul_comm, ← Equiv.prod_comp π fun i => A i (h i) (g i)]
  --> ⊢ (∏ x, B x (g x) (h (π x))) * ∏ i, A (π i) (h (π i)) (g (π i)) = …
  rfl

theorem sum_cons_fn {n : ℕ} (f : (Fin (n + 1) → α) → ℝ) :
    ∑ h, f h = ∑ a, ∑ h : Fin n → α, f (Fin.cons a h) := by
  rw [← (Fin.consEquiv fun _ => α).sum_comp, Fintype.sum_prod_type]; /-> ⊢ ∑ x, ∑ y, f ((Fin.consEquiv fun x => α) (x, y)) = ∑ a, ∑ h, f (Fin.cons a h) -/ rfl

theorem cyc_const (E : Matrix α α ℝ) {n : ℕ} (hn : n ≠ 0) :
    cyc (finRotate n) (fun _ => E) = trace (E ^ n) := by
  have path (n : ℕ) (a b : α) : ∑ h : Fin n → α, ∏ i : Fin (n + 1),
      E (Fin.cons (α := fun _ => α) a h i) (Fin.snoc (α := fun _ => α) h b i) = (E ^ (n + 1)) a b := by
    induction n generalizing a with
    --> hn : n ≠ 0  ⊢ ∑ h, ∏ i, E (Fin.cons a h i) (Fin.snoc h b i) = (E ^ (0 + 1)) a b
    | zero => simp [Fin.snoc]
    | succ n ih =>
      --> ih : ∀ (a : α), ∑ h, ∏ i, E (Fin.cons a h i) (Fin.snoc h b i) = (E ^ (n + 1)) a b
      --> ⊢ ∑ h, ∏ i, E (Fin.cons a h i) (Fin.snoc h b i) = (E ^ (n + 1 + 1)) a b
      rw [pow_succ', Matrix.mul_apply, sum_cons_fn]
      --> ⊢ ∑ a_1, ∑ h, ∏ i, E (Fin.cons a (Fin.cons a_1 h) i) (Fin.snoc (Fin.cons a_1 h) b i) = ∑ j, E a j * (E ^ (n + 1)) j b
      simp only [← ih, Finset.mul_sum, ← Fin.cons_snoc_eq_snoc_cons, Fin.prod_univ_succ (n := n + 1),
        Fin.cons_zero, Fin.cons_succ]
  obtain ⟨n, rfl⟩ := Nat.exists_eq_succ_of_ne_zero hn
  --> hn : n.succ ≠ 0  ⊢ (cyc (finRotate n.succ) fun x => E) = (E ^ n.succ).trace
  rw [cyc, sum_cons_fn]
  --> ⊢ ∑ a, ∑ h, ∏ i, E (Fin.cons a h i) (Fin.cons a h ((finRotate n.succ) i)) = (E ^ n.succ).trace
  simp only [trace, diag, ← path, Fin.snoc_eq_cons_rotate]

def mps (n : ℕ) (P : ι → Matrix α α ℝ) : Col (Fin n → ι) :=
  of fun s _ => cyc (finRotate n) fun i => P (s i)

/-- A tensor with legs of type `ι` at the bottom and top, and of type `α` at the left and right. -/
abbrev Tile (ι α : Type) := ι × ι → Matrix α α ℝ

def mpo (n : ℕ) (B : Tile ι α) : Matrix (Fin n → ι) (Fin n → ι) ℝ :=
  of fun d u => cyc (finRotate n) fun i => B (d i, u i)

/-- The mixed transfer operator of two matrix product states. -/
def Em (P : σ → Matrix α α ℝ) (Q : σ → Matrix β β ℝ) : Matrix (α × β) (α × β) ℝ := ∑ s, P s ⊗ₖ Q s

def gr (P : σ → Matrix α β ℝ) : Matrix σ σ ℝ := of fun s t => ip (P s) (P t)

theorem Em_sq (P : σ → Matrix α α ℝ) (Q : σ → Matrix β β ℝ) : ‖Em P Q‖ ^ 2 = ip (gr P) (gr Q) := by
  rw [← ip_self, Em, ip_sum_left]
  --> ⊢ ∑ i, ip (kroneckerMap (fun x1 x2 => x1 * x2) (P i) (Q i)) (∑ s, kroneckerMap (fun x1 x2 => x1 * x2) (P s) (Q s)) = ip (gr P) (gr Q)
  simp only [ip_sum_right, ip_kron]
  --> ⊢ ∑ x, ∑ x_1, ip (P x) (P x_1) * ip (Q x) (Q x_1) = ip (gr P) (gr Q)
  rfl

theorem Em_self (P : σ → Matrix α α ℝ) : ‖Em P P‖ = ‖gr P‖ := by
  rw [← sq_eq_sq₀ (by positivity) (by positivity), Em_sq, ip_self]

theorem Em_apply (P : σ → Matrix α α ℝ) (Q : σ → Matrix β β ℝ) (x y : α × β) :
    Em P Q x y = ∑ s, P s x.1 y.1 * Q s x.2 y.2 := by
  simp [Em, Matrix.sum_apply]

theorem Em_transpose (P : σ → Matrix α α ℝ) (Q : σ → Matrix β β ℝ) :
    (Em P Q)ᵀ = Em (fun s => (P s)ᵀ) fun s => (Q s)ᵀ := by
  ext; /-> i✝ j✝ : α × β  ⊢ (Em P Q)ᵀ i✝ j✝ = Em (fun s => (P s)ᵀ) (fun s => (Q s)ᵀ) i✝ j✝ -/ simp [Em_apply]

theorem Em_flat (P : σ → Matrix α α ℝ) (Q : σ → Matrix β β ℝ) (Z : Matrix α β ℝ) :
    Em P Q * flat Z = flat (∑ s, P s * Z * (Q s)ᵀ) := by
  rw [Em, Matrix.sum_mul]
  --> ⊢ ∑ a, kroneckerMap (fun x1 x2 => x1 * x2) (P a) (Q a) * flat Z = flat (∑ s, P s * Z * (Q s)ᵀ)
  simp only [Matrix.mul_assoc]
  --> ⊢ ∑ a, kroneckerMap (fun x1 x2 => x1 * x2) (P a) (Q a) * flat Z = flat (∑ x, P x * (Z * (Q x)ᵀ))
  ext x u
  --> x : α × β;  u : Unit
  --> ⊢ (∑ a, kroneckerMap (fun x1 x2 => x1 * x2) (P a) (Q a) * flat Z) x u = flat (∑ x, P x * (Z * (Q x)ᵀ)) x u
  simp only [flat, Matrix.sum_apply, of_apply, Matrix.mul_apply, Fintype.sum_prod_type, Finset.mul_sum,
    kroneckerMap_apply, transpose_apply]
  --> ⊢ ∑ c, ∑ x_1, ∑ x_2, P c x.1 x_1 * Q c x.2 x_2 * Z x_1 x_2 = ∑ c, ∑ j, ∑ i, P c x.1 j * (Z j i * Q c x.2 i)
  congr! 3
  --> x✝² : σ;  a✝² : x✝² ∈ Finset.univ;  x✝¹ : α;  a✝¹ : x✝¹ ∈ Finset.univ;  x✝ : β;  a✝ : x✝ ∈ Finset.univ
  --> ⊢ P x✝² x.1 x✝¹ * Q x✝² x.2 x✝ * Z x✝¹ x✝ = P x✝² x.1 x✝¹ * (Z x✝¹ x✝ * Q x✝² x.2 x✝)
  ring

theorem ip_mps (P : ι → Matrix α α ℝ) (Q : ι → Matrix β β ℝ) {n : ℕ} (hn : n ≠ 0) :
    ip (mps n P) (mps n Q) = trace (Em P Q ^ n) := by
  rw [← cyc_const _ hn, Em, ← sum_cyc]
  --> ⊢ ip (mps n P) (mps n Q) = ∑ s, cyc (finRotate n) fun i => kroneckerMap (fun x1 x2 => x1 * x2) (P (s i)) (Q (s i))
  simp [ip, mps, cyc_mul]

theorem ip_mpo (A : Tile ι α) (B : Tile ι β) {n : ℕ} (hn : n ≠ 0) : ip (mpo n A) (mpo n B) = trace (Em A B ^ n) := by
  rw [← ip_mps _ _ hn, ← ip_flat]
  --> ⊢ ip (flat (mpo n A)) (flat (mpo n B)) = ip (mps n A) (mps n B)
  exact Fintype.sum_equiv (Equiv.arrowProdEquivProdArrow _ _ _).symm _ _ fun _ => rfl

def vcomp (A : Tile ι α) (B : Tile ι β) : Tile ι (α × β) := fun x => ∑ m, A (x.1, m) ⊗ₖ B (m, x.2)

theorem mpo_mul (n : ℕ) (A : Tile ι α) (B : Tile ι β) :
    mpo n A * mpo n B = mpo n (vcomp A B) := by
  ext d u
  --> d u : Fin n → ι  ⊢ (mpo n A * mpo n B) d u = mpo n (vcomp A B) d u
  simp only [mpo, vcomp, Matrix.mul_apply, of_apply, cyc_mul, ← sum_cyc]

/-- A totally symmetric tensor with three legs. -/
structure Sym3 (W : ι → Matrix ι ι ℝ) : Prop where
  s12 : ∀ a b c, W a b c = W b a c
  s23 : ∀ a b c, W a b c = W a c b

theorem Sym3.tr {W : ι → Matrix ι ι ℝ} (h : Sym3 W) (s : ι) : (W s)ᵀ = W s := by
  ext; /-> ⊢ (W s)ᵀ i✝ j✝ = W s i✝ j✝ -/ exact h.s23 _ _ _

def row1 (W : ι → Matrix ι ι ℝ) (x : ι × ι) : Matrix ι ι ℝ := W x.1 * W x.2

/-- The transfer matrix of a zigzag row. -/
def Tm (W : ι → Matrix ι ι ℝ) (n : ℕ) : Matrix (Fin n → ι) (Fin n → ι) ℝ := mpo n (row1 W)

def step (W : ι → Matrix ι ι ℝ) (P : ι → Matrix α α ℝ) (s : ι) : Matrix (ι × α) (ι × α) ℝ :=
  ∑ c, (W s * W c) ⊗ₖ P c

theorem step_eq (W : ι → Matrix ι ι ℝ) (P : ι → Matrix α α ℝ) (s : ι) :
    step W P s = W s ⊗ₖ (1 : Matrix α α ℝ) * Em W P := by
  simp [step, Em, Finset.mul_sum, ← mul_kronecker_mul]

theorem Tm_mps (W : ι → Matrix ι ι ℝ) (n : ℕ) (P : ι → Matrix α α ℝ) :
    Tm W n * mps n P = mps n (step W P) := by
  ext d u
  --> d : Fin n → ι;  u : Unit  ⊢ (Tm W n * mps n P) d u = mps n (step W P) d u
  simp only [Tm, mpo, mps, step, row1, Matrix.mul_apply, of_apply, cyc_mul, ← sum_cyc]

theorem Tm_facts (W : ι → Matrix ι ι ℝ) (n : ℕ) :
    Commute (Tm W n)ᵀ (Tm W n) ∧ (Tm W n ^ n)ᵀ = Tm W n ^ n := by
  have key (d u : Fin n → ι) : Tm W n u d = Tm W n d (u ∘ finRotate n) := cyc_rot _ _ _
  let θ : Equiv.Perm (Fin n → ι) := (finRotate n).symm.arrowCongr (.refl _)
  let S : Matrix (Fin n → ι) (Fin n → ι) ℝ := θ.toPEquiv.toMatrix
  have SA (A : Matrix (Fin n → ι) (Fin n → ι) ℝ) (d u) : (S * A) d u = A (d ∘ finRotate n) u := by
    rw [PEquiv.toMatrix_toPEquiv_mul]; /-> ⊢ A.submatrix (⇑θ) id d u = A (d ∘ ⇑(finRotate n)) u -/ rfl
  have h1 : S * (Tm W n)ᵀ = Tm W n := by
    ext d u
    --> d u : Fin n → ι  ⊢ (S * (Tm W n)ᵀ) d u = Tm W n d u
    rw [SA]
    --> ⊢ (Tm W n)ᵀ (d ∘ ⇑(finRotate n)) u = Tm W n d u
    exact (key u d).symm
  have h2 : (Tm W n)ᵀ * S = Tm W n := by
    rw [PEquiv.mul_toMatrix_toPEquiv]
    --> ⊢ (Tm W n)ᵀ.submatrix id ⇑(Equiv.symm θ) = Tm W n
    ext d u
    --> d u : Fin n → ι  ⊢ (Tm W n)ᵀ.submatrix id (⇑(Equiv.symm θ)) d u = Tm W n d u
    exact (key d (θ.symm u)).trans (congrArg _ (θ.apply_symm_apply u))
  have hc : Commute S (Tm W n)ᵀ := h1.trans h2.symm
  have Sk (k : ℕ) (d u) : (S ^ k) d u = (1 : Matrix _ _ ℝ) (d ∘ (finRotate n)^[k]) u := by
    induction k generalizing d with
    --> ⊢ (S ^ 0) d u = 1 (d ∘ (⇑(finRotate n))^[0]) u
    | zero => rfl
    --> ih : ∀ (d : Fin n → ι), (S ^ k) d u = 1 (d ∘ (⇑(finRotate n))^[k]) u
    --> ⊢ (S ^ (k + 1)) d u = 1 (d ∘ (⇑(finRotate n))^[k + 1]) u
    | succ k ih => rw [pow_succ', SA, ih, Function.iterate_succ']; /-> ⊢ 1 ((d ∘ ⇑(finRotate n)) ∘ (⇑(finRotate n))^[k]) u = 1 (d ∘ ⇑(finRotate n) ∘ (⇑(finRotate n))^[k]) u -/ rfl
  --> Sk : ∀ (k : ℕ) (d u : Fin n → ι), (S ^ k) d u = 1 (d ∘ (⇑(finRotate n))^[k]) u
  have rot : (finRotate n)^[n] = id := by
    cases n with
    --> key : ∀ (d u : Fin 0 → ι), Tm W 0 u d = Tm W 0 d (u ∘ ⇑(finRotate 0));  θ : Equiv.Perm (Fin 0 → ι)
    --> S : Matrix (Fin 0 → ι) (Fin 0 → ι) ℝ
    --> SA : ∀ (A : Matrix (Fin 0 → ι) (Fin 0 → ι) ℝ) (d u : Fin 0 → ι), (S * A) d u = A (d ∘ ⇑(finRotate 0)) u
    --> h1 : S * (Tm W 0)ᵀ = Tm W 0;  h2 : (Tm W 0)ᵀ * S = Tm W 0;  hc : Commute S (Tm W 0)ᵀ
    --> Sk : ∀ (k : ℕ) (d u : Fin 0 → ι), (S ^ k) d u = 1 (d ∘ (⇑(finRotate 0))^[k]) u
    --> ⊢ (⇑(finRotate 0))^[0] = id
    | zero => rfl
    | succ n =>
      --> key : ∀ (d u : Fin (n + 1) → ι), Tm W (n + 1) u d = Tm W (n + 1) d (u ∘ ⇑(finRotate (n + 1)))
      --> θ : Equiv.Perm (Fin (n + 1) → ι);  S : Matrix (Fin (n + 1) → ι) (Fin (n + 1) → ι) ℝ
      --> SA : ∀ (A : Matrix (Fin (n + 1) → ι) (Fin (n + 1) → ι) ℝ) (d u : Fin (n + 1) → ι), (S * A) d u = A (d ∘ ⇑(finRotate (n + 1))) u
      --> h1 : S * (Tm W (n + 1))ᵀ = Tm W (n + 1);  h2 : (Tm W (n + 1))ᵀ * S = Tm W (n + 1)
      --> hc : Commute S (Tm W (n + 1))ᵀ
      --> Sk : ∀ (k : ℕ) (d u : Fin (n + 1) → ι), (S ^ k) d u = 1 (d ∘ (⇑(finRotate (n + 1)))^[k]) u
      --> ⊢ (⇑(finRotate (n + 1)))^[n + 1] = id
      have (k : ℕ) (i : Fin (n + 1)) : ((finRotate (n + 1))^[k] i).1 = (i + k) % (n + 1) := by
        induction k with
        --> ⊢ ↑((⇑(finRotate (n + 1)))^[0] i) = (↑i + 0) % (n + 1)
        | zero => exact (Nat.mod_eq_of_lt i.2).symm
        --> ih : ↑((⇑(finRotate (n + 1)))^[k] i) = (↑i + k) % (n + 1)
        --> ⊢ ↑((⇑(finRotate (n + 1)))^[k + 1] i) = (↑i + (k + 1)) % (n + 1)
        | succ k ih => rw [Function.iterate_succ_apply']; /-> ⊢ ↑((finRotate (n + 1)) ((⇑(finRotate (n + 1)))^[k] i)) = (↑i + (k + 1)) % (n + 1) -/ simp [Fin.val_add, ih, add_assoc]
      ext i
      --> i : Fin (n + 1)  ⊢ ↑((⇑(finRotate (n + 1)))^[n + 1] i) = ↑(id i)
      rw [this, Nat.add_mod_right]
      --> ⊢ ↑i % (n + 1) = ↑(id i)
      exact Nat.mod_eq_of_lt i.2
  have Sn : S ^ n = 1 := by
    ext d u
    --> d u : Fin n → ι  ⊢ (S ^ n) d u = 1 d u
    rw [Sk, rot]; /-> ⊢ 1 (d ∘ id) u = 1 d u -/ rfl
  constructor
  --> ⊢ Commute (Tm W n)ᵀ (Tm W n)
  · have := hc.symm.mul_right (Commute.refl _)
    --> this : Commute (Tm W n)ᵀ (S * (Tm W n)ᵀ)
    rwa [h1] at this
  --> ⊢ (Tm W n ^ n)ᵀ = Tm W n ^ n
  · conv_rhs => rw [← h1, hc.mul_pow, Sn, one_mul, ← transpose_pow]

/-- The matrix `P s` multiplies the sign `τ` by `χ s`. -/
structure Graded (P : σ → Matrix α α ℝ) (χ : σ → ℝ) (τ : α → ℝ) : Prop where
  sq : ∀ a, τ a * τ a = 1
  swap : ∀ s, diagonal τ * P s = χ s • (P s * diagonal τ)

theorem Graded.one (P : σ → Matrix α α ℝ) : Graded P 1 1 := ⟨by simp, by simp⟩

def signs (χ : ι → ℝ) (n : ℕ) : Matrix (Fin n → ι) (Fin n → ι) ℝ := diagonal fun s => ∏ i, χ (s i)

namespace Graded

variable {W : ι → Matrix ι ι ℝ} {P : ι → Matrix α α ℝ} {χ : ι → ℝ} {τ : α → ℝ}

theorem cyc_eq (h : Graded P χ τ) (π : Equiv.Perm Y) (s : Y → ι) : (∏ i, χ (s i)) * cyc π (fun i => P (s i)) = cyc π fun i => P (s i) := by
  have := cyc_rot π (fun _ => diagonal τ) fun i => P (s i) * diagonal τ
  --> this : (cyc π fun i => diagonal τ * (P (s i) * diagonal τ)) = cyc π fun i => P (s i) * diagonal τ * diagonal τ
  simp only [← mul_assoc, h.swap] at this
  --> this : (cyc π fun i => χ (s i) • (P (s i) * diagonal τ) * diagonal τ) = …
  simp only [smul_mul_assoc, mul_assoc, diagonal_mul_diagonal, h.sq, diagonal_one, mul_one] at this
  --> this : (cyc π fun i => χ (s i) • P (s i)) = cyc π fun i => P (s i)
  simpa [cyc, Finset.mul_sum, Finset.prod_mul_distrib] using this

theorem signs_mps (h : Graded P χ τ) (n : ℕ) : signs χ n * mps n P = mps n P :=
  Matrix.ext fun s _ => (diagonal_mul ..).trans (h.cyc_eq _ s)

theorem signs_sq (h : Graded W χ χ) (n : ℕ) : signs χ n * signs χ n = 1 := by simp [signs, ← Finset.prod_mul_distrib, h.sq]

theorem commute (h : Graded W χ χ) (n : ℕ) : Commute (signs χ n) (Tm W n) := by
  have row : Graded (row1 W) (fun x => χ x.1 * χ x.2) χ := ⟨h.sq, fun x => by
    --> x : ι × ι  ⊢ diagonal χ * row1 W x = (χ x.1 * χ x.2) • (row1 W x * diagonal χ)
    rw [row1, ← mul_assoc, h.swap]
    --> ⊢ χ x.1 • (W x.1 * diagonal χ) * W x.2 = (χ x.1 * χ x.2) • (W x.1 * W x.2 * diagonal χ)
    simp [mul_assoc, h.swap, smul_smul]⟩
  have : signs χ n * Tm W n * signs χ n = Tm W n := Matrix.ext fun d u =>
    .trans (by simp [signs, Tm, mpo, Finset.prod_mul_distrib, mul_right_comm]) (row.cyc_eq (finRotate n) fun i => (d i, u i))
  simpa [commute_iff_eq, mul_assoc, h.signs_sq] using congrArg (· * signs χ n) this

end Graded

def hcomp (A : Tile ι α) (B : Tile σ α) : Tile (ι × σ) α := fun x => A (x.1.1, x.2.1) * B (x.1.2, x.2.2)

/-- The reflection in the diagonal. -/
def mirror (B : Tile ι α) : Tile α ι := fun y => of fun d u => B (d, u) y.1 y.2

theorem mirror_hcomp (A : Tile ι α) (B : Tile σ α) : mirror (hcomp A B) = vcomp (mirror A) (mirror B) := by
  ext
  --> x✝ : α × α;  i✝ j✝ : ι × σ  ⊢ mirror (hcomp A B) x✝ i✝ j✝ = vcomp (mirror A) (mirror B) x✝ i✝ j✝
  simp [mirror, hcomp, vcomp, Matrix.mul_apply, Matrix.sum_apply]

theorem mirror_vcomp (A : Tile ι α) (B : Tile ι β) : mirror (vcomp A B) = hcomp (mirror A) (mirror B) :=
  congrArg mirror (mirror_hcomp (mirror A) (mirror B)).symm

theorem hcomp_vcomp (A : Tile ι α) (B : Tile ι β) (A' : Tile σ α) (B' : Tile σ β) :
    hcomp (vcomp A B) (vcomp A' B') = vcomp (hcomp A A') (hcomp B B') := by
  ext x : 1
  --> x : (ι × σ) × ι × σ  ⊢ hcomp (vcomp A B) (vcomp A' B') x = vcomp (hcomp A A') (hcomp B B') x
  simp only [hcomp, vcomp, Finset.sum_mul_sum, mul_kronecker_mul, Fintype.sum_prod_type]

/-- Two copies of a tile, joined at the top and at the bottom. -/
def Dbl (B : Tile ι α) : Matrix (α × α) (α × α) ℝ := Em B B

theorem Em_hcomp (A A' : Tile ι α) (B B' : Tile σ α) : Em (hcomp A B) (hcomp A' B') = Em A A' * Em B B' := by
  rw [Em, Em, Em, Finset.sum_mul_sum, ← Fintype.sum_prod_type']
  --> ⊢ ∑ s, kroneckerMap (fun x1 x2 => x1 * x2) (hcomp A B s) (hcomp A' B' s) = ∑ x, kroneckerMap (fun x1 x2 => x1 * x2) (A x.1) (A' x.1) * kroneckerMap (fun x1 x2 => x1 * x2) (B x.2) (B' x.2)
  exact Fintype.sum_equiv (.prodProdProdComm _ _ _ _) _ _ fun _ => mul_kronecker_mul _ _ _ _

theorem Dbl_mirror (B : Tile ι α) (d u : ι × ι) : Dbl (mirror B) d u = ip (B (d.1, u.1)) (B (d.2, u.2)) := by
  rw [Dbl, Em_apply, Fintype.sum_prod_type]
  --> ⊢ ∑ x, ∑ y, mirror B (x, y) d.1 u.1 * mirror B (x, y) d.2 u.2 = ip (B (d.1, u.1)) (B (d.2, u.2))
  rfl

theorem fnorm_Dbl_mirror (B : Tile ι α) : ‖Dbl (mirror B)‖ = ‖Dbl B‖ :=
  (fnorm_reindex _ (gr B) (.prodProdProdComm _ _ _ _) fun _ => Dbl_mirror _ _ _).trans (Em_self B).symm

structure Legs where
  type : Type
  [fintype : Fintype type]
  [decEq : DecidableEq type]

attribute [instance] Legs.fintype Legs.decEq

variable (ι) in
def legs : ℕ → Legs
  | 0 => ⟨ι⟩
  | k + 1 => ⟨(legs k).type × ι⟩

/-- A row of `k + 1` tiles. -/
def hpow (B : Tile ι α) : ∀ k, Tile (legs ι k).type α
  | 0 => B
  | k + 1 => hcomp (hpow B k) B

theorem Em_hpow (A B : Tile ι α) : ∀ k, Em (hpow A k) (hpow B k) = Em A B ^ (k + 1)
  | 0 => (pow_one _).symm
  | k + 1 => (Em_hcomp (hpow A k) (hpow B k) A B).trans (by rw [Em_hpow A B k, ← pow_succ])

/-- Like `Dbl`, with the signs `χ` on the bottom bond. -/
def twisted (χ : ι → ℝ) (B : Tile ι α) : Matrix (α × α) (α × α) ℝ := Em (fun x => χ x.1 • B x) B

theorem twisted_one (B : Tile ι α) : twisted 1 B = Em B B := by simp [twisted]

theorem fnorm_twisted {χ : ι → ℝ} (h : ∀ a, χ a * χ a = 1) (B : Tile ι α) (k : ℕ) : ‖twisted χ B ^ (k + 1)‖ ≤ ‖twisted 1 B ^ (k + 1)‖ := by
  have (k) (x) : ∃ t : ℝ, t * t = 1 ∧ hpow (fun x => χ x.1 • B x) k x = t • hpow B k x := by
    induction k with
    --> x : (legs ι 0).type × (legs ι 0).type
    --> ⊢ ∃ t, t * t = 1 ∧ hpow (fun x => χ x.1 • B x) 0 x = t • hpow B 0 x
    | zero => exact ⟨_, h x.1, rfl⟩
    | succ k ih =>
      --> ih : ∀ (x : (legs ι k).type × (legs ι k).type), ∃ t, t * t = 1 ∧ hpow (fun x => χ x.1 • B x) k x = t • hpow B k x
      --> x : (legs ι (k + 1)).type × (legs ι (k + 1)).type
      --> ⊢ ∃ t, t * t = 1 ∧ hpow (fun x => χ x.1 • B x) (k + 1) x = t • hpow B (k + 1) x
      obtain ⟨t, ht, e⟩ := ih (x.1.1, x.2.1)
      --> t : ℝ;  ht : t * t = 1
      --> e : hpow (fun x => χ x.1 • B x) k (x.1.1, x.2.1) = t • hpow B k (x.1.1, x.2.1)
      exact ⟨t * χ x.1.2, by rw [mul_mul_mul_comm, ht, h, one_mul], (congrArg (· * _) e).trans (smul_mul_smul_comm ..)⟩
  choose t ht e using this k
  --> t : (legs ι k).type × (legs ι k).type → ℝ
  --> ht : ∀ (x : (legs ι k).type × (legs ι k).type), t x * t x = 1
  --> e : ∀ (x : (legs ι k).type × (legs ι k).type), hpow (fun x => χ x.1 • B x) k x = t x • hpow B k x
  refine le_of_sq_le_sq ?_ (norm_nonneg _)
  --> ⊢ ‖twisted χ B ^ (k + 1)‖ ^ 2 ≤ ‖twisted 1 B ^ (k + 1)‖ ^ 2
  rw [twisted_one, twisted, ← Em_hpow, ← Em_hpow, Em_sq, Em_sq]
  --> ⊢ ip (gr (hpow (fun x => χ x.1 • B x) k)) (gr (hpow B k)) ≤ ip (gr (hpow B k)) (gr (hpow B k))
  refine Finset.sum_le_sum fun x _ => Finset.sum_le_sum fun y _ => ?_
  --> x : (legs ι k).type × (legs ι k).type;  x✝¹ : x ∈ Finset.univ;  y : (legs ι k).type × (legs ι k).type
  --> x✝ : y ∈ Finset.univ
  --> ⊢ gr (hpow (fun x => χ x.1 • B x) k) x y * gr (hpow B k) x y ≤ gr (hpow B k) x y * gr (hpow B k) x y
  simp only [gr, of_apply, e, ip_smul_left, ip_smul_right]
  --> ⊢ t y * (t x * ip (hpow B k x) (hpow B k y)) * ip (hpow B k x) (hpow B k y) ≤ ip (hpow B k x) (hpow B k y) * ip (hpow B k x) (hpow B k y)
  generalize ip (hpow B k x) (hpow B k y) = g
  --> g : ℝ  ⊢ t y * (t x * g) * g ≤ g * g
  linear_combination (sq_nonneg (g * (t x - t y)) + g ^ 2 * (ht x + ht y)) / 2

theorem hpow_vcomp (A : Tile ι α) (B : Tile ι β) : ∀ k, hpow (vcomp A B) k = vcomp (hpow A k) (hpow B k)
  | 0 => rfl
  | k + 1 => (congrArg (hcomp · (vcomp A B)) (hpow_vcomp A B k)).trans (hcomp_vcomp _ _ A B)

theorem mpo_pow (n : ℕ) (B : Tile ι α) : ∀ k, mpo n (mirror B) ^ (k + 1) = mpo n (mirror (hpow B k))
  | 0 => pow_one _
  | k + 1 => by rw [pow_succ, mpo_pow n B k, mpo_mul, ← mirror_hcomp]; /-> ⊢ mpo n (mirror (hcomp (hpow B k) B)) = mpo n (mirror (hpow B (k + 1))) -/ rfl

theorem mirror_rectangle (B : Tile ι α) (a : ℕ) :
    ∀ b, mirror (hpow (mirror (hpow B b)) a) = hpow (mirror (hpow (mirror B) a)) b
  | 0 => rfl
  | b + 1 =>
    show mirror (hpow (mirror (hcomp (hpow B b) B)) a) = hcomp (hpow _ b) _ by
      rw [mirror_hcomp, hpow_vcomp, mirror_vcomp, mirror_rectangle B a b]

theorem Sym3.mirror_row {W : ι → Matrix ι ι ℝ} (h : Sym3 W) : mirror (row1 W) = row1 W := by
  ext
  --> x✝ : ι × ι;  i✝ j✝ : ι  ⊢ mirror (row1 W) x✝ i✝ j✝ = row1 W x✝ i✝ j✝
  simp [mirror, row1, Matrix.mul_apply, h.s12, h.s23]

/-- The chevron transfer matrix, of circumference `2 * (k + 1)`. -/
def chev (W : ι → Matrix ι ι ℝ) (χ : ι → ℝ) (k : ℕ) := twisted χ (mirror (hpow (row1 W) k))

theorem trace_chev {W : ι → Matrix ι ι ℝ} (h : Sym3 W) (χ : ι → ℝ) (b : ℕ) {n : ℕ} (hn : n ≠ 0) :
    trace (chev W χ b ^ n) = ip (signs χ n * Tm W n ^ (b + 1)) (Tm W n ^ (b + 1)) := by
  rw [Tm, ← h.mirror_row, mpo_pow, chev, twisted, ← ip_mpo _ _ hn]
  --> ⊢ ip (mpo n fun x => χ x.1 • mirror (hpow (row1 W) b) x) (mpo n (mirror (hpow (row1 W) b))) = ip (signs χ n * mpo n (mirror (hpow (row1 W) b))) (mpo n (mirror (hpow (row1 W) b)))
  congr 1
  --> ⊢ (mpo n fun x => χ x.1 • mirror (hpow (row1 W) b) x) = signs χ n * mpo n (mirror (hpow (row1 W) b))
  ext
  --> i✝ j✝ : Fin n → ι
  --> ⊢ mpo n (fun x => χ x.1 • mirror (hpow (row1 W) b) x) i✝ j✝ = (signs χ n * mpo n (mirror (hpow (row1 W) b))) i✝ j✝
  simp [signs, mpo, cyc, Finset.mul_sum, Finset.prod_mul_distrib]

theorem fnorm_chev {W : ι → Matrix ι ι ℝ} (h : Sym3 W) (a b : ℕ) : ‖chev W 1 b ^ (a + 1)‖ = ‖chev W 1 a ^ (b + 1)‖ := by
  rw [chev, twisted_one, ← Em_hpow, ← Dbl, ← fnorm_Dbl_mirror, mirror_rectangle, h.mirror_row, Dbl, Em_hpow, chev, twisted_one]

instance legs_nonempty [h : Nonempty ι] (k : ℕ) : Nonempty (legs ι k).type := by
  induction k with
  --> ⊢ Nonempty (legs ι 0).type
  | zero => exact h
  --> ih : Nonempty (legs ι k).type  ⊢ Nonempty (legs ι (k + 1)).type
  | succ k ih => exact ⟨(ih.some, h.some)⟩

end
end Kg

end

section -- K.Net



/-! Integrals over spins as finite tensor networks. -/

namespace Kg
noncomputable section
open Problem MeasureTheory Finset

set_option maxSynthPendingDepth 3

variable {X S Y ι : Type} [Fintype X] [Fintype S] [Fintype Y] [Fintype ι] [DecidableEq X] [DecidableEq S]
  [DecidableEq Y] [DecidableEq ι] {d : ℕ}

/-- `W` has the coefficients of `F` in the basis of spherical harmonics. -/
def Expands (W : Hs d → Hs d → Hs d → ℝ) (F : Spin → Spin → Spin → ℝ) : Prop :=
  ∀ x y z, (F x y z : ℂ) = ∑ a, ∑ b, ∑ c, W a b c * (harm a x * harm b y * harm c z)

def ups {α : Type} (F : α → α → α → ℝ) (s : X × Fin 3 → α) : ℝ := ∏ x, F (s (x, 0)) (s (x, 1)) (s (x, 2))

def three : (X → ι × ι × ι) ≃ (X × Fin 3 → ι) where
  toFun t p := ![(t p.1).1, (t p.1).2.1, (t p.1).2.2] p.2
  invFun t x := (t (x, 0), t (x, 1), t (x, 2))
  left_inv _ := rfl
  right_inv t := by ext ⟨x, i⟩; /-> x : X;  i : Fin 3  ⊢ (fun t p => ![(t p.1).1, (t p.1).2.1, (t p.1).2.2] p.2) ((fun t x => (t (x, 0), t (x, 1), t (x, 2))) t) (x, i) = t (x, i) -/ fin_cases i <;> rfl

theorem Expands.ups_eq {W : Hs d → Hs d → Hs d → ℝ} {F : Spin → Spin → Spin → ℝ} (h : Expands W F)
    (s : X × Fin 3 → Spin) : (ups F s : ℂ) = ∑ t : X × Fin 3 → Hs d, ups W t * ∏ p, harm (t p) (s p) := by
  rw [← three.sum_comp]
  --> ⊢ ↑(ups F s) = ∑ i, ↑(ups W (three i)) * ∏ p, (harm (three i p)) (s p)
  simp only [ups, Complex.ofReal_prod, h _ _ _, ← Fintype.sum_prod_type', Fintype.prod_sum,
    Fintype.prod_prod_type, Fin.prod_univ_three, ← prod_mul_distrib]
  --> ⊢ ∑ x, ∏ i, ↑(W (x i).1 (x i).2.1 (x i).2.2) * ((harm (x i).1) (s (i, 0)) * (harm (x i).2.1) (s (i, 1)) * (harm (x i).2.2) (s (i, 2))) = ∑ x, ∏ x_1, ↑(W (three x (x_1, 0)) (three x (x_1, 1)) (three x (x_1, 2))) * ((harm (three x (x_1, 0))) (s (x_1, 0)) * (harm (three x (x_1, 1))) (s (x_1, 1)) * (harm (three x (x_1, 2))) (s (x_1, 2)))
  rfl

theorem parseval {A B : (S → Spin) → ℝ} {a b : (S → Hs d) → ℝ}
    (hA : ∀ s, (A s : ℂ) = ∑ t, a t * ∏ p, harm (t p) (s p))
    (hB : ∀ s, (B s : ℂ) = ∑ t, b t * ∏ p, harm (t p) (s p)) :
    ∫ s, A s * B s ∂Measure.pi (fun _ => unif) = ∑ t, a t * b t := by
  have e (s : S → Spin) : ((A s * B s : ℝ) : ℂ) =
      ∑ t : (S → Hs d) × (S → Hs d), a t.1 * b t.2 * ∏ p, (harm (t.1 p) * star (harm (t.2 p))) (s p) := by
    rw [Complex.ofReal_mul, ← Complex.conj_ofReal (B s), hA, hB, map_sum, sum_mul_sum, Fintype.sum_prod_type]
    --> ⊢ ∑ i, ∑ j, (↑(a i) * ∏ p, (harm (i p)) (s p)) * (starRingEnd ℂ) (↑(b j) * ∏ p, (harm (j p)) (s p)) = ∑ x, ∑ y, ↑(a (x, y).1) * ↑(b (x, y).2) * ∏ p, (harm ((x, y).1 p) * star (harm ((x, y).2 p))) (s p)
    congr! 2
    --> x✝¹ : S → Hs d;  a✝¹ : x✝¹ ∈ univ;  x✝ : S → Hs d;  a✝ : x✝ ∈ univ
    --> ⊢ (↑(a x✝¹) * ∏ p, (harm (x✝¹ p)) (s p)) * (starRingEnd ℂ) (↑(b x✝) * ∏ p, (harm (x✝ p)) (s p)) = ↑(a (x✝¹, x✝).1) * ↑(b (x✝¹, x✝).2) * ∏ p, (harm ((x✝¹, x✝).1 p) * star (harm ((x✝¹, x✝).2 p))) (s p)
    simp [prod_mul_distrib]
    --> ⊢ … * (↑(b x✝) * ∏ x, (starRingEnd ℂ) ((harm (x✝ x)) (s x))) = ↑(a x✝¹) * ↑(b x✝) * ((∏ x, (harm (x✝¹ x)) (s x)) * ∏ x, (starRingEnd ℂ) ((harm (x✝ x)) (s x)))
    ring
  apply Complex.ofReal_injective
  --> ⊢ ↑(∫ (s : S → ↑Spin), A s * B s ∂Measure.pi fun x => unif) = ↑(∑ t, a t * b t)
  rw [← integral_complex_ofReal]
  --> ⊢ (∫ (x : S → ↑Spin), ↑(A x * B x) ∂Measure.pi fun x => unif) = ↑(∑ t, a t * b t)
  simp only [e]
  --> ⊢ (∫ (x : S → ↑Spin), ∑ t, ↑(a t.1) * ↑(b t.2) * ∏ p, (harm (t.1 p) * star (harm (t.2 p))) (x p) ∂Measure.pi fun x => unif) = ↑(∑ t, a t * b t)
  rw [integral_finsetSum _ fun t _ => integrable_cont (by fun_prop)]
  --> ⊢ (∑ i, ∫ (a_1 : S → ↑Spin), ↑(a i.1) * ↑(b i.2) * ∏ p, (harm (i.1 p) * star (harm (i.2 p))) (a_1 p) ∂Measure.pi fun x => unif) = ↑(∑ t, a t * b t)
  simp only [integral_const_mul, integral_fintype_prod_eq_prod, ← Ex_apply, harm_orth,
    Fintype.prod_boole, ← funext_iff]
  --> ⊢ (∑ x, ↑(a x.1) * ↑(b x.2) * if x.1 = x.2 then 1 else 0) = ↑(∑ t, a t * b t)
  simp [Fintype.sum_prod_type]

theorem Expands.net {W W' : Hs d → Hs d → Hs d → ℝ} {F F' : Spin → Spin → Spin → ℝ} (h : Expands W F)
    (h' : Expands W' F') (π : Equiv.Perm (X × Fin 3)) :
    ∫ s, ups F s * ups F' (s ∘ π) ∂Measure.pi (fun _ => unif) = ∑ t, ups W t * ups W' (t ∘ π) := by
  refine parseval h.ups_eq fun s => ?_
  --> s : X × Fin 3 → ↑Spin  ⊢ ↑(ups F' (s ∘ ⇑π)) = ∑ t, ↑(ups W' (t ∘ ⇑π)) * ∏ p, (harm (t p)) (s p)
  rw [h'.ups_eq, ← (π.symm.arrowCongr (.refl _)).sum_comp]
  --> ⊢ ∑ i, ↑(ups W' (((Equiv.symm π).arrowCongr (Equiv.refl (Hs d))) i)) * ∏ p, (harm (((Equiv.symm π).arrowCongr (Equiv.refl (Hs d))) i p)) ((s ∘ ⇑π) p) = …
  exact sum_congr rfl fun t _ => congrArg _ (Equiv.prod_comp π fun p => harm (t p) (s p))

/-- The logarithm of the weight, for cells whose neighbours are given by `σ` and `τ`. -/
def ham (ℓ : Spin → Spin → Spin → ℝ) (σ τ : X → X) (s : X × Fin 3 → Spin) : ℝ :=
  ∑ x, (ℓ (s (x, 0)) (s (x, 1)) (s (x, 2)) + ℓ (s (x, 0)) (s (σ x, 1)) (s (τ x, 2)))

def meanExp (A : (S → Spin) → ℝ) : ℝ := ∫ s, Real.exp (A s) ∂Measure.pi fun _ => unif

omit [DecidableEq S] in
theorem meanExp_pos {A : (S → Spin) → ℝ} (hA : Continuous A) : 0 < meanExp A :=
  integral_exp_pos (integrable_cont (by fun_prop))

omit [DecidableEq S] in
theorem meanExp_le {A B : (S → Spin) → ℝ} (hA : Continuous A) (hB : Continuous B) {c : ℝ}
    (h : ∀ s, A s ≤ B s + c) : Real.log (meanExp A) ≤ Real.log (meanExp B) + c := by
  rw [Real.log_le_iff_le_exp (meanExp_pos hA), Real.exp_add, Real.exp_log (meanExp_pos hB), meanExp, meanExp,
    ← integral_mul_const]
  --> ⊢ (∫ (s : S → ↑Spin), Real.exp (A s) ∂Measure.pi fun x => unif) ≤ ∫ (a : S → ↑Spin), Real.exp (B a) * Real.exp c ∂Measure.pi fun x => unif
  refine integral_mono (integrable_cont (by fun_prop)) (integrable_cont (by fun_prop)) fun s => ?_
  --> s : S → ↑Spin  ⊢ Real.exp (A s) ≤ Real.exp (B s) * Real.exp c
  simpa [← Real.exp_add] using h s

def Cont3 (ℓ : Spin → Spin → Spin → ℝ) : Prop := Continuous fun p : Spin × Spin × Spin => ℓ p.1 p.2.1 p.2.2

omit [DecidableEq X] in
theorem Cont3.ham {ℓ : Spin → Spin → Spin → ℝ} (h : Cont3 ℓ) (σ τ : X → X) : Continuous (ham ℓ σ τ) := by
  have e (p q r : X × Fin 3) : Continuous fun s : X × Fin 3 → Spin => ℓ (s p) (s q) (s r) :=
    Continuous.comp (f := fun s : X × Fin 3 → Spin => (s p, s q, s r)) h (by fun_prop)
  exact continuous_finsetSum _ fun x _ => (e _ _ _).add (e _ _ _)

omit [DecidableEq X] in
theorem ham_le {ℓ ℓ' : Spin → Spin → Spin → ℝ} (h : Cont3 ℓ) (h' : Cont3 ℓ') (σ τ : X → X) {c : ℝ}
    (hc : ∀ x y z, ℓ x y z ≤ ℓ' x y z + c) :
    Real.log (meanExp (ham ℓ σ τ)) ≤ Real.log (meanExp (ham ℓ' σ τ)) + Fintype.card X * (2 * c) := by
  refine meanExp_le (h.ham σ τ) (h'.ham σ τ) fun s => ?_
  --> s : X × Fin 3 → ↑Spin  ⊢ ham ℓ σ τ s ≤ ham ℓ' σ τ s + ↑(Fintype.card X) * (2 * c)
  rw [← nsmul_eq_mul, ← card_univ, ← sum_const, ham, ham, ← sum_add_distrib]
  --> ⊢ ∑ x, (ℓ (s (x, 0)) (s (x, 1)) (s (x, 2)) + ℓ (s (x, 0)) (s (σ x, 1)) (s (τ x, 2))) ≤ ∑ x, (ℓ' (s (x, 0)) (s (x, 1)) (s (x, 2)) + ℓ' (s (x, 0)) (s (σ x, 1)) (s (τ x, 2)) + 2 * c)
  exact sum_le_sum fun x _ => (add_le_add (hc _ _ _) (hc _ _ _)).trans_eq (by ring)

/-- The partition function of rows of length `n` that are stacked as `π` says. -/
def rows (ℓ : Spin → Spin → Spin → ℝ) (n : ℕ) (π : Equiv.Perm Y) : ℝ :=
  meanExp (ham ℓ (fun x : Fin n × Y => (finRotate n x.1, x.2)) fun x => (x.1, π x.2))

theorem rows_eq {W : Hs d → Matrix (Hs d) (Hs d) ℝ} {ℓ : Spin → Spin → Spin → ℝ} (hW : Sym3 W)
    (h : Expands (fun a b c => W a b c) fun x y z => Real.exp (ℓ x y z)) (n : ℕ) (π : Equiv.Perm Y) :
    rows ℓ n π = cyc π fun _ => Tm W n := by
  refine Eq.trans ?_ ((h.net h (Equiv.prodCongrLeft
    ![.refl _, (finRotate n).prodCongr (.refl Y), (Equiv.refl (Fin n)).prodCongr π])).trans ?_)
  --> ⊢ rows ℓ n π = ∫ (s : (Fin n × Y) × Fin 3 → ↑Spin), ups (fun x y z => Real.exp (ℓ x y z)) s * ups (fun x y z => Real.exp (ℓ x y z)) (s ∘ ⇑(Equiv.prodCongrLeft ![Equiv.refl (Fin n × Y), Equiv.prodCongr (finRotate n) (Equiv.refl Y), (Equiv.refl (Fin n)).prodCongr π])) ∂Measure.pi fun x => unif
  · simp only [rows, meanExp, ham, Real.exp_sum, Real.exp_add, prod_mul_distrib]
    --> ⊢ (∫ (s : (Fin n × Y) × Fin 3 → ↑Spin), (∏ x, Real.exp (ℓ (s (x, 0)) (s (x, 1)) (s (x, 2)))) * ∏ x, Real.exp (ℓ (s (x, 0)) (s (((finRotate n) x.1, x.2), 1)) (s ((x.1, π x.2), 2))) ∂Measure.pi fun x => unif) = …
    rfl
  --> ⊢ ∑ t, ups (fun a b c => W a b c) t * ups (fun a b c => W a b c) (t ∘ ⇑(Equiv.prodCongrLeft ![Equiv.refl (Fin n × Y), Equiv.prodCongr (finRotate n) (Equiv.refl Y), (Equiv.refl (Fin n)).prodCongr π])) = cyc π fun x => Tm W n
  rw [← three.sum_comp]
  --> ⊢ ∑ i, ups (fun a b c => W a b c) (three i) * ups (fun a b c => W a b c) (three i ∘ …) = cyc π fun x => Tm W n
  simp only [cyc, Tm, mpo, row1, Matrix.of_apply, Matrix.mul_apply, Fintype.prod_sum]
  --> ⊢ … = ∑ x, ∑ x_1, ∑ x_2, ∏ i, ∏ i_1, W (x i i_1) (x_1 i i_1) (x_2 i i_1) * W (x (π i) i_1) (x_2 i i_1) (x_1 i ((finRotate n) i_1))
  simp only [← Fintype.sum_prod_type']
  --> ⊢ … = ∑ x, ∏ i, ∏ i_1, W (x.1 i i_1) (x.2.1 i i_1) (x.2.2 i i_1) * W (x.1 (π i) i_1) (x.2.2 i i_1) (x.2.1 i ((finRotate n) i_1))
  refine Fintype.sum_equiv
    ⟨fun t => (fun y i => (t (i, y)).2.2, fun y i => (t (i, y)).2.1, fun y i => (t (i, y)).1),
      fun t x => (t.2.2 x.2 x.1, t.2.1 x.2 x.1, t.1 x.2 x.1), fun _ => rfl, fun _ => rfl⟩ _ _ fun t => ?_
  --> t : Fin n × Y → Hs d × Hs d × Hs d  ⊢ (long)
  rw [ups, ups, ← prod_mul_distrib, Fintype.prod_prod_type_right]
  refine prod_congr rfl fun y _ => prod_congr rfl fun i _ => congrArg₂ _ ?_ ?_
  --> y : Y;  x✝¹ : y ∈ univ;  i : Fin n;  x✝ : i ∈ univ  ⊢ (long)
  · exact (hW.s12 _ _ _).trans ((hW.s23 _ _ _).trans (hW.s12 _ _ _))
  --> y : Y;  x✝¹ : y ∈ univ;  i : Fin n;  x✝ : i ∈ univ  ⊢ (long)
  · exact (hW.s23 _ _ _).trans (hW.s12 _ _ _)

omit [DecidableEq ι] in
theorem cyc_permCongr (e : X ≃ Y) (π : Equiv.Perm X) (E : Matrix ι ι ℝ) :
    cyc (e.permCongr π) (fun _ => E) = cyc π fun _ => E :=
  Fintype.sum_equiv (e.symm.arrowCongr (.refl _)) _ _ fun h => Fintype.prod_equiv e.symm _ _ (by simp)

omit [DecidableEq ι] in
theorem cyc_sumCongr (π : Equiv.Perm X) (π' : Equiv.Perm Y) (E : Matrix ι ι ℝ) :
    cyc (π.sumCongr π') (fun _ => E) = cyc π (fun _ => E) * cyc π' fun _ => E := by
  simp only [cyc, sum_mul_sum, ← Fintype.sum_prod_type', Fintype.prod_sum_type]
  --> ⊢ ∑ x, (∏ a₁, E (x (Sum.inl a₁)) (x ((π.sumCongr π') (Sum.inl a₁)))) * ∏ a₂, E (x (Sum.inr a₂)) (x ((π.sumCongr π') (Sum.inr a₂))) = ∑ x, (∏ x_1, E (x.1 x_1) (x.1 (π x_1))) * ∏ x_1, E (x.2 x_1) (x.2 (π' x_1))
  exact Fintype.sum_equiv (Equiv.sumArrowEquivProdArrow _ _ _) _ _ fun _ => rfl

theorem rewire {W : Hs d → Matrix (Hs d) (Hs d) ℝ} {ℓ : Spin → Spin → Spin → ℝ} (hW : Sym3 W)
    (h : Expands (fun a b c => W a b c) fun x y z => Real.exp (ℓ x y z)) (hℓ : Cont3 ℓ)
    (osc : ∀ x y z z', ℓ x y z ≤ ℓ x y z' + 10) (n : ℕ) {L : ℕ} (hL : L ≠ 0) :
    Real.log (Tm W n ^ (L + L)).trace ≤ Real.log ((Tm W n ^ L).trace ^ 2) + n * 20 := by
  rw [← cyc_const _ (by omega), ← cyc_const _ hL, sq, ← cyc_sumCongr, ← cyc_permCongr finSumFinEquiv.symm,
    ← rows_eq hW h, ← rows_eq hW h]
  --> ⊢ Real.log (rows ℓ n (finSumFinEquiv.symm.permCongr (finRotate (L + L)))) ≤ Real.log (rows ℓ n ((finRotate L).sumCongr (finRotate L))) + ↑n * 20
  refine meanExp_le (hℓ.ham _ _) (hℓ.ham _ _) fun s => ?_
  --> s : (Fin n × (Fin L ⊕ Fin L)) × Fin 3 → ↑Spin
  --> ⊢ ham ℓ (fun x => ((finRotate n) x.1, x.2)) (fun x => (x.1, … x.2)) s ≤ ham ℓ (fun x => ((finRotate n) x.1, x.2)) (fun x => (x.1, … x.2)) s + ↑n * 20
  obtain ⟨L, rfl⟩ : ∃ k, L = k + 1 := ⟨L - 1, by omega⟩
  --> ⊢ ham ℓ (fun x => ((finRotate n) x.1, x.2)) (fun x => (x.1, (finSumFinEquiv.symm.permCongr (finRotate (L + 1 + (L + 1)))) x.2)) s ≤ ham ℓ (fun x => ((finRotate n) x.1, x.2)) (fun x => (x.1, ((finRotate (L + 1)).sumCongr (finRotate (L + 1))) x.2)) s + ↑n * 20
  have e : (n * 20 : ℝ) = ∑ x : Fin n × (Fin (L + 1) ⊕ Fin (L + 1)), if x.2.elim id id = Fin.last L then 10 else 0 := by
    have (f : Fin (L + 1) → ℝ) : ∑ x : Fin n × (Fin (L + 1) ⊕ Fin (L + 1)), f (x.2.elim id id) =
        n * (∑ y, f y + ∑ y, f y) := by simp [Fintype.sum_prod_type, mul_add]
    rw [this fun y => if y = Fin.last L then 10 else 0]
    --> ⊢ ↑n * 20 = ↑n * ((∑ y, if y = Fin.last L then 10 else 0) + ∑ y, if y = Fin.last L then 10 else 0)
    norm_num
  rw [e, ham, ham, ← sum_add_distrib]
  --> ⊢ ∑ x, (ℓ (s (x, 0)) (s (x, 1)) (s (x, 2)) + ℓ (s (x, 0)) (s (((finRotate n) x.1, x.2), 1)) (s (…, 2))) ≤ ∑ x, (ℓ (s (x, 0)) (s (x, 1)) (s (x, 2)) + ℓ (s (x, 0)) (s (((finRotate n) x.1, x.2), 1)) (s (…, 2)) + if Sum.elim id id x.2 = Fin.last L then 10 else 0)
  refine sum_le_sum fun ⟨i, y⟩ _ => ?_
  --> x✝¹ : Fin n × (Fin (L + 1) ⊕ Fin (L + 1));  i : Fin n;  y : Fin (L + 1) ⊕ Fin (L + 1)
  --> x✝ : (i, y) ∈ univ
  --> ⊢ ℓ (s ((i, y), 0)) (s ((i, y), 1)) (s ((i, y), 2)) + ℓ (s ((i, y), 0)) (s (((finRotate n) (i, y).1, (i, y).2), 1)) (s (((i, y).1, … (i, y).2), 2)) ≤ ℓ (s ((i, y), 0)) (s ((i, y), 1)) (s ((i, y), 2)) + ℓ (s ((i, y), 0)) (s (((finRotate n) (i, y).1, (i, y).2), 1)) (s (((i, y).1, … (i, y).2), 2)) + if Sum.elim id id (i, y).2 = Fin.last L then 10 else 0
  rw [add_assoc (ℓ _ _ _), add_le_add_iff_left]
  --> ⊢ ℓ (s ((i, y), 0)) (s (((finRotate n) (i, y).1, (i, y).2), 1)) (s (((i, y).1, (finSumFinEquiv.symm.permCongr (finRotate (L + 1 + (L + 1)))) (i, y).2), 2)) ≤ ℓ (s ((i, y), 0)) (s (((finRotate n) (i, y).1, (i, y).2), 1)) (s (((i, y).1, ((finRotate (L + 1)).sumCongr (finRotate (L + 1))) (i, y).2), 2)) + if Sum.elim id id (i, y).2 = Fin.last L then 10 else 0
  split_ifs with hy
  --> hy : Sum.elim id id (i, y).2 = Fin.last L
  --> ⊢ ℓ (s ((i, y), 0)) (s (((finRotate n) (i, y).1, (i, y).2), 1)) (s (((i, y).1, (finSumFinEquiv.symm.permCongr (finRotate (L + 1 + (L + 1)))) (i, y).2), 2)) ≤ ℓ (s ((i, y), 0)) (s (((finRotate n) (i, y).1, (i, y).2), 1)) (s (((i, y).1, ((finRotate (L + 1)).sumCongr (finRotate (L + 1))) (i, y).2), 2)) + 10
  · apply osc
  --> hy : ¬Sum.elim id id (i, y).2 = Fin.last L
  --> ⊢ ℓ (s ((i, y), 0)) (s (((finRotate n) (i, y).1, (i, y).2), 1)) (s (((i, y).1, (finSumFinEquiv.symm.permCongr (finRotate (L + 1 + (L + 1)))) (i, y).2), 2)) ≤ ℓ (s ((i, y), 0)) (s (((finRotate n) (i, y).1, (i, y).2), 1)) (s (((i, y).1, ((finRotate (L + 1)).sumCongr (finRotate (L + 1))) (i, y).2), 2)) + 0
  suffices finSumFinEquiv.symm.permCongr (finRotate (L + 1 + (L + 1))) y =
      (finRotate (L + 1)).sumCongr (finRotate (L + 1)) y by rw [this, add_zero]
  have rot {m : ℕ} (j : Fin m) (hj : j + 1 < m) : (finRotate m j : ℕ) = j + 1 := by
    cases m
    --> j : Fin 0;  hj : ↑j + 1 < 0  ⊢ ↑((finRotate 0) j) = ↑j + 1
    · omega
    --> j : Fin (n✝ + 1);  hj : ↑j + 1 < n✝ + 1  ⊢ ↑((finRotate (n✝ + 1)) j) = ↑j + 1
    · exact coe_finRotate_of_ne_last (by rintro rfl; /-> hj : ↑(Fin.last n✝) + 1 < n✝ + 1  ⊢ False -/ simp at hj)
  rw [Equiv.permCongr_apply, Equiv.symm_apply_eq, Equiv.symm_symm, Fin.ext_iff]
  --> ⊢ ↑((finRotate (L + 1 + (L + 1))) (finSumFinEquiv y)) = ↑(finSumFinEquiv (… y))
  rcases y with y | y <;>
  · have : (y : ℕ) < L := Fin.val_lt_last hy
    simp only [Equiv.Perm.sumCongr_apply, Sum.map_inl, Sum.map_inr, finSumFinEquiv_apply_left,
      finSumFinEquiv_apply_right, Fin.val_castAdd, Fin.val_natAdd]
    rw [rot, rot]
    · rfl
    · omega
    · simp only [Fin.val_castAdd, Fin.val_natAdd]; omega

theorem partition_eq (L : ℕ) :
    partition (L + 1) = rows (fun x y z => -2 * triangle x y z) (L + 1) (finRotate (L + 1)) := by
  have e : (Measure.pi fun _ : Site (L + 1) => unif) =
      (Measure.pi (fun _ : Site (L + 1) => area) Set.univ)⁻¹ • Measure.pi fun _ => area := by
    refine Measure.pi_eq fun s _ => ?_
    --> s : Site (L + 1) → Set ↑Spin;  x✝ : ∀ (i : Site (L + 1)), MeasurableSet (s i)
    --> ⊢ (((Measure.pi fun x => area) Set.univ)⁻¹ • Measure.pi fun x => area) (Set.univ.pi s) = ∏ i, unif (s i)
    simp only [Measure.smul_apply, Measure.pi_univ, Measure.pi_pi, unif, smul_eq_mul, prod_mul_distrib,
      prod_const, ENNReal.inv_pow]
  --> e : (Measure.pi fun x => unif) = ((Measure.pi fun x => area) Set.univ)⁻¹ • Measure.pi fun x => area
  have e1 : (fun x : Fin (L + 1) × Fin (L + 1) => (finRotate _ x.1, x.2)) = fun x => x + (1, 0) := by
    ext x : 2 <;> simp
  --> e1 : (fun x => ((finRotate (L + 1)) x.1, x.2)) = fun x => x + (1, 0)
  have e2 : (fun x : Fin (L + 1) × Fin (L + 1) => (x.1, finRotate _ x.2)) = fun x => x + (0, 1) := by
    ext x : 2 <;> simp
  --> e2 : (fun x => (x.1, (finRotate (L + 1)) x.2)) = fun x => x + (0, 1)
  rw [partition, average_eq', ← e, rows, e1, e2]
  --> ⊢ (∫ (x : Site (L + 1) → ↑Spin), Real.exp (-2 * energy (L + 1) x) ∂Measure.pi fun x => unif) = meanExp (ham (fun x y z => -2 * triangle x y z) (fun x => x + (1, 0)) fun x => x + (0, 1))
  simp only [energy, mul_sum, mul_add]
  --> ⊢ (∫ (x : Site (L + 1) → ↑Spin), Real.exp (∑ x_1, (-2 * triangle (x (x_1, 0)) (x (x_1, 1)) (x (x_1, 2)) + -2 * triangle (x (x_1, 0)) (x (x_1 + (1, 0), 1)) (x (x_1 + (0, 1), 2)))) ∂Measure.pi fun x => unif) = …
  rfl

end
end Kg

end

section -- K.Weight


/-! The Taylor polynomial of a triangle's weight, and its expansion in spherical harmonics. -/

namespace Kg
noncomputable section
open Problem MeasureTheory Finset
open Numerics (fh bino fac dim t3 tay kap third w3)

set_option maxSynthPendingDepth 3

/-- The squared length of the sum of three spins. -/
def ssq (x y z : Spin) : ℝ := 3 + 2 * triangle x y z

theorem ssq_mem (x y z : Spin) : 0 ≤ ssq x y z ∧ ssq x y z ≤ 9 := by
  have hx := dot_self x
  --> hx : dot x x = 1
  have hy := dot_self y
  --> hy : dot y y = 1
  have hz := dot_self z
  --> hz : dot z z = 1
  have h1 : 0 ≤ ∑ i, (x.1 i + y.1 i + z.1 i) ^ 2 := by positivity
  have h2 : 0 ≤ ∑ i, ((x.1 i - y.1 i) ^ 2 + (y.1 i - z.1 i) ^ 2 + (z.1 i - x.1 i) ^ 2) := by positivity
  simp only [ssq, triangle, dot, Fin.sum_univ_three] at *
  --> hx : (↑x).ofLp 0 * (↑x).ofLp 0 + (↑x).ofLp 1 * (↑x).ofLp 1 + (↑x).ofLp 2 * (↑x).ofLp 2 = 1
  --> hy : (↑y).ofLp 0 * (↑y).ofLp 0 + (↑y).ofLp 1 * (↑y).ofLp 1 + (↑y).ofLp 2 * (↑y).ofLp 2 = 1
  --> hz : (↑z).ofLp 0 * (↑z).ofLp 0 + (↑z).ofLp 1 * (↑z).ofLp 1 + (↑z).ofLp 2 * (↑z).ofLp 2 = 1
  --> h1 : 0 ≤ ((↑x).ofLp 0 + (↑y).ofLp 0 + (↑z).ofLp 0) ^ 2 + ((↑x).ofLp 1 + (↑y).ofLp 1 + (↑z).ofLp 1) ^ 2 + ((↑x).ofLp 2 + (↑y).ofLp 2 + (↑z).ofLp 2) ^ 2
  --> h2 : 0 ≤ ((↑x).ofLp 0 - (↑y).ofLp 0) ^ 2 + ((↑y).ofLp 0 - (↑z).ofLp 0) ^ 2 + ((↑z).ofLp 0 - (↑x).ofLp 0) ^ 2 + (((↑x).ofLp 1 - (↑y).ofLp 1) ^ 2 + ((↑y).ofLp 1 - (↑z).ofLp 1) ^ 2 + ((↑z).ofLp 1 - (↑x).ofLp 1) ^ 2) + (((↑x).ofLp 2 - (↑y).ofLp 2) ^ 2 + ((↑y).ofLp 2 - (↑z).ofLp 2) ^ 2 + ((↑z).ofLp 2 - (↑x).ofLp 2) ^ 2)
  --> ⊢ (long)
  constructor <;> linarith

theorem binom_expand {σ τ : Type} [Fintype σ] [Fintype τ] {f g : Fn} {F : σ → Fn} {G : τ → Fn}
    {u : σ → ℂ} {v : τ → ℂ} {α : ℕ → σ → ℝ} {β : ℕ → τ → ℝ} {B : ℕ}
    (hf : ∀ p, p < B → f ^ p = ∑ a, (α p a * u a) • F a) (hg : ∀ p, p < B → g ^ p = ∑ b, (β p b * v b) • G b)
    (s : ℕ) (hs : s < B) : (f + g) ^ s = ∑ a : σ × τ,
      (((∑ p ∈ range (s + 1), α p a.1 * β (s - p) a.2 * bino s p : ℝ) : ℂ) * (u a.1 * v a.2)) • (F a.1 * G a.2) := by
  simp only [add_pow, Complex.ofReal_sum, sum_mul, sum_smul]
  --> ⊢ ∑ m ∈ range (s + 1), f ^ m * g ^ (s - m) * ↑(s.choose m) = ∑ x, ∑ i ∈ range (s + 1), (↑(α i x.1 * β (s - i) x.2 * bino s i) * (u x.1 * v x.2)) • (F x.1 * G x.2)
  rw [sum_comm]
  --> ⊢ … = ∑ y ∈ range (s + 1), ∑ x, (↑(α y x.1 * β (s - y) x.2 * bino s y) * (u x.1 * v x.2)) • (F x.1 * G x.2)
  refine sum_congr rfl fun p hp => ?_
  --> p : ℕ;  hp : p ∈ range (s + 1)
  --> ⊢ f ^ p * g ^ (s - p) * ↑(s.choose p) = ∑ x, (↑(α p x.1 * β (s - p) x.2 * bino s p) * (u x.1 * v x.2)) • (F x.1 * G x.2)
  rw [mem_range] at hp
  --> hp : p < s + 1
  rw [hf p (by omega), hg _ (by omega), sum_mul_sum, ← Fintype.sum_prod_type', sum_mul]
  --> ⊢ ∑ i, (↑(α p i.1) * u i.1) • F i.1 * (↑(β (s - p) i.2) * v i.2) • G i.2 * ↑(s.choose p) = …
  congr! 1
  --> x✝ : σ × τ;  a✝ : x✝ ∈ univ
  --> ⊢ (↑(α p x✝.1) * u x✝.1) • F x✝.1 * (↑(β (s - p) x✝.2) * v x✝.2) • G x✝.2 * ↑(s.choose p) = (↑(α p x✝.1 * β (s - p) x✝.2 * bino s p) * (u x✝.1 * v x✝.2)) • (F x✝.1 * G x✝.2)
  ext x
  --> x : ↑Spin  ⊢ (… * ↑(s.choose p)) x = (… • (F x✝.1 * G x✝.2)) x
  simp [bino]
  --> ⊢ ↑(β (s - p) x✝.2) * v x✝.2 * (↑(α p x✝.1) * u x✝.1 * ((F x✝.1) x * (G x✝.2) x * ↑(s.choose p))) = ↑(α p x✝.1) * ↑(β (s - p) x✝.2) * ↑(s.choose p) * (u x✝.1 * v x✝.2) * ((F x✝.1) x * (G x✝.2) x)
  ring

def rhoN (n a b c : ℕ) : ℝ := ∑ s ∈ range (2 * n + 1), Numerics.pair a b s * fh (2 * n - s) c * bino (2 * n) s

theorem sum_parity {a m n : ℕ} (f : ℕ → ℝ) (h : m = 0 ∨ a + 2 * m < n + 2)
    (hf : ∀ p < n, ¬((p + a) % 2 = 0 ∧ a ≤ p ∧ p < a + 2 * m) → f p = 0) : ∑ i ∈ range m, f (a + 2 * i) = ∑ p ∈ range n, f p := by
  refine sum_of_injOn (a + 2 * ·) (fun i _ j _ => by simp) (fun i => ?_)
    (fun p hp h => hf p (mem_range.1 hp) fun h' => h ⟨(p - a) / 2, ?_⟩) fun _ _ => rfl
  --> i : ℕ  ⊢ i ∈ ↑(range m) → (fun x => a + 2 * x) i ∈ ↑(range n)
  all_goals simp only [coe_range, Set.mem_Iio]; omega

theorem pair_eq (a b s : ℕ) : Numerics.pair a b s = ∑ p ∈ range (s + 1), fh p a * fh (s - p) b * bino s p := by
  have z {p : ℕ} (h : ¬((p + a) % 2 = 0 ∧ a ≤ p) ∨ ¬((s - p + b) % 2 = 0 ∧ b ≤ s - p)) : fh p a * fh (s - p) b * bino s p = 0 := by
    rcases h with h | h <;> simp [fh_zero h]
  rw [Numerics.pair]
  --> ⊢ (if (a + b + s) % 2 = 0 then ∑ i ∈ range ((s + 2 - (a + b)) / 2), fh (a + 2 * i) a * fh (s - (a + 2 * i)) b * bino s (a + 2 * i) else 0) = …
  split_ifs
  --> h✝ : (a + b + s) % 2 = 0
  --> ⊢ ∑ i ∈ range ((s + 2 - (a + b)) / 2), fh (a + 2 * i) a * fh (s - (a + 2 * i)) b * bino s (a + 2 * i) = ∑ p ∈ range (s + 1), fh p a * fh (s - p) b * bino s p
  · exact sum_parity (fun p => fh p a * fh (s - p) b * bino s p) (by omega) fun p _ _ => z (by omega)
  --> h✝ : ¬(a + b + s) % 2 = 0  ⊢ 0 = ∑ p ∈ range (s + 1), fh p a * fh (s - p) b * bino s p
  · exact (sum_eq_zero fun p hp => z (by rw [mem_range] at hp; omega)).symm

theorem ssq_expands {n B : ℕ} (h : 2 * n < B) :
    Expands (fun a b c : Hs B => dim n * rhoN n a.1 b.1 c.1 * gau a.1 b.1 c.1 * t3 a.1 b.1 c.1 a.2 b.2 c.2)
      fun x y z => ssq x y z ^ n := by
  intro x y z
  --> x y z : ↑Spin
  --> ⊢ ↑((fun x y z => ssq x y z ^ n) x y z) = ∑ a, ∑ b, ∑ c, ↑(… a b c) * ((harm a) x * (harm b) y * (harm c) z)
  have k (x : Spin) (p : ℕ) (hp : p < B) := kernel_expand x hp
  --> k : ∀ (x : ↑Spin), ∀ p < B, lin (cvec x) ^ p = ∑ a, (↑(fh p ↑a.fst) * star ((harm a) x)) • harm a
  have e := congrArg Ex (binom_expand (binom_expand (k x) (k y)) (k z) _ h)
  --> e : Ex ((lin (cvec x) + lin (cvec y) + lin (cvec z)) ^ (2 * n)) = Ex (∑ a, (↑(∑ p ∈ range (2 * n + 1), (∑ p_1 ∈ range (p + 1), fh p_1 ↑a.1.1.fst * fh (p - p_1) ↑a.1.2.fst * bino p p_1) * fh (2 * n - p) ↑a.2.fst * bino (2 * n) p) * (star ((harm a.1.1) x) * star ((harm a.1.2) y) * star ((harm a.2) z))) • (harm a.1.1 * harm a.1.2 * harm a.2))
  have e2 : (cvec x + cvec y + cvec z) ⬝ᵥ (cvec x + cvec y + cvec z) = ssq x y z := by
    simp [ssq, triangle, ← cvec_dot, cvec_self, dotProduct_comm]
    --> ⊢ 1 + cvec x ⬝ᵥ cvec y + (cvec x ⬝ᵥ cvec y + 1) + (cvec x ⬝ᵥ cvec z + cvec y ⬝ᵥ cvec z) + (cvec x ⬝ᵥ cvec z + cvec y ⬝ᵥ cvec z + 1) = 3 + 2 * (cvec x ⬝ᵥ cvec y + cvec y ⬝ᵥ cvec z + cvec x ⬝ᵥ cvec z)
    ring
  rw [← map_add, ← map_add, Ex_moment, e2, if_pos (by omega), Nat.mul_div_cancel_left _ two_pos, one_div,
    inv_mul_eq_iff_eq_mul₀ (Nat.cast_add_one_ne_zero _)] at e
  --> e : ↑(ssq x y z) ^ n = (↑(2 * n) + 1) * …
  rw [← Complex.conj_ofReal, Complex.ofReal_pow, e, map_sum, mul_sum, map_sum]
  --> ⊢ ∑ x_1, (starRingEnd ℂ) ((↑(2 * n) + 1) * Ex ((↑(∑ p ∈ range (2 * n + 1), (∑ p_1 ∈ range (p + 1), fh p_1 ↑x_1.1.1.fst * fh (p - p_1) ↑x_1.1.2.fst * bino p p_1) * fh (2 * n - p) ↑x_1.2.fst * bino (2 * n) p) * (star ((harm x_1.1.1) x) * star ((harm x_1.1.2) y) * star ((harm x_1.2) z))) • (harm x_1.1.1 * harm x_1.1.2 * harm x_1.2))) = …
  simp only [Fintype.sum_prod_type, map_smul, harm_triple]
  congr! 3
  --> x✝² : Hs B;  a✝² : x✝² ∈ univ;  x✝¹ : Hs B;  a✝¹ : x✝¹ ∈ univ;  x✝ : Hs B;  a✝ : x✝ ∈ univ  ⊢ (long)
  simp [rhoN, pair_eq, dim, map_ofNat]
  ring

/-- The polynomial that stands in for the weight of a triangle. -/
def wgt (x y z : Spin) : ℝ := ∑ n ∈ range 120, tay n * ssq x y z ^ n

theorem w3_full (a b c : ℕ) : w3 a b c = (∑ s ∈ range 240, Numerics.pair a b s * third c s) * gau a b c := by
  rw [w3, Numerics.w3low, gau]
  --> ⊢ (if a < 120 ∧ b < 120 ∧ c < 120 then if Numerics.skew a b c + (a + b + c) % 2 = 0 then (∑ i ∈ range (120 - (a + b + c) / 2), Numerics.pair a b (a + b + 2 * i) * third c (a + b + 2 * i)) * Numerics.gaunt a b c else 0 else 0) = … * if Numerics.skew a b c + (a + b + c) % 2 = 0 then Numerics.gaunt a b c else 0
  by_cases h : Numerics.skew a b c + (a + b + c) % 2 = 0
  swap; /-> h : ¬Numerics.skew a b c + (a + b + c) % 2 = 0 -/ · simp only [if_neg h, ite_self, mul_zero]
  --> h : Numerics.skew a b c + (a + b + c) % 2 = 0
  rw [if_pos h, if_pos h, ite_eq_left_iff.2 fun _ => by rw [Nat.sub_eq_zero_of_le (by unfold Numerics.skew at h; omega)]; /-> x✝ : ¬(a < 120 ∧ b < 120 ∧ c < 120)  ⊢ 0 = (∑ i ∈ range 0, Numerics.pair a b (a + b + 2 * i) * third c (a + b + 2 * i)) * Numerics.gaunt a b c -/ simp]
  --> ⊢ … = … * Numerics.gaunt a b c
  refine congrArg (· * _) (sum_parity (fun s => Numerics.pair a b s * third c s) (by omega) fun s _ hs => ?_)
  --> s : ℕ;  x✝ : s < 240
  --> hs : ¬((s + (a + b)) % 2 = 0 ∧ a + b ≤ s ∧ s < a + b + 2 * (120 - (a + b + c) / 2))
  --> ⊢ Numerics.pair a b s * third c s = 0
  by_cases h1 : s + c < 240
  --> h1 : s + c < 240
  · rw [Numerics.pair, ite_eq_right_iff.2 fun _ => sum_eq_zero fun i hi => by rw [mem_range] at hi; omega, zero_mul]
  --> h1 : ¬s + c < 240
  refine mul_eq_zero_of_right _ (sum_eq_zero fun n hn => ?_)
  --> n : ℕ;  hn : n ∈ range 120  ⊢ tay n * dim n * fh (2 * n - s) c * bino (2 * n) s = 0
  by_cases h2 : 2 * n < s
  --> h2 : 2 * n < s
  · simp [bino, Nat.choose_eq_zero_of_lt h2]
  --> h2 : ¬2 * n < s
  · rw [fh_zero (by rw [mem_range] at hn; omega)]; /-> ⊢ tay n * dim n * 0 * bino (2 * n) s = 0 -/ simp

theorem w3_zero {a b c : ℕ} (h : ¬Numerics.skew a b c + (a + b + c) % 2 = 0) : w3 a b c = 0 := by
  rw [w3_full, gau, if_neg h, mul_zero]

theorem w3_eq (a b c : ℕ) : w3 a b c = (∑ n ∈ range 120, tay n * dim n * rhoN n a b c) * gau a b c := by
  simp only [w3_full, third, rhoN, mul_sum]
  --> ⊢ (∑ s ∈ range 240, ∑ i ∈ range 120, Numerics.pair a b s * (tay i * dim i * fh (2 * i - s) c * bino (2 * i) s)) * gau a b c = (∑ n ∈ range 120, ∑ i ∈ range (2 * n + 1), tay n * dim n * (Numerics.pair a b i * fh (2 * n - i) c * bino (2 * n) i)) * gau a b c
  rw [sum_comm]
  --> ⊢ (∑ y ∈ range 120, ∑ x ∈ range 240, Numerics.pair a b x * (tay y * dim y * fh (2 * y - x) c * bino (2 * y) x)) * gau a b c = …
  refine congrArg (· * _) (sum_congr rfl fun n hn => ?_)
  --> n : ℕ;  hn : n ∈ range 120
  --> ⊢ ∑ x ∈ range 240, Numerics.pair a b x * (tay n * dim n * fh (2 * n - x) c * bino (2 * n) x) = …
  refine (sum_subset_zero_on_sdiff (by grind) (fun s hs => ?_) fun _ _ => by ring).symm
  --> s : ℕ;  hs : s ∈ range 240 \ range (2 * n + 1)
  --> ⊢ Numerics.pair a b s * (tay n * dim n * fh (2 * n - s) c * bino (2 * n) s) = 0
  simp [bino, Nat.choose_eq_zero_of_lt (show 2 * n < s by grind)]

def Wm (d : ℕ) (a : Hs d) : Matrix (Hs d) (Hs d) ℝ := .of fun b c => w3 a.1 b.1 c.1 * t3 a.1 b.1 c.1 a.2 b.2 c.2

theorem wgt_expands {d : ℕ} (hd : d = 240) : Expands (fun a b c => Wm d a b c) wgt := by
  intro x y z
  --> x y z : ↑Spin
  --> ⊢ ↑(wgt x y z) = ∑ a, ∑ b, ∑ c, ↑((fun a b c => Wm d a b c) a b c) * ((harm a) x * (harm b) y * (harm c) z)
  rw [wgt, Complex.ofReal_sum, sum_congr rfl fun n hn => by
    --> n : ℕ;  hn : n ∈ range 120  ⊢ ↑(tay n * ssq x y z ^ n) = ?m.29 n
    rw [Complex.ofReal_mul, ssq_expands (n := n) (B := d) (by rw [mem_range] at hn; omega) x y z]]
  --> ⊢ ∑ n ∈ range 120, ↑(tay n) * ∑ a, ∑ b, ∑ c, ↑((fun a b c => dim n * rhoN n ↑a.fst ↑b.fst ↑c.fst * gau ↑a.fst ↑b.fst ↑c.fst * t3 ↑a.fst ↑b.fst ↑c.fst ↑a.snd ↑b.snd ↑c.snd) a b c) * … = ∑ a, ∑ b, ∑ c, ↑((fun a b c => Wm d a b c) a b c) * ((harm a) x * (harm b) y * (harm c) z)
  simp only [mul_sum, Wm, Matrix.of_apply, w3_eq, sum_mul, Complex.ofReal_sum, Complex.ofReal_mul, mul_assoc]
  simp only [sum_comm (s := range 120)]

theorem harm_indep {d : ℕ} {f g : Hs d → ℂ} (h : ∀ x, ∑ a, f a * harm a x = ∑ a, g a * harm a x) (b : Hs d) :
    f b = g b := by
  have : ∑ a, f a • harm a = ∑ a, g a • harm a := by ext x; /-> x : ↑Spin  ⊢ (∑ a, f a • harm a) x = (∑ a, g a • harm a) x -/ simpa using h x
  simpa [sum_mul, harm_orth] using congrArg (fun f => Ex (f * star (harm b))) this

theorem Expands.unique {d : ℕ} {W W' : Hs d → Hs d → Hs d → ℝ} {F : Spin → Spin → Spin → ℝ}
    (h : Expands W F) (h' : Expands W' F) (a b c : Hs d) : W a b c = W' a b c := by
  apply Complex.ofReal_injective
  --> ⊢ ↑(W a b c) = ↑(W' a b c)
  revert c
  --> ⊢ ∀ (c : Hs d), ↑(W a b c) = ↑(W' a b c)
  refine harm_indep fun z => ?_
  --> z : ↑Spin  ⊢ ∑ a_1, ↑(W a b a_1) * (harm a_1) z = ∑ a_1, ↑(W' a b a_1) * (harm a_1) z
  revert b
  --> ⊢ ∀ (b : Hs d), ∑ a_1, ↑(W a b a_1) * (harm a_1) z = ∑ a_1, ↑(W' a b a_1) * (harm a_1) z
  refine harm_indep fun y => ?_
  --> y : ↑Spin
  --> ⊢ ∑ a_1, (∑ a_2, ↑(W a a_1 a_2) * (harm a_2) z) * (harm a_1) y = ∑ a_1, (∑ a_2, ↑(W' a a_1 a_2) * (harm a_2) z) * (harm a_1) y
  revert a
  --> ⊢ ∀ (a : Hs d), …
  refine harm_indep fun x => ?_
  --> x : ↑Spin  ⊢ ∑ a, (∑ a_1, …) * (harm a) x = ∑ a, (∑ a_1, …) * (harm a) x
  have e (w a b c : ℂ) : w * c * b * a = w * (a * b * c) := by ring
  simp only [sum_mul, e, ← h x y z, ← h' x y z]

theorem Wm_sym {d : ℕ} (hd : d = 240) : Sym3 (Wm d) := by
  have h := wgt_expands hd
  --> h : Expands (fun a b c => Wm d a b c) wgt
  constructor
  --> ⊢ ∀ (a b c : Hs d), Wm d a b c = Wm d b a c
  · refine h.unique fun x y z => ?_
    --> x y z : ↑Spin  ⊢ ↑(wgt x y z) = ∑ a, ∑ b, ∑ c, ↑(Wm d b a c) * ((harm a) x * (harm b) y * (harm c) z)
    have : ssq x y z = ssq y x z := by simp only [ssq, triangle, dot, Fin.sum_univ_three]; ring
    rw [wgt, this, ← wgt, h, sum_comm]
    --> ⊢ ∑ y_1, ∑ x_1, ∑ c, ↑((fun a b c => Wm d a b c) x_1 y_1 c) * ((harm x_1) y * (harm y_1) x * (harm c) z) = …
    simp only [mul_comm (harm _ y)]
  --> ⊢ ∀ (a b c : Hs d), Wm d a b c = Wm d a c b
  · refine h.unique fun x y z => ?_
    --> x y z : ↑Spin  ⊢ ↑(wgt x y z) = ∑ a, ∑ b, ∑ c, ↑(Wm d a c b) * ((harm a) x * (harm b) y * (harm c) z)
    have : ssq x y z = ssq x z y := by simp only [ssq, triangle, dot, Fin.sum_univ_three]; ring
    rw [wgt, this, ← wgt, h, sum_congr rfl fun _ _ => sum_comm]
    --> ⊢ ∑ x_1, ∑ y_1, ∑ x_2, ↑((fun a b c => Wm d a b c) x_1 x_2 y_1) * ((harm x_1) x * (harm x_2) z * (harm y_1) y) = …
    simp only [mul_right_comm _ (harm _ z)]

theorem kap_pos : 0 < kap := by unfold kap; norm_num

theorem wgt_bounds (x y z : Spin) : Real.exp (-ssq x y z - 2e-80 - Real.log kap) ≤ wgt x y z ∧
    wgt x y z ≤ Real.exp (-ssq x y z + 2e-80 - Real.log kap) := by
  obtain ⟨t0, t9⟩ := ssq_mem x y z
  --> t0 : 0 ≤ ssq x y z;  t9 : ssq x y z ≤ 9
  unfold wgt
  --> ⊢ … ≤ ∑ n ∈ range 120, tay n * ssq x y z ^ n ∧ ∑ n ∈ range 120, tay n * ssq x y z ^ n ≤ …
  generalize ssq x y z = t at *
  --> t : ℝ;  t0 : 0 ≤ t;  t9 : t ≤ 9
  --> ⊢ Real.exp (-t - 2e-80 - Real.log kap) ≤ ∑ n ∈ range 120, tay n * t ^ n ∧ ∑ n ∈ range 120, tay n * t ^ n ≤ Real.exp (-t + 2e-80 - Real.log kap)
  have e : ∑ n ∈ range 120, tay n * t ^ n = (∑ n ∈ range 120, (-t) ^ n / n.factorial) / kap := by
    rw [sum_div]
    --> ⊢ ∑ n ∈ range 120, tay n * t ^ n = ∑ i ∈ range 120, (-t) ^ i / ↑i.factorial / kap
    refine sum_congr rfl fun n _ => ?_
    --> n : ℕ;  x✝ : n ∈ range 120  ⊢ tay n * t ^ n = (-t) ^ n / ↑n.factorial / kap
    rw [tay, fac, neg_pow t]; /-> ⊢ (-1) ^ n / ↑n.factorial / kap * t ^ n = (-1) ^ n * t ^ n / ↑n.factorial / kap -/ ring
  have nt : ‖((-t : ℝ) : ℂ)‖ ≤ 9 := by simpa [abs_of_nonneg t0]
  have h1 : |Real.exp (-t) - ∑ n ∈ range 120, (-t) ^ n / n.factorial| ≤ 1e-84 := by
    rw [← Real.norm_eq_abs, ← Complex.norm_real]
    --> ⊢ ‖↑(Real.exp (-t) - ∑ n ∈ range 120, (-t) ^ n / ↑n.factorial)‖ ≤ 1e-84
    simp only [Complex.ofReal_sub, Complex.ofReal_exp, Complex.ofReal_sum, Complex.ofReal_div,
      Complex.ofReal_pow, Complex.ofReal_natCast]
    --> ⊢ ‖Complex.exp ↑(-t) - ∑ x ∈ range 120, ↑(-t) ^ x / ↑x.factorial‖ ≤ 1e-84
    grw [Complex.exp_bound' (by grw [nt]; norm_num), nt]
    --> ⊢ 9 ^ 120 / ↑(Nat.factorial 120) * 2 ≤ 1e-84
    norm_num [Nat.factorial]
  have h2 : (1 / 3) ^ 9 ≤ Real.exp (-t) := by
    grw [show (1 / 3 : ℝ) ≤ Real.exp (-1) by linarith [Real.exp_neg_one_gt_d9], ← Real.exp_nat_mul]
    --> ⊢ Real.exp (↑9 * -1) ≤ Real.exp (-t)
    simpa
  rw [abs_le] at h1
  --> h1 : -1e-84 ≤ … ∧ Real.exp (-t) - ∑ n ∈ range 120, (-t) ^ n / ↑n.factorial ≤ 1e-84
  rw [e, Real.exp_sub, Real.exp_sub _ (Real.log _), Real.exp_log kap_pos, div_le_div_iff_of_pos_right kap_pos,
    div_le_div_iff_of_pos_right kap_pos, Real.exp_sub, Real.exp_add]
  --> ⊢ Real.exp (-t) / Real.exp 2e-80 ≤ ∑ n ∈ range 120, (-t) ^ n / ↑n.factorial ∧ ∑ n ∈ range 120, (-t) ^ n / ↑n.factorial ≤ Real.exp (-t) * Real.exp 2e-80
  constructor <;> grw [← Real.add_one_le_exp 2e-80]
  --> ⊢ Real.exp (-t) / (2e-80 + 1) ≤ ∑ n ∈ range 120, (-t) ^ n / ↑n.factorial
  · rw [div_le_iff₀ (by norm_num)]; /-> ⊢ Real.exp (-t) ≤ (∑ n ∈ range 120, (-t) ^ n / ↑n.factorial) * (2e-80 + 1) -/ linarith
  --> ⊢ ∑ n ∈ range 120, (-t) ^ n / ↑n.factorial ≤ Real.exp (-t) * (2e-80 + 1)
  · linarith

def lwgt (x y z : Spin) : ℝ := Real.log (wgt x y z)

theorem wgt_pos (x y z : Spin) : 0 < wgt x y z := (Real.exp_pos _).trans_le (wgt_bounds x y z).1

theorem lwgt_ge (x y z : Spin) : -ssq x y z - 2e-80 - Real.log kap ≤ lwgt x y z :=
  (Real.le_log_iff_exp_le (wgt_pos x y z)).2 (wgt_bounds x y z).1

theorem lwgt_le (x y z : Spin) : lwgt x y z ≤ -ssq x y z + 2e-80 - Real.log kap :=
  (Real.log_le_iff_le_exp (wgt_pos x y z)).2 (wgt_bounds x y z).2

theorem lwgt_cont : Cont3 lwgt :=
  Continuous.log (by unfold wgt ssq triangle dot; fun_prop) fun _ => (wgt_pos _ _ _).ne'

/-- All that is needed of the link between the spin model and the finite network. -/
theorem model {d : ℕ} (hd : d = 240) (L : ℕ) [NeZero L] :
    0 < (Tm (Wm d) L ^ L).trace ∧
    |Real.log (partition L) - Real.log (Tm (Wm d) L ^ L).trace - (L : ℝ) ^ 2 * (2 * (3 + Real.log kap))| ≤
      (L : ℝ) ^ 2 * 4e-80 ∧
    Real.log (Tm (Wm d) L ^ (L + L)).trace ≤ Real.log ((Tm (Wm d) L ^ L).trace ^ 2) + L * 20 := by
  have h : Expands (fun a b c => Wm d a b c) fun x y z => Real.exp (lwgt x y z) := by
    simp only [lwgt, Real.exp_log (wgt_pos _ _ _)]
    --> ⊢ Expands (fun a b c => Wm d a b c) fun x y z => wgt x y z
    exact wgt_expands hd
  have hL := NeZero.ne L
  --> hL : L ≠ 0
  have e := (rows_eq (Wm_sym hd) h L (finRotate L)).trans (cyc_const _ hL)
  --> e : rows lwgt L (finRotate L) = (Tm (Wm d) L ^ L).trace
  refine ⟨e ▸ meanExp_pos (lwgt_cont.ham _ _), ?_, rewire (Wm_sym hd) h lwgt_cont (fun x y z z' => ?_) L hL⟩
  --> ⊢ |Real.log (partition L) - Real.log (Tm (Wm d) L ^ L).trace - ↑L ^ 2 * (2 * (3 + Real.log kap))| ≤ ↑L ^ 2 * 4e-80
  · obtain ⟨L, rfl⟩ : ∃ k, L = k + 1 := ⟨L - 1, by omega⟩
    --> ⊢ |Real.log (partition (L + 1)) - Real.log (Tm (Wm d) (L + 1) ^ (L + 1)).trace - ↑(L + 1) ^ 2 * (2 * (3 + Real.log kap))| ≤ ↑(L + 1) ^ 2 * 4e-80
    have c : Cont3 fun x y z => -2 * triangle x y z := by unfold Cont3 triangle dot; /-> ⊢ Continuous fun p => (fun x y z => -2 * (∑ i, (↑x).ofLp i * (↑y).ofLp i + ∑ i, (↑y).ofLp i * (↑z).ofLp i + ∑ i, (↑z).ofLp i * (↑x).ofLp i)) p.1 p.2.1 p.2.2 -/ fun_prop
    rw [← e, partition_eq, abs_le, rows, rows]
    generalize (fun x : Fin (L + 1) × Fin (L + 1) => (finRotate _ x.1, x.2)) = σ
    --> σ : Fin (L + 1) × Fin (L + 1) → Fin (L + 1) × Fin (L + 1)  ⊢ (long)
    generalize (fun x : Fin (L + 1) × Fin (L + 1) => (x.1, finRotate _ x.2)) = τ
    --> τ : Fin (L + 1) × Fin (L + 1) → Fin (L + 1) × Fin (L + 1)
    --> ⊢ -(↑(L + 1) ^ 2 * 4e-80) ≤ Real.log (meanExp (ham (fun x y z => -2 * triangle x y z) σ τ)) - Real.log (meanExp (ham lwgt σ τ)) - … ∧ Real.log (meanExp (ham (fun x y z => -2 * triangle x y z) σ τ)) - Real.log (meanExp (ham lwgt σ τ)) - ↑(L + 1) ^ 2 * (2 * (3 + Real.log kap)) ≤ ↑(L + 1) ^ 2 * 4e-80
    have h1 := ham_le c lwgt_cont σ τ (c := 3 + Real.log kap + 2e-80) fun x y z => by
      --> x y z : ↑Spin  ⊢ -2 * triangle x y z ≤ lwgt x y z + (3 + Real.log kap + 2e-80)
      linarith [lwgt_ge x y z, ssq.eq_1 x y z]
    --> h1 : Real.log (meanExp (ham (fun x y z => -2 * triangle x y z) σ τ)) ≤ Real.log (meanExp (ham lwgt σ τ)) + ↑(Fintype.card (Fin (L + 1) × Fin (L + 1))) * (2 * (3 + Real.log kap + 2e-80))
    have h2 := ham_le lwgt_cont c σ τ (c := -3 - Real.log kap + 2e-80) fun x y z => by
      --> x y z : ↑Spin  ⊢ lwgt x y z ≤ -2 * triangle x y z + (-3 - Real.log kap + 2e-80)
      linarith [lwgt_le x y z, ssq.eq_1 x y z]
    --> h2 : Real.log (meanExp (ham lwgt σ τ)) ≤ Real.log (meanExp (ham (fun x y z => -2 * triangle x y z) σ τ)) + ↑(Fintype.card (Fin (L + 1) × Fin (L + 1))) * (2 * (-3 - Real.log kap + 2e-80))
    rw [Fintype.card_prod, Fintype.card_fin, Nat.cast_mul] at h1 h2
    --> h1 : … ≤ Real.log (meanExp (ham lwgt σ τ)) + ↑(L + 1) * ↑(L + 1) * (2 * (3 + Real.log kap + 2e-80))
    --> h2 : Real.log (meanExp (ham lwgt σ τ)) ≤ … + ↑(L + 1) * ↑(L + 1) * (2 * (-3 - Real.log kap + 2e-80))
    constructor <;> linarith
  --> x y z z' : ↑Spin  ⊢ lwgt x y z ≤ lwgt x y z' + 10
  · linarith [lwgt_le x y z, lwgt_ge x y z', (ssq_mem x y z).1, (ssq_mem x y z').2]

end
end Kg

end

section -- K.Dom


/-! A matrix that contracts a hyperplane, and nearly fixes a vector outside it, has a dominant eigenvalue near 1. -/

namespace Kg
noncomputable section
open Matrix
open scoped Matrix.Norms.Frobenius

variable {n : Type} [Fintype n] {X : Matrix n n ℝ} {o r v w : Col n} {γ η κ μ : ℝ}

theorem fixed_point {E : Type} [NormedAddCommGroup E] [NormedSpace ℝ E] [FiniteDimensional ℝ E]
    (F : E → E) {s : Set E} (hs : IsClosed s) (h0 : 0 ∈ s) (h1 : Set.MapsTo F s s)
    (h2 : ∀ w ∈ s, ∀ w' ∈ s, ‖F w - F w'‖ ≤ 9 / 10 * ‖w - w'‖) : ∃ w ∈ s, F w = w := by
  have hc : ContractingWith (9 / 10) (h1.restrict F _ _) := by
    refine ⟨by norm_num, LipschitzWith.of_dist_le_mul fun x y => ?_⟩
    --> x y : ↑s
    --> ⊢ dist (Set.MapsTo.restrict F s s h1 x) (Set.MapsTo.restrict F s s h1 y) ≤ ↑(9 / 10) * dist x y
    simpa [Subtype.dist_eq, dist_eq_norm] using h2 x x.2 y y.2
  --> hc : ContractingWith (9 / 10) (Set.MapsTo.restrict F s s h1)
  obtain ⟨w, hw, hf, -⟩ := hc.exists_fixedPoint' hs.isComplete h1 h0 (edist_ne_top _ _)
  --> w : E;  hw : w ∈ s;  hf : Function.IsFixedPt F w
  exact ⟨w, hw, hf⟩

/-- The matrix shrinks the vectors orthogonal to `o` by the factor `γ`. -/
def Gap (X : Matrix n n ℝ) (o : Col n) (γ : ℝ) : Prop := ∀ w : Col n, ip o w = 0 → ‖X * w‖ ≤ γ * ‖w‖

theorem Gap.smul (h : Gap X o γ) {c : ℝ} (hc : c ≠ 0) : Gap X (c • o) γ := fun w hw =>
  h w (by simpa [ip_smul_left, hc] using hw)

theorem eig_eq (h : X * (v + w) = μ • (v + w)) (u : Col n) :
    (μ - 1) * (ip u v + ip u w) = ip u (X * v - v) + ip (Xᵀ * u - u) w := by
  have := congrArg (ip u) h
  --> this : ip u (X * (v + w)) = ip u (μ • (v + w))
  simp only [ip_sub_left, ip_sub_right, ip_mul_left, transpose_transpose, ip_smul_right, Matrix.mul_add, ip_add_right] at this ⊢
  --> this : ip u (X * v) + ip u (X * w) = μ * (ip u v + ip u w)
  --> ⊢ (μ - 1) * (ip u v + ip u w) = ip u (X * v) - ip u v + (ip u (X * w) - ip u w)
  linarith

variable [DecidableEq n]

theorem oblique (ov : ip o v = 1) : Op (1 - v * oᵀ) (‖o‖ * ‖v‖) := by
  refine ⟨by positivity, fun y => le_of_sq_le_sq ?_ (by positivity)⟩
  --> y : Col n  ⊢ ‖(1 - v * oᵀ) * y‖ ^ 2 ≤ (‖o‖ * ‖v‖ * ‖y‖) ^ 2
  obtain ⟨z, t, oz, rfl⟩ : ∃ (z : Col n) (t : ℝ), ip o z = 0 ∧ y = z + t • v :=
    ⟨y - ip o y • v, ip o y, by simp [ip_sub_right, ip_smul_right, ov]⟩
  --> ⊢ ‖(1 - v * oᵀ) * (z + t • v)‖ ^ 2 ≤ (‖o‖ * ‖v‖ * ‖z + t • v‖) ^ 2
  rw [Matrix.sub_mul, outer_mul, ip_add_right, ip_smul_right, oz, ov, Matrix.one_mul, zero_add, mul_one, add_sub_cancel_right]
  --> ⊢ ‖z‖ ^ 2 ≤ (‖o‖ * ‖v‖ * ‖z + t • v‖) ^ 2
  obtain h | h := (sq_nonneg ‖z‖).eq_or_lt
  --> h : 0 = ‖z‖ ^ 2
  · rw [← h]; /-> ⊢ 0 ≤ (‖o‖ * ‖v‖ * ‖z + t • v‖) ^ 2 -/ positivity
  --> h : 0 < ‖z‖ ^ 2
  have cs := pow_le_pow_left₀ (abs_nonneg _) (abs_ip_le o (ip z z • v - ip z v • z)) 2
  --> cs : |ip o (ip z z • v - ip z v • z)| ^ 2 ≤ (‖o‖ * ‖ip z z • v - ip z v • z‖) ^ 2
  have sq := sq_nonneg (‖z‖ * ‖o‖ * ip v (z + t • v))
  --> sq : 0 ≤ (‖z‖ * ‖o‖ * ip v (z + t • v)) ^ 2
  refine le_of_mul_le_mul_left ?_ h
  --> ⊢ ‖z‖ ^ 2 * ‖z‖ ^ 2 ≤ ‖z‖ ^ 2 * (‖o‖ * ‖v‖ * ‖z + t • v‖) ^ 2
  simp only [mul_pow, sq_abs, ← ip_self, ip_sub_left, ip_sub_right, ip_add_left, ip_add_right, ip_smul_left, ip_smul_right,
    ov, oz, ip_comm v z] at cs sq ⊢
  --> cs : (ip z z * 1 - ip z v * 0) ^ 2 ≤ ip o o * (ip z z * (ip z z * ip v v - ip z v * ip z v) - ip z v * (ip z z * ip z v - ip z v * ip z z))
  --> sq : 0 ≤ ip z z * ip o o * (ip z v + t * ip v v) ^ 2
  --> ⊢ ip z z * ip z z ≤ ip z z * (ip o o * ip v v * (ip z z + t * ip z v + t * (ip z v + t * ip v v)))
  linarith

theorem ip_oblique (ov : ip o v = 1) (y : Col n) : ip o ((1 - v * oᵀ) * y) = 0 := by
  simp [Matrix.sub_mul, outer_mul, ip_sub_right, ip_smul_right, ov]

theorem exists_eig {g : ℝ} (hX : ‖X‖ ≤ 2) (hg : Gap X o γ) (ho : ‖o‖ ≤ 2) (ov : ip o v = 1) (hρ : ‖X * v - v‖ ≤ η)
    (hη : η ≤ 0.001) (hκ : ‖o‖ * (‖v‖ + g * η) ≤ κ) (h : 0 ≤ g ∧ g ≤ 8 ∧ 0 ≤ γ ∧ κ * γ ≤ 0.86 ∧ κ * (1 + γ * g) ≤ g) :
    ∃ (μ : ℝ) (w : Col n), X * (v + w) = μ • (v + w) ∧ ip o w = 0 ∧ ‖w‖ ≤ g * η := by
  obtain ⟨g0, g1, γ0, γ1, h⟩ := h
  --> g0 : 0 ≤ g;  g1 : g ≤ 8;  γ0 : 0 ≤ γ;  γ1 : κ * γ ≤ 0.86;  h : κ * (1 + γ * g) ≤ g
  have η0 : 0 ≤ η := (norm_nonneg _).trans hρ
  obtain ⟨ρ, e⟩ : ∃ ρ, X * v - v = ρ := ⟨_, rfl⟩
  rw [e] at hρ
  --> hρ : ‖ρ‖ ≤ η
  let s := {w : Col n | ip o w = 0 ∧ ‖w‖ ≤ g * η}
  have one {w} (hw : w ∈ s) : ip o (v + w) = 1 := by rw [ip_add_right, ov, hw.1, add_zero]
  have op {w} (hw : w ∈ s) := (oblique (one hw)).of (a := κ) rfl (by grw [norm_add_le, hw.2, hκ])
  --> op : ∀ {w : Col n}, w ∈ s → Op (1 - (v + w) * oᵀ) κ
  obtain ⟨w, hw, hf⟩ := fixed_point (fun w : Col n => (1 - (v + w) * oᵀ) * (ρ + X * w)) (s := s)
    (.inter (isClosed_eq (by unfold ip; fun_prop) continuous_const) (isClosed_le continuous_norm continuous_const))
    ⟨by simp, by simpa using by positivity⟩
    (fun w hw => ⟨ip_oblique (one hw) _, ((op hw).mul (nadd hρ ((hg w hw.1).trans
      (mul_le_mul_of_nonneg_left hw.2 γ0)))).trans (by linarith [mul_le_mul_of_nonneg_left h η0])⟩)
    (fun w hw w' hw' => nof (nsub ((op hw).mul (hg (w - w') (by simp [ip_sub_right, hw.1, hw'.1])))
        (nscal (nip ho (nadd hρ (nmul hX hw'.2))) (le_refl ‖w - w'‖)))
      (by simp only [Matrix.sub_mul, outer_mul, Matrix.one_mul, Matrix.mul_sub, ip_add_right]; /-> w : Col n;  hw : w ∈ s;  w' : Col n;  hw' : w' ∈ s  ⊢ ρ + X * w - (ip o ρ + ip o (X * w)) • (v + w) - (ρ + X * w' - (ip o ρ + ip o (X * w')) • (v + w')) = X * w - ip o (X * w) • (v + w) - (X * w' - ip o (X * w') • (v + w)) - (ip o ρ + ip o (X * w')) • (w - w') -/ module)
      (by grw [← mul_assoc, γ1, g1, hη]; /-> w : Col n;  hw : w ∈ s;  w' : Col n;  hw' : w' ∈ s  ⊢ 0.86 * ‖w - w'‖ + 2 * (1e-3 + 2 * (8 * 1e-3)) * ‖w - w'‖ ≤ 9 / 10 * ‖w - w'‖ -/ linarith [norm_nonneg (w - w')]))
  --> w : Col n;  hw : w ∈ s;  hf : (1 - (v + w) * oᵀ) * (ρ + X * w) = w
  refine ⟨1 + ip o (ρ + X * w), w, ?_, hw⟩
  --> ⊢ X * (v + w) = (1 + ip o (ρ + X * w)) • (v + w)
  rw [Matrix.sub_mul, outer_mul, Matrix.one_mul] at hf
  --> hf : ρ + X * w - ip o (ρ + X * w) • (v + w) = w
  rw [Matrix.mul_add]
  --> ⊢ X * v + X * w = (1 + ip o (ρ + X * w)) • (v + w)
  linear_combination (norm := module) hf + e

theorem pow_eig (hr : X * r = μ • r) (k : ℕ) : X ^ k * r = μ ^ k • r := by
  induction k with
  --> ⊢ X ^ 0 * r = μ ^ 0 • r
  | zero => simp
  --> ih : X ^ k * r = μ ^ k • r  ⊢ X ^ (k + 1) * r = μ ^ (k + 1) • r
  | succ k ih => rw [pow_succ, Matrix.mul_assoc, hr, Matrix.mul_smul, ih, smul_smul, pow_succ']

theorem oblique_self (or : ip o r = 1) : (1 - r * oᵀ) * r = 0 := by simp [Matrix.sub_mul, outer_mul, or]

theorem deflate {c q : ℝ} (hg : Gap X o γ) (or : ip o r = 1) (hr : X * r = μ • r) (hκ : ‖o‖ * ‖r‖ ≤ κ) (γ0 : 0 ≤ γ)
    (hq : κ * γ ≤ q) (hX : ‖(1 - r * oᵀ) * X‖ ≤ c * q) {k : ℕ} (hk : 2 ≤ k) :
    |trace (X ^ k) - μ ^ k| ≤ c ^ 2 * q ^ k ∧ ‖(1 - r * oᵀ) * X ^ k‖ ≤ c * q ^ k := by
  have op := (oblique or).of rfl hκ
  --> op : Op (1 - r * oᵀ) κ
  have add (i j : ℕ) : (1 - r * oᵀ) * X ^ i * ((1 - r * oᵀ) * X ^ j) = (1 - r * oᵀ) * X ^ (i + j) := by
    rw [← mul_assoc, mul_sub, ← Matrix.mul_assoc, Matrix.mul_assoc _ _ r, pow_eig hr]
    --> ⊢ ((1 - r * oᵀ) * X ^ i * 1 - (1 - r * oᵀ) * μ ^ i • r * oᵀ) * X ^ j = (1 - r * oᵀ) * X ^ (i + j)
    simp [oblique_self or, pow_add, mul_assoc]
  have step (Y : Matrix n n ℝ) : ‖X * ((1 - r * oᵀ) * Y)‖ ≤ γ * ‖(1 - r * oᵀ) * Y‖ := by
    refine le_of_sq_le_sq ?_ (by positivity)
    --> ⊢ ‖X * ((1 - r * oᵀ) * Y)‖ ^ 2 ≤ (γ * ‖(1 - r * oᵀ) * Y‖) ^ 2
    rw [mul_pow, fnorm_sq, fnorm_sq, Finset.sum_comm]
    --> ⊢ ∑ y, ∑ x, (X * ((1 - r * oᵀ) * Y)) x y ^ 2 ≤ γ ^ 2 * ∑ i, ∑ j, ((1 - r * oᵀ) * Y) i j ^ 2
    nth_rw 2 [Finset.sum_comm]
    --> ⊢ ∑ y, ∑ x, (X * ((1 - r * oᵀ) * Y)) x y ^ 2 ≤ γ ^ 2 * ∑ y, ∑ x, ((1 - r * oᵀ) * Y) x y ^ 2
    rw [Finset.mul_sum]
    --> ⊢ ∑ y, ∑ x, (X * ((1 - r * oᵀ) * Y)) x y ^ 2 ≤ ∑ i, γ ^ 2 * ∑ x, ((1 - r * oᵀ) * Y) x i ^ 2
    refine Finset.sum_le_sum fun j _ => ?_
    --> j : n;  x✝ : j ∈ Finset.univ
    --> ⊢ ∑ x, (X * ((1 - r * oᵀ) * Y)) x j ^ 2 ≤ γ ^ 2 * ∑ x, ((1 - r * oᵀ) * Y) x j ^ 2
    simpa [mul_pow, fnorm_sq, Matrix.mul_apply] using nsq (hg _ (ip_oblique or (of fun i _ => Y i j)))
  have hN (j : ℕ) (hj : 1 ≤ j) : ‖(1 - r * oᵀ) * X ^ j‖ ≤ c * q ^ j := by
    induction j, hj using Nat.le_induction with
    --> ⊢ ‖(1 - r * oᵀ) * X ^ 1‖ ≤ c * q ^ 1
    | base => simpa using hX
    | succ j _ ih =>
      --> ih : ‖(1 - r * oᵀ) * X ^ j‖ ≤ c * q ^ j  ⊢ ‖(1 - r * oᵀ) * X ^ (j + 1)‖ ≤ c * q ^ (j + 1)
      have := (mul_nonneg op.nonneg γ0).trans hq
      --> this : 0 ≤ q
      grw [add_comm, ← add, pow_one, mul_assoc, op.mul (step _), ← mul_assoc, hq, ih, pow_add]
      --> ⊢ q * (c * q ^ j) ≤ c * (q ^ 1 * q ^ j)
      linarith
  refine ⟨?_, hN k (by omega)⟩
  --> ⊢ |(X ^ k).trace - μ ^ k| ≤ c ^ 2 * q ^ k
  obtain ⟨j, rfl⟩ : ∃ j, k = j + 1 := ⟨k - 1, by omega⟩
  --> ⊢ |(X ^ (j + 1)).trace - μ ^ (j + 1)| ≤ c ^ 2 * q ^ (j + 1)
  have := nip (hN j (by omega)) (ntr (hN 1 le_rfl))
  --> this : |ip ((1 - r * oᵀ) * X ^ j) ((1 - r * oᵀ) * X ^ 1)ᵀ| ≤ c * q ^ j * (c * q ^ 1)
  rw [ip_eq_trace', transpose_transpose, add, sub_mul, one_mul, trace_sub, trace_mul_comm, ← Matrix.mul_assoc,
    ← ip_eq_trace', pow_eig hr, ip_smul_left, ip_comm, or, mul_one] at this
  --> this : |(X ^ (j + 1)).trace - μ ^ (j + 1)| ≤ c * q ^ j * (c * q ^ 1)
  exact this.trans_eq (by ring)

end
end Kg

end

section -- K.Crude



/-! Rough bounds from the chevron transfer matrices of circumference four. -/

namespace Kg
noncomputable section
open Matrix
open scoped Matrix.Norms.Frobenius Kronecker

variable {ι : Type} [Fintype ι] [DecidableEq ι] {W : ι → Matrix ι ι ℝ} {χ : ι → ℝ} {m : ℝ}

abbrev Four (ι : Type) := Matrix (ι × ι) (ι × ι) ℝ

def rev4 : Equiv.Perm ((ι × ι) × ι × ι) :=
  ⟨fun x => ((x.2.2, x.2.1), x.1.2, x.1.1), fun x => ((x.2.2, x.2.1), x.1.2, x.1.1), fun _ => rfl, fun _ => rfl⟩

def Sh (Z : Four ι) : Four ι := of fun p q => Z (p.1, q.1) (p.2, q.2)

def Rv (χ : ι → ℝ) (Z : Four ι) : Four ι := of fun p q => χ q.1 * χ p.1 * Z (q.2, q.1) (p.2, p.1)

theorem nSh {Z : Four ι} {a : ℝ} (h : ‖Z‖ ≤ a) : ‖Sh Z‖ ≤ a := by
  rwa [fnorm_reindex (Sh Z) Z (.prodProdProdComm _ _ _ _) fun _ => rfl]

theorem Sh_sub (A B : Four ι) : Sh (A - B) = Sh A - Sh B := rfl

theorem Sh_smul (c : ℝ) (A : Four ι) : Sh (c • A) = c • Sh A := rfl

theorem Sh_Sh (A : Four ι) : Sh (Sh A) = A := rfl

theorem Sym3.mul_apply (h : Sym3 W) (x y a c : ι) : (W x * W y) a c = Em W W (x, y) (a, c) := by
  simp [Matrix.mul_apply, Em_apply, h.s12, h.s23]

def Vm (W : ι → Matrix ι ι ℝ) (χ : ι → ℝ) : Four (ι × ι) := twisted χ (mirror (hcomp (row1 W) (row1 W)))

theorem Vm_apply (d u : (ι × ι) × ι × ι) :
    Vm W χ d u = ip (diagonal χ * (W d.1.1 * W u.1.1 * (W d.1.2 * W u.1.2))) (W d.2.1 * W u.2.1 * (W d.2.2 * W u.2.2)) := by
  simp only [Vm, twisted, Em_apply, Fintype.sum_prod_type, ip, diagonal_mul]
  --> ⊢ ∑ x, ∑ x_1, (χ x • mirror (hcomp (row1 W) (row1 W)) (x, x_1)) d.1 u.1 * mirror (hcomp (row1 W) (row1 W)) (x, x_1) d.2 u.2 = ∑ x, ∑ x_1, χ x * … x x_1 * … x x_1
  rfl

/-- Its square is `Vm`, if `D` is `Em W W`. -/
def gate (χ : ι → ℝ) (D Z : Four ι) : Four ι := diagonal (χ ·.1) * (D * Sh (Z * D))

theorem Vm_flat (h : Sym3 W) (g : Graded W χ χ) (Z : Four ι) : Vm W χ * flat (Sh Z) = flat (Sh (gate χ (Em W W) (gate χ (Em W W) Z))) := by
  have e (d u : (ι × ι) × ι × ι) : Vm W χ d u = χ d.1.1 * ip ((W d.2.1 * W d.1.1) * (diagonal χ * (W u.1.1 * W d.1.2)))
      ((W u.2.1 * W d.2.2) * (W u.2.2 * W u.1.2)) := by
    rw [mul_assoc, ip_mul_left]
    --> ⊢ Vm W χ d u = χ d.1.1 * ip (W d.1.1 * (diagonal χ * (W u.1.1 * W d.1.2))) ((W d.2.1)ᵀ * …)
    simp only [Vm_apply, ← mul_assoc, h.tr, g.swap d.1.1, smul_mul_assoc, ip_smul_left]
    --> ⊢ χ d.1.1 * ip (W d.1.1 * diagonal χ * W u.1.1 * W d.1.2 * W u.1.2) (W d.2.1 * W u.2.1 * W d.2.2 * W u.2.2) = χ d.1.1 * ip (W d.1.1 * diagonal χ * W u.1.1 * W d.1.2) (W d.2.1 * W u.2.1 * W d.2.2 * W u.2.2 * W u.1.2)
    rw [ip_mul_right, h.tr]
  have s1 (a b c d : ι) : Em W W (a, b) (c, d) = Em W W (c, b) (a, d) := by simp [Em_apply, h.s23]
  have s2 (a b c d : ι) : Em W W (a, b) (c, d) = Em W W (a, d) (c, b) := by simp [Em_apply, h.s23]
  have s3 (a b c d : ι) : Em W W (a, b) (c, d) = Em W W (b, a) (d, c) := by simp [Em_apply, mul_comm]
  have e2 (x y : ι) : W x * W y = of fun a c => Em W W (x, y) (a, c) := by ext; /-> ⊢ (W x * W y) i✝ j✝ = of (fun a c => Em W W (x, y) (a, c)) i✝ j✝ -/ exact h.mul_apply ..
  simp only [e2] at e
  --> e : ∀ (d u : (ι × ι) × ι × ι), Vm W χ d u = χ d.1.1 * ip ((of fun a c => Em W W (d.2.1, d.1.1) (a, c)) * (diagonal χ * of fun a c => Em W W (u.1.1, d.1.2) (a, c))) ((of fun a c => Em W W (u.2.1, d.2.2) (a, c)) * of fun a c => Em W W (u.2.2, u.1.2) (a, c))
  generalize Em W W = D at e s1 s2 s3
  --> D : Matrix (ι × ι) (ι × ι) ℝ
  --> e : ∀ (d u : (ι × ι) × ι × ι), Vm W χ d u = χ d.1.1 * ip ((of fun a c => D (d.2.1, d.1.1) (a, c)) * (diagonal χ * of fun a c => D (u.1.1, d.1.2) (a, c))) ((of fun a c => D (u.2.1, d.2.2) (a, c)) * of fun a c => D (u.2.2, u.1.2) (a, c))
  --> s1 : ∀ (a b c d : ι), D (a, b) (c, d) = D (c, b) (a, d)
  --> s2 : ∀ (a b c d : ι), D (a, b) (c, d) = D (a, d) (c, b)
  --> s3 : ∀ (a b c d : ι), D (a, b) (c, d) = D (b, a) (d, c)
  --> ⊢ Vm W χ * flat (Sh Z) = flat (Sh (gate χ D (gate χ D Z)))
  ext ⟨⟨d1, d2⟩, d1', d2'⟩ o
  --> d1 d2 d1' d2' : ι;  o : Unit
  --> ⊢ (Vm W χ * flat (Sh Z)) ((d1, d2), d1', d2') o = flat (Sh (gate χ D (gate χ D Z))) ((d1, d2), d1', d2') o
  unfold gate
  --> ⊢ … = flat (Sh ((diagonal fun x => χ x.1) * (D * Sh ((diagonal fun x => χ x.1) * (D * Sh (Z * D)) * D)))) ((d1, d2), d1', d2') o
  simp only [flat, Sh, of_apply, diagonal_mul]
  --> ⊢ (Vm W χ * of fun i x => Z (i.1.1, i.2.1) (i.1.2, i.2.2)) ((d1, d2), d1', d2') o = χ d1 * (D * of fun p q => ((diagonal fun x => χ x.1) * (D * of fun p q => (Z * D) (p.1, q.1) (p.2, q.2)) * D) (p.1, q.1) (p.2, q.2)) (d1, d1') (d2, d2')
  simp only [↓diagonal_mul, Matrix.mul_apply, e, ip, of_apply, Finset.mul_sum, Finset.sum_mul]
  --> ⊢ ∑ j, ∑ x, ∑ x_1, ∑ x_2, ∑ i, χ d1 * (D (d1', d1) (x, i) * (χ i * D (j.1.1, d2) (i, x_1)) * (D (j.2.1, d2') (x, x_2) * D (j.2.2, j.1.2) (x_2, x_1))) * Z (j.1.1, j.2.1) (j.1.2, j.2.2) = ∑ x, ∑ x_1, ∑ x_2, ∑ i, χ d1 * (D (d1, d1') x * (χ x.1 * (D (x.1, d2) x_2 * (Z (x_2.1, x_1.1) i * D i (x_2.2, x_1.2))) * D x_1 (x.2, d2')))
  simp only [← Fintype.sum_prod_type']
  --> ⊢ ∑ x, χ d1 * (D (d1', d1) (x.2.1, x.2.2.2.2) * (χ x.2.2.2.2 * D (x.1.1.1, d2) (x.2.2.2.2, x.2.2.1)) * (D (x.1.2.1, d2') (x.2.1, x.2.2.2.1) * D (x.1.2.2, x.1.1.2) (x.2.2.2.1, x.2.2.1))) * Z (x.1.1.1, x.1.2.1) (x.1.1.2, x.1.2.2) = ∑ x, χ d1 * (D (d1, d1') x.1 * (χ x.1.1 * (D (x.1.1, d2) x.2.2.1 * (Z (x.2.2.1.1, x.2.1.1) x.2.2.2 * D x.2.2.2 (x.2.2.1.2, x.2.1.2))) * D x.2.1 (x.1.2, d2')))
  refine Fintype.sum_equiv
    ⟨fun (((u1, u2), u1', u2'), a', c, c', a) => ((a, a'), (u1', c'), (u1, c), u2, u2'),
     fun ((a, a'), (u1', c'), (u1, c), u2, u2') => (((u1, u2), u1', u2'), a', c, c', a),
     fun _ => rfl, fun _ => rfl⟩ _ _ ?_
  rintro ⟨⟨⟨u1, u2⟩, u1', u2'⟩, a', c, c', a⟩
  --> u1 u2 u1' u2' a' c c' a : ι  ⊢ (long)
  simp only [Equiv.coe_fn_mk]
  --> ⊢ χ d1 * (D (d1', d1) (a', a) * (χ a * D (u1, d2) (a, c)) * (D (u1', d2') (a', c') * D (u2', u2) (c', c))) * Z (u1, u1') (u2, u2') = χ d1 * (D (d1, d1') (a, a') * (χ a * (D (a, d2) (u1, c) * (Z (u1, u1') (u2, u2') * D (u2, u2') (c, c'))) * D (u1', c') (a', d2')))
  rw [s3 d1', s1 u1, s2 u1' d2', s3 u2']
  --> ⊢ χ d1 * (D (d1, d1') (a, a') * (χ a * D (a, d2) (u1, c)) * (D (u1', c') (a', d2') * D (u2, u2') (c, c'))) * Z (u1, u1') (u2, u2') = …
  ring

def reverse (χ : ι → ℝ) : Four (ι × ι) := of fun x y => if y = rev4 x then χ x.1.1 * χ x.1.2 else 0

theorem reverse_mul (r : Col ((ι × ι) × ι × ι)) : reverse χ * r = of fun x o => χ x.1.1 * χ x.1.2 * r (rev4 x) o := by
  ext
  --> i✝ : (ι × ι) × ι × ι;  j✝ : Unit
  --> ⊢ (reverse χ * r) i✝ j✝ = of (fun x o => χ x.1.1 * χ x.1.2 * r (rev4 x) o) i✝ j✝
  simp [reverse, Matrix.mul_apply]

theorem op_reverse (g : Graded W χ χ) : Op (reverse χ) 1 := by
  refine ⟨zero_le_one, fun r => le_of_sq_le_sq ?_ (by positivity)⟩
  --> r : Col ((ι × ι) × ι × ι)  ⊢ ‖reverse χ * r‖ ^ 2 ≤ (1 * ‖r‖) ^ 2
  simpa [fnorm_sq, reverse_mul, mul_pow, sq (χ _), g.sq] using (Equiv.sum_comp rev4 (r · () ^ 2)).le

theorem Vm_reverse (h : Sym3 W) (g : Graded W χ χ) (r : Col ((ι × ι) × ι × ι)) : (Vm W χ)ᵀ * (reverse χ * r) = reverse χ * (Vm W χ * r) := by
  rw [reverse_mul, reverse_mul]
  --> ⊢ ((Vm W χ)ᵀ * of fun x o => χ x.1.1 * χ x.1.2 * r (rev4 x) o) = of fun x o => χ x.1.1 * χ x.1.2 * (Vm W χ * r) (rev4 x) o
  ext d o
  --> d : (ι × ι) × ι × ι;  o : Unit  ⊢ … d o = of (fun x o => …) d o
  refine (Fintype.sum_equiv rev4 _ _ fun u => ?_).trans (Finset.mul_sum ..).symm
  --> u : (ι × ι) × ι × ι
  --> ⊢ (fun j => (Vm W χ)ᵀ d j) u * (fun j => of (fun x o => χ x.1.1 * χ x.1.2 * r (rev4 x) o) j o) u = χ d.1.1 * χ d.1.2 * ((fun j => Vm W χ (rev4 d) j) (rev4 u) * (fun j => r j o) (rev4 u))
  simp only [transpose_apply, of_apply, Vm_apply]
  --> ⊢ ip (diagonal χ * (W u.1.1 * W d.1.1 * (W u.1.2 * W d.1.2))) (W u.2.1 * W d.2.1 * (W u.2.2 * W d.2.2)) * (χ u.1.1 * χ u.1.2 * r (rev4 u) o) = χ d.1.1 * χ d.1.2 * (ip (diagonal χ * (W (rev4 d).1.1 * W (rev4 u).1.1 * (W (rev4 d).1.2 * W (rev4 u).1.2))) (W (rev4 d).2.1 * W (rev4 u).2.1 * (W (rev4 d).2.2 * W (rev4 u).2.2)) * r (rev4 u) o)
  rw [← ip_transpose, ip_comm, ip_mul_left (diagonal χ)]
  --> ⊢ ip …ᵀ (diagonal χ * (W u.1.1 * W d.1.1 * (W u.1.2 * W d.1.2)))ᵀ * (χ u.1.1 * χ u.1.2 * r (rev4 u) o) = χ d.1.1 * χ d.1.2 * (ip … ((diagonal χ)ᵀ * …) * r (rev4 u) o)
  simp [h.tr, rev4, mul_assoc, g.swap, fun s A => (mul_assoc _ _ A).symm.trans (congrArg (· * A) (g.swap s)), ip_smul_right]
  ring_nf
  --> ⊢ χ u.1.1 ^ 3 * χ d.1.1 ^ 2 * χ u.1.2 ^ 3 * χ d.1.2 ^ 2 * ip (W d.2.2 * (W u.2.2 * (W d.2.1 * W u.2.1))) (W d.1.2 * (W u.1.2 * (W d.1.1 * (W u.1.1 * diagonal χ)))) * r ((u.2.2, u.2.1), u.1.2, u.1.1) o = χ u.1.1 * χ d.1.1 ^ 2 * χ u.1.2 * χ d.1.2 ^ 2 * ip (W d.2.2 * (W u.2.2 * (W d.2.1 * W u.2.1))) (W d.1.2 * (W u.1.2 * (W d.1.1 * (W u.1.1 * diagonal χ)))) * r ((u.2.2, u.2.1), u.1.2, u.1.1) o
  simp [sq, pow_three, g.sq]

structure CrudeHyp (χ : ι → ℝ) (m : ℝ) (D X₀ X₁ : Four ι) : Prop where
  hm : 0.9988 ≤ m ∧ m ≤ 1.002
  nD : ‖D‖ ^ 2 ≤ 2.03
  nDD : ‖D * D‖ ≤ 1.12
  e0 : ‖D * X₀ - (Sh X₁)ᵀ‖ ^ 2 ≤ 1.2e-10
  e1 : ‖D * X₁ - m • (diagonal (χ ·.1) * X₀ᵀ : Four ι)‖ ^ 2 ≤ 7.2e-10
  n0 : ‖X₀‖ ^ 2 ≤ 1
  lo : 0.9999 ≤ ‖X₀‖ ^ 2
  n1 : ‖X₁‖ ^ 2 ≤ 1.03
  ov : 0.9729 ≤ ip (Rv χ X₀) X₀

/-- The bounds that start the bootstrap. -/
def Rough (X : Four ι) (r : ℝ) : Prop :=
  ∀ k, 2 ≤ k → trace (X ^ k) ≤ (1 + 0.77 ^ k) * r ^ k ∧ ‖X ^ k‖ ^ 2 ≤ 1.064 * (1 + 0.13 * 0.77 ^ k + (0.77 ^ k) ^ 2) * (r ^ k) ^ 2

theorem Rough.mono {X : Four ι} {r s : ℝ} (h : Rough X r) (hr : 0 ≤ r ∧ r ≤ s) : Rough X s := fun k hk => by
  --> ⊢ (X ^ k).trace ≤ (1 + 0.77 ^ k) * s ^ k ∧ ‖X ^ k‖ ^ 2 ≤ 1.064 * (1 + 0.13 * 0.77 ^ k + (0.77 ^ k) ^ 2) * (s ^ k) ^ 2
  have := hr.1
  --> this : 0 ≤ r
  grw [← hr.2]
  --> ⊢ (X ^ k).trace ≤ (1 + 0.77 ^ k) * r ^ k ∧ ‖X ^ k‖ ^ 2 ≤ … * (r ^ k) ^ 2
  exact h k hk

theorem crude_pow {X J : Four ι} {v : Col (ι × ι)} (hX : ‖X‖ ^ 2 ≤ 1.587) (hJ : Op J 1) (hs : ∀ r : Col (ι × ι), Xᵀ * (J * r) = J * (X * r))
    (hv : ‖v‖ ≤ 1) (lo : 0.9999 ≤ ‖v‖ ^ 2) (ov : 0.9729 ≤ ip (J * v) v) (hR : ‖X * v - v‖ ≤ 1.3e-4) : Rough X 1.000134 := by
  intro k hk
  --> k : ℕ;  hk : 2 ≤ k
  --> ⊢ (X ^ k).trace ≤ (1 + 0.77 ^ k) * 1.000134 ^ k ∧ ‖X ^ k‖ ^ 2 ≤ 1.064 * (1 + 0.13 * 0.77 ^ k + (0.77 ^ k) ^ 2) * (1.000134 ^ k) ^ 2
  have hN : ‖X - v * vᵀ‖ ≤ 0.767 := by
    refine fnorm_le_of_sq le_rfl ?_ (by norm_num)
    --> ⊢ ‖X - v * vᵀ‖ ^ 2 ≤ 0.767 ^ 2
    have h1 := (abs_le.1 (nip hv hR)).1
    --> h1 : -(1 * 13e-5) ≤ ip v (X * v - v)
    rw [ip_sub_right, ip_self] at h1
    --> h1 : -(1 * 13e-5) ≤ ip v (X * v) - ‖v‖ ^ 2
    rw [fnorm_sub_sq, ← ip_mul_right, ip_comm]
    --> ⊢ ‖X‖ ^ 2 - 2 * ip v (X * v) + ‖v * vᵀ‖ ^ 2 ≤ 0.767 ^ 2
    linarith [nsq (nmul hv (ntr hv))]
  obtain ⟨o, hg, o1, no⟩ : ∃ o, Gap X o 0.767 ∧ ip o v = 1 ∧ ‖o‖ ≤ 1.0002 * 1 := by
    have : 0 < ‖v‖ ^ 2 := by linarith
    refine ⟨(‖v‖ ^ 2)⁻¹ • v, .smul (fun w hw => ?_) (inv_ne_zero this.ne'),
      by rw [ip_smul_left, ip_self, inv_mul_cancel₀ this.ne'], nscal (by grw [abs_inv, abs_sq, ← lo]; norm_num) hv⟩
    --> w : Col (ι × ι);  hw : ip v w = 0  ⊢ ‖X * w‖ ≤ 0.767 * ‖w‖
    simpa [Matrix.sub_mul, outer_mul, hw] using nmul hN (le_refl ‖w‖)
  obtain ⟨μ, w, hr, ow, nw⟩ := exists_eig (g := 5) (κ := 1.003) (fnorm_le_of_sq hX (by norm_num) (by norm_num)) hg
    (by linarith) o1 hR (by norm_num) (by grw [no, hv]; norm_num) (by norm_num)
  --> μ : ℝ;  w : Col (ι × ι);  hr : X * (v + w) = μ • (v + w);  ow : ip o w = 0;  nw : ‖w‖ ≤ 5 * 13e-5
  have b1 : |μ ^ k| ≤ 1.000134 ^ k := by
    have h1 := (abs_add_le _ _).trans (add_le_add (nip (hJ.mul hv) hR) (nip (hJ.mul hR) nw))
    --> h1 : |ip (J * v) (X * v - v) + ip (J * (X * v - v)) w| ≤ 1 * 1 * 13e-5 + 1 * 13e-5 * (5 * 13e-5)
    grw [Matrix.mul_sub, ← hs, ← eig_eq hr, abs_mul, ← le_abs_self (_ + _), ← ov, ← (abs_le.1 (nip (hJ.mul hv) nw)).1] at h1
    --> h1 : |μ - 1| * (0.9729 + -(1 * 1 * (5 * 13e-5))) ≤ 1 * 1 * 13e-5 + 1 * 13e-5 * (5 * 13e-5)
    rw [abs_pow]; gcongr; /-> ⊢ |μ| ≤ 1.000134 -/ linarith [abs_sub_abs_le_abs_sub μ 1, abs_one (α := ℝ)]
  have b2 : (1 : ℝ) ≤ 1.000134 ^ k := one_le_pow₀ (by norm_num)
  have b3 : (0 : ℝ) ≤ 0.77 ^ k := by positivity
  have b4 := mul_le_mul_of_nonneg_left b2 b3
  --> b4 : 0.77 ^ k * 1 ≤ 0.77 ^ k * 1.000134 ^ k
  have nr : ‖v + w‖ ≤ 1.0007 := (nadd hv nw).trans (by norm_num)
  have or : ip o (v + w) = 1 := by simp [ip_add_right, o1, ow]
  replace hN : ‖X - (v + w) * vᵀ‖ ≤ 0.768 := nof (nsub hN (nmul nw (ntr hv))) (by rw [Matrix.add_mul, sub_sub]) (by norm_num)
  replace ov : 0.9715 ≤ ip (J * (v + w)) (v + w) := by
    grw [Matrix.mul_add, ip_add_left, ip_add_right, ← (abs_le.1 (nip (hJ.mul nw) nr)).1, ← (abs_le.1 (nip (hJ.mul hv) nw)).1, ← ov]
    --> ⊢ 0.9715 ≤ 0.9729 + -(1 * 1 * (5 * 13e-5)) + -(1 * (5 * 13e-5) * 1.0007)
    norm_num
  generalize v + w = r at *
  --> r : Col (ι × ι);  hr : X * r = μ • r;  nr : ‖r‖ ≤ 1.0007;  or : ip o r = 1;  hN : ‖X - r * vᵀ‖ ≤ 0.768
  --> ov : 0.9715 ≤ ip (J * r) r
  have hκ : ‖o‖ * ‖r‖ ≤ 1.001 := by grw [no, nr]; /-> ⊢ 1.0002 * 1 * 1.0007 ≤ 1.001 -/ norm_num
  obtain ⟨ht, hl⟩ := deflate (c := 1) (q := 0.77) hg or hr hκ (by norm_num) (by norm_num)
    (nof (((oblique or).of rfl hκ).mul hN) (by simp [mul_sub, ← Matrix.mul_assoc, oblique_self or]) (by norm_num)) hk
  --> ht : |(X ^ k).trace - μ ^ k| ≤ 1 ^ 2 * 0.77 ^ k;  hl : ‖(1 - r * oᵀ) * X ^ k‖ ≤ 1 * 0.77 ^ k
  refine ⟨by linarith [(abs_le.1 ht).2, (abs_le.1 b1).2], ?_⟩
  --> ⊢ ‖X ^ k‖ ^ 2 ≤ 1.064 * (1 + 0.13 * 0.77 ^ k + (0.77 ^ k) ^ 2) * (1.000134 ^ k) ^ 2
  obtain ⟨l, Xl, lr, nl⟩ : ∃ l : Col _, Xᵀ * l = μ • l ∧ ip l r = 1 ∧ ‖l‖ ≤ 1.0294 * (1 * 1.0007) :=
    ⟨(ip (J * r) r)⁻¹ • (J * r), by rw [Matrix.mul_smul, hs, hr, Matrix.mul_smul, smul_comm], by rw [ip_smul_left]; /-> ⊢ (ip (J * r) r)⁻¹ * ip (J * r) r = 1 -/ field_simp,
      nscal (by grw [abs_inv, ← le_abs_self, ← ov]; norm_num) (hJ.mul nr)⟩
  --> l : Col (ι × ι);  Xl : Xᵀ * l = μ • l;  lr : ip l r = 1;  nl : ‖l‖ ≤ 1.0294 * (1 * 1.0007)
  have nA := ((oblique lr).of (a := 1.031) rfl (by grw [nl, nr]; norm_num)).mul hl
  --> nA : ‖(1 - r * lᵀ) * ((1 - r * oᵀ) * X ^ k)‖ ≤ 1.031 * (1 * 0.77 ^ k)
  have e : X ^ k = (1 - r * lᵀ) * ((1 - r * oᵀ) * X ^ k) + μ ^ k • (r * lᵀ) := by
    rw [← Matrix.mul_smul, ← transpose_smul, ← pow_eig Xl, ← mul_assoc, mul_sub, ← Matrix.mul_assoc, oblique_self lr]
    --> ⊢ X ^ k = ((1 - r * lᵀ) * 1 - 0 * oᵀ) * X ^ k + r * (Xᵀ ^ k * l)ᵀ
    simp [sub_mul, Matrix.mul_assoc]
  have left (y : Col _) := (congrArg (ip l) (Matrix.mul_assoc _ ((1 - r * oᵀ) * X ^ k) y)).trans (ip_oblique lr _)
  --> left : ∀ (y : Col (ι × ι)), ip l ((1 - r * lᵀ) * ((1 - r * oᵀ) * X ^ k) * y) = 0
  generalize (1 - r * lᵀ) * ((1 - r * oᵀ) * X ^ k) = A at nA e left
  --> A : Matrix (ι × ι) (ι × ι) ℝ;  nA : ‖A‖ ≤ 1.031 * (1 * 0.77 ^ k);  e : X ^ k = A + μ ^ k • (r * lᵀ)
  --> left : ∀ (y : Col (ι × ι)), ip l (A * y) = 0
  have right : A * r = 0 := by simpa [e, Matrix.add_mul, outer_mul, lr] using pow_eig hr k
  have near : ‖l - r‖ ≤ 0.252 := fnorm_le_of_sq (fnorm_sub_sq _ _).le (by linarith only [nsq nl, nsq nr, lr]) (by norm_num)
  have cross := nip near (nmul nA near)
  --> cross : |ip (l - r) (A * (l - r))| ≤ 0.252 * (1.031 * (1 * 0.77 ^ k) * 0.252)
  rw [Matrix.mul_sub, right, sub_zero, ip_sub_left, left, zero_sub, abs_neg, ip_comm, ip_mul_right] at cross
  --> cross : |ip A (r * lᵀ)| ≤ 0.252 * (1.031 * (1 * 0.77 ^ k) * 0.252)
  grw [e, fnorm_add_sq, ip_smul_right, le_abs_self (_ * ip _ _), abs_mul, b1, cross, nsq nA, nsq (nscal b1 (nmul nr (ntr nl)))]
  --> ⊢ (1.031 * (1 * 0.77 ^ k)) ^ 2 + 2 * (1.000134 ^ k * (0.252 * (1.031 * (1 * 0.77 ^ k) * 0.252))) + (1.000134 ^ k * (1.0007 * (1.0294 * (1 * 1.0007)))) ^ 2 ≤ …
  generalize (0.77 ^ k : ℝ) = a, (1.000134 ^ k : ℝ) = b at b2 b3 b4
  --> a b : ℝ;  b2 : 1 ≤ b;  b3 : 0 ≤ a;  b4 : a * 1 ≤ a * b
  --> ⊢ (1.031 * (1 * a)) ^ 2 + 2 * (b * (0.252 * (1.031 * (1 * a) * 0.252))) + (b * (1.0007 * (1.0294 * (1 * 1.0007)))) ^ 2 ≤ 1.064 * (1 + 0.13 * a + a ^ 2) * b ^ 2
  have b0 := zero_le_one.trans b2
  --> b0 : 0 ≤ b
  linarith only [mul_self_le_mul_self (by positivity) b4, mul_le_mul_of_nonneg_left b4 b0, mul_nonneg b3 (sq_nonneg b), sq_nonneg a, sq_nonneg b]

theorem CrudeHyp.rough {D₀ X₀ X₁ : Four ι} (c : CrudeHyp χ m D₀ X₀ X₁) (h : Sym3 W) (g : Graded W χ χ)
    (hD : ‖Em W W - D₀‖ ≤ 1e-5) : Op (Em W W) 1.06 ∧ Rough (Vm W χ) (m * m * 1.000134) := by
  have tD : (Em W W)ᵀ = Em W W := by simp [Em_transpose, h.tr]
  have hV := Vm_flat h g
  --> hV : ∀ (Z : Four ι), Vm W χ * flat (Sh Z) = flat (Sh (gate χ (Em W W) (gate χ (Em W W) Z)))
  have nV : ‖Vm W χ ^ 1‖ ≤ ‖(Em W W * Em W W) ^ 2‖ := (fnorm_twisted g.sq _ 0).trans_eq <| by
    --> ⊢ ‖twisted 1 (mirror (hcomp (row1 W) (row1 W))) ^ (0 + 1)‖ = ‖(Em W W * Em W W) ^ 2‖
    rw [pow_one, twisted_one, ← Dbl, fnorm_Dbl_mirror, Dbl, Em_hcomp, ← sq]
    --> ⊢ ‖Em (row1 W) (row1 W) ^ 2‖ = ‖(Em W W * Em W W) ^ 2‖
    simp only [Em, Finset.sum_mul_sum, Fintype.sum_prod_type, row1, mul_kronecker_mul]
  generalize Em W W = D at hD tD hV nV
  --> D : Matrix (ι × ι) (ι × ι) ℝ;  hD : ‖D - D₀‖ ≤ 1e-5;  tD : Dᵀ = D
  --> hV : ∀ (Z : Four ι), Vm W χ * flat (Sh Z) = flat (Sh (gate χ D (gate χ D Z)))
  --> nV : ‖Vm W χ ^ 1‖ ≤ ‖(D * D) ^ 2‖  ⊢ Op D 1.06 ∧ Rough (Vm W χ) (m * m * 1.000134)
  have nD0 : ‖D₀‖ ≤ 1.425 := fnorm_le_of_sq c.nD (by norm_num) (by norm_num)
  have n0 : ‖X₀‖ ≤ 1 := fnorm_le_of_sq c.n0 (by norm_num) (by norm_num)
  have n1 : ‖X₁‖ ≤ 1.02 := fnorm_le_of_sq c.n1 (by norm_num) (by norm_num)
  have e0 := fnorm_le_of_sq (a := 1.1e-5) c.e0 (by norm_num) (by norm_num)
  --> e0 : ‖D₀ * X₀ - (Sh X₁)ᵀ‖ ≤ 11e-6
  have e1 := fnorm_le_of_sq (a := 2.7e-5) c.e1 (by norm_num) (by norm_num)
  --> e1 : ‖D₀ * X₁ - m • ((diagonal fun x => χ x.1) * X₀ᵀ)‖ ≤ 27e-6
  have nDD : ‖D * D‖ ≤ 1.121 := nof (nadd c.nDD (nadd (nmul (nadd hD nD0) hD) (nmul hD nD0))) (by noncomm_ring) (by norm_num)
  have op : Op D 1.06 := (Op.sqrt (.of_norm (nof nDD (by rw [tD]) le_rfl))).of rfl (Real.sqrt_le_iff.2 (by norm_num))
  have sign : Op (diagonal (χ ·.1) : Four ι) 1 := (Op.sqrt (Op.one.of (by simp [g.sq]) le_rfl)).of rfl (by simp)
  have e2 : ‖gate χ D X₀ᵀ - m • X₀ᵀ‖ ≤ 6e-5 := by
    refine nof (sign.mul (nadd (op.mul (nSh (ntr (nadd (nmul hD n0) e0)))) (nadd (nmul hD n1) e1))) ?_ (by norm_num)
    --> ⊢ gate χ D X₀ᵀ - m • X₀ᵀ = (diagonal fun x => χ x.1) * (D * Sh ((D - D₀) * X₀ + (D₀ * X₀ - (Sh X₁)ᵀ))ᵀ + ((D - D₀) * X₁ + (D₀ * X₁ - m • ((diagonal fun x => χ x.1) * X₀ᵀ))))
    simp [gate, sub_mul, mul_sub, Sh_sub, Sh_Sh, tD, ← mul_assoc, g.sq]
  have m0 : 0 < m := by linarith only [c.hm]
  have e3 : ‖gate χ D (gate χ D X₀ᵀ) - (m * m) • X₀ᵀ‖ ≤ 1.28e-4 := by
    refine nof (nadd (sign.mul (op.mul (nSh (op.rmul e2)))) (nscal ((abs_of_pos m0).trans_le c.hm.2) e2)) ?_ (by norm_num)
    --> ⊢ … = (diagonal fun x => χ x.1) * (D * Sh ((gate χ D X₀ᵀ - m • X₀ᵀ) * D)) + m • (gate χ D X₀ᵀ - m • X₀ᵀ)
    simp [gate, sub_mul, mul_sub, Sh_sub, Sh_smul, smul_sub, smul_smul]
  replace m0 := mul_pos m0 m0
  --> m0 : 0 < m * m
  have mi : |(m * m)⁻¹| ≤ 1.00241 := by rw [abs_inv, abs_of_pos m0, ← sq]; grw [← c.hm.1]; /-> ⊢ (0.9988 ^ 2)⁻¹ ≤ 1.00241 -/ norm_num
  refine ⟨op, fun k hk => ?_⟩
  --> k : ℕ;  hk : 2 ≤ k
  --> ⊢ (Vm W χ ^ k).trace ≤ (1 + 0.77 ^ k) * (m * m * 1.000134) ^ k ∧ ‖Vm W χ ^ k‖ ^ 2 ≤ 1.064 * (1 + 0.13 * 0.77 ^ k + (0.77 ^ k) ^ 2) * ((m * m * 1.000134) ^ k) ^ 2
  have := crude_pow (X := (m * m)⁻¹ • Vm W χ) (v := flat (Sh X₀ᵀ))
    ((nsq (nscal mi (nof nV (pow_one _).symm (npow nDD one_le_two)))).trans (by norm_num)) (op_reverse g)
    (fun r => by simp only [transpose_smul, Matrix.smul_mul, Vm_reverse h g, Matrix.mul_smul])
    (by rw [fnorm_flat]; /-> ⊢ ‖Sh X₀ᵀ‖ ≤ 1 -/ exact nSh (ntr n0))
    (c.lo.trans (by simpa only [Sh_Sh, transpose_transpose] using nsq (ntr (nSh (fnorm_flat (Sh X₀ᵀ)).ge))))
    (c.ov.trans_eq (by
      --> ⊢ ip (Rv χ X₀) X₀ = ip (reverse χ * flat (Sh X₀ᵀ)) (flat (Sh X₀ᵀ))
      rw [reverse_mul, ← ip_transpose, ← ip_flat]
      --> ⊢ ip (flat (Rv χ X₀)ᵀ) (flat X₀ᵀ) = ip (of fun x o => χ x.1.1 * χ x.1.2 * flat (Sh X₀ᵀ) (rev4 x) o) (flat (Sh X₀ᵀ))
      exact Fintype.sum_equiv (.prodProdProdComm _ _ _ _) _ _ fun _ => rfl))
    (by
      --> ⊢ ‖(m * m)⁻¹ • Vm W χ * flat (Sh X₀ᵀ) - flat (Sh X₀ᵀ)‖ ≤ 13e-5
      rw [Matrix.smul_mul, hV, ← flat_smul, ← flat_sub, fnorm_flat]
      --> ⊢ ‖(m * m)⁻¹ • Sh (gate χ D (gate χ D X₀ᵀ)) - Sh X₀ᵀ‖ ≤ 13e-5
      exact nof (nscal mi (nSh e3)) (by rw [Sh_sub, Sh_smul, smul_sub, inv_smul_smul₀ m0.ne']) (by norm_num)) k hk
  --> this : (((m * m)⁻¹ • Vm W χ) ^ k).trace ≤ (1 + 0.77 ^ k) * 1.000134 ^ k ∧ ‖((m * m)⁻¹ • Vm W χ) ^ k‖ ^ 2 ≤ 1.064 * (1 + 0.13 * 0.77 ^ k + (0.77 ^ k) ^ 2) * (1.000134 ^ k) ^ 2
  generalize m * m = r at m0 this
  --> r : ℝ;  m0 : 0 < r
  --> this : ((r⁻¹ • Vm W χ) ^ k).trace ≤ (1 + 0.77 ^ k) * 1.000134 ^ k ∧ ‖(r⁻¹ • Vm W χ) ^ k‖ ^ 2 ≤ …
  --> ⊢ (Vm W χ ^ k).trace ≤ (1 + 0.77 ^ k) * (r * 1.000134) ^ k ∧ ‖Vm W χ ^ k‖ ^ 2 ≤ … * ((r * 1.000134) ^ k) ^ 2
  rw [smul_pow, trace_smul, norm_smul, Real.norm_of_nonneg (by positivity), smul_eq_mul, mul_pow, inv_pow, inv_pow,
    inv_mul_le_iff₀ (by positivity), inv_mul_le_iff₀ (by positivity)] at this
  --> this : trace (Vm W χ ^ k) ≤ r ^ k * ((1 + 0.77 ^ k) * 1.000134 ^ k) ∧ ‖Vm W χ ^ k‖ ^ 2 ≤ (r ^ k) ^ 2 * (… * (1.000134 ^ k) ^ 2)
  rw [mul_pow]
  --> ⊢ (Vm W χ ^ k).trace ≤ (1 + 0.77 ^ k) * (r ^ k * 1.000134 ^ k) ∧ ‖Vm W χ ^ k‖ ^ 2 ≤ … * (r ^ k * 1.000134 ^ k) ^ 2
  constructor <;> linarith only [this]

end
end Kg

end

section -- K.Spin



/-! The 3j symbol is the only invariant tensor of three spins. This gives its orthogonality, and the 6j symbol. -/

namespace Kg
noncomputable section
open Matrix Finset
open Numerics (bino sb dim skew theta t3 six)

def lad (j x : ℕ) : ℝ := √((x + 1) * (2 * j - x : ℕ))

theorem lad_ne {j x : ℕ} (h : x < 2 * j) : lad j x ≠ 0 := by
  have := Nat.sub_pos_of_lt h
  --> this : 0 < 2 * j - x
  unfold lad
  --> ⊢ √((↑x + 1) * ↑(2 * j - x)) ≠ 0
  positivity

theorem lad_sb (j x : ℕ) : lad j x * sb j x = (x + 1) * sb j (x + 1) ∧ lad j x * sb j (x + 1) = (2 * j - x : ℕ) * sb j x := by
  have : ((2 * j).choose (x + 1) * (x + 1) : ℝ) = (2 * j).choose x * (2 * j - x : ℕ) :=
    mod_cast Nat.choose_succ_right_eq _ _
  constructor <;> rw [← sq_eq_sq₀ (by unfold lad sb; positivity) (by unfold sb; positivity), mul_pow, mul_pow, sb_sq, sb_sq,
    lad, Real.sq_sqrt (by positivity)]
  --> ⊢ (↑x + 1) * ↑(2 * j - x) * ↑((2 * j).choose x) = (↑x + 1) ^ 2 * ↑((2 * j).choose (x + 1))
  · linear_combination -(x + 1) * this
  --> ⊢ (↑x + 1) * ↑(2 * j - x) * ↑((2 * j).choose (x + 1)) = ↑(2 * j - x) ^ 2 * ↑((2 * j).choose x)
  · linear_combination (2 * j - x : ℕ) * this

/-- A combination of the two ladder operators and the weight. -/
def lie (α β γ : ℝ) (j : ℕ) : Matrix (Mg j) (Mg j) ℝ := of fun x y =>
  (if y.1 + 1 = x then α * lad j y else 0) + (if x.1 + 1 = y then β * lad j x else 0) +
    if x.1 = y then γ * (2 * x.1 - 2 * j) else 0

variable (α β γ : ℝ) {a b c j : ℕ}

theorem lie_tr (j : ℕ) : (lie α β γ j)ᵀ = lie β α γ j := by
  ext x y
  --> x y : Mg j  ⊢ (lie α β γ j)ᵀ x y = lie β α γ j x y
  simp only [lie, transpose_apply, of_apply]
  --> ⊢ (((if ↑x + 1 = ↑y then α * lad j ↑x else 0) + if ↑y + 1 = ↑x then β * lad j ↑y else 0) + if ↑y = ↑x then γ * (2 * ↑↑y - 2 * ↑j) else 0) = ((if ↑y + 1 = ↑x then β * lad j ↑y else 0) + if ↑x + 1 = ↑y then α * lad j ↑x else 0) + if ↑x = ↑y then γ * (2 * ↑↑x - 2 * ↑j) else 0
  grind

/-- The coordinate `x` of the monomial `u ^ i`. -/
def mon (j x i : ℕ) : ℝ := if i = x then (sb j x)⁻¹ else 0

theorem lie_mon (x : Mg j) {i : ℕ} (hi : i ≤ 2 * j) :
    ∑ y, lie α β γ j x y * mon j y i = act α β γ (2 * j) (mon j x) i := by
  rw [Fintype.sum_eq_single ⟨i, by omega⟩ fun y hy => by rw [mon, if_neg (by grind), mul_zero]]
  --> ⊢ lie α β γ j x ⟨i, ⋯⟩ * mon j (↑⟨i, ⋯⟩) i = act α β γ (2 * j) (mon j ↑x) i
  obtain ⟨x, hx⟩ := x
  --> x : ℕ;  hx : x < 2 * j + 1
  --> ⊢ lie α β γ j ⟨x, hx⟩ ⟨i, ⋯⟩ * mon j (↑⟨i, ⋯⟩) i = act α β γ (2 * j) (mon j ↑⟨x, hx⟩) i
  have h1 := sb_pos hi
  --> h1 : 0 < sb j i
  have h2 := sb_pos (Nat.le_of_lt_succ hx)
  --> h2 : 0 < sb j x
  simp only [lie, act, mon, of_apply, if_true]
  --> ⊢ (((if i + 1 = x then α * lad j i else 0) + if x + 1 = i then β * lad j x else 0) + if x = i then γ * (2 * ↑x - 2 * ↑j) else 0) * (sb j i)⁻¹ = ((α * (↑(2 * j) - ↑i) * if i + 1 = x then (sb j x)⁻¹ else 0) + β * ↑i * if i - 1 = x then (sb j x)⁻¹ else 0) + γ * (2 * ↑i - ↑(2 * j)) * if i = x then (sb j x)⁻¹ else 0
  have e : β * i * (if i - 1 = x then (sb j x)⁻¹ else 0) = if x + 1 = i then β * i * (sb j x)⁻¹ else 0 := by
    cases i <;> simp [eq_comm]
  rw [e]
  --> ⊢ … = (… + if x + 1 = i then β * ↑i * (sb j x)⁻¹ else 0) + …
  split_ifs <;> try omega
  --> h✝³ : i + 1 = x;  h✝² : ¬x + 1 = i;  h✝¹ : ¬x = i;  h✝ : ¬i = x
  --> ⊢ (α * lad j i + 0 + 0) * (sb j i)⁻¹ = α * (↑(2 * j) - ↑i) * (sb j x)⁻¹ + 0 + γ * (2 * ↑i - ↑(2 * j)) * 0
  · subst x
    --> hx : i + 1 < 2 * j + 1;  h2 : 0 < sb j (i + 1)
    --> e : (β * ↑i * if i - 1 = i + 1 then (sb j (i + 1))⁻¹ else 0) = if i + 1 + 1 = i then β * ↑i * (sb j (i + 1))⁻¹ else 0
    --> h✝² : ¬i + 1 + 1 = i;  h✝¹ : ¬i + 1 = i;  h✝ : ¬i = i + 1
    --> ⊢ (α * lad j i + 0 + 0) * (sb j i)⁻¹ = α * (↑(2 * j) - ↑i) * (sb j (i + 1))⁻¹ + 0 + γ * (2 * ↑i - ↑(2 * j)) * 0
    have := (lad_sb j i).2
    --> this : lad j i * sb j (i + 1) = ↑(2 * j - i) * sb j i
    rw [Nat.cast_sub hi] at this
    --> this : lad j i * sb j (i + 1) = (↑(2 * j) - ↑i) * sb j i
    field_simp
    --> ⊢ (α * lad j i + 0 + 0) * sb j (i + 1) = sb j i * (α * (↑(2 * j) - ↑i) + 0 * sb j (i + 1) + 0 * sb j (i + 1) * γ * (↑i * 2 - ↑(2 * j)))
    linear_combination α * this
  --> h✝³ : ¬i + 1 = x;  h✝² : x + 1 = i;  h✝¹ : ¬x = i;  h✝ : ¬i = x
  --> ⊢ (0 + β * lad j x + 0) * (sb j i)⁻¹ = α * (↑(2 * j) - ↑i) * 0 + β * ↑i * (sb j x)⁻¹ + γ * (2 * ↑i - ↑(2 * j)) * 0
  · subst i
    --> hi : x + 1 ≤ 2 * j;  h1 : 0 < sb j (x + 1)
    --> e : (β * ↑(x + 1) * if x + 1 - 1 = x then (sb j x)⁻¹ else 0) = if x + 1 = x + 1 then β * ↑(x + 1) * (sb j x)⁻¹ else 0
    --> h✝² : ¬x + 1 + 1 = x;  h✝¹ : ¬x = x + 1;  h✝ : ¬x + 1 = x
    --> ⊢ (0 + β * lad j x + 0) * (sb j (x + 1))⁻¹ = α * (↑(2 * j) - ↑(x + 1)) * 0 + β * ↑(x + 1) * (sb j x)⁻¹ + γ * (2 * ↑(x + 1) - ↑(2 * j)) * 0
    push_cast
    --> ⊢ … = α * (2 * ↑j - (↑x + 1)) * 0 + β * (↑x + 1) * (sb j x)⁻¹ + γ * (2 * (↑x + 1) - 2 * ↑j) * 0
    field_simp
    --> ⊢ (0 + β * lad j x + 0) * sb j x = sb j (x + 1) * (0 * α * (2 * ↑j - (↑x + 1)) * sb j x + β * (↑x + 1) + 0 * 2 * sb j x * γ * (↑x + 1 - ↑j))
    linear_combination β * (lad_sb j x).1
  --> h✝³ : ¬i + 1 = x;  h✝² : ¬x + 1 = i;  h✝¹ : x = i;  h✝ : i = x
  --> ⊢ (0 + 0 + γ * (2 * ↑x - 2 * ↑j)) * (sb j i)⁻¹ = α * (↑(2 * j) - ↑i) * 0 + 0 + γ * (2 * ↑i - ↑(2 * j)) * (sb j x)⁻¹
  · subst i; /-> hi : x ≤ 2 * j;  h1 : 0 < sb j x;  e : (β * ↑x * if x - 1 = x then (sb j x)⁻¹ else 0) = if x + 1 = x then β * ↑x * (sb j x)⁻¹ else 0;  h✝² h✝¹ : ¬x + 1 = x;  h✝ : x = x  ⊢ (0 + 0 + γ * (2 * ↑x - 2 * ↑j)) * (sb j x)⁻¹ = α * (↑(2 * j) - ↑x) * 0 + 0 + γ * (2 * ↑x - ↑(2 * j)) * (sb j x)⁻¹ -/ simp
  --> h✝³ : ¬i + 1 = x;  h✝² : ¬x + 1 = i;  h✝¹ : ¬x = i;  h✝ : ¬i = x
  --> ⊢ (0 + 0 + 0) * (sb j i)⁻¹ = α * (↑(2 * j) - ↑i) * 0 + 0 + γ * (2 * ↑i - ↑(2 * j)) * 0
  · simp

/-- The 3j symbol, as a family of matrices. -/
def tm (a b c : ℕ) (x : Mg a) : Matrix (Mg b) (Mg c) ℝ := of fun y z => t3 a b c x y z

theorem tm_tr (x : Mg a) : (tm a b c x)ᵀ = (-1 : ℝ) ^ (a + b + c) • tm a c b x := by
  ext; /-> i✝ : Mg c;  j✝ : Mg b  ⊢ (tm a b c x)ᵀ i✝ j✝ = ((-1) ^ (a + b + c) • tm a c b x) i✝ j✝ -/ exact t3_swap23 ..

theorem tm_skew (h : ¬skew a b c = 0) : tm a b c = 0 := by
  ext; /-> x✝ : Mg a;  i✝ : Mg b;  j✝ : Mg c  ⊢ tm a b c x✝ i✝ j✝ = 0 x✝ i✝ j✝ -/ exact t3_skew h ..

def Invar (T : Mg a → Matrix (Mg b) (Mg c) ℝ) : Prop :=
  ∀ α β γ x, ∑ x', lie α β γ a x x' • T x' = -(lie α β γ b * T x + T x * lie β α γ c)

theorem invar_iff {T : Mg a → Matrix (Mg b) (Mg c) ℝ} : Invar T ↔ ∀ α β γ x y z,
    ∑ x', lie α β γ a x x' * T x' y z + (∑ y', lie α β γ b y y' * T x y' z + ∑ z', lie α β γ c z z' * T x y z') = 0 := by
  refine forall₄_congr fun α β γ x => ?_
  --> α β γ : ℝ;  x : Mg a
  --> ⊢ ∑ x', lie α β γ a x x' • T x' = -(lie α β γ b * T x + T x * lie β α γ c) ↔ ∀ (y : Mg b) (z : Mg c), …
  rw [eq_neg_iff_add_eq_zero, ← lie_tr α β γ c, ← Matrix.ext_iff]
  --> ⊢ (∀ (i : Mg b) (j : Mg c), (∑ x', lie α β γ a x x' • T x' + (lie α β γ b * T x + T x * (lie α β γ c)ᵀ)) i j = 0 i j) ↔ …
  simp [Matrix.sum_apply, Matrix.mul_apply, mul_comm]

theorem form_sum {σ : Type} (s : Finset σ) (A B C : ℕ) (r : σ → ℝ) (F : σ → ℕ → ℕ → ℕ → ℝ) :
    ∑ i ∈ s, r i * form A B C (F i) = form A B C fun x y z => ∑ i ∈ s, r i * F i x y z := by
  classical
  induction s using Finset.induction_on with
  --> ⊢ ∑ i ∈ ∅, r i * form A B C (F i) = form A B C fun x y z => ∑ i ∈ ∅, r i * F i x y z
  | empty => simp [form, alt_zero]
  --> i : σ;  h : i ∉ s
  --> ih : ∑ i ∈ s, r i * form A B C (F i) = form A B C fun x y z => ∑ i ∈ s, r i * F i x y z
  --> ⊢ ∑ i ∈ insert i s, r i * form A B C (F i) = form A B C fun x y z => ∑ i ∈ insert i s, r i * F i x y z
  | insert i s h ih => rw [sum_insert h, ih]; /-> ⊢ (r i * form A B C (F i) + form A B C fun x y z => ∑ i ∈ s, r i * F i x y z) = … -/ simp only [sum_insert h, form, alt_add, alt_mul]

theorem tm_invar (a b c : ℕ) : Invar (tm a b c) := by
  by_cases h : skew a b c = 0
  swap; /-> h : ¬skew a b c = 0 -/ · simp [tm_skew h, Invar]
  --> h : skew a b c = 0
  obtain ⟨A, B, C, r, ⟨ha, hb, hc⟩, e⟩ : ∃ A B C r, (C + B = 2 * a ∧ C + A = 2 * b ∧ B + A = 2 * c) ∧
      ∀ x y z, t3 a b c x y z = r * form A B C fun i j k => mon a x i * mon b y j * mon c z k := by
    refine ⟨b + c - a, a + c - b, a + b - c, (theta (b + c - a) (a + c - b) (a + b - c))⁻¹,
      by rw [skew_iff] at h; omega, fun x y z => ?_⟩
    --> x y z : ℕ
    --> ⊢ t3 a b c x y z = (theta (b + c - a) (a + c - b) (a + b - c))⁻¹ * form (b + c - a) (a + c - b) (a + b - c) …
    simp only [t3_tau h, tau, div_eq_inv_mul, form, ← alt_mul, mon, ite_and]
    congr! 9
    --> ⊢ ((theta (b + c - a) (a + c - b) (a + b - c) * sb a x * sb b y * sb c z)⁻¹ * if x✝⁵ + x✝³ = x then if x✝⁴ + x✝¹ = y then if x✝² + x✝ = z then 1 else 0 else 0 else 0) = … * (((if x✝⁵ + x✝³ = x then (sb a x)⁻¹ else 0) * if x✝⁴ + x✝¹ = y then (sb b y)⁻¹ else 0) * if x✝² + x✝ = z then (sb c z)⁻¹ else 0)
    split_ifs <;> ring
  refine invar_iff.2 fun α β γ x y z => ?_
  --> α β γ : ℝ;  x : Mg a;  y : Mg b;  z : Mg c
  --> ⊢ ∑ x', lie α β γ a x x' * tm a b c x' y z + (∑ y', lie α β γ b y y' * tm a b c x y' z + ∑ z', lie α β γ c z z' * tm a b c x y z') = 0
  simp only [tm, of_apply, e, mul_left_comm _ r, ← Finset.mul_sum, ← mul_add, form_sum]
  --> ⊢ r * ((form A B C fun x_1 y_1 z_1 => ∑ i, lie α β γ a x i * (mon a (↑i) x_1 * mon b (↑y) y_1 * mon c (↑z) z_1)) + ((form A B C fun x_1 y_1 z_1 => ∑ i, lie α β γ b y i * (mon a (↑x) x_1 * mon b (↑i) y_1 * mon c (↑z) z_1)) + form A B C fun x_1 y_1 z_1 => ∑ i, lie α β γ c z i * (mon a (↑x) x_1 * mon b (↑y) y_1 * mon c (↑i) z_1))) = 0
  have add (F G) : form A B C F + form A B C G = form A B C fun x y z => F x y z + G x y z := by simp only [form, alt_add]
  rw [add, add]
  --> ⊢ (r * form A B C fun x_1 y_1 z_1 => … + (… + …)) = 0
  refine mul_eq_zero_of_right _ ((form_congr fun i j k hi hj hk _ => ?_).trans
    (form_act α β γ A B C fun i j k => mon a x i * mon b y j * mon c z k))
  --> i j k : ℕ;  hi : i ≤ C + B;  hj : j ≤ C + A;  hk : k ≤ B + A;  x✝ : i + j + k = A + B + C  ⊢ (long)
  have h1 := lie_mon α β γ x (ha ▸ hi)
  --> h1 : ∑ y, lie α β γ a x y * mon a (↑y) i = act α β γ (2 * a) (mon a ↑x) i  ⊢ (long)
  have h2 := lie_mon α β γ y (hb ▸ hj)
  --> h2 : ∑ y_1, lie α β γ b y y_1 * mon b (↑y_1) j = act α β γ (2 * b) (mon b ↑y) j  ⊢ (long)
  have h3 := lie_mon α β γ z (hc ▸ hk)
  --> h3 : ∑ y, lie α β γ c z y * mon c (↑y) k = act α β γ (2 * c) (mon c ↑z) k  ⊢ (long)
  simp only [mul_assoc, mul_left_comm (lie _ _ _ _ _ _) (mon a x i), mul_left_comm (lie _ _ _ _ _ _) (mon b y j),
    ← Finset.mul_sum]
  simp only [← mul_assoc, ← Finset.sum_mul, h1, h2, h3, ha, hb, hc, act]
  ring

variable {T T' : Mg a → Matrix (Mg b) (Mg c) ℝ}

theorem Invar.tr (h : Invar T) : Invar fun x => (T x)ᵀ := fun α β γ x => by
  --> ⊢ ∑ x', lie α β γ a x x' • (fun x => (T x)ᵀ) x' = -(lie α β γ c * (fun x => (T x)ᵀ) x + (fun x => (T x)ᵀ) x * lie β α γ b)
  simpa [transpose_sum, lie_tr, add_comm] using congrArg transpose (h α β γ x)

theorem Invar.sub (h : Invar T) (h' : Invar T') (r : ℝ) : Invar (T - r • T') := fun α β γ x => by
  --> ⊢ ∑ x', lie α β γ a x x' • (T - r • T') x' = -(lie α β γ b * (T - r • T') x + (T - r • T') x * lie β α γ c)
  simp only [Pi.sub_apply, Pi.smul_apply, smul_sub, sum_sub_distrib, smul_comm _ r, ← Finset.smul_sum, h α β γ, h' α β γ,
    Matrix.mul_sub, Matrix.sub_mul, Matrix.mul_smul, Matrix.smul_mul]
  --> ⊢ -(lie α β γ b * T x + T x * lie β α γ c) - r • -(lie α β γ b * T' x + T' x * lie β α γ c) = -(lie α β γ b * T x - r • (lie α β γ b * T' x) + (T x * lie β α γ c - r • (T' x * lie β α γ c)))
  module

theorem Invar.eq_zero (h : Invar T) (h0 : ∀ y : Mg b, y + c = a + b → T 0 y (.last _) = 0) : T = 0 := by
  rw [invar_iff] at h
  --> h : ∀ (α β γ : ℝ) (x : Mg a) (y : Mg b) (z : Mg c), ∑ x', lie α β γ a x x' * T x' y z + (∑ y', lie α β γ b y y' * T x y' z + ∑ z', lie α β γ c z z' * T x y z') = 0
  have top (y : Mg b) : T 0 y (.last _) = 0 := by
    by_contra ne
    --> ne : ¬T 0 y (Fin.last (2 * c)) = 0  ⊢ False
    have := h 0 0 1 0 y (.last _)
    --> this : ∑ x', lie 0 0 1 a 0 x' * T x' y (Fin.last (2 * c)) + (∑ y', lie 0 0 1 b y y' * T 0 y' (Fin.last (2 * c)) + ∑ z', lie 0 0 1 c (Fin.last (2 * c)) z' * T 0 y z') = 0
    simp only [lie, of_apply, Fin.val_inj] at this
    simp at this
    --> this : -(2 * ↑a * T 0 y (Fin.last (2 * c))) + ((2 * ↑↑y - 2 * ↑b) * T 0 y (Fin.last (2 * c)) + (2 * (2 * ↑c) - 2 * ↑c) * T 0 y (Fin.last (2 * c))) = 0
    exact ne (h0 y (Nat.cast_injective (mul_right_cancel₀ ne (by push_cast; /-> ⊢ (↑↑y + ↑c) * T 0 y (Fin.last (2 * c)) = (↑a + ↑b) * T 0 y (Fin.last (2 * c)) -/ linarith))))
  --> top : ∀ (y : Mg b), T 0 y (Fin.last (2 * c)) = 0
  have first (z : Mg c) (y : Mg b) : T 0 y z = 0 := by
    induction z using Fin.reverseInduction generalizing y with
    --> ⊢ T 0 y (Fin.last (2 * c)) = 0
    | last => exact top y
    | cast z ih =>
      --> z : Fin (2 * c);  ih : ∀ (y : Mg b), T 0 y z.succ = 0  ⊢ T 0 y z.castSucc = 0
      have e (w : Mg c) : w.1 = z ↔ w = z.castSucc := Fin.val_inj (b := z.castSucc)
      simpa [ih, lie, e, lad_ne z.2] using h 1 0 0 0 y z.succ
  ext x y z
  --> x : Mg a;  y : Mg b;  z : Mg c  ⊢ T x y z = 0 x y z
  induction x using Fin.induction generalizing y z with
  --> ⊢ T 0 y z = 0 0 y z
  | zero => exact first z y
  | succ x ih =>
    --> x : Fin (2 * a);  ih : ∀ (y : Mg b) (z : Mg c), T x.castSucc y z = 0 x.castSucc y z
    --> ⊢ T x.succ y z = 0 x.succ y z
    have e (w : Mg a) : x.1 + 1 = w ↔ x.succ = w := Fin.val_inj (a := x.succ)
    simpa [ih, lie, e, lad_ne x.2] using h 0 1 0 x.castSucc y z

theorem t3_ne_zero (h : skew a b c = 0) : t3 a b c 0 (a + b - c) (2 * c) ≠ 0 := by
  rw [skew_iff] at h
  --> h : a ≤ b + c ∧ b ≤ a + c ∧ c ≤ a + b
  have := t3_edge (a := a) (b := b) (c := c) (i := 0) (j := b + c - a) (B := a + c - b) (C := a + b - c) (by omega)
    (by omega) (by omega)
  --> this : t3 a b c 0 (a + b - c + 0) (a + c - b + (b + c - a)) = (-1) ^ (b + c - a) * ↑((0 + (b + c - a)).choose 0) / (theta (0 + (b + c - a)) (a + c - b) (a + b - c) * sb b (a + b - c + 0) * sb c (a + c - b + (b + c - a)))
  rw [add_zero, show a + c - b + (b + c - a) = 2 * c by omega] at this
  --> this : t3 a b c 0 (a + b - c) (2 * c) = … / (… * sb b (a + b - c) * sb c (2 * c))
  simp [this, (theta_pos ..).ne', (sb_pos (le_refl (2 * c))).ne', (sb_pos (show a + b - c ≤ 2 * b by omega)).ne']

theorem Invar.unique (h : Invar T) {r : ℝ}
    (hr : skew a b c = 0 → ∀ y : Mg b, y = a + b - c → r = T 0 y (.last _) / t3 a b c 0 (a + b - c) (2 * c)) :
    T = r • tm a b c := by
  by_cases hs : skew a b c = 0
  --> hs : skew a b c = 0
  · refine sub_eq_zero.1 ((h.sub (tm_invar a b c) r).eq_zero fun y hy => ?_)
    --> y : Mg b;  hy : ↑y + c = a + b  ⊢ (T - r • tm a b c) 0 y (Fin.last (2 * c)) = 0
    replace hy : y = a + b - c := by omega
    simp [hr hs y hy, tm, hy, t3_ne_zero hs]
  --> hs : ¬skew a b c = 0
  rw [tm_skew hs, smul_zero]
  --> ⊢ T = 0
  rw [skew_iff] at hs
  --> hs : ¬(a ≤ b + c ∧ b ≤ a + c ∧ c ≤ a + b)
  by_cases hb : b ≤ a + c
  --> hb : b ≤ a + c
  · exact h.eq_zero fun y hy => by omega
  --> hb : ¬b ≤ a + c
  · ext x y z
    --> x : Mg a;  y : Mg b;  z : Mg c  ⊢ T x y z = 0 x y z
    exact congrFun₃ (h.tr.eq_zero fun y hy => by omega) x z y

/-- The invariant bilinear form. -/
def eta (j : ℕ) : Matrix (Mg j) (Mg j) ℝ := of fun x y => if x.rev = y then (-1) ^ x.1 else 0

theorem sign_rev (x : Mg j) : (-1 : ℝ) ^ x.rev.1 = (-1) ^ x.1 := neg_one_pow_congr (by grind)

theorem eta_mul_apply {m : Type} (A : Matrix (Mg j) m ℝ) (x : Mg j) (y : m) : (eta j * A) x y = (-1) ^ x.1 * A x.rev y := by
  simp [eta, Matrix.mul_apply]

theorem mul_eta_apply {m : Type} (A : Matrix m (Mg j) ℝ) (x : m) (y : Mg j) : (A * eta j) x y = (-1) ^ y.1 * A x y.rev := by
  simp [eta, Matrix.mul_apply, Fin.rev_eq_iff, -Fin.val_rev, sign_rev, mul_comm]

theorem eta_tr (j : ℕ) : (eta j)ᵀ = eta j := by
  ext x y
  --> x y : Mg j  ⊢ (eta j)ᵀ x y = eta j x y
  exact if_ctx_congr (Fin.rev_eq_iff.trans eq_comm) (fun h => h ▸ sign_rev x) fun _ => rfl

theorem eta_eta {m : Type} (A : Matrix (Mg j) m ℝ) : eta j * (eta j * A) = A := by
  ext x y
  --> x : Mg j;  y : m  ⊢ (eta j * (eta j * A)) x y = A x y
  rw [eta_mul_apply, eta_mul_apply, sign_rev, ← mul_assoc, ← sq, sign_sq, one_mul, Fin.rev_rev]

theorem eta_sq (j : ℕ) : eta j * eta j = 1 := by simpa using eta_eta (1 : Matrix (Mg j) (Mg j) ℝ)

theorem lie_eta (j : ℕ) : lie α β γ j * eta j = -(eta j * lie β α γ j) := by
  have e {x y : ℕ} (h : x + 1 + y = 2 * j) : lad j x = lad j y := by
    rw [lad, lad, show 2 * j - x = y + 1 by omega, show 2 * j - y = x + 1 by omega, mul_comm]
    --> ⊢ √(↑(y + 1) * (↑x + 1)) = √((↑y + 1) * ↑(x + 1))
    norm_cast
  ext x y
  --> x y : Mg j  ⊢ (lie α β γ j * eta j) x y = (-(eta j * lie β α γ j)) x y
  simp only [Matrix.neg_apply, eta_mul_apply, mul_eta_apply, lie, of_apply]
  --> ⊢ (-1) ^ ↑y * (((if ↑(Fin.rev y) + 1 = ↑x then α * lad j ↑(Fin.rev y) else 0) + if ↑x + 1 = ↑(Fin.rev y) then β * lad j ↑x else 0) + if ↑x = ↑(Fin.rev y) then γ * (2 * ↑↑x - 2 * ↑j) else 0) = -((-1) ^ ↑x * (((if ↑y + 1 = ↑(Fin.rev x) then β * lad j ↑y else 0) + if ↑(Fin.rev x) + 1 = ↑y then α * lad j ↑(Fin.rev x) else 0) + if ↑(Fin.rev x) = ↑y then γ * (2 * ↑↑(Fin.rev x) - 2 * ↑j) else 0))
  have hx : x + x.rev.1 = 2 * j := by grind
  have hy : y + y.rev.1 = 2 * j := by grind
  generalize x.rev.1 = x', y.rev.1 = y', x.1 = x, y.1 = y at *
  --> x' y' x y : ℕ;  hx : x + x' = 2 * j;  hy : y + y' = 2 * j
  --> ⊢ (-1) ^ y * (((if y' + 1 = x then α * lad j y' else 0) + if x + 1 = y' then β * lad j x else 0) + if x = y' then γ * (2 * ↑x - 2 * ↑j) else 0) = -((-1) ^ x * (((if y + 1 = x' then β * lad j y else 0) + if x' + 1 = y then α * lad j x' else 0) + if x' = y then γ * (2 * ↑x' - 2 * ↑j) else 0))
  split_ifs <;> try omega
  --> h✝⁵ : y' + 1 = x;  h✝⁴ : ¬x + 1 = y';  h✝³ : ¬x = y';  h✝² : ¬y + 1 = x';  h✝¹ : x' + 1 = y
  --> h✝ : ¬x' = y  ⊢ (-1) ^ y * (α * lad j y' + 0 + 0) = -((-1) ^ x * (0 + α * lad j x' + 0))
  · rw [e (x := y') (y := x') (by omega), neg_one_pow_congr (n := x + 1) (by grind)]; /-> ⊢ (-1) ^ (x + 1) * (α * lad j x' + 0 + 0) = -((-1) ^ x * (0 + α * lad j x' + 0)) -/ ring
  --> h✝⁵ : ¬y' + 1 = x;  h✝⁴ : x + 1 = y';  h✝³ : ¬x = y';  h✝² : y + 1 = x';  h✝¹ : ¬x' + 1 = y
  --> h✝ : ¬x' = y  ⊢ (-1) ^ y * (0 + β * lad j x + 0) = -((-1) ^ x * (β * lad j y + 0 + 0))
  · rw [e (x := x) (y := y) (by omega), neg_one_pow_congr (n := x + 1) (by grind)]; /-> ⊢ (-1) ^ (x + 1) * (0 + β * lad j y + 0) = -((-1) ^ x * (β * lad j y + 0 + 0)) -/ ring
  --> h✝⁵ : ¬y' + 1 = x;  h✝⁴ : ¬x + 1 = y';  h✝³ : x = y';  h✝² : ¬y + 1 = x';  h✝¹ : ¬x' + 1 = y
  --> h✝ : x' = y
  --> ⊢ (-1) ^ y * (0 + 0 + γ * (2 * ↑x - 2 * ↑j)) = -((-1) ^ x * (0 + 0 + γ * (2 * ↑x' - 2 * ↑j)))
  · rw [neg_one_pow_congr (n := x) (by grind), show (2 * j : ℝ) = x + x' from mod_cast hx.symm]; /-> ⊢ (-1) ^ x * (0 + 0 + γ * (2 * ↑x - (↑x + ↑x'))) = -((-1) ^ x * (0 + 0 + γ * (2 * ↑x' - (↑x + ↑x')))) -/ ring
  --> h✝⁵ : ¬y' + 1 = x;  h✝⁴ : ¬x + 1 = y';  h✝³ : ¬x = y';  h✝² : ¬y + 1 = x';  h✝¹ : ¬x' + 1 = y
  --> h✝ : ¬x' = y  ⊢ (-1) ^ y * (0 + 0 + 0) = -((-1) ^ x * (0 + 0 + 0))
  · simp

theorem lie_eta' {m : Type} (A : Matrix (Mg j) m ℝ) : lie α β γ j * (eta j * A) = -(eta j * (lie β α γ j * A)) := by
  simp [← Matrix.mul_assoc, lie_eta]

theorem t3_orth (a' b c : ℕ) (x : Mg a) (x' : Mg a') : ∑ y : Mg b, ∑ z : Mg c, t3 a b c x y z * t3 a' b c x' y z =
    if a = a' ∧ x.1 = x' ∧ skew a b c = 0 then (dim a)⁻¹ else 0 := by
  by_cases hs : skew a b c = 0
  swap; /-> hs : ¬skew a b c = 0 -/ · simp [t3_skew hs, hs]
  --> hs : skew a b c = 0
  let G : Matrix (Mg a) (Mg a') ℝ := of fun x x' => ip (tm a b c x) (tm a' b c x')
  have comm (α β γ : ℝ) : lie α β γ a * G = G * (lie β α γ a')ᵀ := by
    ext x x'
    --> ⊢ (lie α β γ a * G) x x' = (G * (lie β α γ a')ᵀ) x x'
    have : ip (∑ y, lie α β γ a x y • tm a b c y) (tm a' b c x') = ip (tm a b c x) (∑ y, lie β α γ a' x' y • tm a' b c y) := by
      simp only [tm_invar _ _ _ _ _ _ _, ← zero_sub (_ + _), ip_sub_left, ip_sub_right, ip_add_left, ip_add_right]
      --> ⊢ ip 0 (tm a' b c x') - (ip (lie α β γ b * tm a b c x) (tm a' b c x') + ip (tm a b c x * lie β α γ c) (tm a' b c x')) = ip (tm a b c x) 0 - (ip (tm a b c x) (lie β α γ b * tm a' b c x') + ip (tm a b c x) (tm a' b c x' * lie α β γ c))
      rw [ip_mul_left, ip_mul_right, lie_tr, lie_tr, ip_zero_left, ip_zero_right]
    simpa [Matrix.mul_apply, G, ip_sum_left, ip_sum_right, ip_smul_left, ip_smul_right, mul_comm] using this
  have inv : Invar (a := 0) fun _ => G * eta a' := fun α β γ x => by
    --> α β γ : ℝ;  x : Mg 0
    --> ⊢ ∑ x', lie α β γ 0 x x' • (fun x => G * eta a') x' = -(lie α β γ a * (fun x => G * eta a') x + (fun x => G * eta a') x * lie β α γ a')
    rw [← Matrix.mul_assoc, comm, lie_tr, Matrix.mul_assoc, lie_eta, Matrix.mul_assoc]
    --> ⊢ … = -(G * -(eta a' * lie β α γ a') + G * (eta a' * lie β α γ a'))
    simp [lie]
  have key (x : Mg a) (x' : Mg a') := congrFun₃ (inv.unique
    (r := (G * eta a') ⟨0 + a - a', by omega⟩ (.last _) / t3 0 a a' 0 (0 + a - a') (2 * a'))
    fun _ y hy => by simp only [← hy]) 0 x x'.rev
  --> key : ∀ (x : Mg a) (x' : Mg a'), (G * eta a') x (Fin.rev x') = (((G * eta a') ⟨0 + a - a', ⋯⟩ (Fin.last (2 * a')) / t3 0 a a' 0 (0 + a - a') (2 * a')) • tm 0 a a') 0 x (Fin.rev x')
  generalize _ / t3 0 a a' 0 (0 + a - a') (2 * a') = r at key
  --> r : ℝ
  --> key : ∀ (x : Mg a) (x' : Mg a'), (G * eta a') x (Fin.rev x') = (r • tm 0 a a') 0 x (Fin.rev x')
  simp only [mul_eta_apply, Fin.rev_rev, sign_rev, Pi.smul_apply, Matrix.smul_apply, tm, of_apply, Fin.val_zero] at key
  --> key : ∀ (x : Mg a) (x' : Mg a'), (-1) ^ ↑x' * G x x' = r • t3 0 a a' 0 ↑x ↑(Fin.rev x')
  change G x x' = _
  --> ⊢ G x x' = if a = a' ∧ ↑x = ↑x' ∧ skew a b c = 0 then (dim a)⁻¹ else 0
  have k1 := key x x'
  --> k1 : (-1) ^ ↑x' * G x x' = r • t3 0 a a' 0 ↑x ↑(Fin.rev x')
  split_ifs with h
  --> h : a = a' ∧ ↑x = ↑x' ∧ skew a b c = 0  ⊢ G x x' = (dim a)⁻¹
  · obtain ⟨rfl, hx, -⟩ := h
    --> x' : Mg a;  G : Matrix (Mg a) (Mg a) ℝ;  comm : ∀ (α β γ : ℝ), lie α β γ a * G = G * (lie β α γ a)ᵀ
    --> inv : Invar fun x => G * eta a
    --> key : ∀ (x x' : Mg a), (-1) ^ ↑x' * G x x' = r • t3 0 a a 0 ↑x ↑(Fin.rev x')
    --> k1 : (-1) ^ ↑x' * G x x' = r • t3 0 a a 0 ↑x ↑(Fin.rev x');  hx : ↑x = ↑x'
    have k0 := key 0 0
    --> k0 : (-1) ^ ↑0 * G 0 0 = r • t3 0 a a 0 ↑0 ↑(Fin.rev 0)
    rw [t3_scalar (by grind)] at k0 k1
    --> k1 : (-1) ^ ↑x' * G x x' = r • ((-1) ^ ↑x / √(dim a))
    --> k0 : (-1) ^ ↑0 * G 0 0 = r • ((-1) ^ ↑0 / √(dim a))
    rw [show G 0 0 = (dim a)⁻¹ by simp only [← t3_norm hs, sq]; rfl] at k0
    --> k0 : (-1) ^ ↑0 * (dim a)⁻¹ = r • ((-1) ^ ↑0 / √(dim a))
    refine mul_left_cancel₀ (by simp) (k1.trans ?_)
    --> ⊢ r • ((-1) ^ ↑x / √(dim a)) = (-1) ^ ↑x' * (dim a)⁻¹
    simp only [hx, smul_eq_mul, Fin.val_zero] at k0 ⊢
    --> k0 : (-1) ^ 0 * (dim a)⁻¹ = r * ((-1) ^ 0 / √(dim a))
    --> ⊢ r * ((-1) ^ ↑x' / √(dim a)) = (-1) ^ ↑x' * (dim a)⁻¹
    linear_combination -(-1) ^ x'.1 * k0
  --> h : ¬(a = a' ∧ ↑x = ↑x' ∧ skew a b c = 0)  ⊢ G x x' = 0
  · rw [t3_zero (by grind)] at k1
    --> k1 : (-1) ^ ↑x' * G x x' = r • 0
    simpa using k1

/-- Three 3j symbols, joined in a triangle. -/
def loop (k l m p r q : ℕ) (x : Mg k) : Matrix (Mg p) (Mg q) ℝ :=
  ∑ s, ∑ y, tm k l m x s y • (tm l p r s * (eta r * tm m r q y))

theorem loop_invar (k l m p r q : ℕ) : Invar fun x => eta p * loop k l m p r q x * eta q := by
  intro α β γ x
  --> α β γ : ℝ;  x : Mg k
  --> ⊢ ∑ x', lie α β γ k x x' • (fun x => eta p * loop k l m p r q x * eta q) x' = -(lie α β γ p * (fun x => eta p * loop k l m p r q x * eta q) x + (fun x => eta p * loop k l m p r q x * eta q) x * lie β α γ q)
  let Φ : Matrix (Mg l) (Mg m) ℝ →ₗ[ℝ] Matrix (Mg p) (Mg q) ℝ :=
    { toFun N := ∑ s, ∑ y, N s y • (tm l p r s * (eta r * tm m r q y))
      map_add' _ _ := by simp [add_smul, sum_add_distrib]
      map_smul' _ _ := by simp [Finset.smul_sum, mul_smul] }
  have e1 (X : Matrix (Mg l) (Mg l) ℝ) (N : Matrix (Mg l) (Mg m) ℝ) :
      Φ (X * N) = ∑ s, ∑ y, N s y • ((∑ t, Xᵀ s t • tm l p r t) * (eta r * tm m r q y)) := by
    simp [Φ, Matrix.mul_apply, Matrix.sum_mul, sum_smul, Finset.smul_sum, smul_smul, mul_comm (N _ _)]
    --> ⊢ ∑ x, ∑ y, ∑ i, (X x i * N i y) • (tm l p r x * (eta r * tm m r q y)) = ∑ x, ∑ x_1, ∑ x_2, (X x_2 x * N x x_1) • (tm l p r x_2 * (eta r * tm m r q x_1))
    exact sum_comm_cycle.trans (sum_congr rfl fun _ _ => sum_comm)
  have e2 (X : Matrix (Mg m) (Mg m) ℝ) (N : Matrix (Mg l) (Mg m) ℝ) :
      Φ (N * X) = ∑ s, ∑ y, N s y • (tm l p r s * (eta r * ∑ t, X y t • tm m r q t)) := by
    simp [Φ, Matrix.mul_apply, Matrix.mul_sum, sum_smul, Finset.smul_sum, smul_smul]
    --> ⊢ ∑ x, ∑ y, ∑ i, (N x i * X i y) • (tm l p r x * (eta r * tm m r q y)) = ∑ x, ∑ x_1, ∑ x_2, (N x x_1 * X x_1 x_2) • (tm l p r x * (eta r * tm m r q x_2))
    exact sum_congr rfl fun _ _ => sum_comm
  have e3 (N : Matrix (Mg l) (Mg m) ℝ) :
      Φ (lie α β γ l * N + N * lie β α γ m) + (lie β α γ p * Φ N + Φ N * lie α β γ q) = 0 := by
    rw [map_add, e1, e2]
    --> ⊢ ∑ s, ∑ y, N s y • ((∑ t, (lie α β γ l)ᵀ s t • tm l p r t) * (eta r * tm m r q y)) + ∑ s, ∑ y, N s y • (tm l p r s * (eta r * ∑ t, lie β α γ m y t • tm m r q t)) + … = 0
    simp only [lie_tr, tm_invar _ _ _ _ _ _ _]
    --> ⊢ ∑ x, ∑ x_1, N x x_1 • (-(lie β α γ p * tm l p r x + tm l p r x * lie α β γ r) * (eta r * tm m r q x_1)) + ∑ x, ∑ x_1, N x x_1 • (tm l p r x * (eta r * -(lie β α γ r * tm m r q x_1 + tm m r q x_1 * lie α β γ q))) + … = 0
    simp only [Φ, LinearMap.coe_mk, AddHom.coe_mk, Matrix.mul_sum, Matrix.sum_mul, ← sum_add_distrib]
    --> ⊢ ∑ x, ∑ x_1, (… + … + (lie β α γ p * N x x_1 • (tm l p r x * (eta r * tm m r q x_1)) + N x x_1 • (tm l p r x * (eta r * tm m r q x_1)) * lie α β γ q)) = 0
    refine sum_eq_zero fun s _ => sum_eq_zero fun y _ => ?_
    --> s : Mg l;  x✝¹ : s ∈ univ;  y : Mg m;  x✝ : y ∈ univ
    --> ⊢ N s y • (-(lie β α γ p * tm l p r s + tm l p r s * lie α β γ r) * (eta r * tm m r q y)) + N s y • (tm l p r s * (eta r * -(lie β α γ r * tm m r q y + tm m r q y * lie α β γ q))) + (lie β α γ p * N s y • (tm l p r s * (eta r * tm m r q y)) + N s y • (tm l p r s * (eta r * tm m r q y)) * lie α β γ q) = 0
    simp [Matrix.add_mul, Matrix.mul_add, Matrix.mul_assoc, lie_eta']
    --> ⊢ N s y • (tm l p r s * (eta r * (lie β α γ r * tm m r q y))) + -(N s y • (lie β α γ p * (tm l p r s * (eta r * tm m r q y)))) + (-(N s y • (tm l p r s * (eta r * (tm m r q y * lie α β γ q)))) + -(N s y • (tm l p r s * (eta r * (lie β α γ r * tm m r q y))))) + (N s y • (lie β α γ p * (tm l p r s * (eta r * tm m r q y))) + N s y • (tm l p r s * (eta r * (tm m r q y * lie α β γ q)))) = 0
    abel
  have e4 : ∑ y, lie α β γ k x y • loop k l m p r q y = lie β α γ p * loop k l m p r q x + loop k l m p r q x * lie α β γ q := by
    have := congrArg Φ (tm_invar k l m α β γ x)
    --> this : Φ (∑ x', lie α β γ k x x' • tm k l m x') = Φ (-(lie α β γ l * tm k l m x + tm k l m x * lie β α γ m))
    simpa only [map_sum, map_smul, map_neg, neg_eq_of_add_eq_zero_right (e3 _)] using! this
  simpa [Matrix.sum_mul, Matrix.mul_sum, Matrix.add_mul, Matrix.mul_add, Matrix.mul_assoc, lie_eta, lie_eta', add_comm] using
    congrArg (fun A : Matrix (Mg p) (Mg q) ℝ => eta p * A * eta q) e4

theorem sum_t3 (a b c y z : ℕ) (f : ℕ → ℝ) :
    ∑ x : Mg a, f x * t3 a b c x y z = f (a + b + c - (y + z)) * Numerics.t3last a b c y z := by
  rw [← sum_range fun x => f x * t3 a b c x y z]
  --> ⊢ ∑ i ∈ range (2 * a + 1), f i * t3 a b c i y z = f (a + b + c - (y + z)) * Numerics.t3last a b c y z
  exact sum_eq_single _ (fun x _ h => by rw [t3_zero (by omega), mul_zero]) fun h => by
    --> h : a + b + c - (y + z) ∉ range (2 * a + 1)
    --> ⊢ f (a + b + c - (y + z)) * t3 a b c (a + b + c - (y + z)) y z = 0
    rw [t3_zero (by rw [mem_range] at h; omega), mul_zero]

theorem loop_eq (k l m p r q : ℕ) (x : Mg k) : loop k l m p r q x = six k l m p r q • (eta p * tm k p q x * eta q) := by
  suffices eta p * loop k l m p r q x * eta q = six k l m p r q • tm k p q x by
    --> this : eta p * loop k l m p r q x * eta q = six k l m p r q • tm k p q x
    simpa [Matrix.mul_assoc, eta_eta, eta_sq] using congrArg (fun A : Matrix (Mg p) (Mg q) ℝ => eta p * A * eta q) this
  refine congrFun ((loop_invar k l m p r q).unique fun hs y hy => ?_) x
  --> hs : skew k p q = 0;  y : Mg p;  hy : ↑y = k + p - q
  --> ⊢ six k l m p r q = (eta p * loop k l m p r q 0 * eta q) y (Fin.last (2 * q)) / t3 k p q 0 (k + p - q) (2 * q)
  rw [skew_iff] at hs
  --> hs : k ≤ p + q ∧ p ≤ k + q ∧ q ≤ k + p
  have ry : y.rev.1 = p + q - k := by grind
  have sg (a b : ℝ) : a / ((-1) ^ y.1 * b) = (-1) ^ y.1 * a / b := by
    rcases neg_one_pow_eq_or ℝ y with h | h <;> simp [h, div_neg, neg_div]
  rw [mul_eta_apply, eta_mul_apply, ← sign_rev, Fin.rev_last, Fin.val_zero, pow_zero, one_mul, six, ← ry, sign_rev, sg,
    Numerics.t3last, show k + p + q - (k + p - q + 2 * q) = 0 by omega]
  --> ⊢ ((-1) ^ ↑y * ∑ i ∈ range (2 * r + 1), Numerics.t3first k l m (l + k + r - (q + i)) * Numerics.t3last l p r (↑(Fin.rev y)) i * ((-1) ^ i * Numerics.t3last m r q (2 * r - i) 0)) / t3 k p q 0 (k + p - q) (2 * q) = (-1) ^ ↑y * loop k l m p r q 0 (Fin.rev y) 0 / t3 k p q 0 (k + p - q) (2 * q)
  congr 2
  --> ⊢ … = loop k l m p r q 0 (Fin.rev y) 0
  simp only [loop, Matrix.sum_apply, Matrix.smul_apply, Matrix.mul_apply (M := tm _ _ _ _), eta_mul_apply, smul_eq_mul,
    Finset.mul_sum]
  --> ⊢ … = ∑ x, ∑ x_1, ∑ i, tm k l m 0 x x_1 * (tm l p r x (Fin.rev y) i * ((-1) ^ ↑i * tm m r q x_1 (Fin.rev i) 0))
  rw [sum_comm_cycle, sum_range]
  --> ⊢ ∑ i, Numerics.t3first k l m (l + k + r - (q + ↑i)) * Numerics.t3last l p r ↑(Fin.rev y) ↑i * ((-1) ^ ↑i * Numerics.t3last m r q (2 * r - ↑i) 0) = ∑ z, ∑ x, ∑ y_1, tm k l m 0 x y_1 * (tm l p r x (Fin.rev y) z * ((-1) ^ ↑z * tm m r q y_1 (Fin.rev z) 0))
  refine sum_congr rfl fun i _ => ?_
  --> i : Fin (2 * r + 1);  x✝ : i ∈ univ
  --> ⊢ … = ∑ x, ∑ y_1, tm k l m 0 x y_1 * (tm l p r x (Fin.rev y) i * ((-1) ^ ↑i * tm m r q y_1 i.rev 0))
  have e (s : Mg l) := sum_t3 m r q i.rev 0 fun z => t3 k l m 0 s z * t3 l p r s y.rev i * (-1) ^ i.1
  --> e : ∀ (s : Mg l), ∑ x, t3 k l m 0 ↑s ↑x * t3 l p r ↑s ↑(Fin.rev y) ↑i * (-1) ^ ↑i * t3 m r q (↑x) (↑i.rev) 0 = t3 k l m 0 (↑s) (m + r + q - (↑i.rev + 0)) * t3 l p r ↑s ↑(Fin.rev y) ↑i * (-1) ^ ↑i * Numerics.t3last m r q (↑i.rev) 0
  simp only [tm, of_apply, ← mul_assoc, Fin.val_zero, e, ← Finset.sum_mul]
  --> ⊢ … * (-1) ^ ↑i * … = (∑ i_1, t3 k l m 0 (↑i_1) (m + r + q - (↑i.rev + 0)) * t3 l p r ↑i_1 ↑(Fin.rev y) ↑i) * (-1) ^ ↑i * Numerics.t3last m r q (↑i.rev) 0
  rw [sum_t3 l p r _ _ fun s => t3 k l m 0 s _, ry, show i.rev.1 = 2 * r - i by grind,
    show l + k + r - (q + i) = l + p + r - (p + q - k + i) by omega]
  --> ⊢ Numerics.t3first k l m (l + p + r - (p + q - k + ↑i)) * Numerics.t3last l p r (p + q - k) ↑i * (-1) ^ ↑i * … = t3 k l m 0 (l + p + r - (p + q - k + ↑i)) (m + r + q - (2 * r - ↑i + 0)) * Numerics.t3last l p r (p + q - k) ↑i * (-1) ^ ↑i * Numerics.t3last m r q (2 * r - ↑i) 0
  by_cases h1 : p + q - k + i ≤ l + p + r
  swap; /-> h1 : ¬p + q - k + ↑i ≤ l + p + r -/ · rw [Numerics.t3last, t3_zero (by omega)]; /-> ⊢ … * 0 * (-1) ^ ↑i * … = … * 0 * (-1) ^ ↑i * … -/ simp
  --> h1 : p + q - k + ↑i ≤ l + p + r
  by_cases h2 : 2 * r - i ≤ m + r + q
  swap; /-> h2 : ¬2 * r - ↑i ≤ m + r + q -/ · rw [Numerics.t3last.eq_1 m, t3_zero (a := m) (by omega)]; /-> ⊢ Numerics.t3first k l m (l + p + r - (p + q - k + ↑i)) * Numerics.t3last l p r (p + q - k) ↑i * (-1) ^ ↑i * 0 = t3 k l m 0 (l + p + r - (p + q - k + ↑i)) (m + r + q - (2 * r - ↑i + 0)) * Numerics.t3last l p r (p + q - k) ↑i * (-1) ^ ↑i * 0 -/ simp
  --> h2 : 2 * r - ↑i ≤ m + r + q
  rw [Numerics.t3first]
  --> ⊢ t3 k l m 0 (l + p + r - (p + q - k + ↑i)) (k + l + m - (l + p + r - (p + q - k + ↑i))) * … * (-1) ^ ↑i * … = …
  congr 4
  --> ⊢ k + l + m - (l + p + r - (p + q - k + ↑i)) = m + r + q - (2 * r - ↑i + 0)
  omega

theorem six_symm {k p q : ℕ} (h : skew k p q = 0) (l m r : ℕ) : six k m l q r p = six k l m p r q := by
  have e : (loop k m l q r p 0)ᵀ = (-1 : ℝ) ^ (k + q + p) • loop k l m p r q 0 := by
    rw [loop, sum_comm]
    --> ⊢ (∑ y, ∑ x, tm k m l 0 x y • (tm m q r x * (eta r * tm l r p y)))ᵀ = (-1) ^ (k + q + p) • loop k l m p r q 0
    simp only [loop, transpose_sum, Finset.smul_sum, transpose_smul, transpose_mul, tm_tr, eta_tr, Matrix.smul_mul,
      Matrix.mul_smul, smul_smul, Matrix.mul_assoc]
    --> ⊢ ∑ x, ∑ i, (tm k m l 0 i x * ((-1) ^ (m + q + r) * (-1) ^ (l + r + p))) • (tm l p r x * (eta r * tm m r q i)) = ∑ x, ∑ x_1, ((-1) ^ (k + q + p) * tm k l m 0 x x_1) • (tm l p r x * (eta r * tm m r q x_1))
    congr! 3
    --> x✝¹ : Mg l;  a✝¹ : x✝¹ ∈ univ;  x✝ : Mg m;  a✝ : x✝ ∈ univ
    --> ⊢ tm k m l 0 x✝ x✝¹ * ((-1) ^ (m + q + r) * (-1) ^ (l + r + p)) = (-1) ^ (k + q + p) * tm k l m 0 x✝¹ x✝
    rw [tm, tm, of_apply, of_apply, t3_swap23,
      neg_one_pow_congr (m := k + q + p) (n := k + m + l + (m + q + r) + (l + r + p)) (by grind)]
    --> ⊢ (-1) ^ (k + m + l) * t3 k l m ↑0 ↑x✝¹ ↑x✝ * … = (-1) ^ (k + m + l + (m + q + r) + (l + r + p)) * t3 k l m ↑0 ↑x✝¹ ↑x✝
    ring
  have : Module.IsTorsionFree ℝ (Matrix (Mg p) (Mg q) ℝ) := DivisionSemiring.to_moduleIsTorsionFree -- The default is slow to replay.
  have e2 : six k m l q r p • tm k p q 0 = six k l m p r q • tm k p q 0 := by
    refine (IsUnit.smul_left_cancel (a := (-1 : ℝ) ^ (k + q + p)) (isUnit_neg_one.pow _)).1 ?_
    --> ⊢ (-1) ^ (k + q + p) • six k m l q r p • tm k p q 0 = (-1) ^ (k + q + p) • six k l m p r q • tm k p q 0
    simpa [loop_eq, tm_tr, eta_tr, Matrix.mul_assoc, eta_eta, eta_sq, smul_comm (six ..) ((-1 : ℝ) ^ _)] using
      congrArg (fun A : Matrix (Mg p) (Mg q) ℝ => eta p * A * eta q) e
  exact mul_right_cancel₀ (t3_ne_zero h) (congrFun₂ e2 ⟨k + p - q, by rw [skew_iff] at h; omega⟩ (.last _))

end
end Kg

end

section -- K.Ten



/-! Invariant tensors on sums of multiplets. -/

namespace Kg
noncomputable section
open Matrix Finset
open scoped Matrix.Norms.Frobenius
open Numerics (dim skew t3)

variable {B n : ℕ} {j : ℕ → ℕ}

theorem sum_Sp (f : ℕ → ℝ) : ∑ x : Sp n j, f x.1 = ∑ p ∈ range n, dim (j p) * f p := by
  simp [Fintype.sum_sigma, sum_range, dim]

theorem sum_Hs (f : ℕ → ℝ) : ∑ s : Hs B, f s.1 = ∑ l ∈ range B, dim l * f l := sum_Sp (j := id) f

variable (B n j) in
/-- The tensor with reduced matrix elements `f`. -/
def ten (f : ℕ → ℕ → ℕ → ℝ) (s : Hs B) : Matrix (Sp n j) (Sp n j) ℝ :=
  of fun x y => f s.1 x.1 y.1 * t3 s.1 (j x.1) (j y.1) s.2 x.2 y.2

theorem ip_ten {f : ℕ → ℕ → ℕ → ℝ} (hf : ∀ l p q, ¬skew l (j p) (j q) = 0 → f l p q = 0) (f' : ℕ → ℕ → ℕ → ℝ)
    (s t : Hs B) : ip (ten B n j f' s) (ten B n j f t) =
      if s = t then (∑ p ∈ range n, ∑ q ∈ range n, f' s.1 p q * f s.1 p q) / dim s.1 else 0 := by
  simp only [ip, ten, of_apply, Fintype.sum_sigma, sum_comm (γ := Mg _) (α := Fin n), mul_mul_mul_comm _ (t3 ..),
    ← Finset.mul_sum, t3_orth, ← and_assoc, ← Hs.ext_iff]
  --> ⊢ (∑ x, ∑ x_1, f' ↑s.fst ↑x ↑x_1 * f ↑t.fst ↑x ↑x_1 * if s = t ∧ skew (↑s.fst) (j ↑x) (j ↑x_1) = 0 then (dim ↑s.fst)⁻¹ else 0) = …
  split_ifs with h
  --> h : s = t
  --> ⊢ (∑ x, ∑ x_1, f' ↑s.fst ↑x ↑x_1 * f ↑t.fst ↑x ↑x_1 * if s = t ∧ skew (↑s.fst) (j ↑x) (j ↑x_1) = 0 then (dim ↑s.fst)⁻¹ else 0) = (∑ p ∈ range n, ∑ q ∈ range n, f' (↑s.fst) p q * f (↑s.fst) p q) / dim ↑s.fst
  · subst h
    --> ⊢ (∑ x, ∑ x_1, f' ↑s.fst ↑x ↑x_1 * f ↑s.fst ↑x ↑x_1 * if s = s ∧ skew (↑s.fst) (j ↑x) (j ↑x_1) = 0 then (dim ↑s.fst)⁻¹ else 0) = …
    simp only [sum_range, sum_div]
    --> ⊢ (∑ x, ∑ x_1, … * if True ∧ skew (↑s.fst) (j ↑x) (j ↑x_1) = 0 then (dim ↑s.fst)⁻¹ else 0) = ∑ x, ∑ i, f' ↑s.fst ↑x ↑i * f ↑s.fst ↑x ↑i / dim ↑s.fst
    congr! 2
    --> x✝¹ : Fin n;  a✝¹ : x✝¹ ∈ univ;  x✝ : Fin n;  a✝ : x✝ ∈ univ
    --> ⊢ (f' ↑s.fst ↑x✝¹ ↑x✝ * f ↑s.fst ↑x✝¹ ↑x✝ * if True ∧ skew (↑s.fst) (j ↑x✝¹) (j ↑x✝) = 0 then (dim ↑s.fst)⁻¹ else 0) = f' ↑s.fst ↑x✝¹ ↑x✝ * f ↑s.fst ↑x✝¹ ↑x✝ / dim ↑s.fst
    grind
  --> h : ¬s = t
  --> ⊢ (∑ x, ∑ x_1, f' ↑s.fst ↑x ↑x_1 * f ↑t.fst ↑x ↑x_1 * if s = t ∧ skew (↑s.fst) (j ↑x) (j ↑x_1) = 0 then (dim ↑s.fst)⁻¹ else 0) = 0
  · simp [h]

def rv (x : Sp n j) : Sp n j := ⟨x.1, x.2.rev⟩

def sg (x : Sp n j) : ℝ := (-1) ^ x.2.1

theorem rv_rv : Function.Involutive (rv : Sp n j → _) := fun x => by simp [rv]

@[simp] theorem rv_fst (x : Sp n j) : (rv x).1 = x.1 := rfl

@[simp] theorem sg_rv (x : Sp n j) : sg (rv x) = sg x := sign_rev _

@[simp] theorem sg_sq (x : Sp n j) : sg x ^ 2 = 1 := sign_sq _

variable (n j) in
def dg (γ : ℕ → ℝ) : Matrix (Sp n j) (Sp n j) ℝ := diagonal fun x => γ x.1

variable (n j) in
/-- A multiple of the invariant bilinear form on each multiplet. -/
def tw (γ : ℕ → ℝ) : Matrix (Sp n j) (Sp n j) ℝ := of fun x y => if rv x = y then sg x * γ x.1 else 0

variable (γ γ' : ℕ → ℝ) {m : Type}

theorem tw_mul_apply (A : Matrix (Sp n j) m ℝ) (x : Sp n j) (y : m) : (tw n j γ * A) x y = sg x * γ x.1 * A (rv x) y := by
  simp [tw, Matrix.mul_apply]

theorem dg_mul_apply (A : Matrix (Sp n j) m ℝ) (x : Sp n j) (y : m) : (dg n j γ * A) x y = γ x.1 * A x y := diagonal_mul ..

theorem mul_dg_apply (A : Matrix m (Sp n j) ℝ) (x : m) (y : Sp n j) : (A * dg n j γ) x y = A x y * γ y.1 := mul_diagonal ..

theorem dg_dg : dg n j γ * dg n j γ' = dg n j fun p => γ p * γ' p := diagonal_mul_diagonal ..

theorem dg_tw : dg n j γ * tw n j γ' = tw n j fun p => γ p * γ' p := by
  ext; /-> i✝ j✝ : Sp n j  ⊢ (dg n j γ * tw n j γ') i✝ j✝ = tw n j (fun p => γ p * γ' p) i✝ j✝ -/ simp [dg_mul_apply, tw, mul_left_comm]

theorem tw_dg : tw n j γ * dg n j γ' = tw n j fun p => γ p * γ' p := by
  ext; rw [tw_mul_apply]; /-> i✝ j✝ : Sp n j  ⊢ sg i✝ * γ ↑i✝.fst * dg n j γ' (rv i✝) j✝ = tw n j (fun p => γ p * γ' p) i✝ j✝ -/ simp [dg, tw, diagonal_apply, mul_assoc]

theorem tw_tw : tw n j γ * tw n j γ' = dg n j fun p => γ p * γ' p := by
  ext; rw [tw_mul_apply]; /-> i✝ j✝ : Sp n j  ⊢ sg i✝ * γ ↑i✝.fst * tw n j γ' (rv i✝) j✝ = dg n j (fun p => γ p * γ' p) i✝ j✝ -/ simp [dg, tw, diagonal_apply, rv_rv _, mul_mul_mul_comm _ (γ _), ← sq]

theorem tw_tr : (tw n j γ)ᵀ = tw n j γ :=
  Matrix.ext fun _ _ => if_ctx_congr (rv_rv.eq_iff.trans eq_comm) (fun h => by simp [← h]) fun _ => rfl

theorem dg_ten (f : ℕ → ℕ → ℕ → ℝ) (s : Hs B) : dg n j γ * ten B n j f s = ten B n j (fun l p q => γ p * f l p q) s := by
  ext; /-> i✝ j✝ : Sp n j  ⊢ (dg n j γ * ten B n j f s) i✝ j✝ = ten B n j (fun l p q => γ p * f l p q) s i✝ j✝ -/ simp [dg_mul_apply, ten, mul_assoc]

theorem ten_dg (f : ℕ → ℕ → ℕ → ℝ) (s : Hs B) : ten B n j f s * dg n j γ = ten B n j (fun l p q => f l p q * γ q) s := by
  ext; /-> i✝ j✝ : Sp n j  ⊢ (ten B n j f s * dg n j γ) i✝ j✝ = ten B n j (fun l p q => f l p q * γ q) s i✝ j✝ -/ simp [mul_dg_apply, ten, mul_right_comm]

end
end Kg

end

section -- K.Link




/-! From the numerical facts to the rough bounds. -/

namespace Kg
noncomputable section
open Matrix Finset
open scoped Matrix.Norms.Frobenius Kronecker
open Numerics (dim skew w1 w2 w3 lev mag wt wsq wsq0 gw xD yD d1 d2 dsq form0 form1 form2 xdot twist growth)

section abstract
variable {σ α β : Type} [Fintype σ] [Fintype α] [Fintype β] [DecidableEq α] [DecidableEq β]

def fam (P : σ → Matrix α α ℝ) : Matrix σ (α × α) ℝ := of fun s x => P s x.1 x.2

theorem gr_fam (P : σ → Matrix α α ℝ) : gr P = fam P * (fam P)ᵀ := by
  ext; /-> i✝ j✝ : σ  ⊢ gr P i✝ j✝ = (fam P * (fam P)ᵀ) i✝ j✝ -/ simp [gr, ip, fam, Matrix.mul_apply, Fintype.sum_prod_type]

theorem fam_sq (P : σ → Matrix α α ℝ) : ‖fam P‖ ^ 2 = ∑ s, ‖P s‖ ^ 2 := by
  simp [fnorm_sq, fam, Fintype.sum_prod_type]

theorem nEm {P : σ → Matrix α α ℝ} {Q : σ → Matrix β β ℝ} {a b : ℝ} (ha : ‖fam P‖ ≤ a) (hb : ‖fam Q‖ ≤ b) :
    ‖Em P Q‖ ≤ a * b := by
  refine fnorm_le_of_sq ?_ le_rfl (mul_nonneg ((norm_nonneg _).trans ha) ((norm_nonneg _).trans hb))
  --> ⊢ ‖Em P Q‖ ^ 2 ≤ (a * b) ^ 2
  rw [Em_sq, gr_fam, gr_fam]
  --> ⊢ ip (fam P * (fam P)ᵀ) (fam Q * (fam Q)ᵀ) ≤ (a * b) ^ 2
  linarith [(abs_le.1 (nip (nmul ha (ntr ha)) (nmul hb (ntr hb)))).2]

theorem gram_split {D F : Matrix α β ℝ} (h : Fᵀ * D = Fᵀ * F) : ‖Dᵀ * D‖ ≤ ‖F * Fᵀ‖ + (‖D‖ ^ 2 - ‖F‖ ^ 2) := by
  have h' : Dᵀ * F = Fᵀ * F := by simpa using congrArg transpose h
  refine nof (nadd (fnorm_mul_transpose F).ge (nmul (ntr (le_refl ‖F - D‖)) (le_refl ‖F - D‖))) ?_ ?_
  --> ⊢ Dᵀ * D = Fᵀ * F + (F - D)ᵀ * (F - D)
  · simp [Matrix.sub_mul, Matrix.mul_sub, h, h']
  --> ⊢ ‖F * Fᵀ‖ + ‖F - D‖ * ‖F - D‖ ≤ ‖F * Fᵀ‖ + (‖D‖ ^ 2 - ‖F‖ ^ 2)
  · rw [← sq, fnorm_sub_sq, ip_eq_trace, h, ← ip_eq_trace, ip_self]; /-> ⊢ ‖F * Fᵀ‖ + (‖F‖ ^ 2 - 2 * ‖F‖ ^ 2 + ‖D‖ ^ 2) ≤ ‖F * Fᵀ‖ + (‖D‖ ^ 2 - ‖F‖ ^ 2) -/ linarith

end abstract

variable {d : ℕ}

def idx (a : Hs d) : ℕ := a.1 * a.1 + a.2

theorem sum_idx (g : ℕ → ℝ) : ∑ a : Hs d, g (idx a) = ∑ i ∈ range (d * d), g i := by
  simp only [Fintype.sum_sigma, idx]
  --> ⊢ ∑ x, ∑ x_1, g (↑x * ↑x + ↑x_1) = ∑ i ∈ range (d * d), g i
  induction d with
  --> ⊢ ∑ x, ∑ x_1, g (↑x * ↑x + ↑x_1) = ∑ i ∈ range (0 * 0), g i
  | zero => simp
  | succ d ih =>
    --> ih : ∑ x, ∑ x_1, g (↑x * ↑x + ↑x_1) = ∑ i ∈ range (d * d), g i
    --> ⊢ ∑ x, ∑ x_1, g (↑x * ↑x + ↑x_1) = ∑ i ∈ range ((d + 1) * (d + 1)), g i
    rw [Fin.sum_univ_castSucc, show (d + 1) * (d + 1) = d * d + (2 * d + 1) by ring, sum_range_add, ← ih, sum_range]
    --> ⊢ ∑ i, ∑ x, g (↑i.castSucc * ↑i.castSucc + ↑x) + ∑ x, g (↑(Fin.last d) * ↑(Fin.last d) + ↑x) = ∑ x, ∑ x_1, g (↑x * ↑x + ↑x_1) + ∑ i, g (d * d + ↑i)
    rfl

theorem sum_short {m n : ℕ} {f : ℕ → ℝ} (h : m ≤ n) (hf : ∀ i, ¬i < m → f i = 0) : ∑ i ∈ range n, f i = ∑ i ∈ range m, f i :=
  (sum_subset (range_mono h) fun i _ hi => hf i (by simpa using hi)).symm

theorem sum_low {n : ℕ} {f : Hs d → ℝ} {g : ℕ → ℝ} (hn : n ≤ d) (h0 : ∀ a, ¬idx a < n → f a = 0)
    (h1 : ∀ a, idx a < n → f a = g (idx a)) : ∑ a, f a = ∑ i ∈ range n, g i :=
  (sum_congr rfl (by grind)).trans <| (sum_idx fun i => if i < n then g i else 0).trans <|
    (sum_short (hn.trans d.le_mul_self) fun _ h => if_neg h).trans (sum_congr rfl (by grind))

theorem sum_low2 {n : ℕ} {f : Hs d × Hs d → ℝ} {g : ℕ → ℕ → ℝ} (hn : n ≤ d)
    (h : ∀ p : Hs d × Hs d, f p = if idx p.1 < n ∧ idx p.2 < n then g (idx p.1) (idx p.2) else 0) :
    ∑ p, f p = ∑ i ∈ range n, ∑ j ∈ range n, g i j := by
  rw [Fintype.sum_prod_type]
  --> ⊢ ∑ x, ∑ y, f (x, y) = ∑ i ∈ range n, ∑ j ∈ range n, g i j
  exact sum_low hn (fun a ha => by simp [h, ha]) fun a ha =>
    sum_low hn (fun b hb => by simp [h, hb]) fun b hb => by simp [h, ha, hb]

variable (d) in
/-- A small tensor with four legs, padded with zeros. -/
def ext4 (m n : ℕ) (f : ℕ → ℕ → ℕ → ℕ → ℝ) : Four (Hs d) :=
  of fun p q => if idx p.1 < m ∧ idx p.2 < m then if idx q.1 < n ∧ idx q.2 < n then f (idx p.1) (idx p.2) (idx q.1) (idx q.2) else 0 else 0

theorem ext4_mul (m n n' k : ℕ) (hn : n ≤ d) (f g : ℕ → ℕ → ℕ → ℕ → ℝ) : ext4 d m n f * ext4 d n' k g =
    ext4 d m k fun a b c e => ∑ x ∈ range (min n n'), ∑ y ∈ range (min n n'), f a b x y * g x y c e := by
  ext p q
  --> p q : Hs d × Hs d  ⊢ (ext4 d m n f * ext4 d n' k g) p q = ext4 d m k (fun a b c e => …) p q
  simp only [Matrix.mul_apply, ext4, of_apply]
  split_ifs
  --> h✝¹ : idx p.1 < m ∧ idx p.2 < m;  h✝ : idx q.1 < k ∧ idx q.2 < k
  --> ⊢ (∑ x, (if idx x.1 < n ∧ idx x.2 < n then f (idx p.1) (idx p.2) (idx x.1) (idx x.2) else 0) * if idx x.1 < n' ∧ idx x.2 < n' then g (idx x.1) (idx x.2) (idx q.1) (idx q.2) else 0) = ∑ x ∈ range (min n n'), ∑ y ∈ range (min n n'), f (idx p.1) (idx p.2) x y * g x y (idx q.1) (idx q.2)
  · refine sum_low2 (by omega) fun r => ?_
    --> r : Hs d × Hs d
    --> ⊢ ((if idx r.1 < n ∧ idx r.2 < n then f (idx p.1) (idx p.2) (idx r.1) (idx r.2) else 0) * if idx r.1 < n' ∧ idx r.2 < n' then g (idx r.1) (idx r.2) (idx q.1) (idx q.2) else 0) = if idx r.1 < min n n' ∧ idx r.2 < min n n' then f (idx p.1) (idx p.2) (idx r.1) (idx r.2) * g (idx r.1) (idx r.2) (idx q.1) (idx q.2) else 0
    split_ifs <;> first | omega | simp
  --> h✝¹ : idx p.1 < m ∧ idx p.2 < m;  h✝ : ¬(idx q.1 < k ∧ idx q.2 < k)
  --> ⊢ (∑ x, (if idx x.1 < n ∧ idx x.2 < n then f (idx p.1) (idx p.2) (idx x.1) (idx x.2) else 0) * if idx x.1 < n' ∧ idx x.2 < n' then 0 else 0) = 0
  all_goals simp

theorem ext4_ip (m n m' n' : ℕ) (hm : m ≤ d) (hn : n ≤ d) (f g : ℕ → ℕ → ℕ → ℕ → ℝ) :
    ip (ext4 d m n f) (ext4 d m' n' g) = ∑ a ∈ range (min m m'), ∑ b ∈ range (min m m'),
      ∑ x ∈ range (min n n'), ∑ y ∈ range (min n n'), f a b x y * g a b x y := by
  refine sum_low2 (by omega) fun p => ?_
  --> p : Hs d × Hs d
  --> ⊢ ∑ j, ext4 d m n f p j * ext4 d m' n' g p j = if idx p.1 < min m m' ∧ idx p.2 < min m m' then ∑ x ∈ range (min n n'), ∑ y ∈ range (min n n'), f (idx p.1) (idx p.2) x y * g (idx p.1) (idx p.2) x y else 0
  split_ifs
  --> h✝ : idx p.1 < min m m' ∧ idx p.2 < min m m'
  --> ⊢ ∑ j, ext4 d m n f p j * ext4 d m' n' g p j = ∑ x ∈ range (min n n'), ∑ y ∈ range (min n n'), f (idx p.1) (idx p.2) x y * g (idx p.1) (idx p.2) x y
  · refine sum_low2 (by omega) fun q => ?_
    --> q : Hs d × Hs d
    --> ⊢ ext4 d m n f p q * ext4 d m' n' g p q = if idx q.1 < min n n' ∧ idx q.2 < min n n' then f (idx p.1) (idx p.2) (idx q.1) (idx q.2) * g (idx p.1) (idx p.2) (idx q.1) (idx q.2) else 0
    simp only [ext4, of_apply]
    --> ⊢ ((if idx p.1 < m ∧ idx p.2 < m then if idx q.1 < n ∧ idx q.2 < n then … else 0 else 0) * if idx p.1 < m' ∧ idx p.2 < m' then if idx q.1 < n' ∧ idx q.2 < n' then … else 0 else 0) = if idx q.1 < min n n' ∧ idx q.2 < min n n' then f (idx p.1) (idx p.2) (idx q.1) (idx q.2) * g (idx p.1) (idx p.2) (idx q.1) (idx q.2) else 0
    split_ifs <;> first | omega | simp
  --> h✝ : ¬(idx p.1 < min m m' ∧ idx p.2 < min m m')  ⊢ ∑ j, ext4 d m n f p j * ext4 d m' n' g p j = 0
  · refine sum_eq_zero fun q _ => ?_
    --> q : Hs d × Hs d;  x✝ : q ∈ univ  ⊢ ext4 d m n f p q * ext4 d m' n' g p q = 0
    simp only [ext4, of_apply]
    --> ⊢ ((if idx p.1 < m ∧ idx p.2 < m then if idx q.1 < n ∧ idx q.2 < n then f (idx p.1) (idx p.2) (idx q.1) (idx q.2) else 0 else 0) * if idx p.1 < m' ∧ idx p.2 < m' then if idx q.1 < n' ∧ idx q.2 < n' then g (idx p.1) (idx p.2) (idx q.1) (idx q.2) else 0 else 0) = 0
    split_ifs <;> first | omega | simp

theorem ext4_tr (m n : ℕ) (f : ℕ → ℕ → ℕ → ℕ → ℝ) : (ext4 d m n f)ᵀ = ext4 d n m fun a b c e => f c e a b := by
  ext p q
  --> p q : Hs d × Hs d  ⊢ (ext4 d m n f)ᵀ p q = ext4 d n m (fun a b c e => f c e a b) p q
  simp only [ext4, of_apply, transpose_apply]
  --> ⊢ (if idx q.1 < m ∧ idx q.2 < m then if idx p.1 < n ∧ idx p.2 < n then f (idx q.1) (idx q.2) (idx p.1) (idx p.2) else 0 else 0) = if idx p.1 < n ∧ idx p.2 < n then if idx q.1 < m ∧ idx q.2 < m then f (idx q.1) (idx q.2) (idx p.1) (idx p.2) else 0 else 0
  split_ifs <;> rfl

theorem ext4_Sh (m : ℕ) (f : ℕ → ℕ → ℕ → ℕ → ℝ) : Sh (ext4 d m m f) = ext4 d m m fun a b c e => f a c b e := by
  ext p q
  --> p q : Hs d × Hs d  ⊢ Sh (ext4 d m m f) p q = ext4 d m m (fun a b c e => f a c b e) p q
  simp only [ext4, of_apply, Sh]
  --> ⊢ (if idx p.1 < m ∧ idx q.1 < m then if idx p.2 < m ∧ idx q.2 < m then f (idx p.1) (idx q.1) (idx p.2) (idx q.2) else 0 else 0) = if idx p.1 < m ∧ idx p.2 < m then if idx q.1 < m ∧ idx q.2 < m then f (idx p.1) (idx q.1) (idx p.2) (idx q.2) else 0 else 0
  split_ifs <;> first | omega | rfl

/-- The sign of a harmonic under `t` inversions. -/
def parity (t : ℕ) (a : Hs d) : ℝ := (-1) ^ (t * a.1)

theorem graded_of_even {α : Type} [Fintype α] [DecidableEq α] {P : Hs d → Matrix α α ℝ} (t : ℕ) (f : α → ℕ)
    (h : ∀ s a b, (s.1 + f a + f b) % 2 ≠ 0 → P s a b = 0) : Graded P (parity t) fun a => (-1) ^ (t * f a) := by
  refine ⟨fun _ => by simp [← mul_pow], fun s => Matrix.ext fun a b => ?_⟩
  --> s : Hs d;  a b : α
  --> ⊢ ((diagonal fun a => (-1) ^ (t * f a)) * P s) a b = (parity t s • (P s * diagonal fun a => (-1) ^ (t * f a))) a b
  by_cases e : (s.1 + f a + f b) % 2 = 0
  --> e : (↑s.fst + f a + f b) % 2 = 0
  · simp only [diagonal_mul, mul_diagonal, Matrix.smul_apply, parity, pow_mul', smul_eq_mul]
    --> ⊢ ((-1) ^ f a) ^ t * P s a b = ((-1) ^ ↑s.fst) ^ t * (P s a b * ((-1) ^ f b) ^ t)
    rw [neg_one_pow_congr (n := s.1 + f b) (by grind)]
    --> ⊢ ((-1) ^ (↑s.fst + f b)) ^ t * P s a b = ((-1) ^ ↑s.fst) ^ t * (P s a b * ((-1) ^ f b) ^ t)
    ring
  --> e : ¬(↑s.fst + f a + f b) % 2 = 0
  · simp [h s a b e]

theorem graded_Wm (t : ℕ) : Graded (Wm d) (parity t) (parity t) :=
  graded_of_even t (fun a : Hs d => a.1) fun _ _ _ _ => mul_eq_zero_of_left (w3_zero (by omega)) _

theorem ext4_smul (m n : ℕ) (r : ℝ) (f : ℕ → ℕ → ℕ → ℕ → ℝ) :
    r • ext4 d m n f = ext4 d m n fun a b c e => r * f a b c e := by
  ext p q
  --> p q : Hs d × Hs d  ⊢ (r • ext4 d m n f) p q = ext4 d m n (fun a b c e => r * f a b c e) p q
  simp [ext4]

variable (d) in
/-- The part of the weight with degrees up to 10. -/
def W0 (a : Hs d) : Matrix (Hs d) (Hs d) ℝ :=
  of fun b c => if idx a < 121 ∧ idx b < 121 ∧ idx c < 121 then Wm d a b c else 0

theorem W0_sym (hd : d = 240) : Sym3 (W0 d) :=
  ⟨fun _ _ _ => if_congr (by tauto) ((Wm_sym hd).s12 ..) rfl, fun _ _ _ => if_congr (by tauto) ((Wm_sym hd).s23 ..) rfl⟩

theorem lev_eq (F : Facts) {a : Hs d} (h : idx a < 121) : lev (idx a) = a.1 :=
  (Nat.eq_sqrt.2 (F.1 _ h)).trans (Nat.sqrt_add_eq _ (by omega))

theorem wt_eq (F : Facts) {a b c : Hs d} (ha : idx a < 121) (hb : idx b < 121) (hc : idx c < 121) :
    Wm d a b c = wt (idx a) (idx b) (idx c) := by
  simp only [wt, mag, lev_eq F ha, lev_eq F hb, lev_eq F hc]
  --> ⊢ Wm d a b c = if idx a - ↑a.fst * ↑a.fst + 10 - ↑a.fst + (idx b - ↑b.fst * ↑b.fst + 10 - ↑b.fst) + (idx c - ↑c.fst * ↑c.fst + 10 - ↑c.fst) = 30 then w3 ↑a.fst ↑b.fst ↑c.fst * Numerics.t3 (↑a.fst) (↑b.fst) (↑c.fst) (idx a - ↑a.fst * ↑a.fst) (idx b - ↑b.fst * ↑b.fst) (idx c - ↑c.fst * ↑c.fst) else 0
  have low {a : Hs d} (h : idx a < 121) : a.1.1 < 11 := Nat.mul_self_lt_mul_self_iff.1 (Nat.lt_of_add_right_lt h)
  simp only [idx, Nat.add_sub_cancel_left]
  --> ⊢ Wm d a b c = if ↑a.snd + 10 - ↑a.fst + (↑b.snd + 10 - ↑b.fst) + (↑c.snd + 10 - ↑c.fst) = 30 then w3 ↑a.fst ↑b.fst ↑c.fst * Numerics.t3 ↑a.fst ↑b.fst ↑c.fst ↑a.snd ↑b.snd ↑c.snd else 0
  exact left_eq_ite_iff.2 fun h => mul_eq_zero_of_right _ (t3_zero (by have := low ha; have := low hb; have := low hc; /-> h : ¬↑a.snd + 10 - ↑a.fst + (↑b.snd + 10 - ↑b.fst) + (↑c.snd + 10 - ↑c.fst) = 30;  this✝¹ : ↑a.fst < 11;  this✝ : ↑b.fst < 11;  this : ↑c.fst < 11  ⊢ ¬((↑a.fst ≤ ↑b.fst + ↑c.fst ∧ ↑b.fst ≤ ↑a.fst + ↑c.fst ∧ ↑c.fst ≤ ↑a.fst + ↑b.fst) ∧ ↑a.snd + ↑b.snd + ↑c.snd = ↑a.fst + ↑b.fst + ↑c.fst ∧ ↑a.snd ≤ 2 * ↑a.fst ∧ ↑b.snd ≤ 2 * ↑b.fst ∧ ↑c.snd ≤ 2 * ↑c.fst) -/ omega))

theorem wt_mul {a b c x y z : ℕ} (h : mag a + mag b + mag c ≠ mag x + mag y + mag z) : wt a b c * wt x y z = 0 := by
  simp only [wt, ite_zero_mul_ite_zero]
  --> ⊢ (if mag a + mag b + mag c = 30 ∧ mag x + mag y + mag z = 30 then w3 (lev a) (lev b) (lev c) * Numerics.t3 (lev a) (lev b) (lev c) (a - lev a * lev a) (b - lev b * lev b) (c - lev c * lev c) * (w3 (lev x) (lev y) (lev z) * Numerics.t3 (lev x) (lev y) (lev z) (x - lev x * lev x) (y - lev y * lev y) (z - lev z * lev z)) else 0) = 0
  exact if_neg (by omega)

theorem gw_eq (s t : ℕ) : gw s t = ∑ a ∈ range 121, ∑ b ∈ range 121, wt s a b * wt t a b :=
  ite_eq_left_iff.2 fun _ => (sum_eq_zero fun _ _ => sum_eq_zero fun _ _ => wt_mul (by omega)).symm

theorem d1_eq (i j a b : ℕ) : d1 i j a b = ∑ s ∈ range 121, wt i a s * wt j b s :=
  ite_eq_left_iff.2 fun _ => (sum_eq_zero fun _ _ => wt_mul (by omega)).symm

theorem d2_eq (i j k l : ℕ) : d2 i j k l = ∑ a ∈ range 121, ∑ b ∈ range 121, d1 i j a b * d1 k l a b := by
  simp only [d2, ite_sum_zero]
  --> ⊢ (∑ x ∈ range 121, ∑ x_1 ∈ range 121, if mag i + mag l = mag j + mag k then if mag i + mag x = mag j + mag x_1 then d1 i j x x_1 * d1 k l x x_1 else 0 else 0) = …
  simp only [d1, ite_zero_mul_ite_zero, ← ite_and]
  exact sum_congr rfl fun _ _ => sum_congr rfl fun _ _ => if_congr (by omega) rfl rfl

theorem W0_apply (F : Facts) (a b c : Hs d) :
    W0 d a b c = if idx a < 121 ∧ idx b < 121 ∧ idx c < 121 then wt (idx a) (idx b) (idx c) else 0 :=
  ite_congr rfl (fun _ => wt_eq F (by omega) (by omega) (by omega)) fun _ => rfl

variable (d) in
def ext2 (f : ℕ → ℕ → ℝ) : Matrix (Hs d) (Hs d) ℝ := of fun s t => if idx s < 121 ∧ idx t < 121 then f (idx s) (idx t) else 0

theorem ext2_ip (hd : d = 240) (f g : ℕ → ℕ → ℝ) :
    ip (ext2 d f) (ext2 d g) = ∑ s ∈ range 121, ∑ t ∈ range 121, f s t * g s t := by
  rw [ip, ← Fintype.sum_prod_type']
  --> ⊢ ∑ x, ext2 d f x.1 x.2 * ext2 d g x.1 x.2 = ∑ s ∈ range 121, ∑ t ∈ range 121, f s t * g s t
  exact sum_low2 (by omega) fun p => by simp +contextual [ext2]

theorem W0_eq (F : Facts) (a : Hs d) : W0 d a = if idx a < 121 then ext2 d (wt (idx a)) else 0 := by
  ext b c
  --> b c : Hs d  ⊢ W0 d a b c = (if idx a < 121 then ext2 d (wt (idx a)) else 0) b c
  split_ifs with h <;> simp [W0_apply F, h, ext2]

theorem gr_W0 (F : Facts) (hd : d = 240) : gr (W0 d) = ext2 d gw := by
  ext s t
  --> s t : Hs d  ⊢ gr (W0 d) s t = ext2 d gw s t
  rw [gr, of_apply, ext2, of_apply, W0_eq F, W0_eq F, ite_and, gw_eq]
  --> ⊢ ip (if idx s < 121 then ext2 d (wt (idx s)) else 0) (if idx t < 121 then ext2 d (wt (idx t)) else 0) = if idx s < 121 then if idx t < 121 then ∑ a ∈ range 121, ∑ b ∈ range 121, wt (idx s) a b * wt (idx t) a b else 0 else 0
  split_ifs <;> simp only [ext2_ip hd, ip_zero_left, ip_zero_right]

theorem D0_eq (F : Facts) (hd : d = 240) : Em (W0 d) (W0 d) = ext4 d 121 121 d1 := by
  ext p q
  --> p q : Hs d × Hs d  ⊢ Em (W0 d) (W0 d) p q = ext4 d 121 121 d1 p q
  rw [Em_apply, sum_congr rfl fun s _ => by
    --> s : Hs d;  x✝ : s ∈ univ  ⊢ W0 d s p.1 q.1 * W0 d s p.2 q.2 = ?m.43 s
    rw [(W0_sym hd).s12 s, (W0_sym hd).s12 s, (W0_sym hd).s23 _ s, (W0_sym hd).s23 _ s]]
  --> ⊢ ∑ s, W0 d p.1 q.1 s * W0 d p.2 q.2 s = ext4 d 121 121 d1 p q
  simp only [W0_apply F, ext4, of_apply, d1_eq]
  --> ⊢ (∑ x, (if idx p.1 < 121 ∧ idx q.1 < 121 ∧ idx x < 121 then wt (idx p.1) (idx q.1) (idx x) else 0) * if idx p.2 < 121 ∧ idx q.2 < 121 ∧ idx x < 121 then wt (idx p.2) (idx q.2) (idx x) else 0) = if idx p.1 < 121 ∧ idx p.2 < 121 then if idx q.1 < 121 ∧ idx q.2 < 121 then ∑ s ∈ range 121, wt (idx p.1) (idx q.1) s * wt (idx p.2) (idx q.2) s else 0 else 0
  split_ifs with h1 h2
  --> h1 : idx p.1 < 121 ∧ idx p.2 < 121;  h2 : idx q.1 < 121 ∧ idx q.2 < 121
  --> ⊢ (∑ x, (if idx p.1 < 121 ∧ idx q.1 < 121 ∧ idx x < 121 then wt (idx p.1) (idx q.1) (idx x) else 0) * if idx p.2 < 121 ∧ idx q.2 < 121 ∧ idx x < 121 then wt (idx p.2) (idx q.2) (idx x) else 0) = ∑ s ∈ range 121, wt (idx p.1) (idx q.1) s * wt (idx p.2) (idx q.2) s
  · exact sum_low (by omega) (fun c hc => by simp [hc]) fun c hc => by simp [h1, h2, hc]
  --> h1 : idx p.1 < 121 ∧ idx p.2 < 121;  h2 : ¬(idx q.1 < 121 ∧ idx q.2 < 121)
  --> ⊢ (∑ x, (if idx p.1 < 121 ∧ idx q.1 < 121 ∧ idx x < 121 then wt (idx p.1) (idx q.1) (idx x) else 0) * if idx p.2 < 121 ∧ idx q.2 < 121 ∧ idx x < 121 then wt (idx p.2) (idx q.2) (idx x) else 0) = 0
  all_goals
    refine sum_eq_zero fun c _ => ?_
    split_ifs <;> first | omega | simp

theorem w3_skew (a b c : ℕ) (h : ¬skew a b c = 0) : w3 a b c = 0 := w3_zero (by omega)

theorem ip_Wm (hd : d = 240) (g : ℕ → ℝ) (s t : Hs d) : ip (Wm d s * diagonal fun x : Hs d => g x.1) (Wm d t) =
    if s = t then ∑ c ∈ range 240, w2 s.1 c * g c else 0 := by
  refine (congrArg (ip · _) (ten_dg (j := id) g w3 s)).trans ((ip_ten w3_skew _ s t).trans (if_congr .rfl ?_ rfl))
  --> ⊢ (∑ p ∈ range d, ∑ q ∈ range d, w3 (↑s.fst) p q * g q * w3 (↑s.fst) p q) / dim ↑s.fst = …
  rw [sum_comm]
  --> ⊢ (∑ y ∈ range d, ∑ x ∈ range d, w3 (↑s.fst) x y * g y * w3 (↑s.fst) x y) / dim ↑s.fst = …
  simp only [w2, hd, sum_div, Finset.sum_mul]
  --> ⊢ ∑ x ∈ range 240, ∑ i ∈ range 240, w3 (↑s.fst) i x * g x * w3 (↑s.fst) i x / dim ↑s.fst = ∑ x ∈ range 240, ∑ i ∈ range 240, w3 (↑s.fst) i x * w3 (↑s.fst) i x / dim ↑s.fst * g x
  exact sum_congr rfl fun _ _ => sum_congr rfl fun _ _ => by ring

theorem gr_Wm (hd : d = 240) (s t : Hs d) : ip (Wm d s) (Wm d t) = if s = t then w1 s.1 else 0 := by
  simpa [w1] using ip_Wm hd (fun _ => 1) s t

theorem W_norms (F : Facts) (hd : d = 240) :
    ‖fam (Wm d)‖ ≤ 1.6 ∧ ‖fam (W0 d)‖ ≤ 1.6 ∧ ‖fam (Wm d - W0 d)‖ ≤ 3e-6 := by
  obtain ⟨f1, f2⟩ := F.2.1
  --> f1 : wsq ≤ 2.56;  f2 : wsq - wsq0 ≤ 9e-12
  have e1 : ‖fam (Wm d)‖ ^ 2 = wsq := by
    rw [fam_sq]
    --> ⊢ ∑ s, ‖Wm d s‖ ^ 2 = wsq
    simp only [← ip_self, gr_Wm hd, if_true, sum_Hs, wsq, hd]
  have e2 : ‖fam (W0 d)‖ ^ 2 = wsq0 := by
    rw [fam_sq]
    --> ⊢ ∑ s, ‖W0 d s‖ ^ 2 = wsq0
    exact sum_low (by omega) (fun a ha => by simp [W0_eq F, ha]) fun a ha => by
      --> a : Hs d;  ha : idx a < 121
      --> ⊢ ‖W0 d a‖ ^ 2 = ∑ b ∈ range 121, ∑ c ∈ range 121, wt (idx a) b c * wt (idx a) b c
      rw [W0_eq F, if_pos ha, ← ip_self, ext2_ip hd]
  have e3 : ip (fam (Wm d)) (fam (W0 d)) = wsq0 := by
    rw [← e2, ← ip_self]
    --> ⊢ ip (fam (Wm d)) (fam (W0 d)) = ip (fam (W0 d)) (fam (W0 d))
    simp +contextual [ip, fam, W0]
  have e4 : ‖fam (Wm d - W0 d)‖ ^ 2 = _ := fnorm_sub_sq (fam (Wm d)) (fam (W0 d))
  --> e4 : ‖fam (Wm d - W0 d)‖ ^ 2 = ‖fam (Wm d)‖ ^ 2 - 2 * ip (fam (Wm d)) (fam (W0 d)) + ‖fam (W0 d)‖ ^ 2
  have := sq_nonneg ‖fam (Wm d - W0 d)‖
  --> this : 0 ≤ ‖fam (Wm d - W0 d)‖ ^ 2
  refine ⟨?_, ?_, ?_⟩ <;> exact fnorm_le_of_sq le_rfl (by linarith) (by norm_num)

theorem D_near (F : Facts) (hd : d = 240) : ‖Em (Wm d) (Wm d) - Em (W0 d) (W0 d)‖ ≤ 1e-5 := by
  obtain ⟨h1, h2, h3⟩ := W_norms F hd
  --> h1 : ‖fam (Wm d)‖ ≤ 1.6;  h2 : ‖fam (W0 d)‖ ≤ 1.6;  h3 : ‖fam (Wm d - W0 d)‖ ≤ 3e-6
  refine nof (nadd (nEm h1 h3) (nEm h3 h2)) ?_ (by norm_num)
  --> ⊢ Em (Wm d) (Wm d) - Em (W0 d) (W0 d) = Em (Wm d) (Wm d - W0 d) + Em (Wm d - W0 d) (W0 d)
  ext
  --> i✝ j✝ : Hs d × Hs d
  --> ⊢ (Em (Wm d) (Wm d) - Em (W0 d) (W0 d)) i✝ j✝ = (Em (Wm d) (Wm d - W0 d) + Em (Wm d - W0 d) (W0 d)) i✝ j✝
  simp [Em_apply, mul_sub, sub_mul]

theorem D0_sq (F : Facts) (hd : d = 240) : ‖Em (W0 d) (W0 d)‖ ^ 2 = dsq := by
  rw [Em_self, gr_W0 F hd, ← ip_self, ext2_ip hd, dsq]

theorem twist_eq (F : Facts) (t : ℕ) {a : Hs d} (h : idx a < 16) : twist t (idx a) = parity t a := by rw [twist, lev_eq F (by omega), parity]

theorem ext4_Rv (F : Facts) (t : ℕ) (f : ℕ → ℕ → ℕ → ℕ → ℝ) :
    Rv (parity t) (ext4 d 16 16 f) = ext4 d 16 16 fun a b c e => twist t c * twist t a * f e c b a := by
  ext p q
  --> p q : Hs d × Hs d
  --> ⊢ Rv (parity t) (ext4 d 16 16 f) p q = ext4 d 16 16 (fun a b c e => twist t c * twist t a * f e c b a) p q
  simp only [ext4, of_apply, Rv]
  --> ⊢ (parity t q.1 * parity t p.1 * if idx q.2 < 16 ∧ idx q.1 < 16 then if idx p.2 < 16 ∧ idx p.1 < 16 then f (idx q.2) (idx q.1) (idx p.2) (idx p.1) else 0 else 0) = if idx p.1 < 16 ∧ idx p.2 < 16 then if idx q.1 < 16 ∧ idx q.2 < 16 then twist t (idx q.1) * twist t (idx p.1) * f (idx q.2) (idx q.1) (idx p.2) (idx p.1) else 0 else 0
  split_ifs <;> first | omega | simp only [twist_eq F, mul_zero, *]

theorem ext4_parity (F : Facts) (t : ℕ) (f : ℕ → ℕ → ℕ → ℕ → ℝ) :
    diagonal (parity t ·.1) * ext4 d 16 16 f = ext4 d 16 16 fun a b c e => twist t a * f a b c e := by
  ext p q
  --> p q : Hs d × Hs d
  --> ⊢ ((diagonal fun x => parity t x.1) * ext4 d 16 16 f) p q = ext4 d 16 16 (fun a b c e => twist t a * f a b c e) p q
  simp +contextual [ext4, twist_eq F]

theorem crudeHyp (F : Facts) (hd : d = 240) {t : ℕ} (ht : t < 2) :
    CrudeHyp (parity t) (growth t) (Em (W0 d) (W0 d)) (ext4 d 16 16 (xD (2 * t))) (ext4 d 16 16 (xD (2 * t + 1))) := by
  have tD : (Em (W0 d) (W0 d))ᵀ = Em (W0 d) (W0 d) := by simp [Em_transpose, (W0_sym hd).tr]
  have nD := D0_sq F hd
  --> nD : ‖Em (W0 d) (W0 d)‖ ^ 2 = dsq
  rw [D0_eq F hd] at *
  --> tD : (ext4 d 121 121 d1)ᵀ = ext4 d 121 121 d1;  nD : ‖ext4 d 121 121 d1‖ ^ 2 = dsq
  --> ⊢ CrudeHyp (parity t) (growth t) (ext4 d 121 121 d1) (ext4 d 16 16 (xD (2 * t))) (ext4 d 16 16 (xD (2 * t + 1)))
  obtain ⟨-, -, f1, f2, f3, f4, f5, f6, -⟩ := id F
  --> f1 : dsq ≤ 2.03;  f2 : dsq - ∑ i ∈ range 16, ∑ j ∈ range 16, d2 i j i j ≤ 1e-3
  --> f3 : ∑ i ∈ range 16, ∑ j ∈ range 16, ∑ k ∈ range 16, ∑ l ∈ range 16, d2 i j k l * d2 i j k l ≤ 1.2521
  --> f4 : ∀ k < 4, form2 k - 2 * form1 k + form0 k ≤ 12e-11 + 6e-10 * ↑(k % 2) ∧ xdot k ≤ 1.03
  --> f5 : ∀ t < 2, 0.9999 ≤ xdot (2 * t) ∧ xdot (2 * t) ≤ 1
  --> f6 : ∀ t < 2, 0.9729 ≤ ∑ a ∈ range 16, ∑ b ∈ range 16, ∑ c ∈ range 16, ∑ d ∈ range 16, twist t c * twist t a * xD (2 * t) d c b a * xD (2 * t) a b c d
  have l1 : 16 ≤ d := by omega
  have l2 : 121 ≤ d := by omega
  have m1 : min 16 121 = 16 := rfl
  have m2 : min 121 16 = 16 := rfl
  have res (k : ℕ) : ‖ext4 d 121 121 d1 * ext4 d 16 16 (xD k) - ext4 d 16 16 (yD k)‖ ^ 2 =
      form2 k - 2 * form1 k + form0 k := by
    rw [fnorm_sub_sq, ip_comm, ← ip_self, ← ip_self]
    --> ⊢ ip (ext4 d 121 121 d1 * ext4 d 16 16 (xD k)) (ext4 d 121 121 d1 * ext4 d 16 16 (xD k)) - 2 * ip (ext4 d 16 16 (yD k)) (ext4 d 121 121 d1 * ext4 d 16 16 (xD k)) + ip (ext4 d 16 16 (yD k)) (ext4 d 16 16 (yD k)) = form2 k - 2 * form1 k + form0 k
    nth_rw 2 [← tD]
    --> ⊢ ip … ((ext4 d 121 121 d1)ᵀ * ext4 d 16 16 (xD k)) - … + … = form2 k - 2 * form1 k + form0 k
    rw [ip_mul_left, ← mul_assoc]
    --> ⊢ ip (ext4 d 16 16 (xD k)) ((ext4 d 121 121 d1)ᵀ * (ext4 d 121 121 d1)ᵀ * ext4 d 16 16 (xD k)) - … + … = form2 k - 2 * form1 k + form0 k
    nth_rw 1 [tD]
    --> ⊢ ip (ext4 d 16 16 (xD k)) (ext4 d 121 121 d1 * (ext4 d 121 121 d1)ᵀ * ext4 d 16 16 (xD k)) - … + … = form2 k - 2 * form1 k + form0 k
    simp only [ext4_tr, ext4_mul, ext4_ip, l1, l2, m1, m2, min_self, form2, form1, form0, d2_eq]
  have nx (k : ℕ) : ‖ext4 d 16 16 (xD k)‖ ^ 2 = xdot k := by
    simp only [← ip_self, ext4_ip, l1, min_self, xdot]
  have even := f4 (2 * t) (by clear * - ht; /-> ⊢ 2 * t < 4 -/ omega)
  --> even : form2 (2 * t) - 2 * form1 (2 * t) + form0 (2 * t) ≤ 12e-11 + 6e-10 * ↑(2 * t % 2) ∧ xdot (2 * t) ≤ 1.03
  have odd := f4 (2 * t + 1) (by clear * - ht; /-> ⊢ 2 * t + 1 < 4 -/ omega)
  --> odd : form2 (2 * t + 1) - 2 * form1 (2 * t + 1) + form0 (2 * t + 1) ≤ 12e-11 + 6e-10 * ↑((2 * t + 1) % 2) ∧ xdot (2 * t + 1) ≤ 1.03
  refine ⟨by rw [growth]; split_ifs <;> norm_num, nD.trans_le f1, ?_, ?_, ?_, (nx _).trans_le (f5 t ht).2, (f5 t ht).1.trans (nx _).ge,
    (nx _).trans_le odd.2, ?_⟩
  --> ⊢ ‖ext4 d 121 121 d1 * ext4 d 121 121 d1‖ ≤ 1.12
  · have h1 := gram_split (D := ext4 d 121 121 d1) (F := ext4 d 16 121 d1) (by
      --> ⊢ (ext4 d 16 121 d1)ᵀ * ext4 d 121 121 d1 = (ext4 d 16 121 d1)ᵀ * ext4 d 16 121 d1
      simp only [ext4_tr, ext4_mul, l1, m1, min_self])
    --> h1 : ‖(ext4 d 121 121 d1)ᵀ * ext4 d 121 121 d1‖ ≤ ‖ext4 d 16 121 d1 * (ext4 d 16 121 d1)ᵀ‖ + (‖ext4 d 121 121 d1‖ ^ 2 - ‖ext4 d 16 121 d1‖ ^ 2)
    have h2 : ‖ext4 d 16 121 d1 * (ext4 d 16 121 d1)ᵀ‖ ≤ 1.119 := fnorm_le_of_sq (le_of_eq_of_le (by
      --> ⊢ ‖ext4 d 16 121 d1 * (ext4 d 16 121 d1)ᵀ‖ ^ 2 = ∑ i ∈ range 16, ∑ j ∈ range 16, ∑ k ∈ range 16, ∑ l ∈ range 16, d2 i j k l * d2 i j k l
      simp only [← ip_self, ext4_tr, ext4_mul, ext4_ip, l1, l2, min_self, d2_eq]) f3) (by norm_num) (by norm_num)
    have h3 : dsq - ‖ext4 d 16 121 d1‖ ^ 2 ≤ 0.001 := le_of_eq_of_le (by
      --> ⊢ dsq - ‖ext4 d 16 121 d1‖ ^ 2 = dsq - ∑ i ∈ range 16, ∑ j ∈ range 16, d2 i j i j
      simp only [← ip_self, ext4_ip, l1, l2, min_self, d2_eq]) f2
    rw [tD, nD] at h1
    --> h1 : ‖ext4 d 121 121 d1 * ext4 d 121 121 d1‖ ≤ … + (dsq - ‖ext4 d 16 121 d1‖ ^ 2)
    linarith only [h1, h2, h3]
  --> ⊢ ‖ext4 d 121 121 d1 * ext4 d 16 16 (xD (2 * t)) - (Sh (ext4 d 16 16 (xD (2 * t + 1))))ᵀ‖ ^ 2 ≤ 12e-11
  · refine le_of_eq_of_le ?_ ((res _).trans_le (even.1.trans (by simp)))
    --> ⊢ … = ‖ext4 d 121 121 d1 * ext4 d 16 16 (xD (2 * t)) - ext4 d 16 16 (yD (2 * t))‖ ^ 2
    unfold yD
    --> ⊢ … = ‖… - ext4 d 16 16 fun a b c d => if 2 * t % 2 = 0 then xD (2 * t + 1) c a d b else growth (2 * t / 2) * (twist (2 * t / 2) a * xD (2 * t - 1) c d a b)‖ ^ 2
    simp only [ext4_Sh, ext4_tr, Nat.mul_mod_right, if_true]
  --> ⊢ ‖ext4 d 121 121 d1 * ext4 d 16 16 (xD (2 * t + 1)) - growth t • ((diagonal fun x => parity t x.1) * (ext4 d 16 16 (xD (2 * t)))ᵀ)‖ ^ 2 ≤ 72e-11
  · refine le_of_eq_of_le ?_ ((res _).trans_le (odd.1.trans (by norm_num)))
    --> ⊢ … = ‖ext4 d 121 121 d1 * ext4 d 16 16 (xD (2 * t + 1)) - ext4 d 16 16 (yD (2 * t + 1))‖ ^ 2
    unfold yD
    --> ⊢ … = ‖… - ext4 d 16 16 fun a b c d => if (2 * t + 1) % 2 = 0 then xD (2 * t + 1 + 1) c a d b else growth ((2 * t + 1) / 2) * (twist ((2 * t + 1) / 2) a * xD (2 * t + 1 - 1) c d a b)‖ ^ 2
    simp [ext4_tr, ext4_parity F, ext4_smul, Nat.mul_add_div]
  --> ⊢ 0.9729 ≤ ip (Rv (parity t) (ext4 d 16 16 (xD (2 * t)))) (ext4 d 16 16 (xD (2 * t)))
  · simpa only [ext4_Rv F, ext4_ip, l1, min_self] using f6 t ht

theorem rough_Wm (F : Facts) (hd : d = 240) (t : ℕ) (ht : t < 2 := by decide) :
    Op (Em (Wm d) (Wm d)) 1.06 ∧ Rough (Vm (Wm d) (parity t)) (growth t * growth t * 1.000134) :=
  (crudeHyp F hd ht).rough (Wm_sym hd) (graded_Wm t) (D_near F hd)

end
end Kg

end

section -- K.Cells


/-! The sectors, and the two ways in which the sparse tensor `xx` is stored. -/

namespace Kg
noncomputable section
open Finset
open Numerics (dim skew cnt sec off nv gg minus cp bad deg nl xx count start word group degree tag label mantissa lead span size
  present rank unit total xabs)

variable {d a b c g l m p q r u : ℕ}

def sector (g : ℕ) : Finset ℕ := {p ∈ range nv | sec p = g}

theorem mem_sector : p ∈ sector g ↔ p ∈ range nv ∧ sec p = g := mem_filter

theorem bad_iff : bad l a b = 0 ↔ (l ≤ a / 2 + b / 2 ∧ a / 2 ≤ l + b / 2 ∧ b / 2 ≤ l + a / 2) ∧ (l + a + b) % 2 = 0 := by
  rw [bad, Nat.add_eq_zero_iff, skew_iff]

theorem bad_comm (l a b : ℕ) : bad l a b = 0 ↔ bad l b a = 0 := by simp only [bad_iff]; /-> ⊢ (l ≤ a / 2 + b / 2 ∧ a / 2 ≤ l + b / 2 ∧ b / 2 ≤ l + a / 2) ∧ (l + a + b) % 2 = 0 ↔ (l ≤ b / 2 + a / 2 ∧ b / 2 ≤ l + a / 2 ∧ a / 2 ≤ l + b / 2) ∧ (l + b + a) % 2 = 0 -/ omega

theorem skew_of_bad (h : bad l a b = 0) : skew l (a / 2) (b / 2) = 0 := Nat.eq_zero_of_add_eq_zero_right h

theorem even_of_bad (h : bad l a b = 0) : (l + a + b) % 2 = 0 := (bad_iff.1 h).2

theorem lt_of_bad (ha : a ∈ range 32) (hb : b ∈ range 32) (h : bad l a b = 0) : l < 31 := by
  rw [mem_range] at ha hb
  --> ha : a < 32;  hb : b < 32
  rw [bad_iff] at h
  --> h : (l ≤ a / 2 + b / 2 ∧ a / 2 ≤ l + b / 2 ∧ b / 2 ≤ l + a / 2) ∧ (l + a + b) % 2 = 0
  omega

theorem bad_deg : bad l a b = 0 ↔ ∃ i < nl a b, deg a b i = l := by
  simp only [bad_iff, nl, deg]
  --> ⊢ (l ≤ a / 2 + b / 2 ∧ a / 2 ≤ l + b / 2 ∧ b / 2 ≤ l + a / 2) ∧ (l + a + b) % 2 = 0 ↔ ∃ i < (a / 2 + b / 2 + 2 - (a / 2 - b / 2 + (b / 2 - a / 2) + (a / 2 + b / 2 + a + b) % 2 + 2 * 0)) / 2, a / 2 - b / 2 + (b / 2 - a / 2) + (a / 2 + b / 2 + a + b) % 2 + 2 * i = l
  exact ⟨fun h => ⟨(l - deg a b 0) / 2, by rw [deg]; omega⟩, fun ⟨i, h⟩ => by omega⟩

theorem deg_good {i : ℕ} (h : i ∈ range (nl a b)) : bad (deg a b i) a b = 0 := bad_deg.2 ⟨i, mem_range.1 h, rfl⟩

theorem deg_comm (a b i : ℕ) : deg a b i = deg b a i := by unfold deg; /-> ⊢ a / 2 - b / 2 + (b / 2 - a / 2) + (a / 2 + b / 2 + a + b) % 2 + 2 * i = b / 2 - a / 2 + (a / 2 - b / 2) + (b / 2 + a / 2 + b + a) % 2 + 2 * i -/ omega

theorem nl_comm (a b : ℕ) : nl a b = nl b a := by rw [nl, nl, deg_comm, add_comm (a / 2)]

theorem sum_deg (hd : d = 240) (ha : a ∈ range 32) (hb : b ∈ range 32) (f : ℕ → ℝ) (hf : ∀ l, ¬bad l a b = 0 → f l = 0) :
    ∑ i ∈ range (nl a b), f (deg a b i) = ∑ l ∈ range d, f l :=
  sum_of_injOn (deg a b) (fun i _ j _ => by simp [deg])
    (fun i hi => mem_range.2 ((lt_of_bad ha hb (bad_deg.2 ⟨i, mem_range.1 hi, rfl⟩)).trans (by omega)))
    (fun l _ h => hf l (by simpa [bad_deg] using h)) fun _ _ => rfl

theorem sum_trim (n : ℕ) {f : ℕ → ℝ} (h : ∀ i, present l p (r + i) = 0 → f i = 0) :
    ∑ i ∈ range (Numerics.trim l p r n), f i = ∑ i ∈ range n, f i := by
  induction n with
  --> ⊢ ∑ i ∈ range (Numerics.trim l p r 0), f i = ∑ i ∈ range 0, f i
  | zero => rw [Numerics.trim, if_pos rfl]
  | succ n ih =>
    --> ih : ∑ i ∈ range (Numerics.trim l p r n), f i = ∑ i ∈ range n, f i
    --> ⊢ ∑ i ∈ range (Numerics.trim l p r (n + 1)), f i = ∑ i ∈ range (n + 1), f i
    rw [Numerics.trim, if_neg n.succ_ne_zero, Nat.add_sub_cancel]
    --> ⊢ ∑ i ∈ range (if present l p (r + n) = 0 then Numerics.trim l p r n else n + 1), f i = ∑ i ∈ range (n + 1), f i
    split_ifs with e
    --> e : present l p (r + n) = 0  ⊢ ∑ x ∈ range (Numerics.trim l p r n), f x = ∑ x ∈ range (n + 1), f x
    exacts [by rw [ih, sum_range_succ, h n e, add_zero], rfl]

theorem off_succ (a : ℕ) : off (a + 1) = off a + cnt a := sum_range_succ _ _

theorem off_lt (h : a < b) : off a + cnt a ≤ off b := off_succ a ▸ sum_le_sum_of_subset (range_mono h)

variable (d) in
/-- The inner product of reduced vectors, which are indexed by a degree and a multiplet. -/
def rdot (f f' : ℕ → ℕ → ℝ) : ℝ := ∑ p ∈ range nv, ∑ l ∈ range d, f l p * f' l p

theorem abs_rdot_le (f f' : ℕ → ℕ → ℝ) : |rdot d f f'| ≤ √(rdot d f f) * √(rdot d f' f') := by
  simp only [rdot, ← sq, ← sum_product']
  --> ⊢ |∑ x ∈ range nv ×ˢ range d, f x.2 x.1 * f' x.2 x.1| ≤ √(∑ x ∈ range nv ×ˢ range d, f x.2 x.1 ^ 2) * √(∑ x ∈ range nv ×ˢ range d, f' x.2 x.1 ^ 2)
  rw [← Real.sqrt_mul (by positivity)]
  --> ⊢ … ≤ √(… * ∑ x ∈ range nv ×ˢ range d, f' x.2 x.1 ^ 2)
  exact Real.abs_le_sqrt (sum_mul_sq_le_sq_mul_sq _ _ _)

/-- The value of a word. -/
def worth (w : ℕ) : ℝ := (w % 65536 : ℕ) * unit (group w)

/-- The mantissas of column `q` in group `c`. -/
def part (q c m r : ℕ) : ℝ :=
  ∑ u ∈ range (count q r), if group (word (start q r + u)) = c ∧ degree (word (start q r + u)) = m then ((word (start q r + u) % 65536 : ℕ) : ℝ) else 0

theorem cell_parts (q r : ℕ) : Numerics.cell (q * nv + rank r) / 4194304 = start q r ∧ Numerics.cell (q * nv + rank r) % 64 = count q r :=
  ⟨rfl, rfl⟩

theorem degree_lt (w : ℕ) : degree w < 32 := Nat.mod_lt _ (by norm_num)

theorem degree_mem (hd : d = 240) (w : ℕ) : degree w ∈ range d := mem_range.2 ((degree_lt w).trans (by omega))

theorem xx_def (l q r : ℕ) : xx l q r = ∑ u ∈ range (count q r), if degree (word (start q r + u)) = l then worth (word (start q r + u)) else 0 := by
  rw [xx]
  --> ⊢ Numerics.collect l (start q r) (count q r) = …
  induction count q r <;> rw [Numerics.collect] <;> simp [sum_range_succ, worth, add_ite, *]

theorem sum_words (hd : d = 240) (f : ℕ → ℝ) :
    ∑ l ∈ range d, f l * xx l q r = ∑ u ∈ range (count q r), f (degree (word (start q r + u))) * worth (word (start q r + u)) := by
  simp only [xx_def, mul_sum, sum_comm (s := range d), mul_ite, mul_zero, sum_ite_eq, degree_mem hd, if_true]

def fineFacts (F : Facts) := F.2.2.2.2.2.2.2.2
def sectorFacts (F : Facts) := (fineFacts F).1
def wordFacts (F : Facts) := (fineFacts F).2.1
def schurFacts (F : Facts) := (fineFacts F).2.2.1
def overlapFacts (F : Facts) := (fineFacts F).2.2.2.1
def slotFacts (F : Facts) := (fineFacts F).2.2.2.2.1
def quadFacts (F : Facts) := (fineFacts F).2.2.2.2.2.1
def codeFacts (F : Facts) := (fineFacts F).2.2.2.2.2.2.1
def gapFacts (F : Facts) := (fineFacts F).2.2.2.2.2.2.2.1
def normFacts (F : Facts) := (fineFacts F).2.2.2.2.2.2.2.2.1
def smallFacts (F : Facts) := (fineFacts F).2.2.2.2.2.2.2.2.2.1
def finalFacts (F : Facts) := (fineFacts F).2.2.2.2.2.2.2.2.2.2.1

variable (F : Facts)
include F

theorem sec_lt (hp : p ∈ range nv) : sec p ∈ range 32 := mem_range.2 ((sectorFacts F).2.2.2.2.2.2 p (mem_range.1 hp)).1

theorem gg_mem (hp : p ∈ range nv) : 0 < gg p ∧ gg p ≤ 1 := ((sectorFacts F).2.2.2.2.2.2 p (mem_range.1 hp)).2

theorem cp_eq (hp : p ∈ range nv) (e : ℕ) : cp e p = (gg p ^ 2) ^ e / gg p ^ 10 := by
  have := (gg_mem F hp).1
  --> this : 0 < gg p
  rw [cp, div_eq_div_iff (by positivity) (by positivity), ← pow_mul, ← pow_mul, ← pow_mul, ← pow_add, ← pow_add]
  --> ⊢ gg p ^ (2 * (e - 5) + 10) = gg p ^ (2 * e + 2 * (5 - e))
  exact congrArg _ (by omega)

theorem cp_pos (hp : p ∈ range nv) (e : ℕ) : 0 < cp e p := by
  have := (gg_mem F hp).1
  --> this : 0 < gg p
  rw [cp]; /-> ⊢ 0 < (gg p ^ 2) ^ (e - 5) / (gg p ^ 2) ^ (5 - e) -/ positivity

theorem off_mem {i : ℕ} (hg : g ∈ range 32) (hi : i ∈ range (cnt g)) : off g + i ∈ range nv ∧ sec (off g + i) = g := by
  simp only [mem_range] at *
  --> hg : g < 32;  hi : i < cnt g  ⊢ off g + i < nv ∧ sec (off g + i) = g
  exact ⟨lt_of_lt_of_le (by omega) (off_lt hg), (sectorFacts F).2.2.2.2.2.1 g hg i hi⟩

theorem exists_off (hp : p ∈ range nv) : ∃ i ∈ range (cnt (sec p)), off (sec p) + i = p := by
  suffices ∀ n ≤ 32, p < off n → ∃ i ∈ range (cnt (sec p)), off (sec p) + i = p from this 32 le_rfl (mem_range.1 hp)
  intro n hn h
  --> n : ℕ;  hn : n ≤ 32;  h : p < off n
  induction n with
  --> hn : 0 ≤ 32;  h : p < off 0
  | zero => simp [off] at h
  | succ n ih =>
    --> ih : n ≤ 32 → p < off n → ∃ i ∈ range (cnt (sec p)), off (sec p) + i = p;  hn : n + 1 ≤ 32
    --> h : p < off (n + 1)
    refine (lt_or_ge p (off n)).elim (ih (by omega)) fun h' => ?_
    --> h' : off n ≤ p
    obtain ⟨i, rfl⟩ := Nat.exists_eq_add_of_le h'
    --> i : ℕ;  hp : off n + i ∈ range nv
    --> ih : n ≤ 32 → off n + i < off n → ∃ i_1 ∈ range (cnt (sec (off n + i))), off (sec (off n + i)) + i_1 = off n + i
    --> h : off n + i < off (n + 1);  h' : off n ≤ off n + i
    --> ⊢ ∃ i_1 ∈ range (cnt (sec (off n + i))), off (sec (off n + i)) + i_1 = off n + i
    rw [off_succ, add_lt_add_iff_left, ← mem_range] at h
    --> h : i ∈ range (cnt n)
    rw [(off_mem F (mem_range.2 hn) h).2]
    --> ⊢ ∃ i_1 ∈ range (cnt n), off n + i_1 = off n + i
    exact ⟨i, h, rfl⟩

theorem sec_mono (hp : p ∈ range nv) (hq : q ∈ range nv) (h : sec p < sec q) : p < q := by
  obtain ⟨i, hi, _⟩ := exists_off F hp
  --> i : ℕ;  hi : i ∈ range (cnt (sec p));  right✝ : off (sec p) + i = p
  obtain ⟨j, -, _⟩ := exists_off F hq
  --> j : ℕ;  right✝ : off (sec q) + j = q
  have := off_lt h
  --> this : off (sec p) + cnt (sec p) ≤ off (sec q)
  rw [mem_range] at hi
  --> hi : i < cnt (sec p)
  omega

theorem cnt_pos (hp : p ∈ range nv) : 0 < cnt (sec p) := (exists_off F hp).elim fun _ h => Nat.zero_lt_of_lt (mem_range.1 h.1)

theorem sum_cnt (hg : g ∈ range 32) (f : ℕ → ℝ) : ∑ i ∈ range (cnt g), f (off g + i) = ∑ p ∈ sector g, f p :=
  sum_nbij (off g + ·) (fun _ hi => mem_sector.2 (off_mem F hg hi)) (fun i _ j _ => by simp)
    (fun _ hp => (mem_sector.1 hp).2 ▸ exists_off F (mem_sector.1 hp).1) fun _ _ => rfl

theorem sum_sector (f : ℕ → ℕ → ℝ) : ∑ g ∈ range 32, ∑ p ∈ sector g, f g p = ∑ p ∈ range nv, f (sec p) p :=
  (sum_congr rfl fun _ _ => sum_congr rfl fun _ hp => by rw [(mem_sector.1 hp).2]).trans (sum_fiberwise_of_maps_to (fun _ => sec_lt F) _)

theorem tag_parts (hr : r ∈ range nv) (hm : m < 32) : tag m r / 1024 = rank r ∧ tag m r % 32 = m ∧
    tag m r % 512 = m + 32 * (sec r / 2) ∧ tag m r / 512 % 2 = Numerics.flip r := by
  have := mem_range.1 (sec_lt F hr)
  --> this : sec r < 32
  have : Numerics.flip r < 2 := Nat.mod_lt _ two_pos
  rw [tag]
  --> ⊢ (m + 32 * (sec r / 2) + 512 * Numerics.flip r + 1024 * rank r) / 1024 = rank r ∧ (m + 32 * (sec r / 2) + 512 * Numerics.flip r + 1024 * rank r) % 32 = m ∧ (m + 32 * (sec r / 2) + 512 * Numerics.flip r + 1024 * rank r) % 512 = m + 32 * (sec r / 2) ∧ (m + 32 * (sec r / 2) + 512 * Numerics.flip r + 1024 * rank r) / 512 % 2 = Numerics.flip r
  omega

theorem listed_word (hq : q ∈ range nv) (hr : r ∈ range nv) (hu : u ∈ range (count q r)) :
    (group (word (start q r + u)) < 128 ∧ bad (degree (word (start q r + u))) (sec r) (sec q) = 0 ∧
      present (degree (word (start q r + u))) q r = 1) ∧ ∃ c < 2 * span q, ∃ i < size (128 * q + c),
        group (word (start q r + u)) = 2 * lead q + c ∧ Numerics.item (Numerics.first (128 * q + c) + i) / 4294967296 = start q r + u ∧
          mantissa (128 * q + c) i = word (start q r + u) % 65536 ∧ label q c i = tag (degree (word (start q r + u))) r := by
  rw [mem_range] at hq hr hu
  --> hq : q < nv;  hr : r < nv;  hu : u < count q r
  have := (((wordFacts F q hq).2.2 r hr).2 u hu).2
  --> this : Numerics.listed q r (start q r + u) = 1
  simp only [Numerics.listed, one_ne_zero.ite_eq_left_iff] at this
  obtain ⟨h0, h1, h2, h3, h4, h5, h6, h7⟩ := this
  --> h0 : 2 * lead q ≤ group (word (start q r + u));  h1 : group (word (start q r + u)) < 128
  --> h2 : group (word (start q r + u)) - 2 * lead q < 2 * span q
  --> h3 : Numerics.place (start q r + u) (128 * q + (group (word (start q r + u)) - 2 * lead q)) < size (128 * q + (group (word (start q r + u)) - 2 * lead q))
  --> h4 : Numerics.item (Numerics.first (128 * q + (group (word (start q r + u)) - 2 * lead q)) + Numerics.place (start q r + u) (128 * q + (group (word (start q r + u)) - 2 * lead q))) / 4294967296 = start q r + u
  --> h5 : mantissa (128 * q + (group (word (start q r + u)) - 2 * lead q)) (Numerics.place (start q r + u) (128 * q + (group (word (start q r + u)) - 2 * lead q))) = word (start q r + u) % 65536
  --> h6 : label q (group (word (start q r + u)) - 2 * lead q) (Numerics.place (start q r + u) (128 * q + (group (word (start q r + u)) - 2 * lead q))) = tag (degree (word (start q r + u))) r
  --> h7 : bad (degree (word (start q r + u))) (sec r) (sec q) = 0 ∧ present (degree (word (start q r + u))) q r = 1
  exact ⟨⟨h1, h7⟩, _, h2, _, h3, (Nat.add_sub_cancel' h0).symm, h4, h5, h6⟩

theorem sum_listed (hq : q ∈ range nv) (f : ℕ → ℕ → ℕ → ℝ) : ∑ r ∈ range nv, ∑ u ∈ range (count q r),
    f (group (word (start q r + u))) (word (start q r + u) % 65536) (tag (degree (word (start q r + u))) r) =
      ∑ c ∈ range (2 * span q), ∑ i ∈ range (size (128 * q + c)), f (2 * lead q + c) (mantissa (128 * q + c) i) (label q c i) := by
  have h (q) (hq : q ∈ range nv) := wordFacts F q (mem_range.1 hq)
  --> h : ∀ q ∈ range nv, Numerics.ranked (rank q) = q ∧ ∑ r ∈ range nv, count q r = ∑ c ∈ range (2 * span q), size (128 * q + c) ∧ ∀ r < nv, count q r = count r q ∧ ∀ u < count q r, word (start q r + u) % 536870912 = word (start r q + u) % 536870912 ∧ Numerics.listed q r (start q r + u) = 1
  choose c hc i hi h1 h2 h3 h4 using fun x (hx : x ∈ (range nv).sigma fun r => range (count q r)) =>
    (listed_word F hq (mem_sigma.1 hx).1 (mem_sigma.1 hx).2).2
  --> c : (x : (_ : ℕ) × ℕ) → (x ∈ (range nv).sigma fun r => range (count q r)) → ℕ
  --> hc : ∀ (x : (_ : ℕ) × ℕ) (hx : x ∈ (range nv).sigma fun r => range (count q r)), c x hx < 2 * span q
  --> i : (x : (_ : ℕ) × ℕ) → (x ∈ (range nv).sigma fun r => range (count q r)) → ℕ
  --> hi : ∀ (x : (_ : ℕ) × ℕ) (hx : x ∈ (range nv).sigma fun r => range (count q r)), i x hx < size (128 * q + c x hx)
  --> h1 : ∀ (x : (_ : ℕ) × ℕ) (hx : x ∈ (range nv).sigma fun r => range (count q r)), group (word (start q x.fst + x.snd)) = 2 * lead q + c x hx
  --> h2 : ∀ (x : (_ : ℕ) × ℕ) (hx : x ∈ (range nv).sigma fun r => range (count q r)), Numerics.item (Numerics.first (128 * q + c x hx) + i x hx) / 4294967296 = start q x.fst + x.snd
  --> h3 : ∀ (x : (_ : ℕ) × ℕ) (hx : x ∈ (range nv).sigma fun r => range (count q r)), mantissa (128 * q + c x hx) (i x hx) = word (start q x.fst + x.snd) % 65536
  --> h4 : ∀ (x : (_ : ℕ) × ℕ) (hx : x ∈ (range nv).sigma fun r => range (count q r)), label q (c x hx) (i x hx) = tag (degree (word (start q x.fst + x.snd))) x.fst
  have mem (x hx) : ⟨c x hx, i x hx⟩ ∈ (range (2 * span q)).sigma fun c => range (size (128 * q + c)) :=
    mem_sigma.2 ⟨mem_range.2 (hc x hx), mem_range.2 (hi x hx)⟩
  have inj (x y hx hy) (e : (⟨c x hx, i x hx⟩ : Σ _ : ℕ, ℕ) = ⟨c y hy, i y hy⟩) : x = y := by
    have e1 := congrArg (fun z => Numerics.ranked (label q z.1 z.2 / 1024)) e
    --> e1 : Numerics.ranked (label q ⟨c x hx, i x hx⟩.fst ⟨c x hx, i x hx⟩.snd / 1024) = Numerics.ranked (label q ⟨c y hy, i y hy⟩.fst ⟨c y hy, i y hy⟩.snd / 1024)
    have e2 := congrArg (fun z => Numerics.item (Numerics.first (128 * q + z.1) + z.2) / 4294967296) e
    --> e2 : Numerics.item (Numerics.first (128 * q + ⟨c x hx, i x hx⟩.fst) + ⟨c x hx, i x hx⟩.snd) / 4294967296 = Numerics.item (Numerics.first (128 * q + ⟨c y hy, i y hy⟩.fst) + ⟨c y hy, i y hy⟩.snd) / 4294967296
    replace hx := (mem_sigma.1 hx).1
    --> e : ⟨c x hx✝, i x hx✝⟩ = ⟨c y hy, i y hy⟩
    --> e1 : Numerics.ranked (label q ⟨c x hx✝, i x hx✝⟩.fst ⟨c x hx✝, i x hx✝⟩.snd / 1024) = …
    --> e2 : Numerics.item (Numerics.first (128 * q + ⟨c x hx✝, i x hx✝⟩.fst) + ⟨c x hx✝, i x hx✝⟩.snd) / 4294967296 = …
    --> hx : x.fst ∈ range nv
    replace hy := (mem_sigma.1 hy).1
    --> e : ⟨c x hx✝, i x hx✝⟩ = ⟨c y hy✝, i y hy✝⟩
    --> e1 : … = Numerics.ranked (label q ⟨c y hy✝, i y hy✝⟩.fst ⟨c y hy✝, i y hy✝⟩.snd / 1024)
    --> e2 : … = Numerics.item (Numerics.first (128 * q + ⟨c y hy✝, i y hy✝⟩.fst) + ⟨c y hy✝, i y hy✝⟩.snd) / 4294967296
    --> hy : y.fst ∈ range nv
    simp only [h4, tag_parts F hx (degree_lt _), tag_parts F hy (degree_lt _), (h _ hx).1, (h _ hy).1] at e1
    --> e1 : x.fst = y.fst
    simp only [h2, e1, Nat.add_left_cancel_iff] at e2
    --> e2 : x.snd = y.snd
    exact Sigma.ext e1 (heq_of_eq e2)
  rw [sum_sigma', sum_sigma']
  --> ⊢ ∑ x ∈ (range nv).sigma fun r => range (count q r), f (group (word (start q x.fst + x.snd))) (word (start q x.fst + x.snd) % 65536) (tag (degree (word (start q x.fst + x.snd))) x.fst) = ∑ x ∈ (range (2 * span q)).sigma fun c => range (size (128 * q + c)), f (2 * lead q + x.fst) (mantissa (128 * q + x.fst) x.snd) (label q x.fst x.snd)
  refine sum_bij _ mem (fun x hx y => inj x y hx) (fun z hz => ?_) fun x hx => by rw [h1 x hx, ← h3 x hx, ← h4 x hx]
  --> z : (_ : ℕ) × ℕ;  hz : z ∈ (range (2 * span q)).sigma fun c => range (size (128 * q + c))
  --> ⊢ ∃ a, ∃ (ha : a ∈ (range nv).sigma fun r => range (count q r)), ⟨c a ha, i a ha⟩ = z
  obtain ⟨x, hx, e⟩ := surj_on_of_inj_on_of_card_le _ mem inj (by simpa using (h q hq).2.1.ge) z hz
  --> x : (_ : ℕ) × ℕ;  hx : x ∈ (range nv).sigma fun r => range (count q r);  e : z = ⟨c x hx, i x hx⟩
  exact ⟨x, hx, e.symm⟩

theorem sum_items (hd : d = 240) (hq : q ∈ range nv) (hc : c ∈ range (2 * span q)) (f : ℕ → ℝ) :
    ∑ i ∈ range (size (128 * q + c)), mantissa (128 * q + c) i * f (label q c i) = rdot d (part q (2 * lead q + c)) fun m r => f (tag m r) := by
  have := sum_listed F hq fun g m t => if g = 2 * lead q + c then m * f t else 0
  --> this : (∑ r ∈ range nv, ∑ u ∈ range (count q r), if group (word (start q r + u)) = 2 * lead q + c then ↑(word (start q r + u) % 65536) * f (tag (degree (word (start q r + u))) r) else 0) = ∑ c_1 ∈ range (2 * span q), ∑ i ∈ range (size (128 * q + c_1)), if 2 * lead q + c_1 = 2 * lead q + c then ↑(mantissa (128 * q + c_1) i) * f (label q c_1 i) else 0
  simp only [Nat.add_left_cancel_iff, sum_ite_irrel, sum_const_zero, sum_ite_eq', hc, if_true] at this
  --> this : … = ∑ x ∈ range (size (128 * q + c)), ↑(mantissa (128 * q + c) x) * f (label q c x)
  simp only [← this, rdot, part, sum_mul, sum_comm (s := range d), ite_mul, zero_mul, ite_and, sum_ite_irrel, sum_const_zero,
    sum_ite_eq, degree_mem hd, if_true]

theorem xx_parts (hq : q ∈ range nv) (hr : r ∈ range nv) (m : ℕ) :
    xx m q r = ∑ c ∈ range (2 * span q), unit (2 * lead q + c) * part q (2 * lead q + c) m r := by
  simp only [xx_def, worth, part, mul_sum]
  --> ⊢ (∑ u ∈ range (count q r), if degree (word (start q r + u)) = m then ↑(word (start q r + u) % 65536) * unit (group (word (start q r + u))) else 0) = ∑ c ∈ range (2 * span q), ∑ i ∈ range (count q r), unit (2 * lead q + c) * if group (word (start q r + i)) = 2 * lead q + c ∧ degree (word (start q r + i)) = m then ↑(word (start q r + i) % 65536) else 0
  rw [sum_comm]
  --> ⊢ … = ∑ y ∈ range (count q r), ∑ x ∈ range (2 * span q), unit (2 * lead q + x) * if group (word (start q r + y)) = 2 * lead q + x ∧ degree (word (start q r + y)) = m then ↑(word (start q r + y) % 65536) else 0
  refine sum_congr rfl fun u hu => ?_
  --> u : ℕ;  hu : u ∈ range (count q r)
  --> ⊢ (if degree (word (start q r + u)) = m then … else 0) = ∑ x ∈ range (2 * span q), unit (2 * lead q + x) * if group (word (start q r + u)) = 2 * lead q + x ∧ degree (word (start q r + u)) = m then ↑(word (start q r + u) % 65536) else 0
  obtain ⟨-, c, hc, -, -, e, -⟩ := listed_word F hq hr hu
  --> c : ℕ;  hc : c < 2 * span q;  e : group (word (start q r + u)) = 2 * lead q + c
  simp [e, ite_and, hc, mul_comm (unit _)]

theorem part_bad (hq : q ∈ range nv) (hr : r ∈ range nv) (h : ¬bad m (sec r) (sec q) = 0) (c : ℕ) : part q c m r = 0 :=
  sum_eq_zero fun _ hu => if_neg (by rintro ⟨-, rfl⟩; /-> h : ¬bad (degree (word (start q r + x✝))) (sec r) (sec q) = 0  ⊢ False -/ exact h (listed_word F hq hr hu).1.2.1)

theorem xx_bad (hq : q ∈ range nv) (hr : r ∈ range nv) (h : ¬bad m (sec r) (sec q) = 0) : xx m q r = 0 := by
  simp [xx_parts F hq hr, part_bad F hq hr h]

theorem xx_absent (hq : q ∈ range nv) (hr : r ∈ range nv) (h : present m q r = 0) : xx m q r = 0 :=
  (xx_def ..).trans <| sum_eq_zero fun _ hu => if_neg fun e => zero_ne_one (h.symm.trans (e ▸ (listed_word F hq hr hu).1.2.2))

theorem xx_comm (hq : q ∈ range nv) (hr : r ∈ range nv) (m : ℕ) : xx m q r = xx m r q := by
  obtain ⟨e, h⟩ := (wordFacts F q (mem_range.1 hq)).2.2 r (mem_range.1 hr)
  --> e : count q r = count r q
  --> h : ∀ u < count q r, word (start q r + u) % 536870912 = word (start r q + u) % 536870912 ∧ Numerics.listed q r (start q r + u) = 1
  simp only [xx_def, worth, ← e]
  --> ⊢ (∑ u ∈ range (count q r), if degree (word (start q r + u)) = m then ↑(word (start q r + u) % 65536) * unit (group (word (start q r + u))) else 0) = ∑ u ∈ range (count q r), if degree (word (start r q + u)) = m then ↑(word (start r q + u) % 65536) * unit (group (word (start r q + u))) else 0
  refine sum_congr rfl fun u hu => ?_
  --> u : ℕ;  hu : u ∈ range (count q r)  ⊢ (if degree (word (start q r + u)) = m then … else 0) = …
  have key {x y : ℕ} (h : x % 536870912 = y % 536870912) : x % 65536 = y % 65536 ∧ group x = group y ∧ degree x = degree y := by
    unfold group degree; /-> ⊢ x % 65536 = y % 65536 ∧ x / 65536 % 256 = y / 65536 % 256 ∧ x / 16777216 % 32 = y / 16777216 % 32 -/ omega
  simp only [key (h u (mem_range.1 hu)).1]

theorem words_le (hq : q ∈ range nv) (hr : r ∈ range nv) : ∑ u ∈ range (count q r), |worth (word (start q r + u))| ≤ xabs q := by
  refine (single_le_sum (f := fun r => ∑ u ∈ range (count q r), |worth (word (start q r + u))|) (fun _ _ => by positivity) hr).trans_eq
    ((sum_listed F hq fun g m _ => |m * unit g|).trans (sum_congr rfl fun c _ => ?_))
  --> c : ℕ;  x✝ : c ∈ range (2 * span q)
  --> ⊢ ∑ i ∈ range (size (128 * q + c)), |↑(mantissa (128 * q + c) i) * unit (2 * lead q + c)| = |total q c|
  simp only [total, abs_mul, Nat.abs_cast, ← sum_mul]
  --> ⊢ (∑ i ∈ range (size (128 * q + c)), ↑(mantissa (128 * q + c) i)) * |unit (2 * lead q + c)| = |unit (2 * lead q + c)| * ↑(Numerics.mass (128 * q + c))
  rw [Numerics.mass, Nat.cast_sum, mul_comm]

theorem energy_eq (hd : d = 240) (hq : q ∈ range nv) (hc : c ∈ range (2 * span q)) :
    Numerics.energy q c = rdot d (part q (2 * lead q + c)) (part q (2 * lead q + c)) := by
  simp only [Numerics.energy, Nat.cast_sum, Nat.cast_mul]
  --> ⊢ ∑ x ∈ range (size (128 * q + c)), ↑(mantissa (128 * q + c) x) * ↑(Numerics.ingroup q (2 * lead q + c) (label q c x)) = …
  rw [sum_items F hd hq hc (Numerics.ingroup q _ ·)]
  --> ⊢ (rdot d (part q (2 * lead q + c)) fun m r => ↑(Numerics.ingroup q (2 * lead q + c) (tag m r))) = …
  refine sum_congr rfl fun r hr => sum_congr rfl fun m _ => ?_
  --> r : ℕ;  hr : r ∈ range nv;  m : ℕ;  x✝ : m ∈ range d
  --> ⊢ part q (2 * lead q + c) m r * (fun m r => …) m r = part q (2 * lead q + c) m r * part q (2 * lead q + c) m r
  by_cases h : bad m (sec r) (sec q) = 0
  --> h : bad m (sec r) (sec q) = 0
  · simp only [Numerics.ingroup, tag_parts F hr (Nat.lt_succ_of_lt (lt_of_bad (sec_lt F hr) (sec_lt F hq) h)), cell_parts, part,
      Nat.cast_sum, Nat.cast_ite, Nat.cast_zero]
  --> h : ¬bad m (sec r) (sec q) = 0
  · simp [part_bad F hq hr h]

theorem sum_used {i : ℕ} (hp : p ∈ range nv) (hb : b ∈ range 32) (hi : i ∈ range (nl (sec p) b)) (f : ℕ → ℝ) {G : ℕ → ℝ}
    (h0 : ∀ r, xx (deg (sec p) b i) p r = 0 → f r = 0) (h1 : ∀ r, off b + r ∈ range nv ∧ sec (off b + r) = b → G r = f (off b + r)) :
    ∑ r ∈ range (Numerics.used p b i), (if present (deg (sec p) b i) p (off b + r) = 0 then 0 else G r) = ∑ r ∈ sector b, f r := by
  rw [Numerics.used, if_pos (mem_range.1 hi), ← sum_cnt F hb, sum_trim _ fun _ h => if_pos h]
  --> ⊢ (∑ i_1 ∈ range (cnt b), if present (deg (sec p) b i) p (off b + i_1) = 0 then 0 else G i_1) = ∑ i ∈ range (cnt b), f (off b + i)
  refine sum_congr rfl fun r hr => ?_
  --> r : ℕ;  hr : r ∈ range (cnt b)
  --> ⊢ (if present (deg (sec p) b i) p (off b + r) = 0 then 0 else G r) = f (off b + r)
  replace hr := off_mem F hb hr
  --> hr : off b + r ∈ range nv ∧ sec (off b + r) = b
  rw [h1 r hr]
  --> ⊢ (if present (deg (sec p) b i) p (off b + r) = 0 then 0 else f (off b + r)) = f (off b + r)
  exact ite_eq_right_iff.2 fun h => (h0 _ (xx_absent F hp hr.1 h)).symm

theorem sum_supp (hd : d = 240) (hg : g ∈ range 32) {f G : ℕ → ℕ → ℝ} (h0 : ∀ r ∈ range nv, ∀ l, ¬bad l (sec r) g = 0 → f l r = 0)
    (h1 : ∀ b ∈ range 32, ∀ i ∈ range (nl g b), G b i = ∑ r ∈ sector b, f (deg g b i) r) :
    ∑ b ∈ range 32, ∑ i ∈ range (nl g b), G b i = ∑ r ∈ range nv, ∑ l ∈ range d, f l r := by
  rw [sum_congr rfl fun b hb => (sum_congr rfl (h1 b hb)).trans sum_comm, sum_sector F]
  --> ⊢ ∑ p ∈ range nv, ∑ x ∈ range (nl g (sec p)), f (deg g (sec p) x) p = ∑ r ∈ range nv, ∑ l ∈ range d, f l r
  exact sum_congr rfl fun r hr => sum_deg hd hg (sec_lt F hr) (f · r) fun l h => h0 r hr l (mt (bad_comm ..).1 h)

omit F in
theorem shared_eq (e p b i j : ℕ) : Numerics.shared e p b i j = Numerics.segment e p b i j :=
  ite_eq_right_iff.2 fun h => by rw [Numerics.kept, if_pos h.2.2.2, h.1]

theorem segment_eq {j : ℕ} (hp : p ∈ range nv) (hb : b ∈ range 32) (hj : j ∈ range (nl (sec p) b)) (e i : ℕ) :
    Numerics.segment e p b i j = ∑ r ∈ sector b, xx (deg (sec p) b i) p r * xx (deg (sec p) b j) p r * cp e r := by
  refine sum_used F hp hb hj _ (by simp +contextual) fun r hr => ?_
  --> r : ℕ;  hr : off b + r ∈ range nv ∧ sec (off b + r) = b
  --> ⊢ (if deg (sec p) b i = deg (sec p) b j then xx (deg (sec p) b j) p (off b + r) ^ 2 * cp e (off b + r) else if present (deg (sec p) b i) p (off b + r) = 0 then 0 else xx (deg (sec p) b i) p (off b + r) * xx (deg (sec p) b j) p (off b + r) * cp e (off b + r)) = xx (deg (sec p) b i) p (off b + r) * xx (deg (sec p) b j) p (off b + r) * cp e (off b + r)
  split_ifs with h h'
  --> h : deg (sec p) b i = deg (sec p) b j
  --> ⊢ xx (deg (sec p) b j) p (off b + r) ^ 2 * cp e (off b + r) = xx (deg (sec p) b i) p (off b + r) * xx (deg (sec p) b j) p (off b + r) * cp e (off b + r)
  exacts [by rw [h, sq], by simp [xx_absent F hp hr.1 h'], rfl]

theorem xnorm_eq {i : ℕ} (hp : p ∈ range nv) (hb : b ∈ range 32) (hi : i ∈ range (nl (sec p) b)) :
    Numerics.xnorm p b i = √(∑ r ∈ sector b, xx (deg (sec p) b i) p r ^ 2) := by
  simp [Numerics.xnorm, segment_eq F hp hb hi, cp, sq]

theorem xsq_eq (hd : d = 240) (hp : p ∈ range nv) : Numerics.xsq p = ∑ r ∈ range nv, ∑ l ∈ range d, xx l p r ^ 2 :=
  sum_supp F hd (sec_lt F hp) (fun r hr l h => by simp [xx_bad F hp hr h]) fun b hb i hi => by
    --> ⊢ Numerics.xnorm p b i ^ 2 = ∑ r ∈ sector b, xx (deg (sec p) b i) p r ^ 2
    rw [xnorm_eq F hp hb hi, Real.sq_sqrt (by positivity)]

theorem schur_eq (hd : d = 240) (hq : q ∈ range nv) (v : ℕ) : Numerics.schur q v =
    rdot d (fun l r => if v * l = 0 then |xx l q r| * cp (5 - 2 * v) r else 0) (fun l r => ∑ p ∈ sector (sec q), |xx l r p| * Numerics.probe v p) *
      cp (3 + v) q ^ 2 / dim (sec q / 2) / Numerics.probe v q := by
  refine congrArg (· * _ / _ / _) (sum_supp F hd (sec_lt F hq) (fun r hr l h => by simp [xx_bad F hq hr h]) fun b hb i hi => ?_)
  --> b : ℕ;  hb : b ∈ range 32;  i : ℕ;  hi : i ∈ range (nl (sec q) b)
  --> ⊢ Numerics.columnsum v q b i = ∑ r ∈ sector b, … (deg (sec q) b i) r * (fun l r => …) (deg (sec q) b i) r
  simp only [Numerics.columnsum]
  --> ⊢ (if v * deg (sec q) b i = 0 then ∑ r ∈ range (Numerics.used q b i), Numerics.absolute (deg (sec q) b i) q (off b + r) (Numerics.rowsum (sec q) i (off b + r) v) else 0) = ∑ x ∈ sector b, (if v * deg (sec q) b i = 0 then |xx (deg (sec q) b i) q x| * cp (5 - 2 * v) x else 0) * ∑ p ∈ sector (sec q), |xx (deg (sec q) b i) x p| * Numerics.probe v p
  split_ifs with h
  swap; /-> h : ¬v * deg (sec q) b i = 0  ⊢ 0 = ∑ x ∈ sector b, 0 * ∑ p ∈ sector (sec q), |xx (deg (sec q) b i) x p| * Numerics.probe v p -/ · simp
  --> h : v * deg (sec q) b i = 0  ⊢ … = ∑ x ∈ sector b, … * …
  refine sum_used F hq hb hi _ (by simp +contextual) fun r => ?_
  --> r : ℕ
  --> ⊢ off b + r ∈ range nv ∧ sec (off b + r) = b → |xx (deg (sec q) b i) q (off b + r)| * Numerics.rowsum (sec q) i (off b + r) v = |xx (deg (sec q) b i) q (off b + r)| * cp (5 - 2 * v) (off b + r) * ∑ p ∈ sector (sec q), |xx (deg (sec q) b i) (off b + r) p| * Numerics.probe v p
  generalize off b + r = r
  --> ⊢ r ∈ range nv ∧ sec r = b → |xx (deg (sec q) b i) q r| * Numerics.rowsum (sec q) i r v = |xx (deg (sec q) b i) q r| * cp (5 - 2 * v) r * ∑ p ∈ sector (sec q), |xx (deg (sec q) b i) r p| * Numerics.probe v p
  rintro ⟨hr, rfl⟩
  --> hr : r ∈ range nv;  hb : sec r ∈ range 32;  hi : i ∈ range (nl (sec q) (sec r))
  --> h : v * deg (sec q) (sec r) i = 0
  --> ⊢ |xx (deg (sec q) (sec r) i) q r| * Numerics.rowsum (sec q) i r v = |xx (deg (sec q) (sec r) i) q r| * cp (5 - 2 * v) r * ∑ p ∈ sector (sec q), |xx (deg (sec q) (sec r) i) r p| * Numerics.probe v p
  rw [deg_comm] at h ⊢
  --> h : v * deg (sec r) (sec q) i = 0
  --> ⊢ |xx (deg (sec r) (sec q) i) q r| * Numerics.rowsum (sec q) i r v = |xx (deg (sec r) (sec q) i) q r| * cp (5 - 2 * v) r * ∑ p ∈ sector (sec q), |xx (deg (sec r) (sec q) i) r p| * Numerics.probe v p
  rw [Numerics.rowsum, if_pos h, mul_comm _ (cp _ _), ← mul_assoc]
  --> ⊢ … * ∑ p ∈ range (Numerics.used r (sec q) i), Numerics.absolute (deg (sec r) (sec q) i) r (off (sec q) + p) (Numerics.probe v (off (sec q) + p)) = |xx (deg (sec r) (sec q) i) q r| * cp (5 - 2 * v) r * …
  exact congrArg _ (sum_used F hr (sec_lt F hq) (nl_comm _ _ ▸ hi) _ (by simp +contextual) fun _ _ => rfl)

end
end Kg

end

section -- K.Digits


/-! Products of words and fixed point coefficients, one digit at a time. -/

namespace Kg
noncomputable section
open Finset
open Numerics (nv count start word group degree tag unit digit window fixed)

/-- Modulo the base `2 ^ 32`, the number `x` has the digits `w`, with an error of at most `ε` units in any last place. -/
def Digits (x ε : ℝ) (w : ℕ → ℕ) : Prop :=
  ∃ (k : ℤ) (θ : ℕ → ℝ), x = 2 ^ 32 * k + w 0 + θ 0 ∧ ∀ j, 0 ≤ θ j ∧ θ j ≤ ε ∧ 2 ^ 32 * θ j = w (j + 1) + θ (j + 1)

variable {x y ε : ℝ} {w w' : ℕ → ℕ}

theorem Digits.of (h : Digits x ε w) (hx : y = x) (hw : ∀ j, w' j = w j) : Digits y ε w' := hx ▸ funext hw ▸ h

theorem Digits.neg (h : Digits x 1 w) (hw : ∀ j, w j ≤ 4294967295) : Digits (-x) 1 fun j => 4294967295 - w j := by
  obtain ⟨k, θ, e, h⟩ := h
  --> k : ℤ;  θ : ℕ → ℝ;  e : x = 2 ^ 32 * ↑k + ↑(w 0) + θ 0
  --> h : ∀ (j : ℕ), 0 ≤ θ j ∧ θ j ≤ 1 ∧ 2 ^ 32 * θ j = ↑(w (j + 1)) + θ (j + 1)
  refine ⟨-k - 1, fun j => 1 - θ j, ?_, fun j => ⟨?_, ?_, ?_⟩⟩ <;> push_cast [hw]
  --> ⊢ -x = 2 ^ 32 * (-↑k - 1) + (4294967295 - ↑(w 0)) + (1 - θ 0)
  · linarith
  --> j : ℕ  ⊢ 0 ≤ 1 - θ j
  all_goals linarith [h j]

theorem base_split (n : ℕ) : (2 ^ 32 * (n / 4294967296 : ℕ) + (n % 4294967296 : ℕ) : ℝ) = n := by
  norm_num
  --> ⊢ 4294967296 * ↑(n / 4294967296) + ↑(n % 4294967296) = ↑n
  exact mod_cast Nat.div_add_mod n 4294967296

theorem Digits.mul (h : Digits x 1 w) {m : ℕ} (hm : m ≤ 2147483648) :
    Digits (m * x) 1.5 fun j => m * w j % 4294967296 + m * w (j + 1) / 4294967296 := by
  obtain ⟨k, θ, e, h⟩ := h
  --> k : ℤ;  θ : ℕ → ℝ;  e : x = 2 ^ 32 * ↑k + ↑(w 0) + θ 0
  --> h : ∀ (j : ℕ), 0 ≤ θ j ∧ θ j ≤ 1 ∧ 2 ^ 32 * θ j = ↑(w (j + 1)) + θ (j + 1)
  have s (j : ℕ) := (base_split (m * w j)).trans (Nat.cast_mul _ _)
  --> s : ∀ (j : ℕ), 2 ^ 32 * ↑(m * w j / 4294967296) + ↑(m * w j % 4294967296) = ↑m * ↑(w j)
  choose h0 h1 h2 using h
  --> h0 : ∀ (j : ℕ), 0 ≤ θ j;  h1 : ∀ (j : ℕ), θ j ≤ 1
  --> h2 : ∀ (j : ℕ), 2 ^ 32 * θ j = ↑(w (j + 1)) + θ (j + 1)
  refine ⟨m * k + (m * w 0 / 4294967296 : ℕ), fun j => ((m * w (j + 1) % 4294967296 : ℕ) + m * θ (j + 1)) / 2 ^ 32, ?_, fun j => ⟨?_, ?_, ?_⟩⟩
  --> ⊢ ↑m * x = 2 ^ 32 * ↑(↑m * k + ↑(m * w 0 / 4294967296)) + ↑((fun j => …) 0) + (fun j => (↑(m * w (j + 1) % 4294967296) + ↑m * θ (j + 1)) / 2 ^ 32) 0
  all_goals simp only [Nat.cast_add, Int.cast_add, Int.cast_mul, Int.cast_natCast]
  --> ⊢ ↑m * x = 2 ^ 32 * (↑m * ↑k + ↑(m * w 0 / 4294967296)) + (↑(m * w 0 % 4294967296) + ↑(m * w (0 + 1) / 4294967296)) + (↑(m * w (0 + 1) % 4294967296) + ↑m * θ (0 + 1)) / 2 ^ 32
  · linear_combination m * e - s 0 + (m * h2 0 - s 1) / 2 ^ 32
  --> j : ℕ  ⊢ 0 ≤ (↑(m * w (j + 1) % 4294967296) + ↑m * θ (j + 1)) / 2 ^ 32
  · have := h0 (j + 1); /-> this : 0 ≤ θ (j + 1) -/ positivity
  --> j : ℕ  ⊢ (↑(m * w (j + 1) % 4294967296) + ↑m * θ (j + 1)) / 2 ^ 32 ≤ 1.5
  · grw [h1, Nat.mod_lt _ (by norm_num), hm]; /-> ⊢ (↑4294967296 + ↑2147483648 * 1) / 2 ^ 32 ≤ 1.5 -/ norm_num
  --> j : ℕ
  --> ⊢ 2 ^ 32 * (… / 2 ^ 32) = ↑(m * w (j + 1) % 4294967296) + ↑(m * w (j + 1 + 1) / 4294967296) + (↑(m * w (j + 1 + 1) % 4294967296) + ↑m * θ (j + 1 + 1)) / 2 ^ 32
  · linear_combination (m * h2 (j + 1) - s (j + 1 + 1)) / 2 ^ 32

theorem Digits.sum {n : ℕ} {x : ℕ → ℝ} {w : ℕ → ℕ → ℕ} (h : ∀ u ∈ range n, Digits (x u) 1.5 (w u)) (hn : n < 64) :
    Digits (∑ u ∈ range n, x u) 96 fun j => ∑ u ∈ range n, w u j := by
  choose! k θ e h0 h1 h2 using h
  --> k : ℕ → ℤ;  θ : ℕ → ℕ → ℝ;  e : ∀ u ∈ range n, x u = 2 ^ 32 * ↑(k u) + ↑(w u 0) + θ u 0
  --> h0 : ∀ u ∈ range n, ∀ (j : ℕ), 0 ≤ θ u j;  h1 : ∀ u ∈ range n, ∀ (j : ℕ), θ u j ≤ 1.5
  --> h2 : ∀ u ∈ range n, ∀ (j : ℕ), 2 ^ 32 * θ u j = ↑(w u (j + 1)) + θ u (j + 1)
  refine ⟨∑ u ∈ range n, k u, fun j => ∑ u ∈ range n, θ u j, ?_, fun j => ⟨sum_nonneg (h0 · · j), ?_, ?_⟩⟩
  --> ⊢ ∑ u ∈ range n, x u = 2 ^ 32 * ↑(∑ u ∈ range n, k u) + ↑((fun j => ∑ u ∈ range n, w u j) 0) + (fun j => ∑ u ∈ range n, θ u j) 0
  · simpa [sum_add_distrib, mul_sum] using sum_congr rfl e
  --> j : ℕ  ⊢ (fun j => ∑ u ∈ range n, θ u j) j ≤ 96
  · exact (sum_le_card_nsmul _ _ _ (h1 · · j)).trans (by grw [card_range, nsmul_eq_mul, hn]; /-> ⊢ ↑64 * 1.5 ≤ 96 -/ norm_num)
  --> j : ℕ
  --> ⊢ 2 ^ 32 * (fun j => ∑ u ∈ range n, θ u j) j = ↑((fun j => ∑ u ∈ range n, w u j) (j + 1)) + (fun j => ∑ u ∈ range n, θ u j) (j + 1)
  · simpa [sum_add_distrib, mul_sum] using sum_congr rfl (h2 · · j)

theorem unit_even (n : ℕ) : unit (2 * n) = 16⁻¹ ^ n := by simp [unit]

theorem unit_odd (n : ℕ) : unit (2 * n + 1) = -16⁻¹ ^ n := by simp [unit, Nat.mul_add_div, pow_succ, neg_div]

theorem unit_base (n : ℕ) : unit (16 * n) = (2 ^ 32)⁻¹ ^ n := by
  rw [show 16 * n = 2 * (8 * n) by omega, unit_even, pow_mul]; /-> ⊢ (16⁻¹ ^ 8) ^ n = (2 ^ 32)⁻¹ ^ n -/ norm_num

theorem Digits.near (h : Digits x 96 w) (hx : |x| ≤ 2147483000) (L : ℕ) :
    |∑ j ∈ range (L + 1), unit (16 * j) * ((if j = 0 then (2147483648 + w j) % 4294967296 else w j : ℕ) : ℝ) - 2147483648 - x| ≤
      96 * unit (16 * L) := by
  obtain ⟨k, θ, e, h⟩ := h
  --> k : ℤ;  θ : ℕ → ℝ;  e : x = 2 ^ 32 * ↑k + ↑(w 0) + θ 0
  --> h : ∀ (j : ℕ), 0 ≤ θ j ∧ θ j ≤ 96 ∧ 2 ^ 32 * θ j = ↑(w (j + 1)) + θ (j + 1)
  simp only [unit_base]
  --> ⊢ |∑ x ∈ range (L + 1), (2 ^ 32)⁻¹ ^ x * ↑(if x = 0 then (2147483648 + w x) % 4294967296 else w x) - 2147483648 - x| ≤ 96 * (2 ^ 32)⁻¹ ^ L
  grw [← (h L).2.1, ← abs_of_nonneg (mul_nonneg (h L).1 (by positivity)), abs_sub_comm]
  --> ⊢ |x - (… - 2147483648)| ≤ |θ L * (2 ^ 32)⁻¹ ^ L|
  refine (congrArg abs ?_).le
  --> ⊢ … = θ L * (2 ^ 32)⁻¹ ^ L
  induction L with
  | succ L ih =>
    --> ih : x - (∑ x ∈ range (L + 1), (2 ^ 32)⁻¹ ^ x * ↑(if x = 0 then (2147483648 + w x) % 4294967296 else w x) - 2147483648) = θ L * (2 ^ 32)⁻¹ ^ L
    --> ⊢ x - (∑ x ∈ range (L + 1 + 1), … - 2147483648) = θ (L + 1) * (2 ^ 32)⁻¹ ^ (L + 1)
    rw [sum_range_succ, if_neg L.succ_ne_zero]
    --> ⊢ x - (∑ x ∈ range (L + 1), … + (2 ^ 32)⁻¹ ^ (L + 1) * ↑(w (L + 1)) - 2147483648) = θ (L + 1) * (2 ^ 32)⁻¹ ^ (L + 1)
    linear_combination ih + (2 ^ 32)⁻¹ ^ (L + 1) * (h L).2.2
  | zero =>
    --> ⊢ x - (∑ x ∈ range (0 + 1), … - 2147483648) = θ 0 * (2 ^ 32)⁻¹ ^ 0
    have s := (base_split (2147483648 + w 0)).trans (Nat.cast_add _ _)
    --> s : 2 ^ 32 * ↑((2147483648 + w 0) / 4294967296) + ↑((2147483648 + w 0) % 4294967296) = ↑2147483648 + ↑(w 0)
    have lt := Nat.mod_lt (2147483648 + w 0) (show 0 < 4294967296 by norm_num)
    --> lt : (2147483648 + w 0) % 4294967296 < 4294967296
    rw [zero_add, sum_range_one, if_pos rfl]
    --> ⊢ x - ((2 ^ 32)⁻¹ ^ 0 * ↑((2147483648 + w 0) % 4294967296) - 2147483648) = θ 0 * (2 ^ 32)⁻¹ ^ 0
    generalize (2147483648 + w 0) % 4294967296 = r, (2147483648 + w 0) / 4294967296 = q at s lt
    --> r q : ℕ;  s : 2 ^ 32 * ↑q + ↑r = ↑2147483648 + ↑(w 0);  lt : r < 4294967296
    --> ⊢ x - ((2 ^ 32)⁻¹ ^ 0 * ↑r - 2147483648) = θ 0 * (2 ^ 32)⁻¹ ^ 0
    rify at lt s
    --> s : 2 ^ 32 * ↑q + ↑r = 2147483648 + ↑(w 0);  lt : ↑r < 4294967296
    have : k < -q + 1 ∧ -q < k + 1 := by rify; /-> ⊢ ↑k < -↑q + 1 ∧ -↑q < ↑k + 1 -/ constructor <;> linarith [h 0, abs_le.1 hx, r.cast_nonneg (α := ℝ)]
    obtain rfl : k = -q := by omega
    push_cast at e
    --> e : x = 2 ^ 32 * -↑q + ↑(w 0) + θ 0
    linarith

theorem digit_le (s i : ℕ) : digit s i ≤ 65535 := by unfold digit; /-> ⊢ (if i = 0 then 65535 * (Numerics.slothead s % 2) else if i < 20 then Numerics.slotdigit s (i - 1) % 65536 else 0) ≤ 65535 -/ split_ifs <;> omega

theorem digit_late (s : ℕ) {i : ℕ} (h : 20 ≤ i) : digit s i = 0 := by rw [digit, if_neg (by omega), if_neg (by omega)]

def digit2 (s n : ℕ) : ℕ := 65536 * digit s (n - 17) + digit s (n + 1 - 17)

theorem digit2_le (s n : ℕ) : digit2 s n ≤ 4294967295 := by grw [digit2, digit_le, digit_le]

theorem window_eq (s : ℕ) {n i : ℕ} (h : i = min (n - 14) 23) : window (24 * s + i) = 4294967296 * digit2 s n + digit2 s (n + 2) := by
  have e {a b : ℕ} (h : a = b ∨ 20 ≤ a ∧ 20 ≤ b) : digit s a = digit s b := by grind [digit_late]
  rw [window, show (24 * s + i) / 24 = s by omega, show (24 * s + i) % 24 = i by omega, digit2, digit2, e (b := n - 17) (by omega),
    e (a := i - 2) (b := n + 1 - 17) (by omega), e (a := i - 1) (b := n + 2 - 17) (by omega), e (a := i) (b := n + 2 + 1 - 17) (by omega)]
  --> ⊢ 65536 * (65536 * (65536 * digit s (n - 17) + digit s (n + 1 - 17)) + digit s (n + 2 - 17)) + digit s (n + 2 + 1 - 17) = 4294967296 * (65536 * digit s (n - 17) + digit s (n + 1 - 17)) + (65536 * digit s (n + 2 - 17) + digit s (n + 2 + 1 - 17))
  ring

theorem exists_tails (N : ℕ) (h0 : ∀ n, w n ≤ 65535) (h1 : ∀ n, N < n → w n = 0) :
    ∃ θ : ℕ → ℝ, θ N = 0 ∧ ∀ j, 0 ≤ θ j ∧ θ j ≤ 1 ∧ w (j + 1) = 65536 * θ j - θ (j + 1) := by
  induction N generalizing w with
  --> h1 : ∀ (n : ℕ), 0 < n → w n = 0
  --> ⊢ ∃ θ, θ 0 = 0 ∧ ∀ (j : ℕ), 0 ≤ θ j ∧ θ j ≤ 1 ∧ ↑(w (j + 1)) = 65536 * θ j - θ (j + 1)
  | zero => exact ⟨0, by simp [h1]⟩
  | succ N ih =>
    --> ih : ∀ {w : ℕ → ℕ}, (∀ (n : ℕ), w n ≤ 65535) → (∀ (n : ℕ), N < n → w n = 0) → ∃ θ, θ N = 0 ∧ ∀ (j : ℕ), 0 ≤ θ j ∧ θ j ≤ 1 ∧ ↑(w (j + 1)) = 65536 * θ j - θ (j + 1)
    --> h1 : ∀ (n : ℕ), N + 1 < n → w n = 0
    --> ⊢ ∃ θ, θ (N + 1) = 0 ∧ ∀ (j : ℕ), 0 ≤ θ j ∧ θ j ≤ 1 ∧ ↑(w (j + 1)) = 65536 * θ j - θ (j + 1)
    obtain ⟨θ, e, h⟩ := ih (fun n => h0 (n + 1)) fun n hn => h1 _ (by omega)
    --> θ : ℕ → ℝ;  e : θ N = 0
    --> h : ∀ (j : ℕ), 0 ≤ θ j ∧ θ j ≤ 1 ∧ ↑(w (j + 1 + 1)) = 65536 * θ j - θ (j + 1)
    refine ⟨fun | 0 => (w 1 + θ 0) / 65536 | n + 1 => θ n, e, fun | 0 => ?_ | n + 1 => h n⟩
    --> ⊢ 0 ≤ (fun x => match x with | 0 => (↑(w 1) + θ 0) / 65536 | n.succ => θ n) 0 ∧ (fun x => match x with | 0 => (↑(w 1) + θ 0) / 65536 | n.succ => θ n) 0 ≤ 1 ∧ ↑(w (0 + 1)) = 65536 * (fun x => match x with | 0 => (↑(w 1) + θ 0) / 65536 | n.succ => θ n) 0 - (fun x => match x with | 0 => (↑(w 1) + θ 0) / 65536 | n.succ => θ n) (0 + 1)
    rify at h0
    --> h0 : ∀ (n : ℕ), ↑(w n) ≤ 65535
    and_intros <;> linarith [h 0, h0 1, (w 1).cast_nonneg (α := ℝ)]

theorem fixed_digits (s n : ℕ) : Digits (fixed s * 65536 ^ n / 2 ^ 256) 1 fun j => digit2 s (n + 2 * j) := by
  obtain ⟨θ, e, h⟩ := exists_tails (w := fun n => digit s (n - 17)) 37 (fun _ => digit_le _ _) fun n hn => digit_late s (by omega)
  --> θ : ℕ → ℝ;  e : θ 37 = 0
  --> h : ∀ (j : ℕ), 0 ≤ θ j ∧ θ j ≤ 1 ∧ ↑(digit s (j + 1 - 17)) = 65536 * θ j - θ (j + 1)
  choose h0 h1 h using h
  --> h0 : ∀ (j : ℕ), 0 ≤ θ j;  h1 : ∀ (j : ℕ), θ j ≤ 1
  --> h : ∀ (j : ℕ), ↑(digit s (j + 1 - 17)) = 65536 * θ j - θ (j + 1)
  have key (n : ℕ) : ∃ k : ℤ, fixed s * 65536 ^ n / 2 ^ 256 = 2 ^ 32 * k + 65536 * (digit s (n - 17) + θ n) := by
    induction n with
    | succ n ih =>
      --> ih : ∃ k, fixed s * 65536 ^ n / 2 ^ 256 = 2 ^ 32 * ↑k + 65536 * (↑(digit s (n - 17)) + θ n)
      --> ⊢ ∃ k, fixed s * 65536 ^ (n + 1) / 2 ^ 256 = 2 ^ 32 * ↑k + 65536 * (↑(digit s (n + 1 - 17)) + θ (n + 1))
      obtain ⟨k, ih⟩ := ih
      --> k : ℤ;  ih : fixed s * 65536 ^ n / 2 ^ 256 = 2 ^ 32 * ↑k + 65536 * (↑(digit s (n - 17)) + θ n)
      exact ⟨65536 * k + digit s (n - 17), by rw [h]; push_cast; /-> ⊢ fixed s * 65536 ^ (n + 1) / 2 ^ 256 = 2 ^ 32 * (65536 * ↑k + ↑(digit s (n - 17))) + 65536 * (65536 * θ n - θ (n + 1) + θ (n + 1)) -/ linear_combination 65536 * ih⟩
    | zero =>
      --> ⊢ ∃ k, fixed s * 65536 ^ 0 / 2 ^ 256 = 2 ^ 32 * ↑k + 65536 * (↑(digit s (0 - 17)) + θ 0)
      have d0 : (digit s 0 : ℝ) = 65535 * (Numerics.slothead s % 2 : ℕ) := by simp [digit]
      have d1 (i : ℕ) : digit s i = 65536 * θ (i + 16) - θ (i + 17) := by simpa using h (i + 16)
      have f : fixed s = θ 17 - (Numerics.slothead s % 2 : ℕ) := by
        norm_num [fixed, sum_range_succ, window, unit, Nat.mul_add_div, d1, e]
        ring
      generalize Numerics.slothead s % 2 = σ at d0 f
      --> σ : ℕ;  d0 : ↑(digit s 0) = 65535 * ↑σ;  f : fixed s = θ 17 - ↑σ
      have low (i : ℕ) (hi : i ≤ 17) : θ i - σ = 65536 ^ i * (θ 0 - σ) := by
        induction i with
        --> hi : 0 ≤ 17  ⊢ θ 0 - ↑σ = 65536 ^ 0 * (θ 0 - ↑σ)
        | zero => simp
        | succ i ih =>
          --> ih : i ≤ 17 → θ i - ↑σ = 65536 ^ i * (θ 0 - ↑σ);  hi : i + 1 ≤ 17
          --> ⊢ θ (i + 1) - ↑σ = 65536 ^ (i + 1) * (θ 0 - ↑σ)
          rw [← Nat.sub_eq_zero_of_le hi, h] at d0
          --> d0 : 65536 * θ i - θ (i + 1) = 65535 * ↑σ
          linear_combination 65536 * ih (by omega) - d0
      exact ⟨-σ, by rw [f, low 17 le_rfl, Nat.zero_sub, d0]; push_cast; /-> ⊢ 65536 ^ 17 * (θ 0 - ↑σ) * 65536 ^ 0 / 2 ^ 256 = 2 ^ 32 * -↑σ + 65536 * (65535 * ↑σ + θ 0) -/ ring⟩
  obtain ⟨k, hk⟩ := key n
  --> k : ℤ;  hk : fixed s * 65536 ^ n / 2 ^ 256 = 2 ^ 32 * ↑k + 65536 * (↑(digit s (n - 17)) + θ n)
  refine ⟨k, fun j => θ (n + 2 * j + 1), ?_, fun j => ⟨h0 _, h1 _, ?_⟩⟩
  --> ⊢ fixed s * 65536 ^ n / 2 ^ 256 = 2 ^ 32 * ↑k + ↑((fun j => digit2 s (n + 2 * j)) 0) + (fun j => θ (n + 2 * j + 1)) 0
  all_goals
    simp only [hk, digit2, Nat.cast_add, Nat.cast_mul, mul_add_one, ← add_assoc, h]
    ring_nf

/-- The digit that ends `t` bits after the point, of a word times a coefficient. -/
def term (w s f t : ℕ) : ℕ :=
  let e := 256 + t - 4 * (group w / 2)
  let m := w % 65536 * 2 ^ (e % 16)
  let x := window (24 * (s + degree w / 2) + min (e / 16 - 14) 23)
  let d := if (group w + f) % 2 = 0 then x else 18446744073709551615 - x
  m * (d / 4294967296) % 4294967296 + m * (d % 4294967296) / 4294967296

def slot (z x : ℕ) : ℕ := if z / 512 % 32 = 31 then x / 1024 * 32 + 16 - x % 32 / 2 else Numerics.slotbase (z + x % 512)

def ydigit (p z t j x : ℕ) : ℕ :=
  let c := Numerics.cell (p * nv + x / 1024)
  let d := ∑ u ∈ range (c % 64), term (word (c / 4194304 + u)) (slot z x) (x / 512) (t + 32 * j)
  if j = 0 then (2147483648 + d) % 4294967296 else d

theorem ydigit_eq (p z t j n : ℕ) : Numerics.ydigit p z t j n = ydigit p z t j (Numerics.rowtag n) := by
  have (e : ℕ) : 2 ^ (e % 16) % 65536 = 2 ^ (e % 16) := Nat.mod_eq_of_lt (Nat.pow_lt_pow_right (n := 16) one_lt_two (by omega))
  have skip (n : ℕ) (f : ℕ → ℕ) : (if n = 0 then 0 else ∑ i ∈ range n, f i) = ∑ i ∈ range n, f i := by simp +contextual
  simp only [Numerics.ydigit, ydigit, term, slot, Nat.zero_div, Nat.reduceEqDiff, false_and, if_false, Numerics.two, this, skip]

theorem term_le (w s f t : ℕ) : term w s f t ≤ 8589934592 := by
  unfold term
  --> ⊢ (have e := 256 + t - 4 * (group w / 2); have m := w % 65536 * 2 ^ (e % 16); have x := window (24 * (s + degree w / 2) + min (e / 16 - 14) 23); have d := if (group w + f) % 2 = 0 then x else 18446744073709551615 - x; m * (d / 4294967296) % 4294967296 + m * (d % 4294967296) / 4294967296) ≤ 8589934592
  extract_lets e m x d
  --> e m x d : ℕ  ⊢ m * (d / 4294967296) % 4294967296 + m * (d % 4294967296) / 4294967296 ≤ 8589934592
  have : m ≤ 4294967296 := by unfold m; /-> ⊢ w % 65536 * 2 ^ (e % 16) ≤ 4294967296 -/ grw [Nat.mod_lt w, Nat.mod_lt e] <;> norm_num
  clear_value m d
  grw [Nat.mod_lt d, Nat.mod_lt, this] <;> norm_num

theorem ydigit_lt (p z t j x : ℕ) : Numerics.ydigit p z t j x < if j = 0 then 4294967296 else 1099511627776 := by
  rw [ydigit_eq]
  --> ⊢ ydigit p z t j (Numerics.rowtag x) < if j = 0 then 4294967296 else 1099511627776
  unfold ydigit
  --> ⊢ (have c := Numerics.cell (p * nv + Numerics.rowtag x / 1024); have d := ∑ u ∈ range (c % 64), term (word (c / 4194304 + u)) (slot z (Numerics.rowtag x)) (Numerics.rowtag x / 512) (t + 32 * j); if j = 0 then (2147483648 + d) % 4294967296 else d) < …
  extract_lets c d
  --> c d : ℕ
  --> ⊢ (if j = 0 then (2147483648 + d) % 4294967296 else d) < if j = 0 then 4294967296 else 1099511627776
  have : d ≤ _ := sum_le_card_nsmul _ _ _ fun _ _ => term_le ..
  --> this : d ≤ #(range (c % 64)) • 8589934592
  rw [card_range, smul_eq_mul, mul_comm] at this
  --> this : d ≤ 8589934592 * (c % 64)
  clear_value d c
  split_ifs <;> omega

theorem term_digits {w : ℕ} (hw : group w < 128) (s f t : ℕ) :
    Digits (2 ^ t * (-1) ^ f * (fixed (s + degree w / 2) * worth w)) 1.5 fun j => term w s f (t + 32 * j) := by
  obtain ⟨n, r, hr, e⟩ : ∃ n r, r ≤ 15 ∧ 256 + t = 16 * n + r + 4 * (group w / 2) :=
    ⟨(256 + t - 4 * (group w / 2)) / 16, (256 + t - 4 * (group w / 2)) % 16, by omega⟩
  have e1 (j : ℕ) : (256 + (t + 32 * j) - 4 * (group w / 2)) / 16 = n + 2 * j ∧ (256 + (t + 32 * j) - 4 * (group w / 2)) % 16 = r := by omega
  have hm : w % 65536 * 2 ^ r ≤ 2147483648 := by grw [Nat.mod_lt _ (by norm_num), hr] <;> norm_num
  have e2 (x : ℝ) : 2 ^ t * (-1) ^ f * (x * worth w) = (w % 65536 * 2 ^ r : ℕ) * ((-1) ^ (group w + f) * (x * 65536 ^ n / 2 ^ 256)) := by
    have : (2 ^ t : ℝ) = 65536 ^ n * 2 ^ r * 16 ^ (group w / 2) / 2 ^ 256 := by
      rw [eq_div_iff (by positivity), mul_comm, ← pow_add, e]; /-> ⊢ 2 ^ (16 * n + r + 4 * (group w / 2)) = 65536 ^ n * 2 ^ r * 16 ^ (group w / 2) -/ norm_num [pow_add, pow_mul]
    rw [this, worth, unit, pow_add]
    --> ⊢ 65536 ^ n * 2 ^ r * 16 ^ (group w / 2) / 2 ^ 256 * (-1) ^ f * (x * (↑(w % 65536) * ((-1) ^ group w / 16 ^ (group w / 2)))) = ↑(w % 65536 * 2 ^ r) * ((-1) ^ group w * (-1) ^ f * (x * 65536 ^ n / 2 ^ 256))
    push_cast
    --> ⊢ … = ↑(w % 65536) * 2 ^ r * …
    field_simp
  simp only [term, e1, e2, window_eq _ rfl, neg_one_pow_eq_pow_mod_two (R := ℝ) (group w + f)]
  generalize s + degree w / 2 = s, w % 65536 * 2 ^ r = m at hm
  --> m : ℕ;  hm : m ≤ 2147483648  ⊢ (long)
  have e3 {a b : ℕ} (ha : a ≤ 4294967295) (hb : b ≤ 4294967295) : (4294967296 * a + b) / 4294967296 = a ∧ (4294967296 * a + b) % 4294967296 = b ∧
      (18446744073709551615 - (4294967296 * a + b)) / 4294967296 = 4294967295 - a ∧
        (18446744073709551615 - (4294967296 * a + b)) % 4294967296 = 4294967295 - b := by omega
  obtain h | h := (group w + f).mod_two_eq_zero_or_one <;>
    simp only [h, ↓reduceIte, one_ne_zero, e3 (digit2_le _ _) (digit2_le _ _), pow_zero, pow_one, one_mul, neg_one_mul]
  --> h : (group w + f) % 2 = 0
  --> ⊢ Digits (↑m * (fixed s * 65536 ^ n / 2 ^ 256)) 1.5 fun j => m * digit2 s (n + 2 * j) % 4294967296 + m * digit2 s (n + 2 * j + 2) / 4294967296
  · simpa only [mul_add_one, add_assoc] using (fixed_digits s n).mul hm
  --> h : (group w + f) % 2 = 1
  --> ⊢ Digits (↑m * -(fixed s * 65536 ^ n / 2 ^ 256)) 1.5 fun j => m * (4294967295 - digit2 s (n + 2 * j)) % 4294967296 + m * (4294967295 - digit2 s (n + 2 * j + 2)) / 4294967296
  · simpa only [mul_add_one, add_assoc] using ((fixed_digits s n).neg fun _ => digit2_le _ _).mul hm

theorem ydigit_near (F : Facts) {d p r m : ℕ} (hd : d = 240) (hp : p ∈ range nv) (hr : r ∈ range nv) (hm : m < 32) (z t L : ℕ)
    (e : x = 2 ^ t * (-1) ^ Numerics.flip r * ∑ l ∈ range d, fixed (slot z (tag m r) + l / 2) * Numerics.xx l p r) (hx : |x| ≤ 2147483000) :
    |∑ j ∈ range (L + 1), unit (16 * j) * ydigit p z t j (tag m r) - 2147483648 - x| ≤ 96 * unit (16 * L) := by
  obtain ⟨h1, -, -, h2⟩ := tag_parts F hr hm
  --> h1 : tag m r / 1024 = Numerics.rank r;  h2 : tag m r / 512 % 2 = Numerics.flip r
  have := Digits.sum (fun u hu => term_digits (listed_word F hp hr hu).1.1 (slot z (tag m r)) (tag m r / 512) t) (Nat.mod_lt _ (by norm_num))
  --> this : Digits (∑ u ∈ range (count p r), 2 ^ t * (-1) ^ (tag m r / 512) * (fixed (slot z (tag m r) + degree (word (start p r + u)) / 2) * worth (word (start p r + u)))) 96 fun j => ∑ u ∈ range (count p r), term (word (start p r + u)) (slot z (tag m r)) (tag m r / 512) (t + 32 * j)
  rw [sum_words hd, mul_sum, ← h2, ← neg_one_pow_eq_pow_mod_two] at e
  --> e : x = ∑ i ∈ range (count p r), 2 ^ t * (-1) ^ (tag m r / 512) * (fixed (slot z (tag m r) + degree (word (start p r + i)) / 2) * worth (word (start p r + i)))
  rw [← e] at this
  --> this : Digits x 96 …
  simpa only [ydigit, h1, cell_parts] using this.near hx L

end
end Kg

end

section -- K.Row


/-! What the function `row` of the numerics computes. -/

namespace Kg
noncomputable section
open Finset
open Numerics (nv cnt off sec bad cp xx tag label mantissa lead span size unit fixed slack xabs levels bias error total
  item kind target unpack wup present quarter pairs lane0 lane1 lane2 lane3 skipped)

variable {d g k m n p q r t z : ℕ} {y : ℕ → ℕ → ℝ}

/-- The slots of kind `z` hold the coefficients that make the vector `y` of sector `g` out of column `p`. -/
def Slots (d z p g : ℕ) (y : ℕ → ℕ → ℝ) : Prop := ∀ r ∈ range nv, ∀ m, bad m (sec r) g = 0 → ∃ f : ℕ → ℝ,
  y m r = (-1) ^ Numerics.flip r * ∑ l ∈ range d, f l * xx l p r ∧
    ∀ l, bad l (sec r) (sec p) = 0 → |fixed (slot z (tag m r) + l / 2) - f l| ≤ slack z

def gathered (p z t q c j : ℕ) : ℕ := ∑ i ∈ range (size (128 * q + c)), mantissa (128 * q + c) i * ydigit p z t j (label q c i)

theorem level_pos (n : ℕ) : 0 < Numerics.level n := by unfold Numerics.level; /-> ⊢ 0 < ↑(16 + n % 16) * 2 ^ (n / 16) / 2 ^ 516 -/ positivity

theorem above_pos (x : ℝ) : 0 < Numerics.above x := by
  rw [Numerics.above, ← max_def]
  --> ⊢ 0 < max x (Numerics.level (Numerics.lg x / 16 * 16 - 160) * ↑(Numerics.whole (x / Numerics.level (Numerics.lg x / 16 * 16 - 160) * 1.000001) 0 0 11 + 1))
  exact lt_max_of_lt_right (mul_pos (level_pos _) (by positivity))

theorem le_above (x : ℝ) : x ≤ Numerics.above x := (le_max_left _ _).trans_eq (max_def _ _)

theorem skipped_add (j q n : ℕ) : skipped j (q + n) = skipped j q + ∑ i ∈ range n, error (q + i) 0 ^ 2 * wup j (q + i) := by
  induction n with
  --> ⊢ skipped j (q + 0) = skipped j q + ∑ i ∈ range 0, error (q + i) 0 ^ 2 * wup j (q + i)
  | zero => simp
  --> ih : skipped j (q + n) = skipped j q + ∑ i ∈ range n, error (q + i) 0 ^ 2 * wup j (q + i)
  --> ⊢ skipped j (q + (n + 1)) = skipped j q + ∑ i ∈ range (n + 1), error (q + i) 0 ^ 2 * wup j (q + i)
  | succ n ih => rw [← add_assoc, skipped, if_neg (by omega), Nat.add_sub_cancel, ih, sum_range_succ, add_assoc]

theorem sum_blocks {M : Type} [AddCommMonoid M] (f : ℕ → M) (k n : ℕ) : ∑ i ∈ range (k * n), f i = ∑ i ∈ range n, ∑ j ∈ range k, f (k * i + j) := by
  induction n with
  | zero => simp
  | succ n ih => rw [mul_add_one, sum_range_add, ih, sum_range_succ]

def quad (y : ℕ → ℕ) (x u : ℕ) : ℕ := lane0 x * y (lane0 u) + lane1 x * y (lane1 u) + (lane2 x * y (lane2 u) + lane3 x * y (lane3 u))

theorem quad_pairs (y : ℕ → ℕ) (i : ℕ) :
    quad y (pairs (2 * i + 1)) (pairs (2 * i)) = ∑ u ∈ range 4, item (4 * i + u) / 65536 % 65536 * y (item (4 * i + u) % 65536) := by
  have (a b c d : ℕ) : letI x := Numerics.lanes (a % 65536) (b % 65536) (c % 65536) (d % 65536)
      lane0 x = a % 65536 ∧ lane1 x = b % 65536 ∧ lane2 x = c % 65536 ∧ lane3 x = d % 65536 := by
    unfold lane0 lane1 lane2 lane3 Numerics.lanes
    and_intros <;> omega
  simp only [quad, pairs, Numerics.field, this]
  simp [sum_range_succ, Nat.mul_add_div, add_assoc]

theorem sum_quad {c e j : ℕ} (F : Facts) (hq : q ∈ range nv) (hc : c < 2 * span q) (he : c < e) (y : ℕ → ℕ)
    (hy : ∀ i < Numerics.extent (128 * q + min e 127), y i = Numerics.ydigit p z t j (65536 * sec q + i)) :
    ∑ i ∈ range (Numerics.quads (128 * q + c)), (letI x := 2 * (quarter (128 * q + c) % 4294967296 + i % 4294967296); quad y (pairs (x + 1)) (pairs x)) =
      gathered p z t q c j := by
  obtain ⟨h0, h1, h2, h3, h4⟩ := quadFacts F q (mem_range.1 hq) c hc
  --> h0 : c < 127;  h1 : quarter (128 * q + c + 1) < 4294967296
  --> h2 : size (128 * q + c) ≤ 4 * Numerics.quads (128 * q + c)
  --> h3 : ∀ e < 128, e ≤ c ∨ Numerics.extent (128 * q + c + 1) ≤ Numerics.extent (128 * q + e)
  --> h4 : ∀ i < 4 * Numerics.quads (128 * q + c), mantissa (128 * q + c) i = 0 ∨ i < size (128 * q + c) ∧ item (Numerics.first (128 * q + c) + i) % 65536 < Numerics.extent (128 * q + c + 1)
  replace h3 := (h3 (min e 127) (by clear * -; omega)).resolve_left (lt_min he h0).not_ge
  --> h3 : Numerics.extent (128 * q + c + 1) ≤ Numerics.extent (128 * q + min e 127)
  rw [gathered, sum_subset (range_mono h2) fun i hi h => by rw [(h4 i (mem_range.1 hi)).resolve_right fun x => h (mem_range.2 x.1), zero_mul], sum_blocks]
  --> ⊢ … = ∑ i ∈ range (Numerics.quads (128 * q + c)), ∑ j_1 ∈ range 4, mantissa (128 * q + c) (4 * i + j_1) * ydigit p z t j (label q c (4 * i + j_1))
  refine sum_congr rfl fun i hi => (quad_pairs ..).trans (sum_congr rfl fun u hu => ?_)
  --> i : ℕ;  hi : i ∈ range (Numerics.quads (128 * q + c));  u : ℕ;  hu : u ∈ range 4
  --> ⊢ item (4 * … + u) / 65536 % 65536 * y (item (4 * … + u) % 65536) = mantissa (128 * q + c) (4 * i + u) * ydigit p z t j (label q c (4 * i + u))
  simp only [mem_range, Numerics.quads] at hi hu h4
  --> h4 : ∀ i < 4 * (quarter (128 * q + c + 1) - quarter (128 * q + c)), …
  --> hi : i < quarter (128 * q + c + 1) - quarter (128 * q + c);  hu : u < 4
  rw [show 4 * (_ + i % 4294967296) + u = Numerics.first (128 * q + c) + (4 * i + u) by clear * - hi h1; rw [Numerics.first]; omega, ← mantissa]
  --> ⊢ mantissa (128 * q + c) (4 * i + u) * y (item (Numerics.first (128 * q + c) + (4 * i + u)) % 65536) = …
  obtain h | h := h4 (4 * i + u) (by clear * - hi hu; /-> ⊢ 4 * i + u < 4 * (quarter (128 * q + c + 1) - quarter (128 * q + c)) -/ omega)
  --> h : mantissa (128 * q + c) (4 * i + u) = 0
  · rw [h, zero_mul, zero_mul]
  --> h : 4 * i + u < size (128 * q + c) ∧ item (Numerics.first (128 * q + c) + (4 * i + u)) % 65536 < Numerics.extent (128 * q + c + 1)
  · rw [hy _ (h.2.trans_le h3), ydigit_eq, label]

theorem passed {P : Prop} {_ : Decidable P} {x y : ℝ} (hx : x = if P then y else -1) (h : |x - n| < 0.5) : P ∧ x = y := by
  split_ifs at hx with ok
  --> ok : P;  hx : x = y
  exacts [⟨ok, hx⟩, by exfalso; /-> ok : ¬P;  hx : x = -1  ⊢ False -/ linarith only [hx, (abs_lt.1 h).1, n.cast_nonneg (α := ℝ)]]

def lower (p g : ℕ) : Finset ℕ := {q ∈ sector g | q ≤ p}

/-- The diagonal counts half. -/
def share (p q : ℕ) : ℝ := if q = p then 2⁻¹ else 1

theorem share_pos (p q : ℕ) : 0 < share p q := by unfold share; /-> ⊢ 0 < if q = p then 2⁻¹ else 1 -/ positivity

theorem share_le (p q : ℕ) : share p q ≤ 1 := by unfold share; /-> ⊢ (if q = p then 2⁻¹ else 1) ≤ 1 -/ split_ifs <;> norm_num

/-- The weight of a squared residual in bound `j`. -/
def emphasis (j k p q : ℕ) : ℝ := if j < 5 then cp j q else cp 4 q * if j = 5 then Numerics.fade k p q else Numerics.fade k q p

theorem fade_pos (k p q : ℕ) : 0 < Numerics.fade k p q := lt_min one_pos (above_pos _)

theorem emphasis_pos (h : ∀ e, 0 < cp e q) (j k p : ℕ) : 0 < emphasis j k p q := by
  unfold emphasis
  --> ⊢ 0 < if j < 5 then cp j q else cp 4 q * if j = 5 then Numerics.fade k p q else Numerics.fade k q p
  split_ifs <;> simp [h, fade_pos]

theorem rdot_sub_le {x x' : ℕ → ℕ → ℝ} (h : ∀ m r, 0 ≤ x m r * x' m r) :
    |rdot d x y - rdot d x' y| ≤ √(rdot d x x + rdot d x' x') * √(rdot d y y) := by
  grw [show rdot d x y - rdot d x' y = rdot d (x - x') y by simp only [rdot, ← sum_sub_distrib, Pi.sub_apply, sub_mul], abs_rdot_le]
  --> ⊢ √(rdot d (x - x') (x - x')) * √(rdot d y y) ≤ √(rdot d x x + rdot d x' x') * √(rdot d y y)
  simp only [rdot, ← sum_add_distrib, Pi.sub_apply]
  --> ⊢ √(∑ x_1 ∈ range nv, ∑ x_2 ∈ range d, (x x_2 x_1 - x' x_2 x_1) * (x x_2 x_1 - x' x_2 x_1)) * √(∑ p ∈ range nv, ∑ l ∈ range d, y l p * y l p) ≤ √(∑ x_1 ∈ range nv, ∑ x_2 ∈ range d, (x x_2 x_1 * x x_2 x_1 + x' x_2 x_1 * x' x_2 x_1)) * √(∑ p ∈ range nv, ∑ l ∈ range d, y l p * y l p)
  gcongr with r _ m
  --> r : ℕ;  a✝¹ : r ∈ range nv;  m : ℕ;  a✝ : m ∈ range d
  --> ⊢ (x m r - x' m r) * (x m r - x' m r) ≤ x m r * x m r + x' m r * x' m r
  linarith only [h m r]

variable (F : Facts) (hd : d = 240) (hp : p ∈ range nv)
include F hd hp

theorem Slots.digits (h : Slots d z p g y) (hg : g ∈ range 32) (hr : r ∈ range nv) (hb : bad m (sec r) g = 0)
    (hy : 2 ^ t * √(rdot d y y) ≤ 2145000000) (hs : slack z * xabs p * 2 ^ t ≤ 1048576 * unit (2 * n)) (L : ℕ) :
    |∑ j ∈ range (L + 1), unit (16 * j) * ydigit p z t j (tag m r) - 2147483648 - 2 ^ t * y m r| ≤
      96 * unit (16 * L) + 1048576 * unit (2 * n) := by
  obtain ⟨f, ey, hf⟩ := h r hr m hb
  --> f : ℕ → ℝ;  ey : y m r = (-1) ^ Numerics.flip r * ∑ l ∈ range d, f l * xx l p r
  --> hf : ∀ (l : ℕ), bad l (sec r) (sec p) = 0 → |fixed (slot z (tag m r) + l / 2) - f l| ≤ slack z
  have hm := lt_of_bad (sec_lt F hr) hg hb
  --> hm : m < 31
  obtain ⟨x, ex⟩ : ∃ x, x = 2 ^ t * (-1) ^ Numerics.flip r * ∑ l ∈ range d, fixed (slot z (tag m r) + l / 2) * xx l p r := ⟨_, rfl⟩
  have near : |x - 2 ^ t * y m r| ≤ 1048576 * unit (2 * n) := by
    have : 0 < slack z := level_pos _
    grw [← hs, ← words_le F hp hr, ex, ey, ← mul_assoc, ← mul_sub, ← sum_sub_distrib, mul_comm]
    --> ⊢ |(∑ x ∈ range d, (fixed (slot z (tag m r) + x / 2) * xx x p r - f x * xx x p r)) * (2 ^ t * (-1) ^ Numerics.flip r)| ≤ (slack z * ∑ u ∈ range (Numerics.count p r), |worth (Numerics.word (Numerics.start p r + u))|) * 2 ^ t
    simp only [← sub_mul, sum_words hd, abs_mul, abs_pow, abs_neg, abs_one, one_pow, mul_one, abs_two]
    --> ⊢ |∑ u ∈ range (Numerics.count p r), (fixed (slot z (tag m r) + Numerics.degree … / 2) - f (Numerics.degree (Numerics.word (Numerics.start p r + u)))) * worth (Numerics.word (Numerics.start p r + u))| * 2 ^ t ≤ (slack z * ∑ u ∈ range (Numerics.count p r), |worth (Numerics.word (Numerics.start p r + u))|) * 2 ^ t
    grw [abs_sum_le_sum_abs, mul_sum]
    --> ⊢ (∑ i ∈ range (Numerics.count p r), |(fixed (slot z (tag m r) + Numerics.degree (Numerics.word (Numerics.start p r + i)) / 2) - f (Numerics.degree (Numerics.word (Numerics.start p r + i)))) * worth (Numerics.word (Numerics.start p r + i))|) * 2 ^ t ≤ (∑ i ∈ range (Numerics.count p r), slack z * |worth (Numerics.word (Numerics.start p r + i))|) * 2 ^ t
    gcongr with u hu
    --> u : ℕ;  hu : u ∈ range (Numerics.count p r)
    --> ⊢ |(fixed (slot z (tag m r) + Numerics.degree (Numerics.word (Numerics.start p r + u)) / 2) - f (Numerics.degree (Numerics.word (Numerics.start p r + u)))) * worth (Numerics.word (Numerics.start p r + u))| ≤ slack z * |worth (Numerics.word (Numerics.start p r + u))|
    grw [abs_mul, hf _ (listed_word F hp hr hu).1.2.1]
  have big : |y m r| ≤ √(rdot d y y) := Real.abs_le_sqrt <| by
    --> ⊢ y m r ^ 2 ≤ rdot d y y
    rw [rdot, ← sum_product', sq]
    --> ⊢ y m r * y m r ≤ ∑ x ∈ range nv ×ˢ range d, y x.2 x.1 * y x.2 x.1
    have : m ∈ range d := mem_range.2 (by omega)
    exact single_le_sum (f := fun x => y x.2 x.1 * y x.2 x.1) (fun _ _ => mul_self_nonneg _) (mk_mem_product hr this)
  grw [abs_sub_le _ x, near, ydigit_near F hd hp hr (Nat.lt_succ_of_lt hm) z t L ex]
  --> ⊢ |x| ≤ 2147483000
  grw [← sub_add_cancel x (2 ^ t * y m r), abs_add_le, near, abs_mul, big, abs_pow, abs_two, hy, unit_even, pow_le_one₀] <;> norm_num

theorem Slots.product (h : Slots d z p (sec q) y) (hq : q ∈ range nv) (hy : 2 ^ t * √(rdot d y y) ≤ 2145000000)
    (hs : slack z * xabs p * 2 ^ t ≤ 1048576 * unit (2 * n)) :
    |∑ c ∈ range (2 * min n (span q)), unit (2 * lead q + c) * ∑ j ∈ range (levels n (c / 2)), unit (16 * j) * gathered p z t q c j -
      bias q n - 2 ^ t * rdot d (xx · q ·) y| ≤ error q n := by
  have e1 : rdot d (xx · q ·) y = ∑ c ∈ range (2 * span q), unit (2 * lead q + c) * rdot d (part q (2 * lead q + c)) y := by
    simp only [rdot, mul_sum, sum_comm (s := range (2 * _)), ← mul_assoc, ← sum_mul]
    --> ⊢ ∑ x ∈ range nv, ∑ x_1 ∈ range d, xx x_1 q x * y x_1 x = ∑ x ∈ range nv, ∑ x_1 ∈ range d, (∑ i ∈ range (2 * span q), unit (2 * lead q + i) * part q (2 * lead q + i) x_1 x) * y x_1 x
    exact sum_congr rfl fun r hr => by simp only [xx_parts F hq hr]
  have e2 (s : ℕ) : range (2 * min n s) = {c ∈ range (2 * s) | c / 2 < n} := by ext; simp only [mem_filter, mem_range]; /-> ⊢ a✝ < 2 * min n s ↔ a✝ < 2 * s ∧ a✝ / 2 < n -/ omega
  grw [error, ← le_above, bias, e1, mul_sum, mul_sum, ← sum_sub_distrib, e2, sum_filter,
    ← sum_sub_distrib, sum_blocks, abs_sum_le_sum_abs]
  refine sum_le_sum fun c hc => ?_
  --> c : ℕ;  hc : c ∈ range (span q)  ⊢ (long)
  replace hc (i) (hi : i ∈ range 2) : 2 * c + i ∈ range (2 * span q) ∧ (2 * c + i) / 2 = c := by simp only [mem_range] at hc hi ⊢; /-> hc : c < span q;  hi : i < 2  ⊢ 2 * c + i < 2 * span q ∧ (2 * c + i) / 2 = c -/ omega
  have x0 (c m r : ℕ) : 0 ≤ part q c m r := by unfold part; /-> ⊢ 0 ≤ ∑ u ∈ range (Numerics.count q r), if Numerics.group (Numerics.word (Numerics.start q r + u)) = c ∧ Numerics.degree (Numerics.word (Numerics.start q r + u)) = m then ↑(Numerics.word (Numerics.start q r + u) % 65536) else 0 -/ positivity
  have pair (f : ℕ → ℝ) : ∑ i ∈ range 2, f i = f 0 + f 1 := by rw [sum_range_succ, sum_range_one]
  simp +contextual only [fun i hi => (hc i hi).2]
  split_ifs
  swap
  --> h✝ : ¬c < n
  --> ⊢ |∑ x ∈ range 2, (0 - 2 ^ t * (unit (2 * lead q + (2 * c + x)) * rdot d (part q (2 * lead q + (2 * c + x))) y))| ≤ 2147483648 * Numerics.length q c
  · simp only [Numerics.length, Nat.cast_add, pair, zero_sub, add_zero]
    --> ⊢ |-(2 ^ t * (unit (2 * lead q + 2 * c) * rdot d (part q (2 * lead q + 2 * c)) y)) + -(2 ^ t * (unit (2 * lead q + (2 * c + 1)) * rdot d (part q (2 * lead q + (2 * c + 1))) y))| ≤ 2147483648 * (unit (2 * lead q + 2 * c) * √(↑(Numerics.energy q (2 * c)) + ↑(Numerics.energy q (2 * c + 1))))
    rw [energy_eq (c := 2 * c) F hd hq (hc 0 (by decide)).1, energy_eq F hd hq (hc 1 (by decide)).1, ← add_assoc, ← mul_add, unit_odd, unit_even,
      show ∀ s u a b : ℝ, -(s * (u * a)) + -(s * (-u * b)) = -(u * (s * (a - b))) by intros; /-> s✝ u✝ a✝ b✝ : ℝ  ⊢ -(s✝ * (u✝ * a✝)) + -(s✝ * (-u✝ * b✝)) = -(u✝ * (s✝ * (a✝ - b✝))) -/ ring]
    --> ⊢ |(-(16⁻¹ ^ (lead q + c) * (2 ^ t * (rdot d (part q (2 * (lead q + c))) y - rdot d (part q (2 * (lead q + c) + 1)) y))))| ≤ 2147483648 * (16⁻¹ ^ (lead q + c) * √(rdot d (part q (2 * (lead q + c))) (part q (2 * (lead q + c))) + rdot d (part q (2 * (lead q + c) + 1)) (part q (2 * (lead q + c) + 1))))
    grw [abs_neg, abs_mul, abs_mul, rdot_sub_le fun _ _ => mul_nonneg (x0 ..) (x0 ..), abs_of_pos, abs_of_pos, mul_left_comm (2 ^ t),
      hy.trans (c := 2147483648) (by norm_num), mul_rotate' 2147483648] <;> positivity
  --> h✝ : c < n
  --> ⊢ |∑ x ∈ range 2, (unit (2 * lead q + (2 * c + x)) * ∑ x_1 ∈ range (levels n c), unit (16 * x_1) * ↑(gathered p z t q (2 * c + x) x_1) - 2147483648 * total q (2 * c + x) - 2 ^ t * (unit (2 * lead q + (2 * c + x)) * rdot d (part q (2 * lead q + (2 * c + x))) y))| ≤ (|total q (2 * c)| + |total q (2 * c + 1)|) * (96 * unit (16 * (levels n c - 1)) + 1048576 * unit (2 * n))
  refine le_of_le_of_eq ?_ (congrArg (· * _) (pair fun i => |total q (2 * c + i)|))
  --> ⊢ … ≤ (∑ i ∈ range 2, |total q (2 * c + i)|) * …
  grw [abs_sum_le_sum_abs, sum_mul]
  --> ⊢ ∑ i ∈ range 2, |unit (2 * lead q + (2 * c + i)) * ∑ x ∈ range (levels n c), unit (16 * x) * ↑(gathered p z t q (2 * c + i) x) - 2147483648 * total q (2 * c + i) - 2 ^ t * (unit (2 * lead q + (2 * c + i)) * rdot d (part q (2 * lead q + (2 * c + i))) y)| ≤ ∑ i ∈ range 2, |total q (2 * c + i)| * …
  refine sum_le_sum fun i hi => ?_
  --> i : ℕ;  hi : i ∈ range 2
  --> ⊢ |unit (2 * lead q + (2 * c + i)) * ∑ x ∈ range (levels n c), unit (16 * x) * ↑(gathered p z t q (2 * c + i) x) - 2147483648 * total q (2 * c + i) - 2 ^ t * (unit (2 * lead q + (2 * c + i)) * rdot d (part q (2 * lead q + (2 * c + i))) y)| ≤ |total q (2 * c + i)| * (96 * unit (16 * (levels n c - 1)) + 1048576 * unit (2 * n))
  have e3 := sum_items F hd hq (hc i hi).1 fun _ => 1
  --> e3 : ∑ i_1 ∈ range (size (128 * q + (2 * c + i))), ↑(mantissa (128 * q + (2 * c + i)) i_1) * 1 = rdot d (part q (2 * lead q + (2 * c + i))) fun m r => 1
  have e4 (j : ℕ) := sum_items F hd hq (hc i hi).1 (ydigit p z t j ·)
  --> e4 : ∀ (j : ℕ), ∑ i_1 ∈ range (size (128 * q + (2 * c + i))), ↑(mantissa (128 * q + (2 * c + i)) i_1) * ↑(ydigit p z t j (label q (2 * c + i) i_1)) = rdot d (part q (2 * lead q + (2 * c + i))) fun m r => ↑(ydigit p z t j (tag m r))
  simp only [mul_one] at e3
  --> e3 : ∑ x ∈ …, ↑(mantissa (128 * q + (2 * c + i)) x) = …
  simp only [total, Numerics.mass, gathered, Nat.cast_sum, Nat.cast_mul, e3, e4]
  --> ⊢ |(unit (2 * lead q + (2 * c + i)) * ∑ x ∈ range (levels n c), unit (16 * x) * rdot d (part q (2 * lead q + (2 * c + i))) fun m r => ↑(ydigit p z t x (tag m r))) - 2147483648 * (unit (2 * lead q + (2 * c + i)) * rdot d (part q (2 * lead q + (2 * c + i))) fun m r => 1) - …| ≤ |unit (2 * lead q + (2 * c + i)) * rdot d (part q (2 * lead q + (2 * c + i))) fun m r => 1| * …
  generalize 2 * lead q + (2 * c + i) = b
  --> b : ℕ
  --> ⊢ |(unit b * ∑ x ∈ range (levels n c), unit (16 * x) * rdot d (part q b) …) - 2147483648 * (unit b * rdot d (part q b) fun m r => 1) - 2 ^ t * (unit b * rdot d (part q b) y)| ≤ |unit b * rdot d (part q b) fun m r => 1| * …
  specialize x0 b
  --> x0 : ∀ (m r : ℕ), 0 ≤ part q b m r
  have x1 (m r hr h) := part_bad (m := m) (r := r) F hq hr h b
  --> x1 : ∀ (m r : ℕ), r ∈ range nv → ¬bad m (sec r) (sec q) = 0 → part q b m r = 0
  generalize part q b = x, unit b = u at x0 x1
  --> x : ℕ → ℕ → ℝ;  u : ℝ;  x0 : ∀ (m r : ℕ), 0 ≤ x m r
  --> x1 : ∀ (m r : ℕ), r ∈ range nv → ¬bad m (sec r) (sec q) = 0 → x m r = 0
  --> ⊢ |(u * ∑ x_1 ∈ range (levels n c), unit (16 * x_1) * rdot d x fun m r => ↑(ydigit p z t x_1 (tag m r))) - 2147483648 * (u * rdot d x fun m r => 1) - 2 ^ t * (u * rdot d x y)| ≤ |u * rdot d x fun m r => 1| * …
  simp only [mul_left_comm _ u]
  --> ⊢ |… - u * (2147483648 * rdot d x fun m r => 1) - u * (2 ^ t * rdot d x y)| ≤ …
  grw [← mul_sub, ← mul_sub, abs_mul, abs_mul, mul_assoc]
  --> ⊢ |u| * |((∑ x_1 ∈ range (levels n c), …) - 2147483648 * rdot d x fun m r => 1) - 2 ^ t * rdot d x y| ≤ |u| * (|rdot d x fun m r => 1| * …)
  gcongr
  --> ⊢ … ≤ |rdot d x fun m r => 1| * …
  grw [← le_abs_self (rdot _ _ _)]
  swap; /-> ⊢ 0 ≤ 96 * unit (16 * (levels n c - 1)) + 1048576 * unit (2 * n) -/ · rw [unit_base, unit_even]; /-> ⊢ 0 ≤ 96 * (2 ^ 32)⁻¹ ^ (levels n c - 1) + 1048576 * 16⁻¹ ^ n -/ positivity
  --> ⊢ … ≤ (rdot d x fun m r => 1) * …
  simp only [rdot, levels, Nat.add_sub_cancel, mul_sum, sum_mul, sum_comm (s := range (_ + 1)), ← sum_sub_distrib]
  --> ⊢ |∑ x_1 ∈ range nv, ∑ x_2 ∈ range d, (∑ x_3 ∈ range ((n + 2 - c) / 8 + 1), unit (16 * x_3) * (x x_2 x_1 * ↑(ydigit p z t x_3 (tag x_2 x_1))) - 2147483648 * (x x_2 x_1 * 1) - 2 ^ t * (x x_2 x_1 * y x_2 x_1))| ≤ ∑ x_1 ∈ range nv, ∑ i ∈ range d, x i x_1 * 1 * (96 * unit (16 * ((n + 2 - c) / 8)) + 1048576 * unit (2 * n))
  refine (abs_sum_le_sum_abs _ _).trans <| sum_le_sum fun r hr => (abs_sum_le_sum_abs _ _).trans <| sum_le_sum fun m _ => ?_
  --> r : ℕ;  hr : r ∈ range nv;  m : ℕ;  x✝ : m ∈ range d
  --> ⊢ |∑ x_1 ∈ range ((n + 2 - c) / 8 + 1), unit (16 * x_1) * (x m r * ↑(ydigit p z t x_1 (tag m r))) - 2147483648 * (x m r * 1) - 2 ^ t * (x m r * y m r)| ≤ x m r * 1 * …
  by_cases hb : bad m (sec r) (sec q) = 0
  swap; /-> hb : ¬bad m (sec r) (sec q) = 0 -/ · simp [x1 m r hr hb]
  --> hb : bad m (sec r) (sec q) = 0
  simp only [mul_left_comm _ (x m r), ← mul_sum, ← mul_sub]
  --> ⊢ |x m r * (∑ i ∈ range ((n + 2 - c) / 8 + 1), unit (16 * i) * ↑(ydigit p z t i (tag m r)) - 2147483648 * 1 - 2 ^ t * y m r)| ≤ …
  specialize x0 m r
  --> x0 : 0 ≤ x m r
  grw [mul_one, mul_one, abs_mul, h.digits F hd hp (sec_lt F hq) hr hb hy hs, abs_of_nonneg x0]

theorem Slots.row {ysq x : ℝ} {code : ℕ} {R : ℕ → ℝ} (S : Slots d (kind k (sec p / 2) (g / 2)) p g y) (hg : g ∈ range 32)
    (hy : rdot d y y ≤ ysq) (hx : x = Numerics.row k p g ysq) (hc : |x - code| < 0.5)
    (hR : ∀ q ∈ sector g, R q = rdot d (xx · q ·) y - target k p q) :
    (∀ j, (k = 31 ∧ j < 4 ∨ k ≠ 31 ∧ j ≠ 0 ∧ j < 7) → ∑ q ∈ lower p g, R q ^ 2 * share p q * emphasis j k p q ≤ unpack k p j code) ∧ (k ≠ 31 →
      |∑ q ∈ lower p g, R q * (target k p q + R q) * share p q * cp 4 q - (x - code) / (1e33 * cp 4 p)| ≤ unpack k p 0 code ∧
      -∑ q ∈ lower p g, R q * target k p q * share p q * cp 0 q ≤ unpack k p 7 code) := by
  unfold Numerics.row at hx
  extract_lets z q0 n t scale most nonzero cuts maxima active deepest reach base high n1 deep low
    pairs0 pairs1 high0 high1 high2 high3 top pairs2 pairs3 low0 low1 low2 low3 quad top0 quad0 gather signed product filled
    wanted residual square halved partner centre radius weighted complete computed total bound code' h at hx
  --> z q0 n t : ℕ;  scale : ℝ;  most : ℕ;  nonzero cuts : ℕ → ℕ;  maxima active deepest : ℕ
  --> reach base high : ℕ → ℕ;  n1 : ℕ;  deep : ℕ → ℕ → ℕ;  low : ℕ → ℕ
  --> pairs0 pairs1 high0 high1 high2 high3 top pairs2 pairs3 low0 low1 low2 low3 : ℕ → ℕ → ℕ
  --> quad top0 : ℕ → ℕ → ℕ → ℕ;  quad0 : ℕ → ℕ → ℕ → ℕ → ℕ;  gather : ℕ → ℕ → ℕ;  signed : ℕ → ℕ → ℕ → ℝ
  --> product : ℕ → ℕ → ℝ;  filled : ℕ;  wanted residual square : ℕ → ℝ;  halved : ℕ → ℝ → ℝ
  --> partner centre radius weighted complete : ℕ → ℝ;  computed total : ℝ;  bound : ℕ → ℝ;  code' : ℕ
  --> h : ℝ
  --> hx : x = if |h| < 0.5 ∧ ysq * scale ^ 2 ≤ 4600000000000000000 ∧ (∀ j < 8, bound j ≤ unpack k p j code') ∧ slack z * xabs p * scale ≤ 1048576 * unit (2 * most) ∧ base deepest < 4294967296 ∧ ∀ i < n, (i < active ∨ cuts i + nonzero i + k / 31 = 0) ∧ levels (cuts i) 0 ≤ deepest + 1 ∧ ∀ j < levels (cuts i) 0, Numerics.need (q0 + i) (cuts i) j ≤ reach j then ↑code' + h else -1
  have cuts_le (i : ℕ) : cuts i ≤ most := min_le_left _ _
  clear_value code' reach deepest cuts most t
  have plain : pairs0 0 = pairs ∧ pairs1 0 = pairs ∧ pairs2 0 = pairs ∧ pairs3 0 = pairs ∧ high0 0 = high ∧ high1 0 = high ∧ high2 0 = high ∧
      high3 0 = high ∧ low0 0 = low ∧ low1 0 = low ∧ low2 0 = low ∧ low3 0 = low ∧ top0 0 = top ∧ quad0 0 = quad := by
    and_intros <;> ext <;> exact if_neg fun h => by simp at h
  replace plain : (∀ e f, top0 0 e f = Kg.quad (high · % 4294967296) (pairs f) (pairs e)) ∧
      ∀ e f b, quad0 0 e f b = Kg.quad (fun x => low (b % 4294967296 + x) % 1099511627776) (pairs f) (pairs e) := by
    simp only [plain, top, quad, Kg.quad, implies_true, and_self]
  clear_value quad0 top0
  clear quad top pairs0 pairs1 pairs2 pairs3 high0 high1 high2 high3 low0 low1 low2 low3
  obtain ⟨⟨h1, h2, h3, h4, h5, h6⟩, ex⟩ := passed hx hc
  --> ex : x = ↑code' + h;  h1 : |h| < 0.5;  h2 : ysq * scale ^ 2 ≤ 4600000000000000000
  --> h3 : ∀ j < 8, bound j ≤ unpack k p j code';  h4 : slack z * xabs p * scale ≤ 1048576 * unit (2 * most)
  --> h5 : base deepest < 4294967296
  --> h6 : ∀ i < n, (i < active ∨ cuts i + nonzero i + k / 31 = 0) ∧ levels (cuts i) 0 ≤ deepest + 1 ∧ ∀ j < levels (cuts i) 0, Numerics.need (q0 + i) (cuts i) j ≤ reach j
  clear hx
  have mem {i : ℕ} (hi : i ∈ range n) : q0 + i ∈ range nv ∧ sec (q0 + i) = g := off_mem F hg (range_mono (min_le_left _ _) hi)
  have gather_eq {i c j : ℕ} (hi : i ∈ range n) (hc : c < 2 * min (cuts i) (span (q0 + i)) ∧ j ≤ (cuts i + 2 - c / 2) / 8) :
      gather (128 * (q0 + i) + c) j = gathered p z t (q0 + i) c j := by
    obtain ⟨-, jd, le⟩ := h6 i (mem_range.1 hi)
    --> jd : levels (cuts i) 0 ≤ deepest + 1
    --> le : ∀ j < levels (cuts i) 0, Numerics.need (q0 + i) (cuts i) j ≤ reach j
    have lt : j < levels (cuts i) 0 := by rw [levels]; clear * - hc; /-> ⊢ j < (cuts i + 2 - 0) / 8 + 1 -/ omega
    have key := @sum_quad p _ t z c (2 * (cuts i - (8 * j - 3))) j F (mem hi).1 (by clear * - hc; omega) (by clear * - hc; /-> ⊢ c < 2 * (cuts i - (8 * j - 3)) -/ omega)
    --> key : ∀ (y : ℕ → ℕ), (∀ i_1 < Numerics.extent (128 * (q0 + i) + min (2 * (cuts i - (8 * j - 3))) 127), y i_1 = Numerics.ydigit p z t j (65536 * sec (q0 + i) + i_1)) → ∑ i_1 ∈ range (Numerics.quads (128 * (q0 + i) + c)), quad y (pairs (2 * (quarter (128 * (q0 + i) + c) % 4294967296 + i_1 % 4294967296) + 1)) (pairs (2 * (quarter (128 * (q0 + i) + c) % 4294967296 + i_1 % 4294967296))) = gathered p z t (q0 + i) c j
    have small := ydigit_lt p z t j
    --> small : ∀ (x : ℕ), Numerics.ydigit p z t j x < if j = 0 then 4294967296 else 1099511627776
    simp only [gather, plain, (mem hi).2] at key ⊢
    --> key : ∀ (y : ℕ → ℕ), (∀ i_1 < …, y i_1 = Numerics.ydigit p z t j (65536 * g + i_1)) → …  ⊢ (long)
    obtain _ | j := j
    --> hc : c < 2 * min (cuts i) (span (q0 + i)) ∧ 0 ≤ (cuts i + 2 - c / 2) / 8;  lt : 0 < levels (cuts i) 0
    --> small : ∀ (x : ℕ), Numerics.ydigit p z t 0 x < if 0 = 0 then 4294967296 else 1099511627776
    --> key : ∀ (y : ℕ → ℕ), (∀ i_1 < Numerics.extent (128 * (q0 + i) + min (2 * (cuts i - (8 * 0 - 3))) 127), y i_1 = Numerics.ydigit p z t 0 (65536 * g + i_1)) → … = gathered p z t (q0 + i) c 0
    --> ⊢ (long)
    · exact key _ fun x _ => Nat.mod_eq_of_lt (small _)
    --> hc : c < 2 * min (cuts i) (span (q0 + i)) ∧ j + 1 ≤ (cuts i + 2 - c / 2) / 8
    --> lt : j + 1 < levels (cuts i) 0
    --> small : ∀ (x : ℕ), Numerics.ydigit p z t (j + 1) x < if j + 1 = 0 then 4294967296 else 1099511627776
    --> key : ∀ (y : ℕ → ℕ), (∀ i_1 < Numerics.extent (128 * (q0 + i) + min (2 * (cuts i - (8 * (j + 1) - 3))) 127), y i_1 = Numerics.ydigit p z t (j + 1) (65536 * g + i_1)) → … = gathered p z t (q0 + i) c (j + 1)
    --> ⊢ (long)
    simp only [if_neg j.succ_ne_zero, Nat.add_sub_cancel] at small ⊢
    --> small : ∀ (x : ℕ), Numerics.ydigit p z t (j + 1) x < 1099511627776
    --> ⊢ ∑ x ∈ range (quarter (128 * (q0 + i) + c + 1) - quarter (128 * (q0 + i) + c)), quad (fun x => low (base j % 4294967296 + x) % 1099511627776) (pairs (2 * (quarter (128 * (q0 + i) + c) % 4294967296 + x % 4294967296) + 1)) (pairs (2 * (quarter (128 * (q0 + i) + c) % 4294967296 + x % 4294967296))) = gathered p z t (q0 + i) c (j + 1)
    refine key _ fun x hx => .trans (congrArg (· % _) ?_) (Nat.mod_eq_of_lt (small _))
    --> hc✝ : |x✝ - ↑code| < 0.5;  ex : x✝ = ↑code' + h;  x : ℕ
    --> hx : x < Numerics.extent (128 * (q0 + i) + min (2 * (cuts i - (8 * (j + 1) - 3))) 127)
    --> ⊢ low (base j % 4294967296 + x) = Numerics.ydigit p z t (j + 1) (65536 * g + x)
    replace jd : j < deepest := Nat.lt_of_succ_lt_succ (lt.trans_le jd)
    replace hx : base j + x < base (j + 1) := (Nat.add_lt_add_left (hx.trans_le (le _ lt)) _).trans_eq (sum_range_succ _ _).symm
    have mono : Monotone base := fun _ _ h => sum_le_sum_of_subset (range_mono h)
    have before (u : ℕ) : base (u + 1) ≤ base j + x ↔ u < j :=
      ⟨fun h => Nat.lt_of_succ_lt_succ (mono.reflect_lt (h.trans_lt hx)), fun h => le_add_right (mono h)⟩
    simp only [Nat.mod_eq_of_lt ((mono jd.le).trans_lt h5), low, before, deep, show ∑ u ∈ range deepest, (if u < j then 1 else 0) = j by
      simp only [← mem_range, sum_ite_mem]; simp [jd.le], Nat.add_sub_cancel_left]
    --> ⊢ (if base j + x < n1 then Numerics.ydigit p z t 1 (65536 * g + (base j + x)) else …) = Numerics.ydigit p z t (j + 1) (65536 * g + x)
    refine ite_eq_right_iff.2 fun h => ?_
    --> ex : x✝ = ↑code' + h✝;  h1 : |h✝| < 0.5;  h : base j + x < n1
    --> ⊢ Numerics.ydigit p z t 1 (65536 * g + (base j + x)) = Numerics.ydigit p z t (j + 1) (65536 * g + x)
    obtain rfl : j = 0 := Nat.eq_zero_of_not_pos (mt (before 0).2 (h.trans_le (mono (min_le_left _ _))).not_ge)
    --> ⊢ Numerics.ydigit p z t 1 (65536 * g + (base 0 + x)) = Numerics.ydigit p z t (0 + 1) (65536 * g + x)
    rw [show base 0 + x = x from zero_add x]
  clear_value gather
  clear plain quad0 top0 high low h5 deep n1 base
  have signed_eq (q c j : ℕ) : signed q c j = ∑ u ∈ range 2, unit (2 * lead q + (2 * c + u)) * (unit (16 * j) * gather (128 * q + (2 * c + u)) j) := by
    simp only [signed, sum_range_succ, sum_range_zero, add_zero, ← add_assoc (2 * _), ← mul_add, unit_base]
    --> ⊢ ↑(gather (128 * q + 2 * c) j - gather (128 * q + (2 * c + 1)) j + (gather (128 * q + (2 * c + 1)) j - gather (128 * q + 2 * c) j)) * unit (2 * (lead q + c + 8 * j) + if gather (128 * q + 2 * c) j < gather (128 * q + (2 * c + 1)) j then 1 else 0) = 0 + unit (2 * (lead q + c)) * ((2 ^ 32)⁻¹ ^ j * ↑(gather (128 * q + 2 * c) j)) + unit (2 * (lead q + c) + 1) * ((2 ^ 32)⁻¹ ^ j * ↑(gather (128 * q + (2 * c + 1)) j))
    generalize gather _ j = a, gather _ j = b
    --> a b : ℕ
    --> ⊢ ↑(b - a + (a - b)) * unit (2 * (lead q + c + 8 * j) + if b < a then 1 else 0) = 0 + unit (2 * (lead q + c)) * ((2 ^ 32)⁻¹ ^ j * ↑b) + unit (2 * (lead q + c) + 1) * ((2 ^ 32)⁻¹ ^ j * ↑a)
    split_ifs with h
    --> ex : x = ↑code' + h✝;  h1 : |h✝| < 0.5;  h : b < a
    --> ⊢ ↑(b - a + (a - b)) * unit (2 * (lead q + c + 8 * j) + 1) = …
    · norm_num [unit_odd, unit_even, h.le, pow_add, pow_mul]; /-> ⊢ -((↑a - ↑b) * ((1 / 16) ^ lead q * (1 / 16) ^ c * (1 / 4294967296) ^ j)) = (1 / 16) ^ lead q * (1 / 16) ^ c * ((1 / 4294967296) ^ j * ↑b) + -((1 / 16) ^ lead q * (1 / 16) ^ c * ((1 / 4294967296) ^ j * ↑a)) -/ ring
    --> ex : x = ↑code' + h✝;  h1 : |h✝| < 0.5;  h : ¬b < a
    --> ⊢ ↑(b - a + (a - b)) * unit (2 * (lead q + c + 8 * j) + 0) = …
    · norm_num [unit_odd, unit_even, not_lt.1 h, pow_add, pow_mul]; /-> ⊢ (↑b - ↑a) * ((1 / 16) ^ lead q * (1 / 16) ^ c * (1 / 4294967296) ^ j) = (1 / 16) ^ lead q * (1 / 16) ^ c * ((1 / 4294967296) ^ j * ↑b) + -((1 / 16) ^ lead q * (1 / 16) ^ c * ((1 / 4294967296) ^ j * ↑a)) -/ ring
  clear_value signed
  have short (f : ℕ → ℝ) (hf : ∀ i, cuts i = 0 ∧ k ≠ 31 ∧ nonzero i = 0 → f i = 0) : ∑ i ∈ range active, f i = ∑ i ∈ range n, f i := by
    refine sum_subset (range_mono (min_le_left _ _)) fun i hi h => hf i ?_
    --> ex : x = ↑code' + h✝;  h1 : |h✝| < 0.5;  i : ℕ;  hi : i ∈ range n;  h : i ∉ range active
    --> ⊢ cuts i = 0 ∧ k ≠ 31 ∧ nonzero i = 0
    have := (h6 i (mem_range.1 hi)).1.resolve_left (mt mem_range.2 h)
    --> this : cuts i + nonzero i + k / 31 = 0
    clear * - this; omega
  have shorter (f : ℕ → ℝ) (hf : ∀ i, k ≠ 31 ∧ nonzero i = 0 → f i = 0) : ∑ i ∈ range filled, f i = ∑ i ∈ range n, f i := by
    simp only [← short f fun i h => hf i h.2, filled]
    --> ⊢ ∑ i ∈ range (if k = 31 then active else Numerics.trim k p q0 active), f i = ∑ i ∈ range active, f i
    split_ifs with h
    --> ex : x = ↑code' + h✝;  h1 : |h✝| < 0.5;  h : k = 31
    --> ⊢ ∑ x ∈ range active, f x = ∑ x ∈ range active, f x
    exacts [rfl, sum_trim _ fun i h' => hf i ⟨h, h'⟩]
  have residual_eq {i : ℕ} (hi : i ∈ range n) : residual i = product (q0 + i) (cuts i) - wanted i := by
    have := shorter (fun j => if i = j then wanted j else 0) fun j h => ite_eq_right_iff.2 fun _ => if_pos h
    --> this : (∑ i_1 ∈ range filled, if i = i_1 then wanted i_1 else 0) = ∑ i_1 ∈ range n, if i = i_1 then wanted i_1 else 0
    refine ite_eq_left_iff.2 fun h => ?_
    --> ex : x = ↑code' + h✝;  h1 : |h✝| < 0.5;  h : ¬i < filled
    --> ⊢ product (q0 + i) (cuts i) = product (q0 + i) (cuts i) - wanted i
    rw [sum_ite_eq, sum_ite_eq, if_pos hi, if_neg (mt mem_range.1 h)] at this
    --> this : 0 = wanted i
    rw [← this, sub_zero]
  have empty {i : ℕ} (h : cuts i = 0 ∧ k ≠ 31 ∧ nonzero i = 0) : residual i = 0 := by simp [residual, product, wanted, bias, h]
  have fewer : range active ⊆ range n := range_mono (min_le_left _ _)
  clear h6
  clear_value filled active
  obtain rfl : code = code' := by
    have : code < code' + 1 ∧ code' < code + 1 := by rify; /-> ⊢ ↑code < ↑code' + 1 ∧ ↑code' < ↑code + 1 -/ constructor <;> linarith only [ex, abs_lt.1 hc, abs_lt.1 h1]
    clear * - this; omega
  have s0 : 0 < scale := pow_pos two_pos _
  have wanted_eq {i : ℕ} (hi : i ∈ range n) : wanted i = target k p (q0 + i) * scale :=
    ite_eq_right_iff.2 fun ⟨h1, h2⟩ => by simp only [target, if_neg h1, xx_absent F hp (mem hi).1 h2, zero_mul]
  clear_value wanted
  have near {i : ℕ} (hi : i ∈ range n) : |scale * R (q0 + i) - residual i| ≤ error (q0 + i) (cuts i) := by
    grw [← Slots.product (z := z) (y := y) (t := t) F hd hp ((mem hi).2.symm ▸ S) (mem hi).1
      (by grw [hy, ← Real.sqrt_sq (pow_pos two_pos t).le, ← Real.sqrt_mul (sq_nonneg _), mul_comm, h2, Real.sqrt_le_iff]; /-> ⊢ 0 ≤ 2145000000 ∧ 4600000000000000000 ≤ 2145000000 ^ 2 -/ norm_num)
      (h4.trans (by grw [unit_even, unit_even, pow_le_pow_of_le_one _ _ (cuts_le i)] <;> norm_num)), abs_sub_comm]
    --> ⊢ |residual i - scale * R (q0 + i)| ≤ |∑ c ∈ range (2 * min (cuts i) (span (q0 + i))), unit (2 * lead (q0 + i) + c) * ∑ j ∈ range (levels (cuts i) (c / 2)), unit (16 * j) * ↑(gathered p z t (q0 + i) c j) - bias (q0 + i) (cuts i) - 2 ^ t * rdot d (fun x1 x2 => xx x1 (q0 + i) x2) y|
    simp only [residual_eq hi, wanted_eq hi, hR _ (mem_sector.2 (mem hi)), mul_sub, mul_comm _ scale, sub_sub_sub_cancel_right, product, sum_blocks]
    refine (congrArg (|· - _ - _|) (sum_congr rfl fun c hc => ?_)).le
    --> c : ℕ;  hc : c ∈ range (min (cuts i) (span (q0 + i)))
    --> ⊢ (if levels (cuts i) c = 1 then signed (q0 + i) c 0 else ∑ j ∈ range (levels (cuts i) c), signed (q0 + i) c j) = ∑ j ∈ range 2, unit (2 * lead (q0 + i) + (2 * c + j)) * ∑ j_1 ∈ range (levels (cuts i) ((2 * c + j) / 2)), unit (16 * j_1) * ↑(gathered p z t (q0 + i) (2 * c + j) j_1)
    rw [ite_eq_right_iff.2 fun h => by rw [h, sum_range_one]]
    --> ⊢ ∑ j ∈ range (levels (cuts i) c), signed (q0 + i) c j = ∑ j ∈ range 2, unit (2 * lead (q0 + i) + (2 * c + j)) * ∑ j_1 ∈ range (levels (cuts i) ((2 * c + j) / 2)), unit (16 * j_1) * ↑(gathered p z t (q0 + i) (2 * c + j) j_1)
    simp only [signed_eq, mul_sum]
    --> ⊢ ∑ x ∈ range (levels (cuts i) c), ∑ u ∈ range 2, unit (2 * lead (q0 + i) + (2 * c + u)) * (unit (16 * x) * ↑(gather (128 * (q0 + i) + (2 * c + u)) x)) = ∑ x ∈ range 2, ∑ i_1 ∈ range (levels (cuts i) ((2 * c + x) / 2)), unit (2 * lead (q0 + i) + (2 * c + x)) * (unit (16 * i_1) * ↑(gathered p z t (q0 + i) (2 * c + x) i_1))
    refine sum_comm.trans (sum_congr rfl fun u hu => ?_)
    --> u : ℕ;  hu : u ∈ range 2
    --> ⊢ ∑ x ∈ range (levels (cuts i) c), … = ∑ i_1 ∈ range (levels (cuts i) ((2 * c + u) / 2)), unit (2 * lead (q0 + i) + (2 * c + u)) * (unit (16 * i_1) * ↑(gathered p z t (q0 + i) (2 * c + u) i_1))
    rw [mem_range] at hc hu
    --> hc : c < min (cuts i) (span (q0 + i));  hu : u < 2
    exact sum_congr (by congr; clear * - hu; omega) fun j hj => by
      --> j : ℕ;  hj : j ∈ range (levels (cuts i) ((2 * c + u) / 2))
      --> ⊢ … * (unit (16 * j) * ↑(gather (128 * (q0 + i) + (2 * c + u)) j)) = … * (unit (16 * j) * ↑(gathered p z t (q0 + i) (2 * c + u) j))
      rw [gather_eq hi (by rw [mem_range, levels] at hj; clear * - hc hu hj; /-> hj : j < (cuts i + 2 - (2 * c + u) / 2) / 8 + 1  ⊢ 2 * c + u < 2 * min (cuts i) (span (q0 + i)) ∧ j ≤ (cuts i + 2 - (2 * c + u) / 2) / 8 -/ omega)]
  clear_value residual
  have sum_lower (f : ℕ → ℝ) : ∑ q ∈ lower p g, f q = (∑ i ∈ range n, scale ^ 2 * f (q0 + i)) / scale ^ 2 := by
    rw [lower, sum_filter, ← sum_cnt F hg, ← sum_filter, ← mul_sum, mul_div_cancel_left₀ _ (pow_pos s0 2).ne']
    --> ⊢ ∑ a ∈ range (cnt g) with off g + a ≤ p, f (off g + a) = ∑ i ∈ range n, f (q0 + i)
    refine sum_congr (Finset.ext fun i => ?_) fun _ _ => rfl
    --> i : ℕ  ⊢ i ∈ {a ∈ range (cnt g) | off g + a ≤ p} ↔ i ∈ range n
    simp only [n, q0, mem_filter, mem_range]
    --> ⊢ i < cnt g ∧ off g + i ≤ p ↔ i < min (cnt g) (p + 1 - off g)
    clear * -; omega
  have square_eq (i : ℕ) : square i = (|residual i| + error (q0 + i) (cuts i)) ^ 2 := (sq _).symm
  clear_value square scale n q0
  have square_le {i : ℕ} (hi : i ∈ range n) : |(scale * R (q0 + i)) ^ 2 - residual i ^ 2| ≤ square i - residual i ^ 2 := by
    have := (abs_nonneg _).trans (near hi)
    --> this : 0 ≤ error (q0 + i) (cuts i)
    grw [sq_sub_sq, ← sub_add_add_cancel _ _ (residual i), abs_mul, abs_add_le, abs_add_le, near hi, near hi, square_eq, ← sq_abs (residual i)]
    --> ⊢ (error (q0 + i) (cuts i) + (|residual i| + |residual i|)) * error (q0 + i) (cuts i) ≤ (|residual i| + error (q0 + i) (cuts i)) ^ 2 - |residual i| ^ 2
    linarith only
  have complete_le (j : ℕ) : ∑ i ∈ range n, square i * emphasis j k p (q0 + i) ≤ complete j := by
    obtain ⟨w, e1, e2, hw⟩ : ∃ w : ℕ → ℝ, weighted j = ∑ i ∈ range active, square i * (wup (min j 4) (q0 + i) * w (q0 + i)) ∧
        (∀ q, emphasis j k p q = cp (min j 4) q * w q) ∧ ∀ q, 0 < w q ∧ w q ≤ 1 := by
      by_cases h : j < 5 <;> simp only [weighted, emphasis, h, if_true, if_false]
      --> h1 : |h✝| < 0.5;  ex : x = ↑code + h✝;  h : j < 5
      --> ⊢ ∃ w, ∑ i ∈ range active, square i * wup j (q0 + i) = … ∧ (∀ (q : ℕ), cp j q = cp (min j 4) q * w q) ∧ ∀ (q : ℕ), 0 < w q ∧ w q ≤ 1
      · exact ⟨1, by simp [Nat.le_of_lt_succ h]⟩
      --> h1 : |h✝| < 0.5;  ex : x = ↑code + h✝;  h : ¬j < 5
      --> ⊢ ∃ w, ∑ i ∈ range active, square i * (wup 4 (q0 + i) * if j = 5 then Numerics.fade k p (q0 + i) else Numerics.fade k (q0 + i) p) = … ∧ (∀ (q : ℕ), (cp 4 q * if j = 5 then Numerics.fade k p q else Numerics.fade k q p) = cp (min j 4) q * w q) ∧ ∀ (q : ℕ), 0 < w q ∧ w q ≤ 1
      rw [min_eq_right (Nat.le_of_succ_le (not_lt.1 h))]
      --> ⊢ ∃ w, … = ∑ i ∈ range active, square i * (wup 4 (q0 + i) * w (q0 + i)) ∧ (∀ (q : ℕ), … = cp 4 q * w q) ∧ ∀ (q : ℕ), 0 < w q ∧ w q ≤ 1
      exact ⟨fun q => if j = 5 then Numerics.fade k p q else Numerics.fade k q p, rfl, fun _ => rfl,
        fun _ => by split_ifs <;> exact ⟨fade_pos .., min_le_left _ _⟩⟩
    simp only [complete, skipped_add, e1, e2]
    --> ⊢ ∑ x ∈ range n, square x * (cp (min j 4) (q0 + x) * w (q0 + x)) ≤ ∑ i ∈ range active, square i * (wup (min j 4) (q0 + i) * w (q0 + i)) + (skipped (min j 4) q0 + ∑ i ∈ range n, error (q0 + i) 0 ^ 2 * wup (min j 4) (q0 + i) - (skipped (min j 4) q0 + ∑ i ∈ range active, error (q0 + i) 0 ^ 2 * wup (min j 4) (q0 + i)))
    have rest := sum_le_sum fun i (_ : i ∈ range n \ range active) =>
      mul_le_of_le_one_right (mul_nonneg (sq_nonneg (error (q0 + i) 0)) (above_pos (cp (min j 4) (q0 + i))).le) (hw (q0 + i)).2
    --> rest : ∑ i ∈ range n \ range active, error (q0 + i) 0 ^ 2 * Numerics.above (cp (min j 4) (q0 + i)) * w (q0 + i) ≤ ∑ i ∈ range n \ range active, error (q0 + i) 0 ^ 2 * Numerics.above (cp (min j 4) (q0 + i))
    simp only [sum_sdiff_eq_sub fewer, mul_assoc, ← Numerics.wup.eq_1] at rest
    --> rest : ∑ x ∈ range n, error (q0 + x) 0 ^ 2 * (wup (min j 4) (q0 + x) * w (q0 + x)) - ∑ x ∈ range active, error (q0 + x) 0 ^ 2 * (wup (min j 4) (q0 + x) * w (q0 + x)) ≤ ∑ x ∈ range n, error (q0 + x) 0 ^ 2 * wup (min j 4) (q0 + x) - ∑ x ∈ range active, error (q0 + x) 0 ^ 2 * wup (min j 4) (q0 + x)
    have := short (fun i => (square i - error (q0 + i) 0 ^ 2) * (wup (min j 4) (q0 + i) * w (q0 + i))) fun i h => by
      --> h1 : |h✝| < 0.5;  ex : x = ↑code + h✝;  i : ℕ;  h : cuts i = 0 ∧ k ≠ 31 ∧ nonzero i = 0
      --> ⊢ (square i - error (q0 + i) 0 ^ 2) * (wup (min j 4) (q0 + i) * w (q0 + i)) = 0
      rw [square_eq, h.1, empty h, abs_zero, zero_add, sub_self, zero_mul]
    --> this : ∑ i ∈ range active, (square i - error (q0 + i) 0 ^ 2) * (wup (min j 4) (q0 + i) * w (q0 + i)) = ∑ i ∈ range n, (square i - error (q0 + i) 0 ^ 2) * (wup (min j 4) (q0 + i) * w (q0 + i))
    simp only [sub_mul, sum_sub_distrib] at this
    --> this : ∑ x ∈ range active, square x * (wup (min j 4) (q0 + x) * w (q0 + x)) - ∑ x ∈ range active, error (q0 + x) 0 ^ 2 * (wup (min j 4) (q0 + x) * w (q0 + x)) = ∑ x ∈ range n, square x * (wup (min j 4) (q0 + x) * w (q0 + x)) - ∑ x ∈ range n, error (q0 + x) 0 ^ 2 * (wup (min j 4) (q0 + x) * w (q0 + x))
    refine le_trans (b := ∑ i ∈ range n, square i * (wup (min j 4) (q0 + i) * w (q0 + i))) (sum_le_sum fun i hi => ?_) (by linarith only [this, rest])
    --> i : ℕ;  hi : i ∈ range n
    --> ⊢ square i * (cp (min j 4) (q0 + i) * w (q0 + i)) ≤ square i * (wup (min j 4) (q0 + i) * w (q0 + i))
    have := (hw (q0 + i)).1
    --> this : 0 < w (q0 + i)
    grw [square_eq, wup, ← le_above]
  have total_eq : total = complete 4 := rfl
  clear_value total complete
  refine ⟨fun j hj => ?_, fun hk => ?_⟩
  --> j : ℕ;  hj : k = 31 ∧ j < 4 ∨ k ≠ 31 ∧ j ≠ 0 ∧ j < 7
  --> ⊢ ∑ q ∈ lower p g, R q ^ 2 * share p q * emphasis j k p q ≤ unpack k p j code
  · replace hj : j < 8 ∧ ¬(k = 31 ∧ 3 < j) ∧ j < 7 ∧ (k = 31 ∨ j ≠ 0) := by clear * - hj; omega
    grw [← h3 j hj.1, sum_lower]
    --> ⊢ (∑ i ∈ range n, scale ^ 2 * (R (q0 + i) ^ 2 * share p (q0 + i) * emphasis j k p (q0 + i))) / scale ^ 2 ≤ bound j
    simp only [bound, if_neg hj.2.1, if_pos hj.2.2, ite_eq_right_iff.2 fun h : j = 4 => total_eq.trans (congrArg _ h.symm)]
    --> ⊢ … ≤ complete j / scale ^ 2
    grw [← complete_le]
    --> ⊢ … ≤ (∑ i ∈ range n, square i * emphasis j k p (q0 + i)) / scale ^ 2
    gcongr (∑ i ∈ _, ?_) / _ with i hi
    --> i : ℕ;  hi : i ∈ range n
    --> ⊢ scale ^ 2 * (R (q0 + i) ^ 2 * share p (q0 + i) * emphasis j k p (q0 + i)) ≤ square i * emphasis j k p (q0 + i)
    have := emphasis_pos (cp_pos F (mem hi).1) j k p
    --> this : 0 < emphasis j k p (q0 + i)
    grw [share_le, ← (sub_le_sub_iff_right _).1 (abs_le.1 (square_le hi)).2]
    --> ⊢ scale ^ 2 * (R (q0 + i) ^ 2 * 1 * emphasis j k p (q0 + i)) ≤ (scale * R (q0 + i)) ^ 2 * emphasis j k p (q0 + i)
    linarith only
  --> hk : k ≠ 31
  --> ⊢ |∑ q ∈ lower p g, R q * (target k p q + R q) * share p q * cp 4 q - (x - ↑code) / (1e33 * cp 4 p)| ≤ unpack k p 0 code ∧ -∑ q ∈ lower p g, R q * target k p q * share p q * cp 0 q ≤ unpack k p 7 code
  have halved_eq (i : ℕ) (x : ℝ) : halved i x = x * (share p (q0 + i) * cp 4 (q0 + i)) := by
    simp only [halved, share]
    --> ⊢ (if q0 + i = p then x * cp 4 p / 2 else x * cp 4 (q0 + i)) = x * ((if q0 + i = p then 2⁻¹ else 1) * cp 4 (q0 + i))
    split_ifs with h
    --> h1 : |h✝| < 0.5;  ex : x✝ = ↑code + h✝;  h : q0 + i = p  ⊢ x * cp 4 p / 2 = x * (2⁻¹ * cp 4 (q0 + i))
    exacts [by rw [h]; ring, by ring]
  clear_value halved
  have second {i : ℕ} (hi : i ∈ range n) : |scale ^ 2 * (R (q0 + i) * R (q0 + i) * share p (q0 + i) * cp 4 (q0 + i)) -
      halved i (residual i * residual i)| ≤ square i * emphasis 4 k p (q0 + i) - halved i (residual i * residual i) := by
    have c0 := cp_pos F (mem hi).1 4
    --> c0 : 0 < cp 4 (q0 + i)
    have := mul_pos (share_pos p (q0 + i)) c0
    --> this : 0 < share p (q0 + i) * cp 4 (q0 + i)
    have h1 := mul_le_mul_of_nonneg_right (square_le hi) this.le
    --> h1 : |(scale * R (q0 + i)) ^ 2 - residual i ^ 2| * (share p (q0 + i) * cp 4 (q0 + i)) ≤ (square i - residual i ^ 2) * (share p (q0 + i) * cp 4 (q0 + i))
    have h2 := mul_le_mul_of_nonneg_right (share_le p (q0 + i)) (mul_nonneg ((sq_nonneg _).trans (square_eq i).ge) c0.le)
    --> h2 : share p (q0 + i) * (square i * cp 4 (q0 + i)) ≤ 1 * (square i * cp 4 (q0 + i))
    nth_rw 1 [← abs_of_pos this, ← abs_mul, abs_le] at h1
    --> h1 : -((square i - residual i ^ 2) * (share p (q0 + i) * cp 4 (q0 + i))) ≤ ((scale * R (q0 + i)) ^ 2 - residual i ^ 2) * (share p (q0 + i) * cp 4 (q0 + i)) ∧ ((scale * R (q0 + i)) ^ 2 - residual i ^ 2) * (share p (q0 + i) * cp 4 (q0 + i)) ≤ …
    rw [halved_eq, emphasis, if_pos (by decide), abs_le]
    --> ⊢ -(square i * cp 4 (q0 + i) - residual i * residual i * (share p (q0 + i) * cp 4 (q0 + i))) ≤ … - residual i * residual i * (share p (q0 + i) * cp 4 (q0 + i)) ∧ scale ^ 2 * (R (q0 + i) * R (q0 + i) * share p (q0 + i) * cp 4 (q0 + i)) - residual i * residual i * (share p (q0 + i) * cp 4 (q0 + i)) ≤ square i * cp 4 (q0 + i) - residual i * residual i * (share p (q0 + i) * cp 4 (q0 + i))
    constructor <;> linarith only [h1, h2]
  have first {i : ℕ} (hi : i ∈ range n) :
      |scale ^ 2 * (R (q0 + i) * target k p (q0 + i) * share p (q0 + i) * cp 4 (q0 + i)) - centre i| ≤ radius i := by
    simp only [centre, radius]
    --> ⊢ |… - residual i * partner i| ≤ error (q0 + i) (cuts i) * |partner i|
    grw [← near hi, ← abs_mul]
    --> ⊢ … ≤ |(scale * R (q0 + i) - residual i) * partner i|
    refine (congrArg abs ?_).le
    --> ⊢ scale ^ 2 * (R (q0 + i) * target k p (q0 + i) * share p (q0 + i) * cp 4 (q0 + i)) - residual i * partner i = (scale * R (q0 + i) - residual i) * partner i
    simp only [partner, wanted_eq hi, halved_eq]
    --> ⊢ (… - residual i * if nonzero i = 0 then 0 else target k p (q0 + i) * scale * (share p (q0 + i) * cp 4 (q0 + i))) = (scale * R (q0 + i) - residual i) * if nonzero i = 0 then 0 else target k p (q0 + i) * scale * (share p (q0 + i) * cp 4 (q0 + i))
    by_cases h : nonzero i = 0
    --> h1 : |h✝| < 0.5;  ex : x = ↑code + h✝;  h : nonzero i = 0
    · simp [target, hk, h, xx_absent F hp (mem hi).1 h]
    --> h1 : |h✝| < 0.5;  ex : x = ↑code + h✝;  h : ¬nonzero i = 0
    rw [if_neg h]
    --> ⊢ … - residual i * (target k p (q0 + i) * scale * (share p (q0 + i) * cp 4 (q0 + i))) = (scale * R (q0 + i) - residual i) * (target k p (q0 + i) * scale * (share p (q0 + i) * cp 4 (q0 + i)))
    ring
  have e0 {i : ℕ} (h : nonzero i = 0) : partner i = 0 := if_pos h
  have e1 := shorter centre fun i h => mul_eq_zero_of_right _ (e0 h.2)
  --> e1 : ∑ i ∈ range filled, centre i = ∑ i ∈ range n, centre i
  have e2 := shorter radius fun i h => by simp only [radius, e0 h.2, abs_zero, mul_zero]
  --> e2 : ∑ i ∈ range filled, radius i = ∑ i ∈ range n, radius i
  have e3 := shorter (fun i => (radius i - centre i) * cp 1 (q0 + i)) fun i h => by
    --> h1 : |h✝| < 0.5;  ex : x = ↑code + h✝;  i : ℕ;  h : k ≠ 31 ∧ nonzero i = 0
    --> ⊢ (radius i - centre i) * cp 1 (q0 + i) = 0
    simp only [centre, radius, e0 h.2, abs_zero, mul_zero, sub_self, zero_mul]
  --> e3 : ∑ i ∈ range filled, (radius i - centre i) * cp 1 (q0 + i) = ∑ i ∈ range n, (radius i - centre i) * cp 1 (q0 + i)
  have e4 : computed = _ := short _ fun i h => by rw [empty h, halved_eq, zero_mul, zero_mul]
  --> e4 : computed = ∑ i ∈ range n, halved i (residual i * residual i)
  clear_value computed centre radius
  constructor
  --> ⊢ |∑ q ∈ lower p g, R q * (target k p q + R q) * share p q * cp 4 q - (x - ↑code) / (1e33 * cp 4 p)| ≤ unpack k p 0 code
  · grw [← h3 0 (by norm_num), sum_lower, ex, add_sub_cancel_left,
      show h / (1e33 * cp 4 p) = (∑ i ∈ range n, centre i + computed) / scale ^ 2 by simp only [h, e1]; field_simp [(cp_pos F hp 4).ne']; /-> ⊢ … * 1000000000000000000000000000000000 = (∑ i ∈ range n, centre i + computed) * 1e33 -/ ring]
    --> ⊢ |(∑ i ∈ range n, scale ^ 2 * (R (q0 + i) * (target k p (q0 + i) + R (q0 + i)) * share p (q0 + i) * cp 4 (q0 + i))) / scale ^ 2 - (∑ i ∈ range n, centre i + computed) / scale ^ 2| ≤ bound 0
    simp only [mul_add, add_mul, sum_add_distrib, e4]
    --> ⊢ |(∑ x ∈ range n, scale ^ 2 * (R (q0 + x) * target k p (q0 + x) * share p (q0 + x) * cp 4 (q0 + x)) + ∑ x ∈ range n, scale ^ 2 * (R (q0 + x) * R (q0 + x) * share p (q0 + x) * cp 4 (q0 + x))) / scale ^ 2 - (∑ i ∈ range n, centre i + ∑ i ∈ range n, halved i (residual i * residual i)) / scale ^ 2| ≤ bound 0
    grw [← sub_div, add_sub_add_comm, ← sum_sub_distrib, ← sum_sub_distrib, abs_div, abs_add_le, abs_sum_le_sum_abs, abs_sum_le_sum_abs,
      sum_le_sum @first, sum_le_sum @second, sum_sub_distrib, complete_le, abs_sq]
    --> ⊢ (∑ i ∈ range n, radius i + (complete 4 - ∑ x ∈ range n, halved x (residual x * residual x))) / scale ^ 2 ≤ bound 0
    simp only [bound, hk, ne_eq, not_true, or_self, and_false, false_and, if_false, if_true, e2, e4, total_eq, le_refl]
  --> ⊢ -∑ q ∈ lower p g, R q * target k p q * share p q * cp 0 q ≤ unpack k p 7 code
  · grw [← h3 7 (by norm_num), sum_lower, ← neg_div, ← sum_neg_distrib]
    --> ⊢ (∑ x ∈ range n, -(scale ^ 2 * (R (q0 + x) * target k p (q0 + x) * share p (q0 + x) * cp 0 (q0 + x)))) / scale ^ 2 ≤ bound 7
    simp only [bound, hk, lt_irrefl, false_and, Nat.reduceEqDiff, if_false, e3]
    --> ⊢ … ≤ (∑ i ∈ range n, (radius i - centre i) * cp 1 (q0 + i)) / scale ^ 2
    gcongr ?_ / _
    --> ⊢ ∑ x ∈ range n, … ≤ ∑ i ∈ range n, …
    refine sum_le_sum fun i hi => ?_
    --> i : ℕ;  hi : i ∈ range n
    --> ⊢ -(scale ^ 2 * (R (q0 + i) * target k p (q0 + i) * share p (q0 + i) * cp 0 (q0 + i))) ≤ …
    have := cp_pos F (mem hi).1 1
    --> this : 0 < cp 1 (q0 + i)
    rw [show cp 0 (q0 + i) = cp 4 (q0 + i) * cp 1 (q0 + i) by norm_num only [cp]; /-> ⊢ (Numerics.gg (q0 + i) ^ 2) ^ 0 / (Numerics.gg (q0 + i) ^ 2) ^ 5 = (Numerics.gg (q0 + i) ^ 2) ^ 0 / (Numerics.gg (q0 + i) ^ 2) ^ 1 * ((Numerics.gg (q0 + i) ^ 2) ^ 0 / (Numerics.gg (q0 + i) ^ 2) ^ 4) -/ ring]
    --> ⊢ -(scale ^ 2 * (… * (cp 4 (q0 + i) * cp 1 (q0 + i)))) ≤ …
    linear_combination cp 1 (q0 + i) * (abs_le.1 (first hi)).1

end
end Kg

end

section -- K.Red


/-! The reduced matrices. The numerics skip terms that vanish or repeat by symmetry, and here their sums are completed. -/

namespace Kg
noncomputable section
open Finset
open Numerics (dim skew t3 w1 w3 six cnt sec off nv gg cp cc bad deg nl xx coef kind tag target rowbound lowersum both left right kblock ksector)

variable {d a b g i j k l m p q t v e : ℕ}

def sgn (q : ℕ) : ℝ := (-1) ^ (sec q + sec q / 2)

def xs (l p q : ℕ) : ℝ := if bad l (sec p) (sec q) = 0 then xx l (max p q) (min p q) else 0

def mm (l p q : ℕ) : ℝ := sgn q * xs l p q / (gg p * gg q)

def kc (k l m a b g : ℕ) : ℝ :=
  if bad l a b = 0 ∧ bad m b g = 0 ∧ bad k a g = 0 then w3 k l m * six k l m (a / 2) (b / 2) (g / 2) else 0

/-- The reduced vector belongs to sector `g`. -/
def Supp (g : ℕ) (f : ℕ → ℕ → ℝ) : Prop := ∀ l p, ¬bad l (sec p) g = 0 → f l p = 0

/-- Column `q` of the reduced isometry. -/
def uu (q l p : ℕ) : ℝ := cc p * mm l p q / gg q ^ 4

section
variable (d)

/-- The reduced corner matrix of sector `g`. -/
def kr (g k p m r : ℕ) : ℝ := ∑ l ∈ range d, kc k l m (sec p) (sec r) g * mm l p r

def rho (q k p : ℕ) : ℝ := rdot d (kr d (sec q) k p) (uu q) - uu q k p * cc q

def nn (p q : ℕ) : ℝ := rdot d (uu p) (uu q) / dim (sec p / 2) - if p = q then 1 else 0

def yv (g k p m r : ℕ) : ℝ := (-1) ^ Numerics.flip r * ∑ l ∈ range d, kc k l m (sec p) (sec r) g * xs l p r

def res (k p q : ℕ) : ℝ := rdot d (xs · q ·) (yv d (sec q) k p) - xs k p q * cc p * cc q

def rterm (v k p q : ℕ) : ℝ :=
  if v = 0 then res d k p q ^ 2 else if v = 4 then res d k p q ^ 2 * Numerics.fade k p q
  else if v = 5 then res d k p q ^ 2 * Numerics.fade k q p else if v = 6 then -(res d k p q * (xs k p q * cc p * cc q))
  else (-1) ^ v * (res d k p q * (xs k p q * cc p * cc q + res d k p q))

end

theorem xs_comm (l p q : ℕ) : xs l p q = xs l q p := by simp only [xs, bad_comm l (sec p), max_comm, min_comm]

theorem xs_bad (h : ¬bad l (sec p) (sec q) = 0) : xs l p q = 0 := if_neg h

theorem mm_bad (h : ¬bad l (sec p) (sec q) = 0) : mm l p q = 0 := by simp [mm, xs_bad h]

theorem mm_skew (l p q : ℕ) (h : ¬skew l (sec p / 2) (sec q / 2) = 0) : mm l p q = 0 := mm_bad (mt skew_of_bad h)

theorem sgn_sq (q : ℕ) : sgn q ^ 2 = 1 := sign_sq _

theorem cc_sq (q : ℕ) : cc q ^ 2 = gg q ^ 4 := by rw [cc, mul_pow, sign_sq]; /-> ⊢ 1 * (gg q ^ 2) ^ 2 = gg q ^ 4 -/ ring

theorem mm_mul (l m p q : ℕ) : mm l p q * mm m p q = cp 4 p * (xs l p q * xs m p q * cp 4 q) := by
  norm_num [mm, cp]
  --> ⊢ sgn q * xs l p q / (gg p * gg q) * (sgn q * xs m p q / (gg p * gg q)) = (gg p ^ 2)⁻¹ * (xs l p q * xs m p q * (gg q ^ 2)⁻¹)
  linear_combination xs l p q * xs m p q / (gg p * gg q) ^ 2 * sgn_sq q

theorem mm_symm (l p q : ℕ) : mm l q p = (-1) ^ (l + sec p / 2 + sec q / 2) * mm l p q := by
  by_cases h : bad l (sec p) (sec q) = 0
  swap; /-> h : ¬bad l (sec p) (sec q) = 0 -/ · simp [mm, xs_comm l q, xs_bad h]
  --> h : bad l (sec p) (sec q) = 0
  replace h := even_of_bad h
  --> h : (l + sec p + sec q) % 2 = 0
  rw [mm, mm, xs_comm, sgn, sgn, neg_one_pow_congr (n := l + sec p / 2 + sec q / 2 + (sec q + sec q / 2)) (by grind)]
  --> ⊢ (-1) ^ (l + sec p / 2 + sec q / 2 + (sec q + sec q / 2)) * xs l p q / (gg q * gg p) = (-1) ^ (l + sec p / 2 + sec q / 2) * ((-1) ^ (sec q + sec q / 2) * xs l p q / (gg p * gg q))
  ring

theorem w3_symm (hd : d = 240) {c : ℕ} (ha : a < d) (hb : b < d) (hc : c < d) : w3 a b c = w3 a c b := by
  by_cases h : skew a b c + (a + b + c) % 2 = 0
  --> h : skew a b c + (a + b + c) % 2 = 0
  · have hs : skew a b c = 0 := by omega
    have := (Wm_sym hd).s23 ⟨⟨a, ha⟩, 0⟩ ⟨⟨b, hb⟩, a + b - c, by grind [skew_iff]⟩ ⟨⟨c, hc⟩, .last _⟩
    --> this : Wm d ⟨⟨a, ha⟩, 0⟩ ⟨⟨b, hb⟩, ⟨a + b - c, ⋯⟩⟩ ⟨⟨c, hc⟩, Fin.last (2 * ↑⟨c, hc⟩)⟩ = Wm d ⟨⟨a, ha⟩, 0⟩ ⟨⟨c, hc⟩, Fin.last (2 * ↑⟨c, hc⟩)⟩ ⟨⟨b, hb⟩, ⟨a + b - c, ⋯⟩⟩
    refine mul_right_cancel₀ (t3_ne_zero hs) (this.trans ?_)
    --> ⊢ Wm d ⟨⟨a, ha⟩, 0⟩ ⟨⟨c, hc⟩, Fin.last (2 * ↑⟨c, hc⟩)⟩ ⟨⟨b, hb⟩, ⟨a + b - c, ⋯⟩⟩ = w3 a c b * t3 a b c 0 (a + b - c) (2 * c)
    rw [t3_swap23, Even.neg_one_pow (by grind), one_mul]
    --> ⊢ … = w3 a c b * t3 a c b 0 (2 * c) (a + b - c)
    rfl
  --> h : ¬skew a b c + (a + b + c) % 2 = 0
  · rw [w3_zero h, w3_zero (by unfold skew at *; /-> h : ¬a - (b + c) + (b - (a + c)) + (c - (a + b)) + (a + b + c) % 2 = 0  ⊢ ¬a - (c + b) + (c - (a + b)) + (b - (a + c)) + (a + c + b) % 2 = 0 -/ omega)]

theorem kc_symm (hd : d = 240) (hk : k ∈ range d) (hl : l ∈ range d) (hm : m ∈ range d) (a b g : ℕ) : kc k m l g b a = kc k l m a b g := by
  rw [mem_range] at hk hl hm
  --> hk : k < d;  hl : l < d;  hm : m < d
  refine if_ctx_congr (by simp only [bad_comm _ g, bad_comm l b, and_left_comm]) (fun h => ?_) fun _ => rfl
  --> h : bad l a b = 0 ∧ bad m b g = 0 ∧ bad k a g = 0
  --> ⊢ w3 k m l * six k m l (g / 2) (b / 2) (a / 2) = w3 k l m * six k l m (a / 2) (b / 2) (g / 2)
  rw [w3_symm hd hk hl hm, six_symm (skew_of_bad h.2.2)]

theorem coef_eq (hd : d = 240) (ha : a ∈ range 32) (hb : b ∈ range 32) (hg : g ∈ range 32) (hl : bad l a b = 0) (hm : bad m b g = 0)
    (hk : bad k a g = 0) : coef k l m a b g = kc k l m a b g := by
  have e {l m a g : ℕ} (ha : a ∈ range 32) (hg : g ∈ range 32) (h : bad l a b = 0 ∧ bad m b g = 0 ∧ bad k a g = 0) :
      Numerics.cached (kind k (a / 2) (g / 2) + (m + 32 * (b / 2))) l = kc k l m a b g := by
    have e (z p q r : ℕ) (hz : z = 512 * k + 16384 * q + 262144 * p + (m + 32 * r)) (_ : k < 31) (_ : m < 31) (_ : q < 16) (_ : r < 16) :
        z / 512 % 32 = k ∧ z % 32 = m ∧ z / 262144 = p ∧ z / 32 % 16 = r ∧ z / 16384 % 16 = q := by omega
    rw [Numerics.cached, ite_eq_right_iff.2 fun h => by rw [Numerics.slotvalue, h.2.1, h.2.2], kc, if_pos h]
    --> ⊢ Numerics.keyed (kind k (a / 2) (g / 2) + (m + 32 * (b / 2))) l = w3 k l m * six k l m (a / 2) (b / 2) (g / 2)
    simp only [Numerics.keyed, kind, e _ _ _ _ rfl (lt_of_bad ha hg h.2.2) (lt_of_bad hb hg h.2.1)
      (Nat.div_lt_of_lt_mul (n := 2) (mem_range.1 hg)) (Nat.div_lt_of_lt_mul (n := 2) (mem_range.1 hb))]
    --> ⊢ Numerics.wsix k l m (a / 2) (b / 2) (g / 2) = w3 k l m * six k l m (a / 2) (b / 2) (g / 2)
    exact ite_eq_left_iff.2 fun _ => by rw [w3_zero (by omega), zero_mul]
  have lt {l : ℕ} (h : l < 31) : l ∈ range d := mem_range.2 (by omega)
  rw [coef, e ha hg ⟨hl, hm, hk⟩, e hg ha ⟨(bad_comm ..).1 hm, (bad_comm ..).1 hl, (bad_comm ..).1 hk⟩,
    kc_symm hd (lt (lt_of_bad ha hg hk)) (lt (lt_of_bad ha hb hl)) (lt (lt_of_bad hb hg hm)), ite_self]

theorem uu_supp (q : ℕ) : Supp (sec q) (uu q) := fun l p h => by simp [uu, mm_bad h]

theorem kr_supp (g k p : ℕ) : Supp g (kr d g k p) := fun m r h => by simp [kr, kc, h]

theorem kr_supp' (g m r : ℕ) : Supp g (kr d g · · m r) := fun k p h => by simp [kr, kc, h]

theorem rho_supp (q : ℕ) : Supp (sec q) (rho d q) := fun k p h => by simp [rho, rdot, kr_supp' _ _ _ _ _ h, uu_supp _ _ _ h]

theorem res_bad (h : ¬bad k (sec p) (sec q) = 0) : res d k p q = 0 := by simp [res, rdot, yv, kc, h, xs_bad h]

theorem res_comm (hd : d = 240) (hk : k ∈ range d) (p q : ℕ) : res d k q p = res d k p q := by
  simp only [res, rdot, yv, mul_sum]
  --> ⊢ ∑ x ∈ range nv, ∑ x_1 ∈ range d, ∑ i ∈ range d, xs x_1 p x * ((-1) ^ Numerics.flip x * (kc k i x_1 (sec q) (sec x) (sec p) * xs i q x)) - xs k q p * cc q * cc p = ∑ x ∈ range nv, ∑ x_1 ∈ range d, ∑ i ∈ range d, xs x_1 q x * ((-1) ^ Numerics.flip x * (kc k i x_1 (sec p) (sec x) (sec q) * xs i p x)) - xs k p q * cc p * cc q
  refine congrArg₂ _ (sum_congr rfl fun r _ => sum_comm.trans <| sum_congr rfl fun m hm => sum_congr rfl fun l hl => ?_) ?_
  --> r : ℕ;  x✝ : r ∈ range nv;  m : ℕ;  hm : m ∈ range d;  l : ℕ;  hl : l ∈ range d
  --> ⊢ xs l p r * ((-1) ^ Numerics.flip r * (kc k m l (sec q) (sec r) (sec p) * xs m q r)) = xs m q r * ((-1) ^ Numerics.flip r * (kc k l m (sec p) (sec r) (sec q) * xs l p r))
  · rw [kc_symm hd hk hl hm]; /-> ⊢ xs l p r * ((-1) ^ Numerics.flip r * (kc k l m (sec p) (sec r) (sec q) * xs m q r)) = … -/ ring
  --> ⊢ xs k q p * cc q * cc p = xs k p q * cc p * cc q
  · rw [xs_comm]; /-> ⊢ xs k p q * cc q * cc p = xs k p q * cc p * cc q -/ ring

theorem sum_half (s : Finset ℕ) (f : ℕ → ℕ → ℝ) : ∑ p ∈ s, ∑ q ∈ s, f p q = ∑ p ∈ s, ∑ q ∈ s with q ≤ p, (f p q + f q p) * share p q := by
  simp only [add_mul, sum_add_distrib, sum_filter]
  --> ⊢ ∑ p ∈ s, ∑ q ∈ s, f p q = (∑ x ∈ s, ∑ a ∈ s, if a ≤ x then f x a * share x a else 0) + ∑ x ∈ s, ∑ a ∈ s, if a ≤ x then f a x * share x a else 0
  nth_rw 3 [sum_comm]
  --> ⊢ ∑ p ∈ s, ∑ q ∈ s, f p q = … + ∑ y ∈ s, ∑ x ∈ s, if y ≤ x then f y x * share x y else 0
  simp only [← sum_add_distrib, share]
  --> ⊢ ∑ p ∈ s, ∑ q ∈ s, f p q = ∑ x ∈ s, ∑ x_1 ∈ s, ((if x_1 ≤ x then f x x_1 * if x_1 = x then 2⁻¹ else 1 else 0) + if x ≤ x_1 then f x x_1 * if x = x_1 then 2⁻¹ else 1 else 0)
  congr! 2
  --> x✝¹ : ℕ;  a✝¹ : x✝¹ ∈ s;  x✝ : ℕ;  a✝ : x✝ ∈ s
  --> ⊢ f x✝¹ x✝ = (if x✝ ≤ x✝¹ then f x✝¹ x✝ * if x✝ = x✝¹ then 2⁻¹ else 1 else 0) + if x✝¹ ≤ x✝ then f x✝¹ x✝ * if x✝¹ = x✝ then 2⁻¹ else 1 else 0
  grind

/-- The arguments for which `rowbound` is a bound. -/
def Packed (v e : ℕ) : Prop := v = 0 ∧ e < 5 ∧ e ≠ 0 ∨ v = 6 ∧ e = 0 ∨ e = 4 ∧ (v = 4 ∨ v = 5 ∨ v = 1 ∨ v = 2 ∨ v = 6)

def Triangle (v : ℕ) (f : ℕ → ℕ → ℝ) (e : ℕ) : Prop :=
  ∀ p ∈ range nv, ∀ g ∈ range 32, ∑ q ∈ lower p g, f p q * share p q * cp e q ≤ lowersum v e g p

theorem sum_outer_le (s t u : Finset ℕ) (c x : ℕ → ℕ → ℝ) :
    ∑ r ∈ u, ∑ j ∈ t, (∑ i ∈ s, c i j * x i r) ^ 2 ≤ (∑ i ∈ s, √(∑ j ∈ t, c i j ^ 2) * √(∑ r ∈ u, x i r ^ 2)) ^ 2 := by
  simp only [sq (Finset.sum _ _), sum_mul_sum, sum_comm (s := t) (t := s), sum_comm (s := u) (t := s)]
  --> ⊢ ∑ x_1 ∈ s, ∑ y ∈ s, ∑ x_2 ∈ u, ∑ x_3 ∈ t, c x_1 x_3 * x x_1 x_2 * (c y x_3 * x y x_2) ≤ ∑ i ∈ s, ∑ j ∈ s, … * (√(∑ j_1 ∈ t, c j j_1 ^ 2) * √(∑ r ∈ u, x j r ^ 2))
  gcongr with i _ i' _
  --> i : ℕ;  a✝¹ : i ∈ s;  i' : ℕ;  a✝ : i' ∈ s
  --> ⊢ ∑ x_1 ∈ u, ∑ x_2 ∈ t, c i x_2 * x i x_1 * (c i' x_2 * x i' x_1) ≤ … * (√(∑ j ∈ t, c i' j ^ 2) * √(∑ r ∈ u, x i' r ^ 2))
  have cs (t : Finset ℕ) (f g : ℕ → ℝ) : |∑ j ∈ t, f j * g j| ≤ √(∑ j ∈ t, f j ^ 2) * √(∑ j ∈ t, g j ^ 2) :=
    (Real.abs_le_sqrt (sum_mul_sq_le_sq_mul_sq _ _ _)).trans_eq (Real.sqrt_mul (by positivity) _)
  grw [mul_mul_mul_comm, ← cs, ← cs, ← abs_mul, ← le_abs_self, sum_mul_sum, sum_comm]
  --> ⊢ ∑ y ∈ t, ∑ x_1 ∈ u, c i y * x i x_1 * (c i' y * x i' x_1) ≤ ∑ i_1 ∈ t, ∑ j ∈ u, c i i_1 * c i' i_1 * (x i j * x i' j)
  simp only [mul_mul_mul_comm _ (x _ _), le_refl]

variable (F : Facts)
include F

theorem xx_eq (hp : p ∈ range nv) (hq : q ∈ range nv) (l : ℕ) : xx l p q = xs l p q := by
  rw [xs]
  --> ⊢ xx l p q = if bad l (sec p) (sec q) = 0 then xx l (max p q) (min p q) else 0
  split_ifs with h
  --> h : bad l (sec p) (sec q) = 0  ⊢ xx l p q = xx l (max p q) (min p q)
  · rcases le_total p q with h | h <;> simp [h, xx_comm F hp hq]
  --> h : ¬bad l (sec p) (sec q) = 0  ⊢ xx l p q = 0
  · rw [xx_comm F hp hq, xx_bad F hq hp h]

theorem Triangle.le {f f' : ℕ → ℕ → ℝ} (hi : Triangle (if v = 4 then 5 else v) f' i) (hj : Triangle v f j) (hf : ∀ p q, f' p q = f q p) (hg : g ∈ range 32) :
    (∑ q ∈ sector g, ∑ p ∈ range nv, f p q * cp i p * cp j q) / dim (g / 2) ≤ both v i j g := by
  rw [both, div_le_div_iff_of_pos_right (dim_pos _), sum_comm]
  --> ⊢ ∑ y ∈ range nv, ∑ x ∈ sector g, f y x * cp i y * cp j x ≤ ∑ p ∈ range nv, (cp i p * lowersum v j g p + if sec p = g then cp j p * ∑ b ∈ range 32, lowersum (if v = 4 then 5 else v) i b p else 0)
  generalize (if v = 4 then 5 else v) = u at *
  --> u : ℕ;  hi : Triangle u f' i
  --> ⊢ … ≤ ∑ p ∈ range nv, (cp i p * lowersum v j g p + if sec p = g then cp j p * ∑ b ∈ range 32, lowersum u i b p else 0)
  simp only [sector, sum_filter]
  --> ⊢ (∑ y ∈ range nv, ∑ a ∈ range nv, if sec a = g then f y a * cp i y * cp j a else 0) ≤ …
  refine (sum_half _ _).trans_le (sum_le_sum fun p hp => ?_)
  --> p : ℕ;  hp : p ∈ range nv
  --> ⊢ ∑ q ∈ range nv with q ≤ p, ((if sec q = g then f p q * cp i p * cp j q else 0) + if sec p = g then f q p * cp i q * cp j p else 0) * share p q ≤ cp i p * lowersum v j g p + …
  have := cp_pos F hp i
  --> this : 0 < cp i p
  have := cp_pos F hp j
  --> this : 0 < cp j p
  replace hi := sum_le_sum (hi p hp)
  --> hi : ∑ i_1 ∈ range 32, ∑ q ∈ lower p i_1, f' p q * share p q * cp i q ≤ ∑ i_1 ∈ range 32, lowersum u i i_1 p
  simp only [lower, sum_filter, sum_sector F] at hi
  --> hi : (∑ a ∈ range nv, if a ≤ p then f' p a * share p a * cp i a else 0) ≤ ∑ i_1 ∈ range 32, lowersum u i i_1 p
  grw [← hj p hp g hg]
  --> ⊢ … ≤ cp i p * ∑ q ∈ lower p g, f p q * share p q * cp j q + …
  split_ifs
  --> h✝ : sec p = g
  --> ⊢ ∑ x ∈ range nv with x ≤ p, ((if sec x = g then f p x * cp i p * cp j x else 0) + f x p * cp i x * cp j p) * share p x ≤ … + …
  on_goal 1 => grw [← hi]
  --> ⊢ … ≤ … + cp j p * ∑ a ∈ range nv, if a ≤ p then f' p a * share p a * cp i a else 0
  all_goals
    simp only [lower, sector, sum_filter, mul_sum, ← sum_add_distrib, add_zero, hf p]
    exact sum_le_sum fun q _ => le_of_eq (by split_ifs <;> ring)

variable (hd : d = 240)
include hd

theorem slots_yv (hp : p ∈ range nv) (hg : g ∈ range 32) (le : g ≤ sec p) (hk : bad k (sec p) g = 0) :
    Slots d (kind k (sec p / 2) (g / 2)) p g (yv d g k p) := by
  refine fun r hr m hm => ⟨(kc k · m (sec p) (sec r) g), by simp only [yv, xx_eq F hp hr], fun l hl => ?_⟩
  --> r : ℕ;  hr : r ∈ range nv;  m : ℕ;  hm : bad m (sec r) g = 0;  l : ℕ;  hl : bad l (sec r) (sec p) = 0
  --> ⊢ |Numerics.fixed (slot (kind k (sec p / 2) (g / 2)) (tag m r) + l / 2) - (fun x => kc k x m (sec p) (sec r) g) l| ≤ Numerics.slack (kind k (sec p / 2) (g / 2))
  have ha := sec_lt F hp
  --> ha : sec p ∈ range 32
  have hb := sec_lt F hr
  --> hb : sec r ∈ range 32
  have := lt_of_bad ha hg hk
  --> this : k < 31
  rw [bad_comm] at hl
  --> hl : bad l (sec p) (sec r) = 0
  rw [slot, if_neg (by rw [kind]; /-> ⊢ ¬(512 * k + 16384 * (g / 2) + 262144 * (sec p / 2)) / 512 % 32 = 31 -/ omega)]
  --> ⊢ |Numerics.fixed (Numerics.slotbase (kind k (sec p / 2) (g / 2) + tag m r % 512) + l / 2) - …| ≤ …
  simp only [tag_parts F hr (Nat.lt_succ_of_lt (lt_of_bad hb hg hm)), ← coef_eq hd ha hb hg hl hm hk]
  --> ⊢ |Numerics.fixed (Numerics.slotbase (kind k (sec p / 2) (g / 2) + (m + 32 * (sec r / 2))) + l / 2) - coef k l m (sec p) (sec r) g| ≤ …
  obtain ⟨t, ht, rfl⟩ := bad_deg.1 hk
  --> t : ℕ;  ht : t < nl (sec p) g;  hk : bad (deg (sec p) g t) (sec p) g = 0;  this : deg (sec p) g t < 31
  --> ⊢ |Numerics.fixed (Numerics.slotbase (kind (deg (sec p) g t) (sec p / 2) (g / 2) + (m + 32 * (sec r / 2))) + l / 2) - coef (deg (sec p) g t) l m (sec p) (sec r) g| ≤ Numerics.slack (kind (deg (sec p) g t) (sec p / 2) (g / 2))
  obtain ⟨i, hi, rfl⟩ := bad_deg.1 hl
  --> i : ℕ;  hi : i < nl (sec p) (sec r);  hl : bad (deg (sec p) (sec r) i) (sec p) (sec r) = 0
  --> ⊢ |Numerics.fixed (… + deg (sec p) (sec r) i / 2) - coef (deg (sec p) g t) (deg (sec p) (sec r) i) m (sec p) (sec r) g| ≤ …
  obtain ⟨j, hj, rfl⟩ := bad_deg.1 hm
  --> j : ℕ;  hj : j < nl (sec r) g;  hm : bad (deg (sec r) g j) (sec r) g = 0
  --> ⊢ |Numerics.fixed (Numerics.slotbase (… + (deg (sec r) g j + 32 * (sec r / 2))) + deg (sec p) (sec r) i / 2) - coef (deg (sec p) g t) (deg (sec p) (sec r) i) (deg (sec r) g j) (sec p) (sec r) g| ≤ …
  rw [mem_range] at ha hb hg
  --> hg : g < 32;  ha : sec p < 32;  hb : sec r < 32
  exact sub_nonpos.1 (((slotFacts F g hg _ ha _ hb).resolve_left le.not_gt).resolve_left
    (mul_pos (cnt_pos F hp) (cnt_pos F hr)).ne' t ht j hj i hi)

theorem yv_le (hp : p ∈ range nv) (hg : g ∈ range 32) (le : g ≤ sec p) (ht : t ∈ range (nl (sec p) g)) :
    rdot d (yv d g (deg (sec p) g t) p) (yv d g (deg (sec p) g t) p) ≤ Numerics.recoupled t p g := by
  have ha := sec_lt F hp
  --> ha : sec p ∈ range 32
  refine (sum_fiberwise_of_maps_to (fun _ => sec_lt F) _).ge.trans (sum_le_sum fun b hb => ?_)
  --> b : ℕ;  hb : b ∈ range 32
  --> ⊢ ∑ i ∈ range nv with sec i = b, ∑ l ∈ range d, yv d g (deg (sec p) g t) p l i * yv d g (deg (sec p) g t) p l i ≤ (∑ i ∈ range (nl (sec p) b), Numerics.coefnorm (sec p) g t b i * Numerics.xnorm p b i) ^ 2
  change ∑ r ∈ sector b, _ ≤ _
  --> ⊢ ∑ r ∈ sector b, ∑ l ∈ range d, yv d g (deg (sec p) g t) p l r * yv d g (deg (sec p) g t) p l r ≤ …
  obtain h | h := (cnt b).eq_zero_or_pos
  --> h : cnt b = 0
  · rw [← sum_cnt F hb, h, sum_range_zero]; /-> ⊢ 0 ≤ (∑ i ∈ range (nl (sec p) b), Numerics.coefnorm (sec p) g t b i * Numerics.xnorm p b i) ^ 2 -/ positivity
  --> h : cnt b > 0
  rw [sum_congr (rfl : range (nl _ _) = _) fun i hi => by
    --> i : ℕ;  hi : i ∈ range (nl (sec p) b)
    --> ⊢ Numerics.coefnorm (sec p) g t b i * Numerics.xnorm p b i = ?m.97 i
    rw [xnorm_eq F hp hb hi, Numerics.coefnorm, if_pos ⟨le, mem_range.1 ht, mem_range.1 hi, mul_pos (cnt_pos F hp) h⟩]]
  --> ⊢ … ≤ (∑ i ∈ range (nl (sec p) b), √(∑ j ∈ range (nl b g), coef (deg (sec p) g t) (deg (sec p) b i) (deg b g j) (sec p) b g ^ 2) * √(∑ r ∈ sector b, xx (deg (sec p) b i) p r ^ 2)) ^ 2
  refine le_of_eq_of_le (sum_congr rfl fun r h => ?_) (sum_outer_le _ _ _ _ _)
  --> r : ℕ;  h : r ∈ sector b
  --> ⊢ … = ∑ j ∈ range (nl b g), (∑ i ∈ range (nl (sec p) b), … * xx (deg (sec p) b i) p r) ^ 2
  obtain ⟨hr, rfl⟩ := mem_sector.1 h
  --> hr : r ∈ range nv;  hb : sec r ∈ range 32;  h✝ : cnt (sec r) > 0;  h : r ∈ sector (sec r)
  --> ⊢ … = ∑ j ∈ range (nl (sec r) g), (∑ i ∈ range (nl (sec p) (sec r)), coef (deg (sec p) g t) (deg (sec p) (sec r) i) (deg (sec r) g j) (sec p) (sec r) g * xx (deg (sec p) (sec r) i) p r) ^ 2
  rw [← sum_deg hd hb hg _ fun m h => by simp [yv, kc, h]]
  --> ⊢ ∑ i ∈ range (nl (sec r) g), yv d g (deg (sec p) g t) p (deg (sec r) g i) r * yv d g (deg (sec p) g t) p (deg (sec r) g i) r = …
  refine sum_congr rfl fun j hj => ?_
  --> j : ℕ;  hj : j ∈ range (nl (sec r) g)
  --> ⊢ yv d g (deg (sec p) g t) p (deg (sec r) g j) r * yv d g (deg (sec p) g t) p (deg (sec r) g j) r = …
  rw [← sq, yv, mul_pow, sign_sq, one_mul, ← sum_deg hd ha hb _ fun l h => by simp [xs_bad h]]
  --> ⊢ (∑ i ∈ range (nl (sec p) (sec r)), kc (deg (sec p) g t) (deg (sec p) (sec r) i) (deg (sec r) g j) (sec p) (sec r) g * xs (deg (sec p) (sec r) i) p r) ^ 2 = …
  exact congrArg (· ^ 2) (sum_congr rfl fun i hi => by rw [coef_eq hd ha hb hg (deg_good hi) (deg_good hj) (deg_good ht), xx_eq F hp hr])

theorem res_row (hp : p ∈ range nv) (hg : g ∈ range 32) (le : g ≤ sec p) (ht : t ∈ range (nl (sec p) g)) (he : Packed v e) :
    ∑ q ∈ lower p g, rterm d v (deg (sec p) g t) p q * share p q * cp e q ≤ rowbound v e g p t := by
  have hc := (codeFacts F p (mem_range.1 hp)).2 g (Nat.lt_succ_of_le le) t (mem_range.1 ht)
  --> hc : |Numerics.residuals g p t - ↑(Numerics.rcode g p t)| < 0.5
  have hk := lt_of_bad (sec_lt F hp) hg (deg_good ht)
  --> hk : deg (sec p) g t < 31
  have eq {q} (hq : q ∈ sector g) : target (deg (sec p) g t) p q = xs (deg (sec p) g t) p q * cc p * cc q := by
    rw [target, if_neg hk.ne, xx_eq F hp (mem_sector.1 hq).1]
  obtain ⟨h1, h2⟩ := (slots_yv F hd hp hg le (deg_good ht)).row (R := res d (deg (sec p) g t) p) F hd hp hg (yv_le F hd hp hg le ht)
    (by rw [Numerics.residuals, if_pos ⟨le, mem_range.1 ht⟩]) hc fun q hq => by
      --> q : ℕ;  hq : q ∈ sector g
      --> ⊢ res d (deg (sec p) g t) p q = rdot d (fun x1 x2 => xx x1 q x2) (yv d g (deg (sec p) g t) p) - target (deg (sec p) g t) p q
      rw [res, eq hq, (mem_sector.1 hq).2, sub_left_inj]
      --> ⊢ rdot d (fun x1 x2 => xs x1 q x2) (yv d g (deg (sec p) g t) p) = …
      exact sum_congr rfl fun r hr => by simp only [xx_eq F (mem_sector.1 hq).1 hr]
  --> h1 : ∀ (j : ℕ), deg (sec p) g t = 31 ∧ j < 4 ∨ deg (sec p) g t ≠ 31 ∧ j ≠ 0 ∧ j < 7 → ∑ q ∈ lower p g, res d (deg (sec p) g t) p q ^ 2 * share p q * emphasis j (deg (sec p) g t) p q ≤ Numerics.unpack (deg (sec p) g t) p j (Numerics.rcode g p t)
  replace h2 := h2 hk.ne
  replace eq {q} (hq : q ∈ lower p g) := eq (mem_filter.1 hq).1
  --> eq : ∀ {q : ℕ}, q ∈ lower p g → target (deg (sec p) g t) p q = xs (deg (sec p) g t) p q * cc p * cc q
  simp +contextual only [eq] at h2
  obtain ⟨rfl, he⟩ | ⟨rfl, rfl⟩ | ⟨rfl, rfl | rfl | rfl | rfl | rfl⟩ := he
  --> he : e < 5 ∧ e ≠ 0
  --> ⊢ ∑ q ∈ lower p g, rterm d 0 (deg (sec p) g t) p q * share p q * cp e q ≤ rowbound 0 e g p t
  · simpa [rterm, rowbound, emphasis, he] using h1 e (by omega)
  --> ⊢ ∑ q ∈ lower p g, rterm d 6 (deg (sec p) g t) p q * share p q * cp 0 q ≤ rowbound 6 0 g p t
  · simpa [rterm, rowbound] using h2.2
  --> ⊢ ∑ q ∈ lower p g, rterm d 4 (deg (sec p) g t) p q * share p q * cp 4 q ≤ rowbound 4 4 g p t
  · simpa [rterm, rowbound, emphasis, mul_assoc, mul_rotate' (Numerics.fade ..)] using h1 5 (by omega)
  --> ⊢ ∑ q ∈ lower p g, rterm d 5 (deg (sec p) g t) p q * share p q * cp 4 q ≤ rowbound 5 4 g p t
  · simpa [rterm, rowbound, emphasis, mul_assoc, mul_rotate' (Numerics.fade ..)] using h1 6 (by omega)
  --> ⊢ ∑ q ∈ lower p g, rterm d 1 (deg (sec p) g t) p q * share p q * cp 4 q ≤ rowbound 1 4 g p t
  all_goals
    replace h1 := h1 4 (by omega)
    norm_num [rterm, rowbound, emphasis, abs_le, mul_add, add_mul, sum_add_distrib, sq] at h1 h2 ⊢
    linarith only [h1, h2.1]

theorem rterm_triangle (he : Packed v e) : Triangle v (fun p q => ∑ k ∈ range d, rterm d v k p q) e := by
  intro p hp g hg
  --> p : ℕ;  hp : p ∈ range nv;  g : ℕ;  hg : g ∈ range 32
  --> ⊢ ∑ q ∈ lower p g, (fun p q => ∑ k ∈ range d, rterm d v k p q) p q * share p q * cp e q ≤ lowersum v e g p
  rw [lowersum, if_neg (by unfold Packed at he; /-> he : v = 0 ∧ e < 5 ∧ e ≠ 0 ∨ v = 6 ∧ e = 0 ∨ e = 4 ∧ (v = 4 ∨ v = 5 ∨ v = 1 ∨ v = 2 ∨ v = 6)  ⊢ ¬v = 3 -/ omega)]
  --> ⊢ … ≤ if g ≤ sec p then ∑ t ∈ range (nl (sec p) g), rowbound v e g p t else 0
  split_ifs with le
  --> le : g ≤ sec p
  --> ⊢ ∑ q ∈ lower p g, (fun p q => ∑ k ∈ range d, rterm d v k p q) p q * share p q * cp e q ≤ ∑ t ∈ range (nl (sec p) g), rowbound v e g p t
  · grw [← sum_le_sum fun t ht => res_row F hd hp hg le ht he, sum_comm]
    --> ⊢ … ≤ ∑ y ∈ lower p g, ∑ x ∈ range (nl (sec p) g), rterm d v (deg (sec p) g x) p y * share p y * cp e y
    refine sum_le_sum fun q h => ?_
    --> q : ℕ;  h : q ∈ lower p g
    --> ⊢ … ≤ ∑ x ∈ range (nl (sec p) g), rterm d v (deg (sec p) g x) p q * share p q * cp e q
    obtain ⟨hq, rfl⟩ := mem_sector.1 (mem_filter.1 h).1
    --> hq : q ∈ range nv;  hg : sec q ∈ range 32;  le : sec q ≤ sec p;  h : q ∈ lower p (sec q)
    --> ⊢ … ≤ ∑ x ∈ range (nl (sec p) (sec q)), rterm d v (deg (sec p) (sec q) x) p q * share p q * cp e q
    rw [← sum_mul, ← sum_mul, sum_deg hd (sec_lt F hp) hg (rterm d v · p q) fun k h => by simp [rterm, res_bad h]]
  --> le : ¬g ≤ sec p
  --> ⊢ ∑ q ∈ lower p g, (fun p q => ∑ k ∈ range d, rterm d v k p q) p q * share p q * cp e q ≤ 0
  refine sum_nonpos fun q h => ?_
  --> q : ℕ;  h : q ∈ lower p g
  obtain ⟨hq, rfl⟩ := mem_sector.1 (mem_filter.1 h).1
  --> hq : q ∈ range nv;  hg : sec q ∈ range 32;  le : ¬sec q ≤ sec p;  h : q ∈ lower p (sec q)
  exact absurd (sec_mono F hp hq (not_le.1 le)) (mem_filter.1 h).2.not_gt

theorem le_both (hg : g ∈ range 32) (h : Packed (if v = 4 then 5 else v) i ∧ Packed v j ∧ v ≠ 5) {f : ℕ → ℕ → ℕ → ℝ}
    (hf : ∀ q ∈ range nv, ∀ p ∈ range nv, ∀ k, f q p k = rterm d v k p q * cp i p * cp j q) :
    (∑ q ∈ sector g, ∑ p ∈ range nv, ∑ k ∈ range d, f q p k) / dim (g / 2) ≤ both v i j g := by
  grw [← Triangle.le F (rterm_triangle F hd h.1) (rterm_triangle F hd h.2.1) (fun p q => sum_congr rfl fun k hk => ?_) hg]
  --> ⊢ … ≤ (∑ q ∈ sector g, ∑ p ∈ range nv, (∑ k ∈ range d, rterm d v k p q) * cp i p * cp j q) / dim (g / 2)
  · simp only [sum_mul]
    --> ⊢ … ≤ (∑ x ∈ sector g, ∑ x_1 ∈ range nv, ∑ i_1 ∈ range d, rterm d v i_1 x_1 x * cp i x_1 * cp j x) / dim (g / 2)
    rw [sum_congr rfl fun q hq => sum_congr rfl fun p hp => sum_congr rfl fun k _ => hf q (mem_sector.1 hq).1 p hp k]
  --> p q k : ℕ;  hk : k ∈ range d  ⊢ rterm d (if v = 4 then 5 else v) k p q = rterm d v k q p
  obtain rfl | rfl | rfl | rfl | rfl : v = 0 ∨ v = 1 ∨ v = 2 ∨ v = 4 ∨ v = 6 := by unfold Packed at h; /-> h : ((if v = 4 then 5 else v) = 0 ∧ i < 5 ∧ i ≠ 0 ∨ (if v = 4 then 5 else v) = 6 ∧ i = 0 ∨ i = 4 ∧ ((if v = 4 then 5 else v) = 4 ∨ (if v = 4 then 5 else v) = 5 ∨ (if v = 4 then 5 else v) = 1 ∨ (if v = 4 then 5 else v) = 2 ∨ (if v = 4 then 5 else v) = 6)) ∧ (v = 0 ∧ j < 5 ∧ j ≠ 0 ∨ v = 6 ∧ j = 0 ∨ j = 4 ∧ (v = 4 ∨ v = 5 ∨ v = 1 ∨ v = 2 ∨ v = 6)) ∧ v ≠ 5 -/ omega
  --> ⊢ rterm d (if 0 = 4 then 5 else 0) k p q = rterm d 0 k q p
  all_goals simp [rterm, res_comm hd hk p q, xs_comm k q, mul_right_comm _ (cc q)]

omit hd in
theorem rho_eq (hp : p ∈ range nv) (hq : q ∈ range nv) (k : ℕ) : rho d q k p = sgn q * res d k p q / (gg p * gg q ^ 5) := by
  simp only [rho, res, rdot, kr, yv, uu, mm, mul_sub, sub_div, mul_sum, sum_mul, sum_div]
  refine congrArg₂ _ (sum_congr rfl fun r hr => sum_congr rfl fun m _ => sum_congr rfl fun l _ => ?_) (by ring)
  --> r : ℕ;  hr : r ∈ range nv;  m : ℕ;  x✝¹ : m ∈ range d;  l : ℕ;  x✝ : l ∈ range d
  --> ⊢ kc k l m (sec p) (sec r) (sec q) * (sgn r * xs l p r / (gg p * gg r)) * (cc r * (sgn q * xs m r q / (gg r * gg q)) / gg q ^ 4) = sgn q * (xs m q r * ((-1) ^ Numerics.flip r * (kc k l m (sec p) (sec r) (sec q) * xs l p r))) / (gg p * gg q ^ 5)
  have := (gg_mem F hr).1
  --> this : 0 < gg r
  rw [Numerics.flip, ← neg_one_pow_eq_pow_mod_two, cc, xs_comm m, add_assoc, pow_add, ← sgn]
  --> ⊢ … * ((-1) ^ Numerics.minus r * gg r ^ 2 * (sgn q * xs m q r / (gg r * gg q)) / gg q ^ 4) = sgn q * (xs m q r * ((-1) ^ Numerics.minus r * sgn r * …)) / (gg p * gg q ^ 5)
  field_simp

theorem slots_overlap (hp : p ∈ range nv) : Slots d (kind 31 (sec p / 2) (sec p / 2)) p (sec p) fun m r => cp 6 r * xx m p r := by
  intro r hr m hm
  --> r : ℕ;  hr : r ∈ range nv;  m : ℕ;  hm : bad m (sec r) (sec p) = 0
  --> ⊢ ∃ f, (fun m r => cp 6 r * xx m p r) m r = (-1) ^ Numerics.flip r * ∑ l ∈ range d, f l * xx l p r ∧ ∀ (l : ℕ), bad l (sec r) (sec p) = 0 → |Numerics.fixed (slot (kind 31 (sec p / 2) (sec p / 2)) (tag m r) + l / 2) - f l| ≤ Numerics.slack (kind 31 (sec p / 2) (sec p / 2))
  have lm := lt_of_bad (sec_lt F hr) (sec_lt F hp) hm
  --> lm : m < 31
  refine ⟨fun l => if l = m then (-1) ^ Numerics.flip r * cp 6 r else 0, by simp [show m < d by omega, ← mul_assoc, ← sq, sign_sq], fun l hl => ?_⟩
  --> l : ℕ;  hl : bad l (sec r) (sec p) = 0
  --> ⊢ |… - (fun l => if l = m then (-1) ^ Numerics.flip r * cp 6 r else 0) l| ≤ …
  have := lt_of_bad (sec_lt F hr) (sec_lt F hp) hl
  --> this : l < 31
  replace hl := even_of_bad hl
  --> hl : (l + sec r + sec p) % 2 = 0
  replace hm := even_of_bad hm
  --> hm : (m + sec r + sec p) % 2 = 0
  have e (a b : ℕ) : kind 31 a b / 512 % 32 = 31 := by rw [kind]; clear * -; /-> ⊢ (512 * 31 + 16384 * b + 262144 * a) / 512 % 32 = 31 -/ omega
  have e1 (a : ℕ) : a * 32 + 16 - m / 2 + l / 2 = 32 * a + (16 - m / 2 + l / 2) := by omega
  have e2 : 16 - m / 2 + l / 2 = 16 ↔ l = m := by omega
  simpa only [slot, Numerics.slack, Numerics.depth, e, if_true, tag_parts F hr (Nat.lt_succ_of_lt lm), e1, e2] using
    overlapFacts F r (mem_range.1 hr) (16 - m / 2 + l / 2) (by omega)

theorem nn_triangle (hi : i < 4) : Triangle 3 (fun p q => if sec q = sec p then (dim (sec p / 2) * (gg p * gg q) ^ 5 * nn d p q) ^ 2 else 0) i := by
  intro p hp g hg
  --> p : ℕ;  hp : p ∈ range nv;  g : ℕ;  hg : g ∈ range 32
  --> ⊢ ∑ q ∈ lower p g, … p q * share p q * cp i q ≤ lowersum 3 i g p
  have e {q} (hq : q ∈ lower p g) := (mem_sector.1 (mem_filter.1 hq).1).2
  --> e : ∀ {q : ℕ}, q ∈ lower p g → sec q = g
  simp +contextual only [e, lowersum, if_true]
  --> ⊢ ∑ x ∈ lower p g, (if g = sec p then (dim (sec p / 2) * (gg p * gg x) ^ 5 * nn d p x) ^ 2 else 0) * share p x * cp i x ≤ if g = sec p then Numerics.unpack 31 p i (Numerics.ocode p) else 0
  split_ifs with h
  swap; /-> h : ¬g = sec p  ⊢ ∑ x ∈ lower p g, 0 * share p x * cp i x ≤ 0 -/ · simp
  --> h : g = sec p  ⊢ ∑ x ∈ lower p g, … * share p x * cp i x ≤ …
  subst h
  --> hg : sec p ∈ range 32;  e : ∀ {q : ℕ}, q ∈ lower p (sec p) → sec q = sec p
  --> ⊢ ∑ x ∈ lower p (sec p), … ≤ …
  simp only [show cp i = emphasis i 31 p from funext fun _ => (if_pos (by omega)).symm]
  --> ⊢ ∑ x ∈ lower p (sec p), … * emphasis i 31 p x ≤ …
  refine ((slots_overlap F hd hp).row F hd hp hg (sum_supp F hd hg (fun r hr l h => by simp [xx_bad F hp hr h]) fun b hb i hi => ?_).ge
    (Numerics.overlaps.eq_1 p) (codeFacts F p (mem_range.1 hp)).1 fun q hq => ?_).1 i (by omega)
  --> hi✝ : i✝ < 4;  b : ℕ;  hb : b ∈ range 32;  hi : i ∈ range (nl (sec p) b)
  --> ⊢ Numerics.segment 7 p b i i = ∑ r ∈ sector b, (fun m r => cp 6 r * xx m p r) (deg (sec p) b i) r * (fun m r => cp 6 r * xx m p r) (deg (sec p) b i) r
  · exact (segment_eq F hp hb hi _ _).trans (sum_congr rfl fun _ _ => by norm_num [cp]; /-> x✝ : x✝¹ ∈ sector b  ⊢ xx (deg (sec p) b i) p x✝¹ * xx (deg (sec p) b i) p x✝¹ * (gg x✝¹ ^ 2) ^ 2 = gg x✝¹ ^ 2 * xx (deg (sec p) b i) p x✝¹ * (gg x✝¹ ^ 2 * xx (deg (sec p) b i) p x✝¹) -/ ring)
  --> q : ℕ;  hq : q ∈ sector (sec p)
  --> ⊢ dim (sec p / 2) * (gg p * gg q) ^ 5 * nn d p q = (rdot d (fun x1 x2 => xx x1 q x2) fun m r => cp 6 r * xx m p r) - target 31 p q
  have := (gg_mem F hp).1
  --> this : 0 < gg p
  obtain ⟨hq, e⟩ := mem_sector.1 hq
  --> hq : q ∈ range nv;  e : sec q = sec p
  have := (gg_mem F hq).1
  --> this : 0 < gg q
  have := dim_pos (sec p / 2)
  --> this : 0 < dim (sec p / 2)
  simp only [nn, target, if_true, mul_sub, rdot, sum_div, mul_sum]
  --> ⊢ (∑ x ∈ range nv, ∑ i ∈ range d, dim (sec p / 2) * (gg p * gg q) ^ 5 * (uu p i x * uu q i x / dim (sec p / 2)) - dim (sec p / 2) * (gg p * gg q) ^ 5 * if p = q then 1 else 0) = ∑ x ∈ range nv, ∑ x_1 ∈ range d, xx x_1 q x * (cp 6 x * xx x_1 p x) - if p = q then dim (sec p / 2) * cp 10 p else 0
  refine congrArg₂ _ (sum_congr rfl fun r hr => sum_congr rfl fun l _ => ?_) ?_
  --> r : ℕ;  hr : r ∈ range nv;  l : ℕ;  x✝ : l ∈ range d
  --> ⊢ dim (sec p / 2) * (gg p * gg q) ^ 5 * (uu p l r * uu q l r / dim (sec p / 2)) = xx l q r * (cp 6 r * xx l p r)
  · simp only [uu, mm, xs_comm l r, xx_eq F hp hr, xx_eq F hq hr, cp_eq F hr, show sgn q = sgn p by rw [sgn, sgn, e]]
    --> ⊢ dim (sec p / 2) * (gg p * gg q) ^ 5 * (cc r * (sgn p * xs l p r / (gg r * gg p)) / gg p ^ 4 * (cc r * (sgn p * xs l q r / (gg r * gg q)) / gg q ^ 4) / dim (sec p / 2)) = xs l q r * ((gg r ^ 2) ^ 6 / gg r ^ 10 * xs l p r)
    have := (gg_mem F hr).1
    --> this : 0 < gg r
    field_simp
    --> ⊢ cc r ^ 2 * sgn p ^ 2 * xs l p r * xs l q r = xs l p r * gg r ^ 4 * xs l q r
    rw [sgn_sq, cc_sq]
    --> ⊢ gg r ^ 4 * 1 * xs l p r * xs l q r = xs l p r * gg r ^ 4 * xs l q r
    field_simp
  --> ⊢ (dim (sec p / 2) * (gg p * gg q) ^ 5 * if p = q then 1 else 0) = …
  split_ifs with h
  --> h : p = q  ⊢ dim (sec p / 2) * (gg p * gg q) ^ 5 * 1 = dim (sec p / 2) * cp 10 p
  · norm_num [h, cp]; ring_nf; /-> ⊢ True ∨ dim (sec q / 2) = 0 -/ simp
  --> h : ¬p = q  ⊢ dim (sec p / 2) * (gg p * gg q) ^ 5 * 0 = 0
  · simp

theorem le_nO (hg : g ∈ range 32) (hi : i < 4) (hj : j < 4) :
    ∑ p ∈ sector g, ∑ q ∈ sector g, (gg p ^ i * nn d p q * gg q ^ j) ^ 2 ≤ both 3 i j g / dim (g / 2) := by
  have := dim_pos (g / 2)
  --> this : 0 < dim (g / 2)
  grw [← Triangle.le (v := 3) F (nn_triangle F hd hi) (nn_triangle F hd hj) (fun p q => if_ctx_congr eq_comm (fun h => ?_) fun _ => rfl) hg, sum_comm]
  swap; /-> p q : ℕ;  h : sec p = sec q  ⊢ (dim (sec p / 2) * (gg p * gg q) ^ 5 * nn d p q) ^ 2 = (dim (sec q / 2) * (gg q * gg p) ^ 5 * nn d q p) ^ 2 -/ · simp only [nn, h, rdot, mul_comm, eq_comm]
  --> ⊢ ∑ y ∈ sector g, ∑ x ∈ sector g, (gg x ^ i * nn d x y * gg y ^ j) ^ 2 ≤ (∑ q ∈ sector g, ∑ p ∈ range nv, (if sec q = sec p then (dim (sec p / 2) * (gg p * gg q) ^ 5 * nn d p q) ^ 2 else 0) * cp i p * cp j q) / dim (g / 2) / dim (g / 2)
  simp only [sum_div]
  --> ⊢ … ≤ ∑ x ∈ sector g, ∑ i_1 ∈ range nv, (if sec x = sec i_1 then (dim (sec i_1 / 2) * (gg i_1 * gg x) ^ 5 * nn d i_1 x) ^ 2 else 0) * cp i i_1 * cp j x / dim (g / 2) / dim (g / 2)
  refine sum_le_sum fun q h => (sum_filter _ _).trans_le (sum_le_sum fun p hp => ?_)
  --> q : ℕ;  h : q ∈ sector g;  p : ℕ;  hp : p ∈ range nv
  --> ⊢ (if sec p = g then (gg p ^ i * nn d p q * gg q ^ j) ^ 2 else 0) ≤ (if sec q = sec p then (dim (sec p / 2) * (gg p * gg q) ^ 5 * nn d p q) ^ 2 else 0) * cp i p * cp j q / dim (g / 2) / dim (g / 2)
  obtain ⟨hq, rfl⟩ := mem_sector.1 h
  --> hq : q ∈ range nv;  hg : sec q ∈ range 32;  this : 0 < dim (sec q / 2);  h : q ∈ sector (sec q)
  --> ⊢ (if sec p = sec q then … else 0) ≤ … / dim (sec q / 2) / dim (sec q / 2)
  simp +contextual only [eq_comm (a := sec q), cp_eq F hp, cp_eq F hq, pow_right_comm _ 2]
  --> ⊢ … ≤ (if sec p = sec q then (dim (sec q / 2) * (gg p * gg q) ^ 5 * nn d p q) ^ 2 else 0) * ((gg p ^ i) ^ 2 / gg p ^ 10) * ((gg q ^ j) ^ 2 / gg q ^ 10) / dim (sec q / 2) / dim (sec q / 2)
  split_ifs
  --> h✝ : sec p = sec q
  --> ⊢ … ≤ … * ((gg p ^ i) ^ 2 / gg p ^ 10) * ((gg q ^ j) ^ 2 / gg q ^ 10) / dim (sec q / 2) / dim (sec q / 2)
  · exact le_of_eq (by field_simp [(gg_mem F hp).1.ne', (gg_mem F hq).1.ne'])
  --> h✝ : ¬sec p = sec q
  --> ⊢ 0 ≤ 0 * ((gg p ^ i) ^ 2 / gg p ^ 10) * ((gg q ^ j) ^ 2 / gg q ^ 10) / dim (sec q / 2) / dim (sec q / 2)
  · simp

omit hd in
theorem gram_eq (ha : a ∈ range 32) (hb : b ∈ range 32) (hi : i ∈ range (nl a b)) (hj : j ∈ range (nl a b)) (hv : v < 2 ∨ i = j) :
    Numerics.gram v a b i j = ∑ r ∈ sector b, ∑ p ∈ sector a, cp (left v) p * (xs (deg a b i) p r * xs (deg a b j) p r * cp (right v) r) := by
  wlog h1 : v = 0 ∨ b ≤ a generalizing a b
  --> this : ∀ {a b : ℕ}, a ∈ range 32 → b ∈ range 32 → i ∈ range (nl a b) → j ∈ range (nl a b) → v = 0 ∨ b ≤ a → Numerics.gram v a b i j = ∑ r ∈ sector b, ∑ p ∈ sector a, cp (left v) p * (xs (deg a b i) p r * xs (deg a b j) p r * cp (right v) r)
  --> h1 : ¬(v = 0 ∨ b ≤ a)
  · rw [nl_comm] at hi hj
    --> hi : i ∈ range (nl b a);  hj : j ∈ range (nl b a)
    specialize this hb ha hi hj (by omega)
    --> this : Numerics.gram v b a i j = ∑ r ∈ sector a, ∑ p ∈ sector b, cp (left v) p * (xs (deg b a i) p r * xs (deg b a j) p r * cp (right v) r)
    rw [Numerics.gram, if_pos (by omega)] at this
    --> this : Numerics.halfgram b a (min i j) v (max i j) = …
    rw [Numerics.gram, if_neg h1, this, sum_comm, right, if_neg (by omega)]
    --> ⊢ ∑ y ∈ sector b, ∑ x ∈ sector a, cp (left v) y * (xs (deg b a i) y x * xs (deg b a j) y x * cp (left v) x) = ∑ r ∈ sector b, ∑ p ∈ sector a, cp (left v) p * (… * cp (left v) r)
    exact sum_congr rfl fun p _ => sum_congr rfl fun r _ => by simp only [deg_comm a, xs_comm _ p]; /-> p : ℕ;  x✝¹ : p ∈ sector b;  r : ℕ;  x✝ : r ∈ sector a  ⊢ cp (left v) p * (xs (deg b a i) r p * xs (deg b a j) r p * cp (left v) r) = cp (left v) r * (xs (deg b a i) r p * xs (deg b a j) r p * cp (left v) p) -/ ring
  --> h1 : v = 0 ∨ b ≤ a
  wlog h2 : i ≤ j generalizing i j
  --> this : ∀ {i j : ℕ}, v < 2 ∨ i = j → i ∈ range (nl a b) → j ∈ range (nl a b) → i ≤ j → Numerics.gram v a b i j = ∑ r ∈ sector b, ∑ p ∈ sector a, cp (left v) p * (xs (deg a b i) p r * xs (deg a b j) p r * cp (right v) r)
  --> h2 : ¬i ≤ j
  · simpa only [Numerics.gram, max_comm j, min_comm j, mul_comm (xs (deg a b j) ..)] using this (by omega) hj hi (by omega)
  --> h2 : i ≤ j
  rw [Numerics.gram, if_pos h1, min_eq_left h2, max_eq_right h2, Numerics.halfgram, if_pos ⟨h1, hv, h2, mem_range.1 hj⟩, sum_comm, ← sum_cnt F ha]
  --> ⊢ ∑ p ∈ range (cnt a), cp (left v) (off a + p) * Numerics.shared (right v) (off a + p) b i j = ∑ i_1 ∈ range (cnt a), ∑ x ∈ sector b, cp (left v) (off a + i_1) * (xs (deg a b i) (off a + i_1) x * xs (deg a b j) (off a + i_1) x * cp (right v) x)
  refine sum_congr rfl fun p hp => ?_
  --> p : ℕ;  hp : p ∈ range (cnt a)
  --> ⊢ … = ∑ x ∈ sector b, cp (left v) (off a + p) * (xs (deg a b i) (off a + p) x * xs (deg a b j) (off a + p) x * cp (right v) x)
  replace hp := off_mem F ha hp
  --> hp : off a + p ∈ range nv ∧ sec (off a + p) = a
  rw [shared_eq, segment_eq F hp.1 hb (hp.2.symm ▸ hj), mul_sum]
  --> ⊢ ∑ i_1 ∈ sector b, cp (left v) (off a + p) * (xx (deg (sec (off a + p)) b i) (off a + p) i_1 * xx (deg (sec (off a + p)) b j) (off a + p) i_1 * cp (right v) i_1) = …
  exact sum_congr rfl fun r hr => by simp only [hp.2, xx_eq F hp.1 (mem_sector.1 hr).1]

theorem sum_gram (ha : a ∈ range 32) (v : ℕ) (w : ℕ → ℝ) : ∑ b ∈ range 32, ∑ i ∈ range (nl a b), w (deg a b i) * Numerics.gram v a b i i =
    ∑ r ∈ range nv, ∑ l ∈ range d, w l * ∑ p ∈ sector a, cp (left v) p * (xs l p r * xs l p r * cp (right v) r) :=
  sum_supp F hd ha (fun r _ l h => by simp +contextual [sum_eq_zero, mem_sector, xs_comm l _ r, xs_bad, h]) fun b hb i hi => by
    --> ⊢ w (deg a b i) * Numerics.gram v a b i i = ∑ r ∈ sector b, w (deg a b i) * ∑ p ∈ sector a, cp (left v) p * (xs (deg a b i) p r * xs (deg a b i) p r * cp (right v) r)
    rw [gram_eq F ha hb hi hi (.inr rfl), mul_sum]

theorem spectrum_eq (hl : l ∈ range d) (v : ℕ) :
    Numerics.spectrum v l = ∑ p ∈ range nv, ∑ r ∈ range nv, cp (left v) p * (xs l p r * xs l p r * cp (right v) r) := by
  have (a) (ha) := sum_gram (a := a) F hd ha v fun m => if m = l then 1 else 0
  --> this : ∀ a ∈ range 32, ∑ b ∈ range 32, ∑ i ∈ range (nl a b), (if deg a b i = l then 1 else 0) * Numerics.gram v a b i i = ∑ r ∈ range nv, ∑ l_1 ∈ range d, (if l_1 = l then 1 else 0) * ∑ p ∈ sector a, cp (left v) p * (xs l_1 p r * xs l_1 p r * cp (right v) r)
  simp only [boole_mul, sum_ite_eq', hl, if_true] at this
  --> this : ∀ a ∈ range 32, (∑ x ∈ range 32, ∑ x_1 ∈ range (nl a x), if deg a x x_1 = l then Numerics.gram v a x x_1 x_1 else 0) = ∑ x ∈ range nv, ∑ p ∈ sector a, cp (left v) p * (xs l p x * xs l p x * cp (right v) x)
  rw [Numerics.spectrum, sum_congr rfl fun a ha => (this a ha).trans sum_comm, sum_sector F]

theorem kblock_eq (ha : a ∈ range 32) (hb : b ∈ range 32) (hg : g ∈ range 32) (hk : bad k g a = 0) (hm : bad m g b = 0) (hv : v < 2) :
    kblock v k m a b g = ∑ r ∈ sector b, ∑ p ∈ sector a, (gg p ^ (v - 1 : ℤ) * kr d g k p m r) ^ 2 := by
  trans ∑ r ∈ sector b, ∑ p ∈ sector a, (gg p ^ (v - 1 : ℤ) * ∑ i ∈ range (nl a b), coef k (deg a b i) m a b g * mm (deg a b i) p r) ^ 2
  --> ⊢ kblock v k m a b g = ∑ r ∈ sector b, ∑ p ∈ sector a, (gg p ^ (↑v - 1) * ∑ i ∈ range (nl a b), coef k (deg a b i) m a b g * mm (deg a b i) p r) ^ 2
  · simp only [kblock, mul_sum, sq, sum_mul, sum_comm (s := sector _) (t := range _)]
    --> ⊢ ∑ x ∈ range (nl a b), ∑ i ∈ range (nl a b), coef k (deg a b x) m a b g * (coef k (deg a b i) m a b g * Numerics.gram v a b x i) = ∑ x ∈ range (nl a b), ∑ y ∈ range (nl a b), ∑ x_1 ∈ sector b, ∑ x_2 ∈ sector a, gg x_2 ^ (↑v - 1) * (coef k (deg a b y) m a b g * mm (deg a b y) x_2 x_1) * (gg x_2 ^ (↑v - 1) * (coef k (deg a b x) m a b g * mm (deg a b x) x_2 x_1))
    refine sum_congr rfl fun i hi => sum_congr rfl fun j hj => ?_
    --> i : ℕ;  hi : i ∈ range (nl a b);  j : ℕ;  hj : j ∈ range (nl a b)
    --> ⊢ coef k (deg a b i) m a b g * (coef k (deg a b j) m a b g * Numerics.gram v a b i j) = ∑ x ∈ sector b, ∑ x_1 ∈ sector a, gg x_1 ^ (↑v - 1) * (coef k (deg a b j) m a b g * mm (deg a b j) x_1 x) * (gg x_1 ^ (↑v - 1) * (coef k (deg a b i) m a b g * mm (deg a b i) x_1 x))
    simp only [gram_eq F ha hb hi hj (.inl hv), mul_sum, ← mul_assoc (_ ^ _), mul_mul_mul_comm _ (mm ..), mm_mul]
    --> ⊢ ∑ x ∈ sector b, ∑ i_1 ∈ sector a, coef k (deg a b i) m a b g * (coef k (deg a b j) m a b g * (cp (left v) i_1 * (xs (deg a b i) i_1 x * xs (deg a b j) i_1 x * cp (right v) x))) = ∑ x ∈ sector b, ∑ x_1 ∈ sector a, gg x_1 ^ (↑v - 1) * coef k (deg a b j) m a b g * (gg x_1 ^ (↑v - 1) * coef k (deg a b i) m a b g) * (cp 4 x_1 * (xs (deg a b j) x_1 x * xs (deg a b i) x_1 x * cp 4 x))
    congr! 2
    --> a✝¹ : x✝¹ ∈ sector b;  a✝ : x✝ ∈ sector a
    --> ⊢ coef k (deg a b i) m a b g * (coef k (deg a b j) m a b g * (cp (left v) x✝ * (xs (deg a b i) x✝ x✝¹ * xs (deg a b j) x✝ x✝¹ * cp (right v) x✝¹))) = gg x✝ ^ (↑v - 1) * coef k (deg a b j) m a b g * (gg x✝ ^ (↑v - 1) * coef k (deg a b i) m a b g) * (cp 4 x✝ * (xs (deg a b j) x✝ x✝¹ * xs (deg a b i) x✝ x✝¹ * cp 4 x✝¹))
    obtain rfl | rfl : v = 0 ∨ v = 1 := by omega
    --> ⊢ coef k (deg a b i) m a b g * (coef k (deg a b j) m a b g * (cp (left 0) x✝ * (… * cp (right 0) x✝¹))) = gg x✝ ^ (↑0 - 1) * coef k (deg a b j) m a b g * (gg x✝ ^ (↑0 - 1) * coef k (deg a b i) m a b g) * …
    all_goals norm_num [left, right, cp]; ring
  --> ⊢ ∑ r ∈ sector b, ∑ p ∈ sector a, (gg p ^ (↑v - 1) * ∑ i ∈ range (nl a b), coef k (deg a b i) m a b g * mm (deg a b i) p r) ^ 2 = …
  refine sum_congr rfl fun r hr => sum_congr rfl fun p hp => congrArg (fun x => (_ * x) ^ 2) ?_
  --> r : ℕ;  hr : r ∈ sector b;  p : ℕ;  hp : p ∈ sector a
  --> ⊢ ∑ i ∈ range (nl a b), coef k (deg a b i) m a b g * mm (deg a b i) p r = kr d g k p m r
  rw [kr, (mem_sector.1 hp).2, (mem_sector.1 hr).2, ← sum_deg hd ha hb _ fun l h => by simp [kc, h]]
  --> ⊢ … = ∑ i ∈ range (nl a b), kc k (deg a b i) m a b g * mm (deg a b i) p r
  rw [bad_comm] at hk hm
  --> hk : bad k a g = 0;  hm : bad m b g = 0
  exact sum_congr rfl fun i hi => by rw [coef_eq hd ha hb hg (deg_good hi) hm hk]

theorem ksector_eq (hg : g ∈ range 32) (hv : v < 2) :
    ksector g v = ∑ p ∈ range nv, ∑ k ∈ range d, ∑ r ∈ range nv, ∑ m ∈ range d, (gg p ^ (v - 1 : ℤ) * kr d g k p m r) ^ 2 := by
  refine sum_supp F hd hg (fun p _ k h => by simp [kr_supp' _ _ _ _ _ h]) fun a ha i hi => ?_
  --> a : ℕ;  ha : a ∈ range 32;  i : ℕ;  hi : i ∈ range (nl g a)
  --> ⊢ (∑ b ∈ range 32, ∑ j ∈ range (nl g b), if cnt a * cnt b = 0 then 0 else kblock v (deg g a i) (deg g b j) a b g) = ∑ r ∈ sector a, ∑ r_1 ∈ range nv, ∑ m ∈ range d, (gg r ^ (↑v - 1) * kr d g (deg g a i) r m r_1) ^ 2
  simp only [sum_comm (s := sector a)]
  --> ⊢ … = ∑ x ∈ range nv, ∑ y ∈ range d, ∑ x_1 ∈ sector a, (gg x_1 ^ (↑v - 1) * kr d g (deg g a i) x_1 y x) ^ 2
  refine sum_supp F hd hg (fun r _ m h => by simp [kr_supp _ _ _ _ _ h]) fun b hb j hj => ?_
  --> b : ℕ;  hb : b ∈ range 32;  j : ℕ;  hj : j ∈ range (nl g b)
  --> ⊢ (if cnt a * cnt b = 0 then 0 else …) = ∑ r ∈ sector b, ∑ x ∈ sector a, (gg x ^ (↑v - 1) * kr d g (deg g a i) x (deg g b j) r) ^ 2
  rw [kblock_eq F hd ha hb hg (deg_good hi) (deg_good hj) hv, ite_eq_right_iff, mul_eq_zero]
  --> ⊢ cnt a = 0 ∨ cnt b = 0 → 0 = ∑ r ∈ sector b, ∑ p ∈ sector a, (gg p ^ (↑v - 1) * kr d g (deg g a i) p (deg g b j) r) ^ 2
  rintro (h | h) <;> simp [← sum_cnt F ha, ← sum_cnt F hb, h]

end
end Kg

end

section -- K.Chan



/-! The leading eigenvalue of the channel of two matrix product states. -/

namespace Kg
noncomputable section
open Matrix
open scoped Matrix.Norms.Frobenius Kronecker

variable {ι α β : Type} [Fintype ι] [Fintype α] [Fintype β] [DecidableEq α] [DecidableEq β]

/-- The matrix stretches coordinate `o` by at most `√a`, and the others by at most `√p`. -/
def Peak (A : Matrix α α ℝ) (o : α) (a p : ℝ) : Prop := 0 ≤ p ∧ p ≤ a ∧ Below A fun j => if j = o then a else p

variable {A X : Matrix α α ℝ} {B : Matrix β β ℝ} {o : α} {o' : β} {a p : ℝ}

theorem Peak.kron (hA : Peak A o a p) (hB : Peak B o' a p) : Peak (A ⊗ₖ B) (o, o') (a * a) (a * p) := by
  obtain ⟨p0, pa, hA⟩ := hA
  --> p0 : 0 ≤ p;  pa : p ≤ a;  hA : Below A fun j => if j = o then a else p
  have := p0.trans pa
  --> this : 0 ≤ a
  refine ⟨by positivity, by gcongr, (hA.kron hB.2.2).mono fun j => ?_⟩
  --> j : α × β
  --> ⊢ ((if j.1 = o then a else p) * if j.2 = o' then a else p) ≤ if j = (o, o') then a * a else a * p
  simp only [Prod.ext_iff, ite_and]
  --> ⊢ … ≤ if j.1 = o then if j.2 = o' then a * a else a * p else a * p
  split_ifs <;> nlinarith

theorem Peak.kron1 (hA : Peak A o 1 p) (hB : Peak B o' 1 p) : Peak (A ⊗ₖ B) (o, o') 1 p := by simpa using hA.kron hB

theorem ip_single (w : Col α) (o : α) : ip (single o () 1) w = w o () := by simp [ip, single_apply]

theorem Peak.gap (h : Peak A o a p) {w : Col α} (hw : w o () = 0) : ‖A * w‖ ≤ √p * ‖w‖ :=
  h.2.2.le p.sqrt_nonneg fun j hj => by rw [if_neg (by grind), Real.sq_sqrt h.1]

variable [DecidableEq ι] (P : ι → Matrix α α ℝ) (Q : ι → Matrix β β ℝ)

def chan (Y : Matrix α β ℝ) : Matrix α β ℝ := ∑ s, P s * Y * (Q s)ᵀ

/-- The channel has a gap, so that its leading eigenvector moves by at most `g` times a residual. -/
def Channel (o : α) (o' : β) (g : ℝ) : Prop :=
  ‖Em P Q‖ ≤ 1.85 ∧ ∃ γ, Gap (Em P Q) (single (o, o') () 1) γ ∧ 0 ≤ γ ∧ γ ≤ 0.704 ∧ g = 1 / (0.978 - γ)

/-- The overlap of the two states on a ring grows by the factor `μ` per site. -/
def Grows (μ : ℝ) : Prop := ∀ n, 2 ≤ n → |ip (mps n P) (mps n Q) - μ ^ n| ≤ 7 * 0.72 ^ n

/-- That factor is `1 + (x ± y) / s`. -/
def Rate (s x y : ℝ) : Prop := |x| + y ≤ 5e-56 → ∃ μ, Grows P Q μ ∧ |μ - 1| ≤ 1e-55 ∧ |(μ - 1) * s - x| ≤ y + 1e-77

variable {P Q} {g d s x y η θ : ℝ}

theorem Peak.channel {A : Matrix (α × β) (α × β) ℝ} (h : Peak A (o, o') 1 p) (h1 : ‖Em P Q‖ ≤ 1.85) (h2 : ‖Em P Q - A‖ ≤ d)
    (h3 : √p + d ≤ 0.704) : Channel P Q o o' (1 / (0.978 - (√p + d))) :=
  ⟨h1, _, fun w hw => nof (nadd (h.gap (ip_single w _ ▸ hw)) (nmul h2 (le_refl ‖w‖))) (by simp [Matrix.sub_mul]) (add_mul _ _ _).ge,
    add_nonneg p.sqrt_nonneg ((norm_nonneg _).trans h2), h3, rfl⟩

theorem Channel.nonneg (h : Channel P Q o o' g) : 0 ≤ g := by
  obtain ⟨-, γ, -, -, h, rfl⟩ := h
  --> γ : ℝ;  h : γ ≤ 0.704  ⊢ 0 ≤ 1 / (0.978 - γ)
  exact one_div_nonneg.2 (by linarith)

theorem Channel.rate (h : Channel P Q o o' g) (u v v' : Matrix α β ℝ) (near : ‖v - v'‖ ≤ 1e-10) (nv : ‖v'‖ ≤ 1.017)
    (vo : 0.996 ≤ v' o o') (nu : ‖u‖ ≤ 3) (uv : |ip u v - s| ≤ 1e-23) (s1 : 1 ≤ s) (hR : ‖chan P Q v - v‖ ≤ η) (hη : η ≤ 1e-24)
    (θ0 : 0 ≤ θ) (hL : ∀ w : Matrix α β ℝ, w o o' = 0 → |ip u (chan P Q w - w)| ≤ θ * ‖w‖)
    (num : |ip u (chan P Q v - v) - x| ≤ y - θ * (g * η)) : Rate P Q s x y := by
  intro small
  --> small : |x| + y ≤ 5e-56  ⊢ ∃ μ, Grows P Q μ ∧ |μ - 1| ≤ 1e-55 ∧ |(μ - 1) * s - x| ≤ y + 1e-77
  have g0 := h.nonneg
  --> g0 : 0 ≤ g
  have η0 := (norm_nonneg _).trans hR
  --> η0 : 0 ≤ η
  obtain ⟨hX, γ, hg, γ0, γ1, eg⟩ := h
  --> hX : ‖Em P Q‖ ≤ 1.85;  γ : ℝ;  hg : Gap (Em P Q) (single (o, o') () 1) γ;  γ0 : 0 ≤ γ;  γ1 : γ ≤ 0.704
  --> eg : g = 1 / (0.978 - γ)
  rw [eq_div_iff (by linarith only [γ1])] at eg
  --> eg : g * (0.978 - γ) = 1
  have g1 : g ≤ 8 := by nlinarith only [eg, γ1]
  replace nv : ‖flat v‖ ≤ 1.0171 := fnorm_flat v ▸ nof (nadd near nv) (by abel) (by norm_num)
  have no : ‖single (o, o') () (1 : ℝ)‖ ≤ 1 := le_of_sq_le_sq (by rw [← ip_self, ip_single]; simp) zero_le_one
  replace vo : 0.9959 ≤ flat v (o, o') () := by
    have := (abs_le.1 (nip no ((fnorm_flat _).trans_le near))).1
    --> this : -(1 * 1e-10) ≤ ip (single (o, o') () 1) (flat (v - v'))
    simp only [ip_single, flat, of_apply, Matrix.sub_apply] at this ⊢
    --> this : -(1 * 1e-10) ≤ v o o' - v' o o'  ⊢ 0.9959 ≤ v o o'
    linarith only [this, vo]
  obtain ⟨l, hg, l1, nl, l0⟩ : ∃ l, Gap (Em P Q) l γ ∧ ip l (flat v) = 1 ∧ ‖l‖ ≤ 1.0042 * 1 ∧ ∀ w, ip l w = 0 → w (o, o') () = 0 := by
    have : flat v (o, o') () ≠ 0 := by linarith only [vo]
    exact ⟨_, hg.smul (inv_ne_zero this), by rw [ip_smul_left, ip_single, inv_mul_cancel₀ this],
      nscal (by grw [abs_inv, ← le_abs_self, ← vo]; norm_num) no, fun w => by rw [ip_smul_left, ip_single]; /-> w : Matrix (α × β) Unit ℝ  ⊢ (flat v (o, o') ())⁻¹ * w (o, o') () = 0 → w (o, o') () = 0 -/ simp [this]⟩
  have e (w : Matrix α β ℝ) : Em P Q * flat w - flat w = flat (chan P Q w - w) := by rw [Em_flat]; /-> ⊢ flat (∑ s, P s * w * (Q s)ᵀ) - flat w = flat (chan P Q w - w) -/ rfl
  have hκ : ‖l‖ * (‖flat v‖ + g * η) ≤ 1.022 := by grw [nl, nv, g1, hη]; /-> ⊢ 1.0042 * 1 * (1.0171 + 8 * 1e-24) ≤ 1.022 -/ norm_num
  obtain ⟨μ, w, hr, lw, nw⟩ := exists_eig (hX.trans (by norm_num)) hg (nl.trans (by norm_num)) l1 (by rwa [e, fnorm_flat]) (hη.trans (by norm_num)) hκ
    ⟨g0, g1, γ0, by linarith only [γ1], by linarith only [eg, g0]⟩
  --> μ : ℝ;  w : Col (α × β);  hr : Em P Q * (flat v + w) = μ • (flat v + w);  lw : ip l w = 0
  --> nw : ‖w‖ ≤ g * η
  obtain ⟨w, rfl⟩ : ∃ Z, w = flat Z := ⟨of fun i j => w (i, j) (), rfl⟩
  refine ⟨μ, fun n hn => ?_, ?_⟩
  --> n : ℕ;  hn : 2 ≤ n  ⊢ |ip (mps n P) (mps n Q) - μ ^ n| ≤ 7 * 0.72 ^ n
  · have lr : ip l (flat v + flat w) = 1 := by rw [ip_add_right, l1, lw, add_zero]
    grw [← nw, ← norm_add_le] at hκ
    --> hκ : ‖l‖ * ‖flat v + flat w‖ ≤ 1.022
    grw [ip_mps _ _ (by omega), (deflate (c := 2.64) (q := 0.72) hg lr hr hκ γ0 (by linarith only [γ1])
      ((((oblique lr).of rfl hκ).mul hX).trans (by norm_num)) hn).1]
    --> ⊢ 2.64 ^ 2 * 0.72 ^ n ≤ 7 * 0.72 ^ n
    norm_num
  --> ⊢ |μ - 1| ≤ 1e-55 ∧ |(μ - 1) * s - x| ≤ y + 1e-77
  have h1 := eig_eq hr (flat u)
  --> h1 : (μ - 1) * (ip (flat u) (flat v) + ip (flat u) (flat w)) = ip (flat u) (Em P Q * flat v - flat v) + ip ((Em P Q)ᵀ * flat u - flat u) (flat w)
  rw [ip_sub_left, ip_mul_left, transpose_transpose, ← ip_sub_right] at h1
  --> h1 : … = … + ip (flat u) (Em P Q * flat w - flat w)
  simp only [e, ip_flat, fnorm_flat] at h1 nw
  --> h1 : (μ - 1) * (ip u v + ip u w) = ip u (chan P Q v - v) + ip u (chan P Q w - w);  nw : ‖w‖ ≤ g * η
  replace h1 : |(μ - 1) * (ip u v + ip u w) - x| ≤ y := by
    grw [h1, add_sub_right_comm, abs_add_le, num, hL w (l0 _ lw), nw, sub_add_cancel]
  obtain ⟨d, e, hd⟩ : ∃ d, ip u v + ip u w = s + d ∧ |d| ≤ 1e-22 :=
    ⟨ip u v - s + ip u w, by ring, by grw [abs_add_le, uv, nip nu nw, g1, hη]; /-> ⊢ 1e-23 + 3 * (8 * 1e-24) ≤ 1e-22 -/ norm_num⟩
  replace h1 : |(μ - 1) * s - x| ≤ y + |μ - 1| * 1e-22 := by
    grw [← h1, ← hd, ← abs_mul, ← abs_sub, e]
    --> ⊢ |(μ - 1) * s - x| ≤ |(μ - 1) * (s + d) - x - (μ - 1) * d|
    exact le_of_eq (congrArg _ (by ring))
  have h2 := abs_sub_abs_le_abs_sub ((μ - 1) * s) x
  --> h2 : |(μ - 1) * s| - |x| ≤ |(μ - 1) * s - x|
  grw [abs_mul, ← s1.trans (le_abs_self s)] at h2
  --> h2 : |μ - 1| * 1 - |x| ≤ |(μ - 1) * s - x|
  constructor <;> linarith only [h1, h2, small]

end
end Kg

end

section -- K.Corner


/-! The part of a symmetric matrix `K` that is discarded when only its leading eigenvalues `C = G ^ 2 * S` are kept.
The smaller an eigenvalue, the less accurate its eigenvector may be, so all errors are weighted by powers of `G`. -/

namespace Kg
noncomputable section
open Matrix
open scoped Matrix.Norms.Frobenius
attribute [local simp] Matrix.mul_sub Matrix.sub_mul Matrix.mul_add Matrix.add_mul Matrix.mul_assoc

variable {m V α : Type} [Fintype m] [Fintype V] [Fintype α] [DecidableEq m] [DecidableEq V]

variable (V) in
/-- The products `G ^ k * S ^ s` of a positive diagonal matrix and a reflection that commutes with it. -/
structure Powers where
  g : V → ℝ
  mat : ℤ → Fin 2 → Matrix V V ℝ
  pos : ∀ i, 0 < g i
  le : ∀ i, g i ≤ 1
  diag : ∀ k, mat k 0 = diagonal (g · ^ k)
  mul : ∀ k s l t, mat k s * mat l t = mat (k + l) (s + t)
  tr : ∀ k s, (mat k s)ᵀ = mat k s

instance : CoeFun (Powers V) fun _ => ℤ → Fin 2 → Matrix V V ℝ := ⟨Powers.mat⟩

namespace Powers

variable (D : Powers V) {a b : ℝ}

attribute [simp] mul tr

@[simp] theorem one : D 0 0 = 1 := by simp [D.diag]

@[simp] theorem mul' (k s l t) (A : Matrix V α ℝ) : D k s * (D l t * A) = D (k + l) (s + t) * A := by
  rw [← Matrix.mul_assoc, mul]

theorem gram (k s) : (D k s)ᵀ * D k s = diagonal (D.g · ^ (k + k)) := by simp [show s + s = 0 by omega, D.diag]

theorem op (k : ℤ) (s : Fin 2) (hk : 0 ≤ k := by decide) : Op (D k s) 1 :=
  (Below.of_diag (D.gram k s)).op zero_le_one fun i => by simpa using zpow_le_one₀ (D.pos i) (D.le i) (add_nonneg hk hk)

theorem both (k l : ℤ) (s t : Fin 2) (Γ : Powers m) {A : Matrix m V ℝ} (h : ‖A‖ ≤ a) (hk : 0 ≤ k ∧ 0 ≤ l := by decide) :
    ‖Γ k s * A * D l t‖ ≤ a := by
  simpa using (D.op l t hk.2).rmul ((Γ.op k s hk.1).mul h)

theorem cycle (k s) (A : Matrix V V ℝ) : trace (D k s * A) = trace (A * D k s) := trace_mul_comm _ _

/-- A symmetric matrix is smallest when a weight is shared equally between its sides. -/
theorem even {A : Matrix V V ℝ} (tA : Aᵀ = A) (h : ‖A * D 2 0‖ ≤ a) (s : Fin 2) : ‖D 1 s * A * D 1 s‖ ≤ a := by
  refine le_of_sq_le_sq ?_ ((norm_nonneg _).trans h)
  --> ⊢ ‖D.mat 1 s * A * D.mat 1 s‖ ^ 2 ≤ a ^ 2
  rw [← ip_self, sq]
  --> ⊢ ip (D.mat 1 s * A * D.mat 1 s) (D.mat 1 s * A * D.mat 1 s) ≤ a * a
  simpa [ip_eq_trace, D.cycle, tA, show s + s = 0 by omega] using (abs_le.1 (nip h (ntr h))).2

def faded (w : m → ℝ) (E : Matrix m V ℝ) : Matrix m V ℝ := of fun i j => E i j / √(1 + (w i * D.g j) ^ 2)

theorem ip_le_faded {w : m → ℝ} {X E : Matrix m V ℝ} {e : ℝ} (ha : ‖X‖ ≤ a) (hb : ‖diagonal w * X * D 1 0‖ ≤ b) (he : ‖D.faded w E‖ ≤ e) :
    ip X E ≤ √(a ^ 2 + b ^ 2) * e := by
  refine (nip' X E (A := of fun i j => X i j * √(1 + (w i * D.g j) ^ 2)) (Real.le_sqrt_of_sq_le ?_) he ?_).2
  --> ⊢ ‖of fun i j => X i j * √(1 + (w i * D.g j) ^ 2)‖ ^ 2 ≤ a ^ 2 + b ^ 2
  · grw [← nsq ha, ← nsq hb]
    --> ⊢ ‖of fun i j => X i j * √(1 + (w i * D.g j) ^ 2)‖ ^ 2 ≤ ‖X‖ ^ 2 + ‖diagonal w * X * D.mat 1 0‖ ^ 2
    simp only [fnorm_sq, ← Finset.sum_add_distrib, diag, diagonal_mul, mul_diagonal, of_apply, zpow_one]
    --> ⊢ ∑ i, ∑ j, (X i j * √(1 + (w i * D.g j) ^ 2)) ^ 2 ≤ ∑ x, ∑ x_1, (X x x_1 ^ 2 + (w x * X x x_1 * D.g x_1) ^ 2)
    gcongr
    --> i : m;  a✝¹ : i ∈ Finset.univ;  j : V;  a✝ : j ∈ Finset.univ
    --> ⊢ (X i j * √(1 + (w i * D.g j) ^ 2)) ^ 2 ≤ X i j ^ 2 + (w i * X i j * D.g j) ^ 2
    rw [mul_pow, Real.sq_sqrt (by positivity)]
    --> ⊢ X i j ^ 2 * (1 + (w i * D.g j) ^ 2) ≤ X i j ^ 2 + (w i * X i j * D.g j) ^ 2
    linarith only
  --> ⊢ ip X E = ip (of fun i j => X i j * √(1 + (w i * D.g j) ^ 2)) (D.faded w E)
  · simp only [ip, faded, of_apply]
    --> ⊢ ∑ i, ∑ j, X i j * E i j = ∑ i, ∑ j, X i j * √(1 + (w i * D.g j) ^ 2) * (E i j / √(1 + (w i * D.g j) ^ 2))
    congr! 2
    --> x✝¹ : m;  a✝¹ : x✝¹ ∈ Finset.univ;  x✝ : V;  a✝ : x✝ ∈ Finset.univ
    --> ⊢ X x✝¹ x✝ * E x✝¹ x✝ = X x✝¹ x✝ * √(1 + (w x✝¹ * D.g x✝) ^ 2) * (E x✝¹ x✝ / √(1 + (w x✝¹ * D.g x✝) ^ 2))
    field_simp

end Powers

variable (m V) in
/-- The columns of `U` are about the eigenvectors of `K`, with the eigenvalues `D 2 1`. -/
structure Corner where
  K : Matrix m m ℝ
  U : Matrix m V ℝ
  D : Powers V
  Γ : Powers m
  tK : Kᵀ = K

namespace Corner

attribute [simp] tK

variable (c : Corner m V)

def ρ := c.K * c.U - c.U * c.D 2 1
def N := c.Uᵀ * c.U - 1
def R := c.K - c.U * c.D 2 1 * c.Uᵀ
def B := c.Γ (-1) 0 * c.U * c.D 1 0
def H := c.U * c.D 6 1
def E (k l : ℤ) := c.Γ k 0 * c.ρ * c.D l 0
def O (k l : ℤ) := c.D k 0 * c.N * c.D l 0
def Z := c.D 1 0 * (c.Uᵀ * c.ρ) * c.D 3 0
def F := c.Γ (-1) 0 * c.K * c.E 0 3
def T := c.Γ (-1) 0 * (c.K * c.K - c.U * c.D 4 0 * c.Uᵀ)
def cube := c.K * c.K * c.K - c.H * c.Uᵀ
def quart := c.Γ (-1) 0 * c.K * (c.K * c.K - c.U * c.D 4 0 * c.Uᵀ) * c.K * c.Γ (-1) 0
def P := c.Γ (-3) 0 * c.U * c.D 3 0
def Y := c.Γ (-1) 0 * (c.K * c.K * c.ρ - c.H * c.N) * c.D 1 0
def k := ip (c.E 0 4) (c.K * c.ρ * c.D 2 1)

@[simp] theorem tN : c.Nᵀ = c.N := by simp [N]

@[simp] theorem tR : c.Rᵀ = c.R := by simp [R]

theorem cycle (A : Matrix V m ℝ) : trace (c.U * A) = trace (A * c.U) := trace_mul_comm _ _

theorem rem_sq : ‖c.R‖ ^ 2 = ‖c.K‖ ^ 2 - ‖c.D 2 1‖ ^ 2 - 2 * ip c.ρ (c.U * c.D 2 1) + ip (c.O 1 1) (c.D 0 1 * c.O 1 1 * c.D 0 1) := by
  rw [R, norm_sub_rev, fnorm_sub_sq]
  --> ⊢ ‖c.U * c.D.mat 2 1 * c.Uᵀ‖ ^ 2 - 2 * ip (c.U * c.D.mat 2 1 * c.Uᵀ) c.K + ‖c.K‖ ^ 2 = …
  simp [← ip_self, ip_eq_trace, c.cycle, c.D.cycle, O, N, ρ]
  ring

variable {c} {a b e e' e₁ e₂ e₃ f₁ f₂ f₃ n o o' o₁ o₂ r s t u x z γ τ : ℝ}

theorem opU (h : ‖c.N‖ ≤ n) : Op c.U √(n + 1) := .sqrt (((Op.of_norm h).add .one).of (by simp [N]) le_rfl)

theorem nB {Y : Matrix V α ℝ} (hb : Op c.B b) (h : ‖Y‖ ≤ a) : ‖c.B * (c.D 0 1 * Y)‖ ≤ b * a := hb.mul (by simpa using (c.D.op 0 1).mul h)

theorem nRU {l : ℤ} (hu : Op c.U u) (he : ‖c.E 0 l‖ ≤ e) (ho : ‖c.O 2 l‖ ≤ o) : ‖c.R * c.U * c.D l 0‖ ≤ e + u * o :=
  nof (nsub he (hu.mul (c.D.both 0 0 1 0 c.D ho))) (by simp [R, E, O, N, ρ]) le_rfl

/-- The residual counts less in the rows with a large weight `w`, which are those where `U` is small. -/
theorem nZ {w : m → ℝ} (hn : ‖c.N‖ ≤ n) (hs : ‖diagonal w * c.U * c.D 1 0‖ ≤ s) (he : ‖c.D.faded w (c.E 0 4)‖ ≤ e) (ho : ‖c.O 3 3‖ ≤ o) :
    ‖c.Z‖ ≤ √((n + 1 + s ^ 2) * e ^ 2 + o ^ 2) := by
  obtain ⟨A, eA, tA⟩ : ∃ A, A = c.D 1 0 * (c.Uᵀ * c.K * c.U - c.D 2 1 - c.D 2 1 * c.N - c.N * c.D 2 1) * c.D 1 0 ∧ Aᵀ = A :=
    ⟨_, rfl, by simp [sub_right_comm]⟩
  have h0 : ‖A * c.D 2 0 - c.Z‖ ≤ o := nof ((norm_neg _).trans_le (c.D.both 0 0 1 0 c.D ho)) (by simp [eA, Z, O, N, ρ]; abel) le_rfl
  have h1 := c.D.ip_le_faded ((opU hn).mul (c.D.even tA le_rfl 0)) (nof (nmul hs (le_refl ‖A * c.D 2 0‖)) (by simp) le_rfl) he
  --> h1 : ip (c.U * (c.D.mat 1 0 * A * c.D.mat 1 0)) (c.E 0 4) ≤ √((√(n + 1) * ‖A * c.D.mat 2 0‖) ^ 2 + (s * ‖A * c.D.mat 2 0‖) ^ 2) * e
  have h2 : ip (c.U * (c.D 1 0 * A * c.D 1 0)) (c.E 0 4) = ip (A * c.D 2 0) c.Z := by simp [E, Z, ip_eq_trace, c.D.cycle]
  have n0 := (norm_nonneg _).trans hn
  --> n0 : 0 ≤ n
  rw [h2, mul_pow, mul_pow, ← add_mul, Real.sqrt_mul (by positivity), Real.sqrt_sq (norm_nonneg _), Real.sq_sqrt (by positivity)] at h1
  --> h1 : ip (A * c.D.mat 2 0) c.Z ≤ √(n + 1 + s ^ 2) * ‖A * c.D.mat 2 0‖ * e
  refine Real.le_sqrt_of_sq_le ?_
  --> ⊢ ‖c.Z‖ ^ 2 ≤ (n + 1 + s ^ 2) * e ^ 2 + o ^ 2
  linear_combination 2 * h1 + (fnorm_sub_sq _ _).ge.trans (nsq h0) + sq_nonneg (√(n + 1 + s ^ 2) * e - ‖A * c.D 2 0‖) +
    e ^ 2 * Real.sq_sqrt (show 0 ≤ n + 1 + s ^ 2 by positivity)

theorem nΓR (hb : Op c.B b) (h0 : ‖c.Γ (-1) 0 * c.K‖ ^ 2 - ‖c.B * c.D 1 0‖ ^ 2 = a) (τ0 : 0 ≤ τ)
    (hs : ‖c.B * diagonal fun i => (τ + c.D.g i ^ 2)⁻¹‖ ≤ s) (he : ‖c.E (-1) 1‖ ≤ e) (he' : ‖c.E (-1) 3‖ ≤ e')
    (ho : ‖c.O 1 1‖ ≤ o) (ho' : ‖c.O 1 3‖ ≤ o') : ‖c.Γ (-1) 0 * c.R‖ ≤ √(a + (τ * (b * o + 2 * e) + (b * o' + 2 * e')) * s) := by
  obtain ⟨A, hs, eA⟩ : ∃ A : Matrix m V ℝ, ‖A‖ ≤ s ∧ A * (τ • 1 + c.D 2 0)ᵀ = c.B := ⟨_, hs, by
    --> ⊢ (c.B * diagonal fun i => (τ + c.D.g i ^ 2)⁻¹) * (τ • 1 + c.D.mat 2 0)ᵀ = c.B
    ext i j
    --> i : m;  j : V
    --> ⊢ ((c.B * diagonal fun i => (τ + c.D.g i ^ 2)⁻¹) * (τ • 1 + c.D.mat 2 0)ᵀ) i j = c.B i j
    have := c.D.pos j
    --> this : 0 < c.D.g j
    simp [c.D.diag]
    --> ⊢ τ * (c.B i j * (τ + c.D.g j ^ 2)⁻¹) + c.B i j * ((τ + c.D.g j ^ 2)⁻¹ * c.D.g j ^ 2) = c.B i j
    field_simp⟩
  let Y := c.B * (c.D 0 1 * c.O 1 1) - (2 : ℝ) • c.E (-1) 1
  have nY : ‖Y * c.D 0 1 * (τ • 1 + c.D 2 0)‖ ≤ τ * (b * o + 2 * e) + (b * o' + 2 * e') :=
    nof ((c.D.op 0 1).rmul (nadd (nscal (abs_of_nonneg τ0).le (nsub (nB hb ho) (nscal abs_two.le he)))
      (nsub (nB hb ho') (nscal abs_two.le he')))) (by simp [Y, O, E]) (by simp)
  grw [← (abs_le.1 (nip nY hs)).2, ip_mul_right, eA, ← h0]
  --> ⊢ ‖c.Γ.mat (-1) 0 * c.R‖ ≤ √(‖c.Γ.mat (-1) 0 * c.K‖ ^ 2 - ‖c.B * c.D.mat 1 0‖ ^ 2 + ip (Y * c.D.mat 0 1) c.B)
  refine Real.le_sqrt_of_sq_le ?_
  --> ⊢ ‖c.Γ.mat (-1) 0 * c.R‖ ^ 2 ≤ ‖c.Γ.mat (-1) 0 * c.K‖ ^ 2 - ‖c.B * c.D.mat 1 0‖ ^ 2 + ip (Y * c.D.mat 0 1) c.B
  rw [R, Matrix.mul_sub, ← Matrix.mul_assoc, fnorm_sub_sq, ← ip_self (_ * c.Uᵀ), ← ip_mul_right, ← ip_mul_right, ← ip_self (c.B * _),
    ip_mul_right _ c.B, ip_mul_right _ Y]
  --> ⊢ ‖c.Γ.mat (-1) 0 * c.K‖ ^ 2 - 2 * ip (c.Γ.mat (-1) 0 * c.K * c.U) (c.Γ.mat (-1) 0 * (c.U * c.D.mat 2 1)) + ip (c.Γ.mat (-1) 0 * (c.U * c.D.mat 2 1) * c.Uᵀ * c.U) (c.Γ.mat (-1) 0 * (c.U * c.D.mat 2 1)) ≤ ‖c.Γ.mat (-1) 0 * c.K‖ ^ 2 - ip c.B (c.B * c.D.mat 1 0 * (c.D.mat 1 0)ᵀ) + ip Y (c.B * (c.D.mat 0 1)ᵀ)
  have h1 (X : Matrix m V ℝ) := ip_mul_right (c.D 1 0) X (c.B * c.D 0 1)
  --> h1 : ∀ (X : Matrix m V ℝ), ip (X * c.D.mat 1 0) (c.B * c.D.mat 0 1) = ip X (c.B * c.D.mat 0 1 * (c.D.mat 1 0)ᵀ)
  have h2 := h1 (c.Γ (-1) 0 * c.K * c.U)
  --> h2 : ip (c.Γ.mat (-1) 0 * c.K * c.U * c.D.mat 1 0) (c.B * c.D.mat 0 1) = ip (c.Γ.mat (-1) 0 * c.K * c.U) (c.B * c.D.mat 0 1 * (c.D.mat 1 0)ᵀ)
  have h3 := h1 (c.B * c.D 1 1 * c.Uᵀ * c.U)
  --> h3 : ip (c.B * c.D.mat 1 1 * c.Uᵀ * c.U * c.D.mat 1 0) (c.B * c.D.mat 0 1) = ip (c.B * c.D.mat 1 1 * c.Uᵀ * c.U) (c.B * c.D.mat 0 1 * (c.D.mat 1 0)ᵀ)
  have h4 := ip_mul_right (c.D 2 1) c.B (c.B * c.D 0 1)
  --> h4 : ip (c.B * c.D.mat 2 1) (c.B * c.D.mat 0 1) = ip c.B (c.B * c.D.mat 0 1 * (c.D.mat 2 1)ᵀ)
  simp [Y, B, O, E, N, ρ, ip_sub_left, ip_smul_left] at h2 h3 h4 ⊢
  --> h2 : ip (c.Γ.mat (-1) 0 * (c.K * (c.U * c.D.mat 1 0))) (c.Γ.mat (-1) 0 * (c.U * c.D.mat 1 1)) = ip (c.Γ.mat (-1) 0 * (c.K * c.U)) (c.Γ.mat (-1) 0 * (c.U * c.D.mat 2 1))
  --> h3 : ip (c.Γ.mat (-1) 0 * (c.U * (c.D.mat 2 1 * (c.Uᵀ * (c.U * c.D.mat 1 0))))) (c.Γ.mat (-1) 0 * (c.U * c.D.mat 1 1)) = ip (c.Γ.mat (-1) 0 * (c.U * (c.D.mat 2 1 * (c.Uᵀ * c.U)))) (c.Γ.mat (-1) 0 * (c.U * c.D.mat 2 1))
  --> h4 : ip (c.Γ.mat (-1) 0 * (c.U * c.D.mat 3 1)) (c.Γ.mat (-1) 0 * (c.U * c.D.mat 1 1)) = ip (c.Γ.mat (-1) 0 * (c.U * c.D.mat 1 0)) (c.Γ.mat (-1) 0 * (c.U * c.D.mat 3 0))
  --> ⊢ (long)
  linarith only [h2, h3, h4]

theorem nF (hb : Op c.B b) (hz : ‖c.Z‖ ≤ z) (hγ : ‖c.Γ (-1) 0 * c.R‖ ≤ γ) (he : ‖c.E 0 3‖ ≤ e) : ‖c.F‖ ≤ b * z + γ * e :=
  nof (nadd (nB hb hz) (nmul hγ he)) (by simp [F, B, Z, R, E]) le_rfl

theorem nk (hz : ‖c.Z‖ ≤ z) (hr : ‖c.R‖ ≤ r) (he : ‖c.E 0 3‖ ≤ e) : |c.k| ≤ z * z + e * (r * e) := by
  grw [← nip hz (c.D.both 0 0 1 1 c.D hz), ← nip he (c.D.both 0 0 0 1 c.Γ (nmul hr he)), ← abs_add_le]
  --> ⊢ |c.k| ≤ |ip c.Z (c.D.mat 0 1 * c.Z * c.D.mat 0 1) + ip (c.E 0 3) (c.Γ.mat 0 0 * (c.R * c.E 0 3) * c.D.mat 0 1)|
  simp [k, Z, R, E, ip_eq_trace, c.D.cycle]

theorem nT (hu : Op c.U u) (hb : Op c.B b) (hr : ‖c.R‖ ≤ r) (hγ : ‖c.Γ (-1) 0 * c.R‖ ≤ γ) (he : ‖c.E 0 1‖ ≤ e) (he' : ‖c.E (-1) 2‖ ≤ e')
    (ho : ‖c.O 2 1‖ ≤ o) : ‖c.T‖ ≤ γ * r + b * e + u * (e' + b * o) := by
  refine nof (nadd (nadd (nmul hγ hr) (nB hb (ntr he))) (hu.tr.rmul (c.D.both 0 0 0 1 c.Γ (nsub he' (nB hb (ntr ho)))))) ?_ le_rfl
  --> ⊢ c.T = c.Γ.mat (-1) 0 * c.R * c.R + c.B * (c.D.mat 0 1 * (c.E 0 1)ᵀ) + c.Γ.mat 0 0 * (c.E (-1) 2 - c.B * (c.D.mat 0 1 * (c.O 2 1)ᵀ)) * c.D.mat 0 1 * c.Uᵀ
  simp [T, R, B, E, O, N, ρ]
  abel

theorem nquart (hb : Op c.B b) (ht : ‖c.T‖ ≤ t) (hF : ‖c.F‖ ≤ a) (he : ‖c.E (-1) 2‖ ≤ e) (ho : ‖c.O 3 3‖ ≤ o) :
    ‖c.quart‖ ≤ t * t + b * (2 * a + b * o) + e * e := by
  refine nof (nsub (nsub (nadd (nmul ht (ntr ht)) (nadd (hb.tr.rmul hF) (hb.mul (ntr hF)))) (hb.tr.rmul (hb.mul ho))) (nmul he (ntr he))) ?_ (by linarith only)
  --> ⊢ c.quart = c.T * c.Tᵀ + (c.F * c.Bᵀ + c.B * c.Fᵀ) - c.B * c.O 3 3 * c.Bᵀ - c.E (-1) 2 * (c.E (-1) 2)ᵀ
  simp [quart, T, F, B, E, O, N, ρ]
  abel

theorem nY (hb : Op c.B b) (hz : ‖c.Z‖ ≤ z) (ht : ‖c.T‖ ≤ t) (he : ‖c.E 0 1‖ ≤ e) (ho : ‖c.O 3 3‖ ≤ o) : ‖c.Y‖ ≤ b * (z + o) + t * e := by
  refine nof (nadd (hb.mul (ntr (nsub hz (c.D.both 0 0 1 0 c.D ho)))) (nmul ht he)) ?_ le_rfl
  --> ⊢ c.Y = c.B * (c.Z - c.D.mat 0 1 * c.O 3 3 * c.D.mat 0 0)ᵀ + c.T * c.E 0 1
  simp [Y, T, Z, H, B, E, O, N, ρ]
  abel

theorem ncube (hu : Op c.U u) (hr : ‖c.R‖ ≤ r) (hz : ‖c.Z‖ ≤ z) (h0 : ‖c.E 0 4‖ ≤ e) (h1 : ‖c.E 0 3‖ ≤ e₁) (h2 : ‖c.E 0 2‖ ≤ e₂)
    (h3 : ‖c.E 0 1‖ ≤ e₃) (g1 : ‖c.R * c.U * c.D 3 0‖ ≤ f₁) (g2 : ‖c.R * c.U * c.D 2 0‖ ≤ f₂) (g3 : ‖c.R * c.U * c.D 1 0‖ ≤ f₃)
    (ho : ‖c.O 3 3‖ ≤ o) (ho₁ : ‖c.O 1 1‖ ≤ o₁) (ho₂ : ‖c.O 1 3‖ ≤ o₂) :
    let a := z + o + o₁ * (o₂ + u * f₂)
    let x := e ^ 2 + 2 * e₁ * r * f₁ + (r * f₂) ^ 2 + o₁ * (e₁ + r * f₃) ^ 2
    ‖c.cube‖ ^ 2 - ‖c.E 0 4‖ ^ 2 ≤ (√(r ^ 6 + 4 * r ^ 2 * f₂ * e₂ + f₃ ^ 2 * r * (4 * r ^ 2 + 2 * u * f₂) + 2 * x +
      2 * (z + f₃ ^ 2) ^ 2 + 4 * a * (z + f₃ ^ 2) + a ^ 2) + e₃ * e₃) ^ 2 - e ^ 2 := by
  intro a x
  --> a x : ℝ
  --> ⊢ ‖c.cube‖ ^ 2 - ‖c.E 0 4‖ ^ 2 ≤ (√(r ^ 6 + 4 * r ^ 2 * f₂ * e₂ + f₃ ^ 2 * r * (4 * r ^ 2 + 2 * u * f₂) + 2 * x + 2 * (z + f₃ ^ 2) ^ 2 + 4 * a * (z + f₃ ^ 2) + a ^ 2) + e₃ * e₃) ^ 2 - e ^ 2
  let A := c.D 1 0 * (c.Uᵀ * c.R * c.U) * c.D 1 0
  let X := c.ρ * c.D 4 0 + c.R * (c.R * c.U * c.D 2 1)
  let Q := c.U * (c.D 1 1 * A * c.D 1 1) * c.Uᵀ
  have nX : ‖X * c.Uᵀ‖ ^ 2 ≤ x + (‖c.E 0 4‖ ^ 2 - e ^ 2) := by
    have := nsq (nmul hr (c.D.both 0 0 0 1 c.Γ g2))
    --> this : ‖c.R * (c.Γ.mat 0 0 * (c.R * c.U * c.D.mat 2 0) * c.D.mat 0 1)‖ ^ 2 ≤ (r * f₂) ^ 2
    have h := (nip' (c.E 0 4) (c.R * (c.R * c.U * c.D 2 1)) h1 (nmul hr (c.D.both 0 0 0 1 c.Γ g1)) (by unfold E; cyclic)).2
    --> h : ip (c.E 0 4) (c.R * (c.R * c.U * c.D.mat 2 1)) ≤ e₁ * (r * f₁)
    have low : ‖X * c.D (-1) 0‖ ≤ _ := nof (nadd h1 (nmul hr (c.D.both 0 0 0 1 c.Γ g3))) (by simp [X, E]) le_rfl
    --> low : ‖X * c.D.mat (-1) 0‖ ≤ e₁ + r * f₃
    have eq (X : Matrix m V ℝ) : ‖X * c.Uᵀ‖ ^ 2 = ‖X‖ ^ 2 + ip (X * c.D (-1) 0 * c.O 1 1) (X * c.D (-1) 0) := by
      simp [← ip_self, ip_eq_trace', O, N]
    grw [eq, (abs_le.1 (nip (nmul low ho₁) low)).2]
    --> ⊢ ‖X‖ ^ 2 + (e₁ + r * f₃) * o₁ * (e₁ + r * f₃) ≤ x + (‖c.E 0 4‖ ^ 2 - e ^ 2)
    simp [X, fnorm_add_sq, E] at this h ⊢
    --> this : ‖c.R * (c.R * (c.U * c.D.mat 2 1))‖ ^ 2 ≤ (r * f₂) ^ 2
    --> h : ip (c.ρ * c.D.mat 4 0) (c.R * (c.R * (c.U * c.D.mat 2 1))) ≤ e₁ * (r * f₁)
    --> ⊢ ‖c.ρ * c.D.mat 4 0‖ ^ 2 + 2 * ip (c.ρ * c.D.mat 4 0) (c.R * (c.R * (c.U * c.D.mat 2 1))) + ‖c.R * (c.R * (c.U * c.D.mat 2 1))‖ ^ 2 + (e₁ + r * f₃) * o₁ * (e₁ + r * f₃) ≤ x + (‖c.ρ * c.D.mat 4 0‖ ^ 2 - e ^ 2)
    linarith only [this, h]
  have nA : ‖A‖ ≤ u * f₂ := c.D.even (by simp) (by simpa using hu.tr.mul g2) 0
  have nQ : ‖c.D 0 1 * A * c.D 1 1 * c.Uᵀ * c.U * c.D 1 0‖ ≤ a := nof (nadd (c.D.both 0 0 1 1 c.D
    (nsub (nsub hz (c.D.both 0 0 1 0 c.D ho)) (nmul ho₁ (c.D.both 0 0 1 0 c.D ho₂)))) (nmul (c.D.both 0 0 1 1 c.D nA) ho₁))
    (by simp [A, Z, R, O, N, ρ]; abel) (by linarith only)
  have nY : ‖c.D 1 0 * c.Uᵀ * X * c.D (-1) 0‖ ≤ _ := nof (nadd hz (nmul (ntr g3) (c.D.both 0 0 0 1 c.Γ g3))) (by simp [X, Z]) le_rfl
  --> nY : ‖c.D.mat 1 0 * c.Uᵀ * X * c.D.mat (-1) 0‖ ≤ z + f₃ * f₃
  have eq : c.cube = c.R * c.R * c.R + X * c.Uᵀ + (X * c.Uᵀ)ᵀ + Q + c.Γ 0 0 * c.E 0 1 * c.D 0 1 * (c.E 0 1)ᵀ := by
    simp [Q, X, A, cube, H, R, E, ρ]
    abel
  have key := four_sq _ ip_transpose (c.R * c.R * c.R) (X * c.Uᵀ) Q (by simp) (by simp [Q, A])
  --> key : ‖c.R * c.R * c.R + X * c.Uᵀ + (X * c.Uᵀ)ᵀ + Q‖ ^ 2 = ‖c.R * c.R * c.R‖ ^ 2 + 4 * ip (c.R * c.R * c.R) (X * c.Uᵀ) + 2 * ip (c.R * c.R * c.R) Q + 2 * ip (X * c.Uᵀ) (X * c.Uᵀ)ᵀ + 2 * ‖X * c.Uᵀ + Q‖ ^ 2 - ‖Q‖ ^ 2
  have b0 : ip (c.R * c.R * c.R) (X * c.Uᵀ) ≤ r * f₂ * (r * e₂) + r * (r * f₃) * (r * f₃) := by
    rw [Matrix.add_mul, ip_add_right]
    --> ⊢ ip (c.R * c.R * c.R) (c.ρ * c.D.mat 4 0 * c.Uᵀ) + ip (c.R * c.R * c.R) (c.R * (c.R * c.U * c.D.mat 2 1) * c.Uᵀ) ≤ …
    exact add_le_add (nip' _ _ (nmul hr g2) (nmul hr h2) (by unfold E; cyclic)).2 (nip' _ _ (nmul hr (nmul hr g3)) (nmul hr (c.D.both 0 0 0 1 c.Γ g3))).2
  have b1 := (nip' (c.R * c.R * c.R) Q (nmul (ntr g3) (nmul hr g3)) (c.D.both 0 0 1 1 c.D nA) (by simp only [Q, A]; cyclic)).2
  --> b1 : ip (c.R * c.R * c.R) Q ≤ f₃ * (r * f₃) * (u * f₂)
  have b2 := (nip' (X * c.Uᵀ) (X * c.Uᵀ)ᵀ nY (ntr nY)).2
  --> b2 : ip (X * c.Uᵀ) (X * c.Uᵀ)ᵀ ≤ (z + f₃ * f₃) * (z + f₃ * f₃)
  have b3 := (nip' (X * c.Uᵀ) Q nY nQ (by simp [Q, ip_eq_trace, c.cycle, c.D.cycle])).2
  --> b3 : ip (X * c.Uᵀ) Q ≤ (z + f₃ * f₃) * a
  have b4 := (nip' Q Qᵀ nQ (ntr nQ) (by simp [Q, ip_eq_trace', c.cycle, c.D.cycle])).2
  --> b4 : ip Q Qᵀ ≤ a * a
  rw [show Qᵀ = Q by simp [Q, A], ip_self] at b4
  --> b4 : ‖Q‖ ^ 2 ≤ a * a
  rw [fnorm_add_sq (X * _)] at key
  --> key : … = … + 2 * (‖X * c.Uᵀ‖ ^ 2 + 2 * ip (X * c.Uᵀ) Q + ‖Q‖ ^ 2) - ‖Q‖ ^ 2
  have last {y s d : ℝ} (hd : 0 ≤ d) (h : y ^ 2 + 2 * d ≤ s) : (y + e₃ * e₃) ^ 2 + d ≤ (√s + e₃ * e₃) ^ 2 := by
    have : y ^ 2 ≤ s := by linarith only [h, hd]
    linear_combination h + hd + 2 * e₃ ^ 2 * Real.le_sqrt_of_sq_le this - Real.sq_sqrt ((sq_nonneg _).trans this)
  grw [eq, nadd le_rfl (nmul (c.D.both 0 0 0 1 c.Γ h3) (ntr h3)), le_sub_iff_add_le, sub_add_comm, add_comm]
  --> ⊢ (‖c.R * c.R * c.R + X * c.Uᵀ + (X * c.Uᵀ)ᵀ + Q‖ + e₃ * e₃) ^ 2 + (e ^ 2 - ‖c.E 0 4‖ ^ 2) ≤ …
  refine last (sub_nonneg.2 (nsq h0)) ?_
  --> ⊢ … ^ 2 + 2 * (e ^ 2 - ‖c.E 0 4‖ ^ 2) ≤ … + a ^ 2
  linear_combination key + 4 * b0 + 2 * b1 + 2 * b2 + 4 * b3 + b4 + nsq (nmul (nmul hr hr) hr) + 2 * nX

variable (c)

theorem moments : ip (c.D 6 0) (c.O 3 3) = ‖c.H‖ ^ 2 - ‖c.D 6 0‖ ^ 2 ∧
    ip (c.K * c.ρ * c.D 2 1) (c.H + c.E 0 4) = ip c.H (c.E 0 4) + ‖c.E 0 4‖ ^ 2 + c.k ∧
    ‖c.K * c.K * c.K‖ ^ 2 = ‖c.cube‖ ^ 2 + ‖c.D 6 0‖ ^ 2 + 6 * ip c.H (c.E 0 4) + 4 * ‖c.E 0 4‖ ^ 2 + 2 * c.k -
      ip (c.O 3 3) (c.D 0 1 * c.O 3 3 * c.D 0 1) := by
  rw [cube, norm_sub_rev, fnorm_sub_sq]
  --> ⊢ … ∧ … ∧ ‖c.K * c.K * c.K‖ ^ 2 = ‖c.H * c.Uᵀ‖ ^ 2 - 2 * ip (c.H * c.Uᵀ) (c.K * c.K * c.K) + ‖c.K * c.K * c.K‖ ^ 2 + ‖c.D.mat 6 0‖ ^ 2 + 6 * ip c.H (c.E 0 4) + 4 * ‖c.E 0 4‖ ^ 2 + 2 * c.k - …
  and_intros <;> simp [← ip_self, ip_eq_trace, c.cycle, c.D.cycle, k, E, O, H, N, ρ]
  ring

/-- This replaces `quart` after one more step of the iteration has added `L` to `K`. -/
def Δ (L : Matrix m m ℝ) := c.Γ (-1) 0 * c.K * ((c.K + L) * (c.K + L) - c.U * c.D 4 0 * c.Uᵀ) * c.K * c.Γ (-1) 0

variable {c} {L : Matrix m m ℝ} {d y δ κ : ℝ}

theorem nΔ (tL : Lᵀ = L) (op : Op (c.Γ (-1) 0 * c.K * c.Γ (-1) 0) 1.36) (hb : Op c.B 1.03) (ht : Op c.T t) (hd : ‖c.Γ 1 0 * L‖ ≤ d)
    (hκ : ‖c.Γ (-1) 0 * c.K * L * c.U * c.D 3 0‖ ≤ κ) (hδ : ‖c.quart‖ ≤ δ) : ‖c.Δ L‖ ≤ δ + 2.06 * κ + 2.72 * t * d + (1.36 * d) ^ 2 := by
  have h := nadd (hb.tr.rmul hκ) (ht.tr.rmul (op.mul hd))
  --> h : ‖c.Γ.mat (-1) 0 * c.K * L * c.U * c.D.mat 3 0 * c.Bᵀ + c.Γ.mat (-1) 0 * c.K * c.Γ.mat (-1) 0 * (c.Γ.mat 1 0 * L) * c.Tᵀ‖ ≤ 1.03 * κ + t * (1.36 * d)
  refine nof (nadd (nadd hδ (nadd h (ntr h))) (nmul (op.mul hd) (ntr (op.mul hd)))) ?_ (by linarith only)
  --> ⊢ c.Δ L = c.quart + (c.Γ.mat (-1) 0 * c.K * L * c.U * c.D.mat 3 0 * c.Bᵀ + c.Γ.mat (-1) 0 * c.K * c.Γ.mat (-1) 0 * (c.Γ.mat 1 0 * L) * c.Tᵀ + (c.Γ.mat (-1) 0 * c.K * L * c.U * c.D.mat 3 0 * c.Bᵀ + c.Γ.mat (-1) 0 * c.K * c.Γ.mat (-1) 0 * (c.Γ.mat 1 0 * L) * c.Tᵀ)ᵀ) + c.Γ.mat (-1) 0 * c.K * c.Γ.mat (-1) 0 * (c.Γ.mat 1 0 * L) * (c.Γ.mat (-1) 0 * c.K * c.Γ.mat (-1) 0 * (c.Γ.mat 1 0 * L))ᵀ
  simp [Δ, quart, B, T, tL]
  abel

theorem first_order (f : Matrix m V ℝ → Matrix m V ℝ) (hf : ∀ A B, ip (f A) (f B) = ip A B)
    (fix : f (c.H + c.E 0 4) = c.H + c.E 0 4 ∧ f (c.E 0 4) = c.E 0 4 ∧ f (L * c.ρ * c.D 2 1) = L * c.ρ * c.D 2 1 ∧ f (L * c.U * c.D 4 0) = c.K * c.ρ * c.D 2 1)
    (tL : Lᵀ = L) (op : Op (c.Γ (-1) 0 * c.K * c.Γ (-1) 0) 1.36) (hb : Op c.B 1.03) (ht : Op c.T t) (hd : ‖c.Γ 1 0 * L‖ ≤ d) (hd' : ‖c.E (-1) 2‖ ≤ d)
    (hF : ‖c.F‖ ≤ a) (hF' : ‖c.Γ 1 0 * L * c.U * c.D 3 0‖ ≤ a) (hκ : ‖c.Γ (-1) 0 * c.K * L * c.U * c.D 3 0‖ ≤ κ) (hy : ‖c.Y‖ ≤ y)
    (he : ‖c.E 0 4‖ ≤ e) (hr : ‖c.cube‖ ≤ r) (hδ : ‖c.Δ L‖ ≤ δ) :
    |‖(c.K + L) * c.K * (c.K + L)‖ ^ 2 - ‖(c.K + L) * c.K * c.U * c.D 2 1‖ ^ 2 - (‖c.K * c.K * c.K‖ ^ 2 - ‖c.H + c.E 0 4‖ ^ 2 + 2 * c.k)| ≤
      a * (6 * a + 4 * y + 2 * κ) + 2 * (1.03 * a + t * d) ^ 2 + 4 * r * t * d + d ^ 2 * (2.72 * r + 2 * δ + 2 * e + 2 * d ^ 2) := by
  have s1 := four_sq _ ip_transpose (c.K * c.K * c.K) (L * c.K * c.K) (L * c.K * L) (by simp) (by simp [tL])
  --> s1 : ‖c.K * c.K * c.K + L * c.K * c.K + (L * c.K * c.K)ᵀ + L * c.K * L‖ ^ 2 = ‖c.K * c.K * c.K‖ ^ 2 + 4 * ip (c.K * c.K * c.K) (L * c.K * c.K) + 2 * ip (c.K * c.K * c.K) (L * c.K * L) + 2 * ip (L * c.K * c.K) (L * c.K * c.K)ᵀ + 2 * ‖L * c.K * c.K + L * c.K * L‖ ^ 2 - ‖L * c.K * L‖ ^ 2
  have s2 := four_sq f hf _ (L * c.U * c.D 4 0) _ fix.1 fix.2.2.1
  --> s2 : ‖c.H + c.E 0 4 + L * c.U * c.D.mat 4 0 + f (L * c.U * c.D.mat 4 0) + L * c.ρ * c.D.mat 2 1‖ ^ 2 = ‖c.H + c.E 0 4‖ ^ 2 + 4 * ip (c.H + c.E 0 4) (L * c.U * c.D.mat 4 0) + 2 * ip (c.H + c.E 0 4) (L * c.ρ * c.D.mat 2 1) + 2 * ip (L * c.U * c.D.mat 4 0) (f (L * c.U * c.D.mat 4 0)) + 2 * ‖L * c.U * c.D.mat 4 0 + L * c.ρ * c.D.mat 2 1‖ ^ 2 - ‖L * c.ρ * c.D.mat 2 1‖ ^ 2
  have hk := hf (c.E 0 4) (L * c.U * c.D 4 0)
  --> hk : ip (f (c.E 0 4)) (f (L * c.U * c.D.mat 4 0)) = ip (c.E 0 4) (L * c.U * c.D.mat 4 0)
  simp only [fix, ip_add_left] at s2 hk
  --> s2 : ‖… + c.K * c.ρ * c.D.mat 2 1 + L * c.ρ * c.D.mat 2 1‖ ^ 2 = ‖c.H + c.E 0 4‖ ^ 2 + 4 * (ip c.H (L * c.U * c.D.mat 4 0) + ip (c.E 0 4) (L * c.U * c.D.mat 4 0)) + 2 * (ip c.H (L * c.ρ * c.D.mat 2 1) + ip (c.E 0 4) (L * c.ρ * c.D.mat 2 1)) + 2 * ip (L * c.U * c.D.mat 4 0) (c.K * c.ρ * c.D.mat 2 1) + … - ‖L * c.ρ * c.D.mat 2 1‖ ^ 2
  --> hk : ip (c.E 0 4) (c.K * c.ρ * c.D.mat 2 1) = ip (c.E 0 4) (L * c.U * c.D.mat 4 0)
  rw [show _ + L * c.K * L = (c.K + L) * c.K * (c.K + L) by simp [tL, add_assoc]] at s1
  --> s1 : ‖(c.K + L) * c.K * (c.K + L)‖ ^ 2 = …
  rw [show _ + L * c.ρ * c.D 2 1 = (c.K + L) * c.K * c.U * c.D 2 1 by simp [H, E, ρ]; abel] at s2
  --> s2 : ‖(c.K + L) * c.K * c.U * c.D.mat 2 1‖ ^ 2 = …
  have nV : ‖L * c.K * L‖ ≤ _ := nof (nmul (ntr hd) (op.mul hd)) (by simp [tL]) le_rfl
  --> nV : ‖L * c.K * L‖ ≤ d * (1.36 * d)
  have nΛ : ‖L * c.ρ * c.D 2 1‖ ≤ _ := nof (nmul (ntr hd) (c.D.both 0 0 0 1 c.Γ hd')) (by simp [tL, E]) le_rfl
  --> nΛ : ‖L * c.ρ * c.D.mat 2 1‖ ≤ d * d
  have nW : ‖c.Γ 1 0 * L * c.K * c.K * c.Γ (-1) 0‖ ≤ _ := nof (nadd (hb.tr.rmul hF') (ht.tr.rmul hd)) (by simp [B, T]) le_rfl
  --> nW : ‖c.Γ.mat 1 0 * L * c.K * c.K * c.Γ.mat (-1) 0‖ ≤ 1.03 * a + t * d
  have b1 := nip' (L * c.K * c.K) (L * c.K * c.K)ᵀ nW (ntr nW)
  --> b1 : -((1.03 * a + t * d) * (1.03 * a + t * d)) ≤ ip (L * c.K * c.K) (L * c.K * c.K)ᵀ ∧ ip (L * c.K * c.K) (L * c.K * c.K)ᵀ ≤ (1.03 * a + t * d) * (1.03 * a + t * d)
  have b2 := nip' (L * c.U * c.D 4 0) (c.K * c.ρ * c.D 2 1) hF' (c.D.both 0 0 0 1 c.Γ hF) (by unfold F E; /-> ⊢ ip (L * c.U * c.D.mat 4 0) (c.K * c.ρ * c.D.mat 2 1) = ip (c.Γ.mat 1 0 * L * c.U * c.D.mat 3 0) (c.Γ.mat 0 0 * (c.Γ.mat (-1) 0 * c.K * (c.Γ.mat 0 0 * c.ρ * c.D.mat 3 0)) * c.D.mat 0 1) -/ cyclic)
  --> b2 : -(a * a) ≤ ip (L * c.U * c.D.mat 4 0) (c.K * c.ρ * c.D.mat 2 1) ∧ ip (L * c.U * c.D.mat 4 0) (c.K * c.ρ * c.D.mat 2 1) ≤ a * a
  have b3 := nip' (c.H * c.Uᵀ) (L * c.K * L) hF' (c.D.both 0 0 0 1 c.Γ hκ) (by simp [H, tL, ip_eq_trace, c.cycle, c.D.cycle])
  --> b3 : -(a * κ) ≤ ip (c.H * c.Uᵀ) (L * c.K * L) ∧ ip (c.H * c.Uᵀ) (L * c.K * L) ≤ a * κ
  have b4 := abs_le.1 (nip (nmul hδ hd) hd)
  --> b4 : -(δ * d * d) ≤ ip (c.Δ L * (c.Γ.mat 1 0 * L)) (c.Γ.mat 1 0 * L) ∧ ip (c.Δ L * (c.Γ.mat 1 0 * L)) (c.Γ.mat 1 0 * L) ≤ δ * d * d
  have b5 := abs_le.1 (nip hr (ht.rmul (ntr hd)))
  --> b5 : -(r * (t * d)) ≤ ip c.cube ((c.Γ.mat 1 0 * L)ᵀ * c.T) ∧ ip c.cube ((c.Γ.mat 1 0 * L)ᵀ * c.T) ≤ r * (t * d)
  have b6 := abs_le.1 (nip hr nV)
  --> b6 : -(r * (d * (1.36 * d))) ≤ ip c.cube (L * c.K * L) ∧ ip c.cube (L * c.K * L) ≤ r * (d * (1.36 * d))
  rw [cube, ip_sub_left] at b6
  --> b6 : -(r * (d * (1.36 * d))) ≤ ip (c.K * c.K * c.K) (L * c.K * L) - ip (c.H * c.Uᵀ) (L * c.K * L) ∧ ip (c.K * c.K * c.K) (L * c.K * L) - ip (c.H * c.Uᵀ) (L * c.K * L) ≤ r * (d * (1.36 * d))
  have e1 : ip c.H (L * c.ρ * c.D 2 1) = ip (c.E 0 4) (L * c.U * c.D 4 0) := by rw [ip_comm c.H]; /-> ⊢ ip (L * c.ρ * c.D.mat 2 1) c.H = ip (c.E 0 4) (L * c.U * c.D.mat 4 0) -/ simp [H, E, tL, ip_eq_trace, c.D.cycle]
  have e2 : ‖L * c.K * c.K + L * c.K * L‖ ^ 2 - ‖L * c.U * c.D 4 0 + L * c.ρ * c.D 2 1‖ ^ 2 = ip (c.Δ L * (c.Γ 1 0 * L)) (c.Γ 1 0 * L) := by
    rw [ip_eq_trace]
    --> ⊢ … = ((c.Δ L * (c.Γ.mat 1 0 * L))ᵀ * (c.Γ.mat 1 0 * L)).trace
    simp [← ip_self, ip_eq_trace', Δ, ρ, tL]
    --> ⊢ (L * (c.K * (c.K * (c.K * (c.K * L))))).trace + (L * (c.K * (L * (c.K * (c.K * L))))).trace + ((L * (c.K * (c.K * (L * (c.K * L))))).trace + (L * (c.K * (L * (L * (c.K * L))))).trace) = (L * (c.K * (c.K * (c.K * (c.K * L))))).trace + (L * (c.K * (c.K * (L * (c.K * L))))).trace + ((L * (c.K * (L * (c.K * (c.K * L))))).trace + (L * (c.K * (L * (L * (c.K * L))))).trace)
    ring
  have e3 : ip (c.K * c.K * c.K) (L * c.K * c.K) = ip c.cube ((c.Γ 1 0 * L)ᵀ * c.T) + ip (c.Γ 1 0 * L * c.U * c.D 3 0) c.Y +
      ip c.H (L * c.U * c.D 4 0) + 2 * ip (c.E 0 4) (L * c.U * c.D 4 0) + 2 * ip (L * c.U * c.D 4 0) (c.K * c.ρ * c.D 2 1) := by
    have := ip_transpose L (c.K * c.K * c.H * c.Uᵀ)
    --> this : ip Lᵀ (c.K * c.K * c.H * c.Uᵀ)ᵀ = ip L (c.K * c.K * c.H * c.Uᵀ)
    simp only [ip_comm (c.K * c.K * c.K), ip_comm c.H, ip_comm (c.E 0 4), ip_comm c.cube]
    --> ⊢ ip (L * c.K * c.K) (c.K * c.K * c.K) = ip ((c.Γ.mat 1 0 * L)ᵀ * c.T) c.cube + … + ip (L * c.U * c.D.mat 4 0) c.H + 2 * ip (L * c.U * c.D.mat 4 0) (c.E 0 4) + …
    simp [ip_eq_trace', cube, T, Y, H, E, N, ρ, tL, c.Γ.cycle] at this ⊢
    --> this : (L * (c.K * (c.K * (c.U * (c.D.mat 6 1 * c.Uᵀ))))).trace = (L * (c.U * (c.D.mat 6 1 * (c.Uᵀ * (c.K * c.K))))).trace
    --> ⊢ (long)
    linear_combination this
  rw [abs_le, k]
  constructor <;> linarith only [s1, s2, hk, b1, b2, b3, b4, b5, b6, e1, e2, e3, abs_le.1 (nip hF' hy), abs_le.1 (nip he nΛ), nsq nV, nsq nΛ,
    sq_nonneg ‖L * c.K * L‖, sq_nonneg ‖L * c.ρ * c.D 2 1‖]

end Corner

end
end Kg

end

section -- K.Schur


/-! Schur's inequality, and how one trace of a power controls the later ones. -/

namespace Kg
noncomputable section
open Matrix
open scoped Matrix.Norms.Frobenius

variable {m n : Type} [Fintype m] [Fintype n]

theorem cnorm_sq (A : Matrix m n ℂ) : ((‖A‖ ^ 2 : ℝ) : ℂ) = trace (Aᴴ * A) := by
  rw [fnorm_sq', Finset.sum_comm]
  --> ⊢ ↑(∑ y, ∑ x, ‖A x y‖ ^ 2) = (Aᴴ * A).trace
  simp [trace, Matrix.mul_apply, Complex.conj_mul']

theorem cnorm_proj {Q : Matrix n n ℂ} (h1 : Qᴴ = Q) (h2 : Q * Q = Q) (Y : Matrix n n ℂ) :
    ((‖Q * Y‖ ^ 2 : ℝ) : ℂ) = trace (Yᴴ * (Q * Y)) := by
  rw [cnorm_sq, conjTranspose_mul, h1, Matrix.mul_assoc, ← Matrix.mul_assoc Q, h2]

theorem cnorm_map (A : Matrix m n ℝ) : ‖A.map Complex.ofRealHom‖ = ‖A‖ := frobenius_norm_map_eq _ _ (by simp)

theorem cnorm_one : ‖(1 : Matrix Unit Unit ℂ)‖ = 1 := by simp [frobenius_norm_def]

theorem cunit {r : Matrix n Unit ℂ} (r1 : ‖r‖ = 1) : rᴴ * r = 1 := by
  ext ⟨⟩ ⟨⟩
  --> ⊢ (rᴴ * r) PUnit.unit PUnit.unit = 1 PUnit.unit PUnit.unit
  simpa [r1, trace] using (cnorm_sq r).symm

theorem cnorm_split {r : Matrix n Unit ℂ} (r1 : ‖r‖ = 1) (Y : Matrix n m ℂ) :
    ‖Y‖ ^ 2 = ‖rᴴ * Y‖ ^ 2 + ‖Y - r * (rᴴ * Y)‖ ^ 2 := by
  have : rᴴ * (r * (rᴴ * Y)) = rᴴ * Y := by rw [← Matrix.mul_assoc, cunit r1, Matrix.one_mul]
  apply Complex.ofReal_injective
  --> ⊢ ↑(‖Y‖ ^ 2) = ↑(‖rᴴ * Y‖ ^ 2 + ‖Y - r * (rᴴ * Y)‖ ^ 2)
  simp only [Complex.ofReal_add, cnorm_sq]
  --> ⊢ (Yᴴ * Y).trace = ((rᴴ * Y)ᴴ * (rᴴ * Y)).trace + ((Y - r * (rᴴ * Y))ᴴ * (Y - r * (rᴴ * Y))).trace
  simp [Matrix.sub_mul, Matrix.mul_sub, Matrix.mul_assoc, this]

open Polynomial in
/-- Argand's proof. Mathlib's would make the checker replay much of complex analysis. -/
theorem argand : IsAlgClosed ℂ := …  -- left out, as it's proved elsewhere

theorem exists_eig_proj (X Q : Matrix n n ℂ) (h2 : Q * Q = Q) (h0 : Q ≠ 0) :
    ∃ (μ : ℂ) (r : Matrix n Unit ℂ), ‖r‖ = 1 ∧ Q * r = r ∧ Q * X * r = μ • r := by
  have := argand
  --> this : IsAlgClosed ℂ
  let V : Submodule ℂ (Matrix n Unit ℂ) :=
    { carrier := {r | Q * r = r}
      add_mem' := fun {a b} (ha : Q * a = a) (hb : Q * b = b) => by simp [Matrix.mul_add, ha, hb]
      zero_mem' := by simp
      smul_mem' := fun c a (ha : Q * a = a) => by simp [ha] }
  have mem (r : Matrix n Unit ℂ) : Q * r ∈ V := by
    change Q * (Q * r) = _
    --> ⊢ Q * (Q * r) = Q * r
    rw [← Matrix.mul_assoc, h2]
  have : Nontrivial V := by
    classical
    rw [Submodule.nontrivial_iff_ne_bot]
    --> ⊢ V ≠ ⊥
    refine fun h => h0 ?_
    --> h : V = ⊥  ⊢ Q = 0
    ext i j
    --> i j : n  ⊢ Q i j = 0 i j
    have := mem (single j () 1)
    --> this : Q * single j () 1 ∈ V
    rw [h, Submodule.mem_bot] at this
    --> this : Q * single j () 1 = 0
    simpa using congrFun₂ this i ()
  let f : Module.End ℂ V :=
    { toFun := fun r => ⟨Q * (X * r.1), mem _⟩
      map_add' := fun a b => by simp [Matrix.mul_add]
      map_smul' := fun a b => by simp }
  obtain ⟨μ, hμ⟩ := f.exists_eigenvalue
  --> μ : ℂ;  hμ : f.HasEigenvalue μ
  obtain ⟨r, hr⟩ := hμ.exists_hasEigenvector
  --> r : ↥V;  hr : f.HasEigenvector μ r
  have r0 : r.1 ≠ 0 := by simpa using hr.2
  have r1 : Q * r.1 = r.1 := r.2
  have r2 : Q * (X * r.1) = μ • r.1 := congrArg Subtype.val hr.apply_eq_smul
  refine ⟨μ, (‖r.1‖⁻¹ : ℂ) • r.1, by simp [norm_smul, r0], by simp [r1], ?_⟩
  --> ⊢ Q * X * (↑‖↑r‖)⁻¹ • ↑r = μ • (↑‖↑r‖)⁻¹ • ↑r
  rw [Matrix.mul_smul, Matrix.mul_assoc, r2, smul_comm]

variable [DecidableEq n]

def IsEig (X : Matrix n n ℂ) (a : ℂ) : Prop := ∃ r : Matrix n Unit ℂ, ‖r‖ = 1 ∧ ∀ k : ℕ, X ^ k * r = a ^ k • r

theorem isEig_of_pow {X Q : Matrix n n ℂ} {r : Matrix n Unit ℂ} {a : ℂ} (r1 : ‖r‖ = 1)
    (h : ∀ k : ℕ, Q * X ^ k * r = a ^ k • r) : IsEig X a := by
  have (p : Polynomial ℂ) : Q * p.aeval X * r = p.eval a • r := by
    simp [Polynomial.aeval_eq_sum_range, Polynomial.eval_eq_sum_range, Finset.mul_sum, Matrix.sum_mul, h,
      Finset.sum_smul, smul_smul]
  have := congrArg norm (this X.charpoly)
  --> this : ‖Q * (Polynomial.aeval X) X.charpoly * r‖ = ‖Polynomial.eval a X.charpoly • r‖
  rw [aeval_self_charpoly, eval_charpoly, norm_smul, r1, eq_comm] at this
  --> this : ‖((scalar n) a - X).det‖ * 1 = ‖Q * 0 * r‖
  obtain ⟨v, v0, hv⟩ := (exists_mulVec_eq_zero_iff (M := scalar n a - X)).2 (by simpa using this)
  --> v : n → ℂ;  v0 : v ≠ 0;  hv : ((scalar n) a - X) *ᵥ v = 0
  obtain ⟨w, w0, hw⟩ : ∃ w : Matrix n Unit ℂ, w ≠ 0 ∧ X * w = a • w := by
    refine ⟨replicateCol Unit v, by simpa, ?_⟩
    --> ⊢ X * replicateCol Unit v = a • replicateCol Unit v
    rw [sub_mulVec, sub_eq_zero] at hv
    --> hv : (scalar n) a *ᵥ v = X *ᵥ v
    simp [← replicateCol_mulVec, ← hv]
  refine ⟨(‖w‖⁻¹ : ℂ) • w, by simp [norm_smul, w0], fun k => ?_⟩
  --> k : ℕ  ⊢ X ^ k * (↑‖w‖)⁻¹ • w = a ^ k • (↑‖w‖)⁻¹ • w
  rw [Matrix.mul_smul, smul_comm]
  --> ⊢ (↑‖w‖)⁻¹ • (X ^ k * w) = (↑‖w‖)⁻¹ • a ^ k • w
  congr 1
  --> ⊢ X ^ k * w = a ^ k • w
  induction k with
  --> ⊢ X ^ 0 * w = a ^ 0 • w
  | zero => simp
  --> ih : X ^ k * w = a ^ k • w  ⊢ X ^ (k + 1) * w = a ^ (k + 1) • w
  | succ k ih => rw [pow_succ, Matrix.mul_assoc, hw, Matrix.mul_smul, ih, smul_smul, pow_succ']

theorem schur_aux (X : Matrix n n ℂ) (N : ℕ) : ∀ Q : Matrix n n ℂ, Qᴴ = Q → Q * Q = Q →
    Q * X * Q = Q * X → trace Q = N → ∃ μ : Fin N → ℂ, (∀ j, IsEig X (μ j)) ∧ ∀ k : ℕ,
      trace (Q * X ^ k) = ∑ j, μ j ^ k ∧ ∑ j, ‖μ j ^ k‖ ^ 2 ≤ ‖Q * X ^ k‖ ^ 2 := by
  induction N with
  | zero =>
    --> ⊢ ∀ (Q : Matrix n n ℂ), Qᴴ = Q → Q * Q = Q → Q * X * Q = Q * X → Q.trace = ↑0 → ∃ μ, (∀ (j : Fin 0), IsEig X (μ j)) ∧ …
    intro Q h1 h2 _ h4
    --> Q : Matrix n n ℂ;  h1 : Qᴴ = Q;  h2 : Q * Q = Q;  a✝ : Q * X * Q = Q * X;  h4 : Q.trace = ↑0
    have := cnorm_sq Q
    --> this : ↑(‖Q‖ ^ 2) = (Qᴴ * Q).trace
    rw [h1, h2, h4] at this
    --> this : ↑(‖Q‖ ^ 2) = ↑0
    obtain rfl : Q = 0 := by simpa using this
    --> ⊢ ∃ μ, (∀ (j : Fin 0), IsEig X (μ j)) ∧ ∀ (k : ℕ), (0 * X ^ k).trace = ∑ j, μ j ^ k ∧ ∑ j, ‖μ j ^ k‖ ^ 2 ≤ ‖0 * X ^ k‖ ^ 2
    simp
  | succ N ih =>
    --> ih : ∀ (Q : Matrix n n ℂ), Qᴴ = Q → Q * Q = Q → Q * X * Q = Q * X → Q.trace = ↑N → ∃ μ, (∀ (j : Fin N), IsEig X (μ j)) ∧ ∀ (k : ℕ), (Q * X ^ k).trace = ∑ j, μ j ^ k ∧ ∑ j, ‖μ j ^ k‖ ^ 2 ≤ ‖Q * X ^ k‖ ^ 2
    --> ⊢ ∀ (Q : Matrix n n ℂ), Qᴴ = Q → Q * Q = Q → Q * X * Q = Q * X → Q.trace = ↑(N + 1) → ∃ μ, (∀ (j : Fin (N + 1)), IsEig X (μ j)) ∧ …
    intro Q h1 h2 h3 h4
    --> Q : Matrix n n ℂ;  h1 : Qᴴ = Q;  h2 : Q * Q = Q;  h3 : Q * X * Q = Q * X;  h4 : Q.trace = ↑(N + 1)
    obtain ⟨a, r, r1, Qr, Xr⟩ := exists_eig_proj X Q h2 (by
      --> ⊢ Q ≠ 0
      rintro rfl; rw [trace_zero] at h4; /-> h1 : 0ᴴ = 0;  h2 : 0 * 0 = 0;  h3 : 0 * X * 0 = 0 * X;  h4 : 0 = ↑(N + 1)  ⊢ False -/ norm_cast at h4)
    --> a : ℂ;  r : Matrix n Unit ℂ;  r1 : ‖r‖ = 1;  Qr : Q * r = r;  Xr : Q * X * r = a • r
    have rr := cunit r1
    --> rr : rᴴ * r = 1
    have rQ : rᴴ * Q = rᴴ := by rw [← h1, ← conjTranspose_mul, Qr]
    obtain ⟨P, hP⟩ : ∃ P, P = Q - r * rᴴ := ⟨_, rfl⟩
    have Pr : P * r = 0 := by simp [hP, Matrix.sub_mul, Matrix.mul_assoc, rr, Qr]
    have PQ : P * Q = P := by simp [hP, Matrix.sub_mul, Matrix.mul_assoc, rQ, h2]
    have p1 : Pᴴ = P := by simp [hP, h1]
    have mP (Y : Matrix n n ℂ) : Y * P = Y * Q - Y * r * rᴴ := by
      rw [hP, mul_sub, Matrix.mul_assoc]
    have p2 : P * P = P := by rw [mP, PQ, Pr]; /-> ⊢ P - 0 * rᴴ = P -/ simp
    have PX : P * X = P * (Q * X) := by rw [← mul_assoc, PQ]
    obtain ⟨μ, eig, hμ⟩ := ih P p1 p2
      (by rw [mP, PX, Matrix.mul_assoc P, Matrix.mul_assoc P, h3, Xr]; /-> ⊢ P * (Q * X) - P * a • r * rᴴ = P * (Q * X) -/ simp [Pr])
      (by rw [hP, trace_sub, trace_mul_comm, rr, h4]; /-> ⊢ ↑(N + 1) - trace 1 = ↑N -/ simp)
    --> μ : Fin N → ℂ;  eig : ∀ (j : Fin N), IsEig X (μ j)
    --> hμ : ∀ (k : ℕ), (P * X ^ k).trace = ∑ j, μ j ^ k ∧ ∑ j, ‖μ j ^ k‖ ^ 2 ≤ ‖P * X ^ k‖ ^ 2
    have e1 (k : ℕ) : Q * X ^ k * r = a ^ k • r := by
      induction k with
      --> ⊢ Q * X ^ 0 * r = a ^ 0 • r
      | zero => simp [Qr]
      | succ k ik =>
        --> ik : Q * X ^ k * r = a ^ k • r  ⊢ Q * X ^ (k + 1) * r = a ^ (k + 1) • r
        rw [pow_succ', ← mul_assoc, ← h3, mul_assoc (Q * X), Matrix.mul_assoc (Q * X), ik,
          Matrix.mul_smul, Xr, smul_smul, pow_succ]
    refine ⟨Fin.cons a μ, Fin.cases (isEig_of_pow r1 e1) eig, fun k => ?_⟩
    --> k : ℕ
    --> ⊢ (Q * X ^ k).trace = ∑ j, Fin.cons a μ j ^ k ∧ ∑ j, ‖Fin.cons a μ j ^ k‖ ^ 2 ≤ ‖Q * X ^ k‖ ^ 2
    have e2 : rᴴ * X ^ k * r = a ^ k • 1 := by
      rw [← rQ, Matrix.mul_assoc rᴴ, Matrix.mul_assoc rᴴ, e1, Matrix.mul_smul, rr]
    simp only [Fin.sum_univ_succ, Fin.cons_zero, Fin.cons_succ]
    --> ⊢ (Q * X ^ k).trace = a ^ k + ∑ x, μ x ^ k ∧ ‖a ^ k‖ ^ 2 + ∑ x, ‖μ x ^ k‖ ^ 2 ≤ ‖Q * X ^ k‖ ^ 2
    constructor
    --> ⊢ (Q * X ^ k).trace = a ^ k + ∑ x, μ x ^ k
    · rw [← (hμ k).1, hP, sub_mul, trace_sub, Matrix.mul_assoc, trace_mul_comm r, e2]
      --> ⊢ (Q * X ^ k).trace = a ^ k + ((Q * X ^ k).trace - (a ^ k • 1).trace)
      simp
    --> ⊢ ‖a ^ k‖ ^ 2 + ∑ x, ‖μ x ^ k‖ ^ 2 ≤ ‖Q * X ^ k‖ ^ 2
    · have e3 : ‖P * X ^ k‖ ^ 2 = ‖Q * X ^ k‖ ^ 2 - ‖rᴴ * X ^ k‖ ^ 2 := by
        apply Complex.ofReal_injective
        --> ⊢ ↑(‖P * X ^ k‖ ^ 2) = ↑(‖Q * X ^ k‖ ^ 2 - ‖rᴴ * X ^ k‖ ^ 2)
        rw [Complex.ofReal_sub, cnorm_proj p1 p2, cnorm_proj h1 h2, cnorm_sq, hP]
        --> ⊢ ((X ^ k)ᴴ * ((Q - r * rᴴ) * X ^ k)).trace = ((X ^ k)ᴴ * (Q * X ^ k)).trace - ((rᴴ * X ^ k)ᴴ * (rᴴ * X ^ k)).trace
        simp [sub_mul, mul_sub, Matrix.mul_assoc]
      have e4 : ‖a ^ k‖ ≤ ‖rᴴ * X ^ k‖ := by
        have := frobenius_norm_mul (rᴴ * X ^ k) r
        --> this : ‖rᴴ * X ^ k * r‖ ≤ ‖rᴴ * X ^ k‖ * ‖r‖
        rwa [e2, r1, mul_one, norm_smul, cnorm_one, mul_one] at this
      linarith [(hμ k).2, pow_le_pow_left₀ (norm_nonneg _) e4 2]

theorem IsEig.elongate {X : Matrix n n ℂ} {μ : ℂ} {s : ℝ} (h : IsEig X μ) (hX : ‖X‖ ^ 2 ≤ 1.35)
    (lo : 0.996 ≤ ‖μ‖) (hi : ‖μ‖ ≤ s) (s1 : 1 ≤ s) {k : ℕ} (hk : 1 ≤ k) : ‖X ^ k‖ ≤ 1.25 * s ^ k := by
  obtain ⟨r, r1, hr⟩ := h
  --> r : Matrix n Unit ℂ;  r1 : ‖r‖ = 1;  hr : ∀ (k : ℕ), X ^ k * r = μ ^ k • r
  have rr := cunit r1
  --> rr : rᴴ * r = 1
  obtain ⟨b, hb⟩ : ∃ b : ℕ → Matrix Unit n ℂ, ∀ k, b k = rᴴ * X ^ k - μ ^ k • rᴴ := ⟨_, fun _ => rfl⟩
  obtain ⟨N, hN⟩ : ∃ N : ℕ → Matrix n n ℂ, ∀ k, N k = X ^ k - r * (rᴴ * X ^ k) := ⟨_, fun _ => rfl⟩
  have split (k : ℕ) : ‖X ^ k‖ ^ 2 = (‖μ‖ ^ k) ^ 2 + ‖b k‖ ^ 2 + ‖N k‖ ^ 2 := by
    rw [cnorm_split r1, ← frobenius_norm_conjTranspose, cnorm_split r1, ← conjTranspose_mul, Matrix.mul_assoc, hr,
      Matrix.mul_smul, rr, ← frobenius_norm_conjTranspose (b k), hb, hN]
    --> ⊢ ‖(μ ^ k • 1)ᴴ‖ ^ 2 + ‖(rᴴ * X ^ k)ᴴ - r * (μ ^ k • 1)ᴴ‖ ^ 2 + ‖X ^ k - r * (rᴴ * X ^ k)‖ ^ 2 = (‖μ‖ ^ k) ^ 2 + ‖(rᴴ * X ^ k - μ ^ k • rᴴ)ᴴ‖ ^ 2 + ‖X ^ k - r * (rᴴ * X ^ k)‖ ^ 2
    simp [norm_smul, cnorm_one]
  have one := split 1
  --> one : ‖X ^ 1‖ ^ 2 = (‖μ‖ ^ 1) ^ 2 + ‖b 1‖ ^ 2 + ‖N 1‖ ^ 2
  rw [pow_one, pow_one] at one
  --> one : ‖X‖ ^ 2 = ‖μ‖ ^ 2 + ‖b 1‖ ^ 2 + ‖N 1‖ ^ 2
  have n1 : ‖N 1‖ ≤ 0.6 := by nlinarith [sq_nonneg ‖b 1‖]
  have b1 : ‖b 1‖ ≤ 0.75 * (1 - ‖N 1‖) := by
    linarith [sq_nonneg (‖b 1‖ - 0.48), sq_nonneg (‖N 1‖ - 0.36), sq_nonneg (‖μ‖ - 1)]
  have key : ‖N k‖ ≤ ‖N 1‖ ^ k ∧ ‖b k‖ ≤ 0.75 * (s ^ k - ‖N 1‖ ^ k) := by
    have br : b 1 * r = 0 := by rw [hb, Matrix.sub_mul, Matrix.mul_assoc, hr]; /-> ⊢ rᴴ * μ ^ 1 • r - μ ^ 1 • rᴴ * r = 0 -/ simp
    have Nr : N 1 * r = 0 := by rw [hN, Matrix.sub_mul, Matrix.mul_assoc, Matrix.mul_assoc, hr]; /-> ⊢ μ ^ 1 • r - r * (rᴴ * μ ^ 1 • r) = 0 -/ simp [rr]
    induction k, hk using Nat.le_induction with
    --> ⊢ ‖N 1‖ ≤ ‖N 1‖ ^ 1 ∧ ‖b 1‖ ≤ 0.75 * (s ^ 1 - ‖N 1‖ ^ 1)
    | base => exact ⟨by simp, by linarith⟩
    | succ k _ ih =>
      --> ih : ‖N k‖ ≤ ‖N 1‖ ^ k ∧ ‖b k‖ ≤ 0.75 * (s ^ k - ‖N 1‖ ^ k)
      --> ⊢ ‖N (k + 1)‖ ≤ ‖N 1‖ ^ (k + 1) ∧ ‖b (k + 1)‖ ≤ 0.75 * (s ^ (k + 1) - ‖N 1‖ ^ (k + 1))
      have e1 : N (k + 1) = N 1 * N k := by
        rw [hN k, mul_sub, ← Matrix.mul_assoc, Nr]
        --> ⊢ N (k + 1) = N 1 * X ^ k - 0 * (rᴴ * X ^ k)
        simp [hN, pow_succ', sub_mul, Matrix.mul_assoc]
      have e2 : b (k + 1) = b 1 * N k + μ • b k := by
        rw [hN k, Matrix.mul_sub, ← Matrix.mul_assoc, br]
        --> ⊢ b (k + 1) = b 1 * X ^ k - 0 * (rᴴ * X ^ k) + μ • b k
        simp [hb, pow_succ', Matrix.sub_mul, Matrix.mul_assoc, smul_sub, smul_smul]
      have ν := pow_nonneg (norm_nonneg (N 1)) k
      --> ν : 0 ≤ ‖N 1‖ ^ k
      constructor
      --> ⊢ ‖N (k + 1)‖ ≤ ‖N 1‖ ^ (k + 1)
      · grw [e1, frobenius_norm_mul, ih.1, pow_succ']
      --> ⊢ ‖b (k + 1)‖ ≤ 0.75 * (s ^ (k + 1) - ‖N 1‖ ^ (k + 1))
      · grw [e2, norm_add_le, frobenius_norm_mul, norm_smul, hi, ih.1, b1, ih.2, pow_succ, pow_succ]
        --> ⊢ 0.75 * (1 - ‖N 1‖) * ‖N 1‖ ^ k + s * (0.75 * (s ^ k - ‖N 1‖ ^ k)) ≤ 0.75 * (s ^ k * s - ‖N 1‖ ^ k * ‖N 1‖)
        linarith [mul_le_mul_of_nonneg_left s1 ν]
  have ν0 := pow_nonneg (norm_nonneg (N 1)) k
  --> ν0 : 0 ≤ ‖N 1‖ ^ k
  have ν1 := (pow_le_of_le_one (norm_nonneg (N 1)) (by linarith) (n := k) (by omega)).trans n1
  --> ν1 : ‖N 1‖ ^ k ≤ 0.6
  refine le_of_sq_le_sq ?_ (by positivity)
  --> ⊢ ‖X ^ k‖ ^ 2 ≤ (1.25 * s ^ k) ^ 2
  grw [split, key.1, key.2, hi]
  --> ⊢ (s ^ k) ^ 2 + (0.75 * (s ^ k - ‖N 1‖ ^ k)) ^ 2 + (‖N 1‖ ^ k) ^ 2 ≤ (1.25 * s ^ k) ^ 2
  linarith [mul_le_mul_of_nonneg_left ν1 ν0, mul_le_mul_of_nonneg_left (one_le_pow₀ (n := k) s1) ν0]

/-- The spectral radius of `X` is `ρ`. -/
def Radius (X : Matrix n n ℝ) (ρ : ℝ) : Prop :=
  ∃ (N : ℕ) (μ : Fin N → ℂ) (i : Fin N), ‖μ i‖ = ρ ∧ (∀ j, ‖μ j‖ ≤ ‖μ i‖) ∧ IsEig (X.map Complex.ofRealHom) (μ i) ∧
    ∀ k : ℕ, ((trace (X ^ k) : ℝ) : ℂ) = ∑ j, μ j ^ k ∧ ∑ j, ‖μ j‖ ^ (k * 2) ≤ ‖X ^ k‖ ^ 2

theorem exists_radius [Nonempty n] (X : Matrix n n ℝ) : ∃ ρ, Radius X ρ := by
  obtain ⟨μ, eig, hμ⟩ := schur_aux (X.map Complex.ofRealHom) (Fintype.card n) 1 (by simp) (by simp) (by simp)
    (by simp)
  --> μ : Fin (Fintype.card n) → ℂ
  --> eig : ∀ (j : Fin (Fintype.card n)), IsEig (X.map ⇑Complex.ofRealHom) (μ j)
  --> hμ : ∀ (k : ℕ), (1 * X.map ⇑Complex.ofRealHom ^ k).trace = ∑ j, μ j ^ k ∧ ∑ j, ‖μ j ^ k‖ ^ 2 ≤ ‖1 * X.map ⇑Complex.ofRealHom ^ k‖ ^ 2
  obtain ⟨i, hi⟩ := Finite.exists_max fun j => ‖μ j‖
  --> i : Fin (Fintype.card n);  hi : ∀ (x : Fin (Fintype.card n)), ‖μ x‖ ≤ ‖μ i‖
  refine ⟨_, _, μ, i, rfl, hi, eig i, fun k => ?_⟩
  --> k : ℕ  ⊢ ↑(X ^ k).trace = ∑ j, μ j ^ k ∧ ∑ j, ‖μ j‖ ^ (k * 2) ≤ ‖X ^ k‖ ^ 2
  have := hμ k
  --> this : (1 * X.map ⇑Complex.ofRealHom ^ k).trace = ∑ j, μ j ^ k ∧ ∑ j, ‖μ j ^ k‖ ^ 2 ≤ ‖1 * X.map ⇑Complex.ofRealHom ^ k‖ ^ 2
  rw [one_mul, ← Matrix.map_pow, cnorm_map] at this
  --> this : ((X ^ k).map ⇑Complex.ofRealHom).trace = ∑ j, μ j ^ k ∧ ∑ j, ‖μ j ^ k‖ ^ 2 ≤ ‖X ^ k‖ ^ 2
  simpa [trace, pow_mul] using this

theorem sum_pow_le {σ : Type} (s : Finset σ) (x : σ → ℝ) (h0 : ∀ i, 0 ≤ x i) {a b : ℝ} (b0 : 0 ≤ b)
    (ha : ∑ i ∈ s, x i ≤ a) (hb : ∀ i ∈ s, x i ≤ b) (k : ℕ) : ∑ i ∈ s, x i ^ (k + 1) ≤ b ^ k * a := by
  grw [← ha, Finset.mul_sum]
  --> ⊢ ∑ i ∈ s, x i ^ (k + 1) ≤ ∑ i ∈ s, b ^ k * x i
  gcongr with i hi
  --> i : σ;  hi : i ∈ s  ⊢ x i ^ (k + 1) ≤ b ^ k * x i
  have := h0 i
  --> this : 0 ≤ x i
  grw [pow_succ, ← hb i hi]

theorem sum_pow_le_pow {σ : Type} (s : Finset σ) (x : σ → ℝ) (h0 : ∀ i, 0 ≤ x i) {a : ℝ}
    (ha : ∑ i ∈ s, x i ≤ a) {k : ℕ} (hk : k ≠ 0) : ∑ i ∈ s, x i ^ k ≤ a ^ k := by
  obtain ⟨k, rfl⟩ := Nat.exists_eq_succ_of_ne_zero hk
  --> hk : k.succ ≠ 0  ⊢ ∑ i ∈ s, x i ^ k.succ ≤ a ^ k.succ
  exact sum_pow_le s x h0 ((Finset.sum_nonneg fun i _ => h0 i).trans ha) ha
    (fun i hi => (Finset.single_le_sum (fun i _ => h0 i) hi).trans ha) k

theorem pow_spread {a b t : ℝ} (ha : 0 ≤ a) (hab : a ≤ b) (ht : 0 ≤ t) (k : ℕ) :
    (a + t) ^ k + b ^ k ≤ (b + t) ^ k + a ^ k := by
  simp only [add_pow, Finset.sum_range_succ, Nat.sub_self, pow_zero, Nat.choose_self, Nat.cast_one,
    mul_one]
  --> ⊢ ∑ m ∈ Finset.range k, a ^ m * t ^ (k - m) * ↑(k.choose m) + a ^ k + b ^ k ≤ ∑ m ∈ Finset.range k, b ^ m * t ^ (k - m) * ↑(k.choose m) + b ^ k + a ^ k
  rw [add_right_comm]
  --> ⊢ … + b ^ k + a ^ k ≤ …
  gcongr

theorem le_sum_norm {N k : ℕ} {t : ℝ} {μ : Fin N → ℂ} (h : t = ∑ j, μ j ^ k) : t ≤ ∑ j, ‖μ j‖ ^ k :=
  (le_abs_self _).trans (by simpa [← h] using norm_sum_le Finset.univ fun j => μ j ^ k)

variable {X : Matrix n n ℝ} {ρ δ r : ℝ} {a k : ℕ}

theorem Radius.le (h : Radius X ρ) (hX : ‖X ^ a‖ ^ 2 ≤ 1 + δ) (r1 : 1 ≤ r) (hk : a * 2 * k ≠ 0)
    (ht : |trace (X ^ (a * 2 * k))| + δ ^ k ≤ r ^ (a * 2 * k)) : ρ ≤ r := by
  obtain ⟨N, μ, i, rfl, -, -, hμ⟩ := h
  --> N : ℕ;  μ : Fin N → ℂ;  i : Fin N
  --> hμ : ∀ (k : ℕ), ↑(X ^ k).trace = ∑ j, μ j ^ k ∧ ∑ j, ‖μ j‖ ^ (k * 2) ≤ ‖X ^ k‖ ^ 2  ⊢ ‖μ i‖ ≤ r
  rcases le_total ‖μ i‖ 1 with h | h
  --> h : ‖μ i‖ ≤ 1
  · linarith
  --> h : 1 ≤ ‖μ i‖
  refine le_of_pow_le_pow_left₀ hk (by linarith) (le_trans ?_ ht)
  --> ⊢ ‖μ i‖ ^ (a * 2 * k) ≤ |(X ^ (a * 2 * k)).trace| + δ ^ k
  have e := (hμ (a * 2 * k)).1
  --> e : ↑(X ^ (a * 2 * k)).trace = ∑ j, μ j ^ (a * 2 * k)
  rw [← Finset.add_sum_erase _ _ (Finset.mem_univ i), ← sub_eq_iff_eq_add] at e
  --> e : ↑(X ^ (a * 2 * k)).trace - ∑ x ∈ Finset.univ.erase i, μ x ^ (a * 2 * k) = μ i ^ (a * 2 * k)
  rw [← norm_pow, ← e]
  --> ⊢ ‖↑(X ^ (a * 2 * k)).trace - ∑ x ∈ Finset.univ.erase i, μ x ^ (a * 2 * k)‖ ≤ |(X ^ (a * 2 * k)).trace| + δ ^ k
  refine norm_sub_le_of_le (by simp) ((norm_sum_le _ _).trans ?_)
  --> ⊢ ∑ i ∈ Finset.univ.erase i, ‖μ i ^ (a * 2 * k)‖ ≤ δ ^ k
  simp only [norm_pow, pow_mul _ _ k]
  --> ⊢ ∑ x ∈ Finset.univ.erase i, (‖μ x‖ ^ (a * 2)) ^ k ≤ δ ^ k
  refine sum_pow_le_pow _ _ (fun _ => by positivity) ?_ (right_ne_zero_of_mul hk)
  --> ⊢ ∑ i ∈ Finset.univ.erase i, ‖μ i‖ ^ (a * 2) ≤ δ
  rw [Finset.sum_erase_eq_sub (Finset.mem_univ i)]
  --> ⊢ ∑ x, ‖μ x‖ ^ (a * 2) - ‖μ i‖ ^ (a * 2) ≤ δ
  linarith [(hμ a).2, one_le_pow₀ (n := a * 2) h]

theorem Radius.trace_le (h : Radius X ρ) (hX : ‖X ^ a‖ ^ 2 ≤ 1 + δ) (δ0 : 0 ≤ δ) (δ1 : δ ≤ 1) (top : ρ ≤ r)
    (r1 : 1 ≤ r) (hk : k ≠ 0) : trace (X ^ (a * 2 * k)) ≤ r ^ (a * 2 * k) + δ ^ k := by
  obtain ⟨N, μ, i, rfl, hi, -, hμ⟩ := h
  --> N : ℕ;  μ : Fin N → ℂ;  i : Fin N;  top : ‖μ i‖ ≤ r;  hi : ∀ (j : Fin N), ‖μ j‖ ≤ ‖μ i‖
  --> hμ : ∀ (k : ℕ), ↑(X ^ k).trace = ∑ j, μ j ^ k ∧ ∑ j, ‖μ j‖ ^ (k * 2) ≤ ‖X ^ k‖ ^ 2
  have tot := (hμ a).2.trans hX
  --> tot : ∑ j, ‖μ j‖ ^ (a * 2) ≤ 1 + δ
  generalize a * 2 = p at tot
  --> p : ℕ;  tot : ∑ j, ‖μ j‖ ^ p ≤ 1 + δ  ⊢ (X ^ (p * k)).trace ≤ r ^ (p * k) + δ ^ k
  have rest : ∑ j ∈ Finset.univ.erase i, ‖μ j‖ ^ p ≤ 1 + δ - ‖μ i‖ ^ p := by
    rw [Finset.sum_erase_eq_sub (Finset.mem_univ i)]; /-> ⊢ ∑ x, ‖μ x‖ ^ p - ‖μ i‖ ^ p ≤ 1 + δ - ‖μ i‖ ^ p -/ linarith
  have pos (j) : 0 ≤ ‖μ j‖ ^ p := by positivity
  refine (le_sum_norm (hμ _).1).trans ?_
  --> ⊢ ∑ j, ‖μ j‖ ^ (p * k) ≤ r ^ (p * k) + δ ^ k
  simp only [pow_mul ‖_‖]
  --> ⊢ ∑ x, (‖μ x‖ ^ p) ^ k ≤ r ^ (p * k) + δ ^ k
  rcases le_total 1 (‖μ i‖ ^ p) with h1 | h1
  --> h1 : 1 ≤ ‖μ i‖ ^ p
  · grw [← Finset.add_sum_erase _ _ (Finset.mem_univ i), sum_pow_le_pow (a := δ) _ _ pos (by linarith) hk, top, pow_mul]
  --> h1 : ‖μ i‖ ^ p ≤ 1
  grw [← one_le_pow₀ (n := p * k) r1]
  --> ⊢ ∑ x, (‖μ x‖ ^ p) ^ k ≤ 1 + δ ^ k
  rcases le_total δ (‖μ i‖ ^ p) with h | h
  --> h : δ ≤ ‖μ i‖ ^ p
  · grw [← Finset.add_sum_erase _ _ (Finset.mem_univ i), sum_pow_le_pow _ _ pos rest hk]
    --> ⊢ (‖μ i‖ ^ p) ^ k + (1 + δ - ‖μ i‖ ^ p) ^ k ≤ 1 + δ ^ k
    have := pow_spread (b := 1 + δ - ‖μ i‖ ^ p) δ0 (by linarith) (sub_nonneg.2 h) k
    --> this : (δ + (‖μ i‖ ^ p - δ)) ^ k + (1 + δ - ‖μ i‖ ^ p) ^ k ≤ (1 + δ - ‖μ i‖ ^ p + (‖μ i‖ ^ p - δ)) ^ k + δ ^ k
    rwa [sub_add_sub_cancel, add_sub_cancel_right, one_pow, add_sub_cancel] at this
  --> h : ‖μ i‖ ^ p ≤ δ
  · obtain ⟨j, rfl⟩ := Nat.exists_eq_succ_of_ne_zero hk
    --> j : ℕ;  hk : j.succ ≠ 0  ⊢ ∑ x, (‖μ x‖ ^ p) ^ j.succ ≤ 1 + δ ^ j.succ
    refine (sum_pow_le _ _ pos δ0 tot (fun a _ => by grw [hi a, h]) j).trans ?_
    --> ⊢ δ ^ j * (1 + δ) ≤ 1 + δ ^ j.succ
    rw [pow_succ]
    --> ⊢ δ ^ j * (1 + δ) ≤ 1 + δ ^ j * δ
    linarith [pow_le_one₀ (n := j) δ0 δ1]

/-- If one eigenvalue dominates, a bound on the trace of one power extends to the others. -/
theorem trace_extend [Nonempty n] {j : ℕ} (hX : ‖X ^ 2‖ ^ 2 ≤ r ^ 4 * (1 + δ)) (r0 : 0 < r) (δ0 : 0 ≤ δ) (δ1 : δ ≤ 1) (hk : k ≠ 0) (hj : j ≠ 0)
    (ht : |trace (X ^ (4 * k))| ≤ r ^ (4 * k) * (1 - δ ^ k)) : trace (X ^ (4 * j)) ≤ r ^ (4 * j) * (1 + δ ^ j) := by
  obtain ⟨X, rfl⟩ : ∃ Y, r • Y = X := ⟨_, smul_inv_smul₀ r0.ne' X⟩
  --> ⊢ ((r • X) ^ (4 * j)).trace ≤ r ^ (4 * j) * (1 + δ ^ j)
  obtain ⟨ρ, h⟩ := exists_radius X
  --> ρ : ℝ;  h : Radius X ρ
  simp only [smul_pow, trace_smul, norm_smul, smul_eq_mul, abs_mul, Real.norm_eq_abs, abs_of_pos (pow_pos r0 _), mul_pow, ← pow_mul,
    mul_le_mul_iff_right₀ (pow_pos r0 _)] at hX ht ⊢
  --> hX : ‖X ^ 2‖ ^ 2 ≤ 1 + δ;  ht : |(X ^ (4 * k)).trace| ≤ 1 - δ ^ k  ⊢ (X ^ (4 * j)).trace ≤ 1 + δ ^ j
  simpa using h.trace_le hX δ0 δ1 (h.le (k := k) hX le_rfl (by omega) (by rwa [one_pow, ← le_sub_iff_add_le])) le_rfl hj

theorem Radius.trace_le_mul (h : Radius X ρ) (top : ρ ≤ r) (a k : ℕ) :
    trace (X ^ (k + a * 2)) ≤ ‖X ^ a‖ ^ 2 * r ^ k := by
  obtain ⟨N, μ, i, rfl, hi, -, hμ⟩ := h
  --> N : ℕ;  μ : Fin N → ℂ;  i : Fin N;  top : ‖μ i‖ ≤ r;  hi : ∀ (j : Fin N), ‖μ j‖ ≤ ‖μ i‖
  --> hμ : ∀ (k : ℕ), ↑(X ^ k).trace = ∑ j, μ j ^ k ∧ ∑ j, ‖μ j‖ ^ (k * 2) ≤ ‖X ^ k‖ ^ 2
  grw [le_sum_norm (hμ _).1, ← top, ← (hμ a).2, Finset.sum_mul]
  --> ⊢ ∑ j, ‖μ j‖ ^ (k + a * 2) ≤ ∑ i_1, ‖μ i_1‖ ^ (a * 2) * ‖μ i‖ ^ k
  gcongr with j
  --> j : Fin N;  a✝ : j ∈ Finset.univ  ⊢ ‖μ j‖ ^ (k + a * 2) ≤ ‖μ j‖ ^ (a * 2) * ‖μ i‖ ^ k
  grw [pow_add, mul_comm, ← hi j]

theorem Radius.elongate (h : Radius X ρ) (hX : ‖X ^ 2‖ ^ 2 ≤ 1.35) (lo : 0.998 ≤ ρ) (top : ρ ≤ r) (r1 : 1 ≤ r)
    (hk : 1 ≤ k) : ‖X ^ (2 * k)‖ ≤ 1.25 * r ^ (2 * k) := by
  obtain ⟨N, μ, i, rfl, -, ⟨v, v1, hv⟩, -⟩ := h
  --> N : ℕ;  μ : Fin N → ℂ;  i : Fin N;  lo : 0.998 ≤ ‖μ i‖;  top : ‖μ i‖ ≤ r;  v : Matrix n Unit ℂ
  --> v1 : ‖v‖ = 1;  hv : ∀ (k : ℕ), X.map ⇑Complex.ofRealHom ^ k * v = μ i ^ k • v
  rw [← cnorm_map, Matrix.map_pow] at hX ⊢
  --> hX : ‖X.map ⇑Complex.ofRealHom ^ 2‖ ^ 2 ≤ 1.35
  --> ⊢ ‖X.map ⇑Complex.ofRealHom ^ (2 * k)‖ ≤ 1.25 * r ^ (2 * k)
  rw [pow_mul, pow_mul]
  --> ⊢ ‖(X.map ⇑Complex.ofRealHom ^ 2) ^ k‖ ≤ 1.25 * (r ^ 2) ^ k
  exact IsEig.elongate (μ := μ i ^ 2) ⟨v, v1, fun k => by simp only [← pow_mul, hv]⟩ hX
    (by grw [norm_pow, ← lo]; norm_num) (by grw [norm_pow, top]) (one_le_pow₀ r1) hk

end
end Kg

end

section -- K.Temple


/-! Temple's inequality for a normal matrix. -/

namespace Kg
noncomputable section
open Matrix
open scoped Matrix.Norms.Frobenius

variable {n : Type} [Fintype n] [DecidableEq n] {T : Matrix n n ℝ}

theorem spectral (hT : Commute Tᵀ T) : ∃ s : n → ℝ, (∀ i, 0 ≤ s i) ∧ (∀ k, ‖T ^ k‖ ^ 2 = ∑ i, s i ^ k) ∧
    ∀ ψ : Col n, ∃ x y : n → ℝ, ‖ψ‖ ^ 2 = ∑ i, y i ^ 2 ∧ ‖T * ψ‖ ^ 2 = ∑ i, s i * y i ^ 2 ∧ ‖T * ψ‖ ^ 2 = ∑ i, x i ^ 2 ∧
      ip (T * ψ) ψ = ∑ i, x i * y i ∧ ∀ o, (∀ i ≠ o, s i ≠ s o) → x o ^ 2 = s o * y o ^ 2 := by
  have hS : (Tᵀ * T).PosSemidef := by simpa using posSemidef_conjTranspose_mul_self T
  obtain ⟨U, s, s0, hU, hp⟩ : ∃ (U : Matrix n n ℝ) (s : n → ℝ), (∀ i, 0 ≤ s i) ∧ Uᵀ * U = 1 ∧
      ∀ k : ℕ, (Tᵀ * T) ^ k = U * diagonal (s ^ k) * Uᵀ := by
    refine ⟨hS.1.eigenvectorUnitary, hS.1.eigenvalues, hS.eigenvalues_nonneg,
      hS.1.eigenvectorUnitary.2.1, fun k => ?_⟩
    --> k : ℕ
    --> ⊢ (Tᵀ * T) ^ k = ↑⋯.eigenvectorUnitary * diagonal (⋯.eigenvalues ^ k) * (↑⋯.eigenvectorUnitary)ᵀ
    conv_lhs => rw [hS.1.spectral_theorem, ← map_pow, diagonal_pow]
    --> ⊢ ((Unitary.conjStarAlgAut ℝ (Matrix n n ℝ)) ⋯.eigenvectorUnitary) (diagonal (RCLike.ofReal ∘ ⋯.eigenvalues ^ k)) = …
    rfl
  refine ⟨s, s0, fun k => ?_, fun ψ => ?_⟩
  --> k : ℕ  ⊢ ‖T ^ k‖ ^ 2 = ∑ i, s i ^ k
  · rw [← ip_self, ip_eq_trace, transpose_pow, ← hT.mul_pow, hp, trace_mul_cycle, hU]
    --> ⊢ (1 * diagonal (s ^ k)).trace = ∑ i, s i ^ k
    simp
  --> ψ : Col n
  have c1 {m : Type} (A : Matrix n m ℝ) : Uᵀ * (U * A) = A := by simp [← Matrix.mul_assoc, hU]
  have c2 {m : Type} (A : Matrix n m ℝ) : U * (Uᵀ * A) = A := by simp [← Matrix.mul_assoc, mul_eq_one_comm.1 hU]
  obtain ⟨y, rfl⟩ : ∃ y : Col n, U * y = ψ := ⟨_, c2 ψ⟩
  --> ⊢ ∃ x y_1, ‖U * y‖ ^ 2 = ∑ i, y_1 i ^ 2 ∧ ‖T * (U * y)‖ ^ 2 = ∑ i, s i * y_1 i ^ 2 ∧ ‖T * (U * y)‖ ^ 2 = ∑ i, x i ^ 2 ∧ ip (T * (U * y)) (U * y) = ∑ i, x i * y_1 i ∧ ∀ (o : n), (∀ (i : n), i ≠ o → s i ≠ s o) → x o ^ 2 = s o * y_1 o ^ 2
  obtain ⟨A, e, h1, h2⟩ : ∃ A, T * U = U * A ∧ Aᵀ * A = diagonal s ∧ A * Aᵀ = diagonal s := by
    refine ⟨Uᵀ * (T * U), ?_⟩
    --> ⊢ T * U = U * (Uᵀ * (T * U)) ∧ (Uᵀ * (T * U))ᵀ * (Uᵀ * (T * U)) = diagonal s ∧ Uᵀ * (T * U) * (Uᵀ * (T * U))ᵀ = diagonal s
    have h1 : Uᵀ * (Tᵀ * T) ^ 1 * U = diagonal s := by rw [hp]; /-> ⊢ Uᵀ * (U * diagonal (s ^ 1) * Uᵀ) * U = diagonal s -/ simp [mul_assoc, c1, hU]
    have h2 := hT.eq ▸ h1
    --> h2 : Uᵀ * (T * Tᵀ) ^ 1 * U = diagonal s
    simpa [mul_assoc, c2] using And.intro h1 h2
  have iso (a b : Col n) : ip (U * a) (U * b) = ip a b := by rw [ip_mul_left, c1]
  simp only [← Matrix.mul_assoc T, e, Matrix.mul_assoc U, ← ip_self, iso]
  --> ⊢ ∃ x y_1, ip y y = ∑ i, y_1 i ^ 2 ∧ ip (A * y) (A * y) = ∑ i, s i * y_1 i ^ 2 ∧ ip (A * y) (A * y) = ∑ i, x i ^ 2 ∧ ip (A * y) y = ∑ i, x i * y_1 i ∧ …
  refine ⟨((A * y) · ()), (y · ()), by simp [ip, sq], ?_, by simp [ip, sq], by simp [ip], fun o ho => ?_⟩
  --> ⊢ ip (A * y) (A * y) = ∑ i, s i * (fun x => y x ()) i ^ 2
  · rw [ip_mul_left, ← Matrix.mul_assoc, h1]
    --> ⊢ ip y (diagonal s * y) = ∑ i, s i * (fun x => y x ()) i ^ 2
    simp [ip, sq, mul_left_comm]
  --> o : n;  ho : ∀ (i : n), i ≠ o → s i ≠ s o
  --> ⊢ (fun x => (A * y) x ()) o ^ 2 = s o * (fun x => y x ()) o ^ 2
  have z (i) (hi : i ≠ o) : A o i = 0 := by
    simpa [h1, h2, mul_comm (s o), (ho i hi).symm] using congrFun₂ (mul_assoc A Aᵀ A) o i
  simp only [← diagonal_apply_eq s o, ← h2, Matrix.mul_apply]
  --> ⊢ (∑ j, A o j * y j ()) ^ 2 = (∑ j, A o j * Aᵀ j o) * y o () ^ 2
  rw [Fintype.sum_eq_single o (by simp +contextual [z]), Fintype.sum_eq_single o (by simp +contextual [z]), transpose_apply]
  --> ⊢ (A o o * y o ()) ^ 2 = A o o * A o o * y o () ^ 2
  ring

theorem spectral_top [Nonempty n] (hT : Commute Tᵀ T) : ∃ (s : n → ℝ) (o : n), (∀ i, 0 ≤ s i) ∧
    (∀ i, s i ≤ s o) ∧ (∀ k, ‖T ^ k‖ ^ 2 = ∑ i, s i ^ k) ∧ (∀ k, s o ^ k ≤ ‖T ^ k‖ ^ 2) ∧
    (∀ ψ : Col n, ‖T * ψ‖ ^ 2 ≤ ‖ψ‖ ^ 2 * s o) ∧ ∀ (ψ : Col n) (q : ℝ), 0 < q → q ≤ 0.5 → (∀ i ≠ o, s i ≤ q ^ 2) →
      q ^ 2 < s o → s o ≤ 2.62 - 5.24 * q + 3.62 * q ^ 2 → ‖ψ‖ ^ 2 * s o ≤ 2.62 * ‖ψ‖ ^ 2 - 5.24 * ip (T * ψ) ψ + 3.62 * ‖T * ψ‖ ^ 2 := by
  obtain ⟨s, s0, hs, hp⟩ := spectral hT
  --> s : n → ℝ;  s0 : ∀ (i : n), 0 ≤ s i;  hs : ∀ (k : ℕ), ‖T ^ k‖ ^ 2 = ∑ i, s i ^ k
  --> hp : ∀ (ψ : Col n), ∃ x y, ‖ψ‖ ^ 2 = ∑ i, y i ^ 2 ∧ ‖T * ψ‖ ^ 2 = ∑ i, s i * y i ^ 2 ∧ ‖T * ψ‖ ^ 2 = ∑ i, x i ^ 2 ∧ ip (T * ψ) ψ = ∑ i, x i * y i ∧ ∀ (o : n), (∀ (i : n), i ≠ o → s i ≠ s o) → x o ^ 2 = s o * y o ^ 2
  obtain ⟨o, ho⟩ := Finite.exists_max s
  --> o : n;  ho : ∀ (x : n), s x ≤ s o
  have single {f : n → ℝ} (h : ∀ i, 0 ≤ f i) := Finset.single_le_sum (fun i _ => h i) (Finset.mem_univ o)
  --> single : ∀ {f : n → ℝ}, (∀ (i : n), 0 ≤ f i) → f o ≤ ∑ x, f x
  refine ⟨s, o, s0, ho, hs, fun k => hs k ▸ single fun i => pow_nonneg (s0 i) k, fun ψ => ?_, fun ψ q q0 q1 small lo hi => ?_⟩
  --> ψ : Col n  ⊢ ‖T * ψ‖ ^ 2 ≤ ‖ψ‖ ^ 2 * s o
  all_goals obtain ⟨x, y, h0, h1, h2, h3, h4⟩ := hp ψ
  --> x y : n → ℝ;  h0 : ‖ψ‖ ^ 2 = ∑ i, y i ^ 2;  h1 : ‖T * ψ‖ ^ 2 = ∑ i, s i * y i ^ 2
  --> h2 : ‖T * ψ‖ ^ 2 = ∑ i, x i ^ 2;  h3 : ip (T * ψ) ψ = ∑ i, x i * y i
  --> h4 : ∀ (o : n), (∀ (i : n), i ≠ o → s i ≠ s o) → x o ^ 2 = s o * y o ^ 2
  · rw [h0, h1, mul_comm, Finset.mul_sum]
    --> ⊢ ∑ i, s i * y i ^ 2 ≤ ∑ i, s o * y i ^ 2
    gcongr; /-> i : n;  a✝ : i ∈ Finset.univ  ⊢ s i ≤ s o -/ apply ho
  --> q : ℝ;  q0 : 0 < q;  q1 : q ≤ 0.5;  small : ∀ (i : n), i ≠ o → s i ≤ q ^ 2;  lo : q ^ 2 < s o
  --> hi : s o ≤ 2.62 - 5.24 * q + 3.62 * q ^ 2;  x y : n → ℝ;  h0 : ‖ψ‖ ^ 2 = ∑ i, y i ^ 2
  --> h1 : ‖T * ψ‖ ^ 2 = ∑ i, s i * y i ^ 2;  h2 : ‖T * ψ‖ ^ 2 = ∑ i, x i ^ 2
  --> h3 : ip (T * ψ) ψ = ∑ i, x i * y i
  --> h4 : ∀ (o : n), (∀ (i : n), i ≠ o → s i ≠ s o) → x o ^ 2 = s o * y o ^ 2
  --> ⊢ ‖ψ‖ ^ 2 * s o ≤ 2.62 * ‖ψ‖ ^ 2 - 5.24 * ip (T * ψ) ψ + 3.62 * ‖T * ψ‖ ^ 2
  specialize h4 o fun i hi => ((small i hi).trans_lt lo).ne
  --> h4 : x o ^ 2 = s o * y o ^ 2
  have a1 := single fun i => sq_nonneg (y i)
  --> a1 : y o ^ 2 ≤ ∑ x, y x ^ 2
  have a2 := single (f := fun i => x i ^ 2 - 2 * q * (x i * y i) + q ^ 2 * y i ^ 2) fun i => by linarith [sq_nonneg (x i - q * y i)]
  --> a2 : x o ^ 2 - 2 * q * (x o * y o) + q ^ 2 * y o ^ 2 ≤ ∑ x_1, (x x_1 ^ 2 - 2 * q * (x x_1 * y x_1) + q ^ 2 * y x_1 ^ 2)
  have a3 : ∑ i ∈ Finset.univ.erase o, s i * y i ^ 2 ≤ ∑ i ∈ Finset.univ.erase o, q ^ 2 * y i ^ 2 := by
    gcongr with i hi; /-> i : n;  hi : i ∈ Finset.univ.erase o  ⊢ s i ≤ q ^ 2 -/ exact small i (Finset.ne_of_mem_erase hi)
  simp only [Finset.sum_erase_eq_sub (Finset.mem_univ o), Finset.sum_add_distrib, Finset.sum_sub_distrib, ← Finset.mul_sum,
    ← h0, ← h1, ← h2, ← h3, ← h4] at a1 a2 a3
  --> a1 : y o ^ 2 ≤ ‖ψ‖ ^ 2
  --> a2 : x o ^ 2 - 2 * q * (x o * y o) + q ^ 2 * y o ^ 2 ≤ ‖T * ψ‖ ^ 2 - 2 * q * ip (T * ψ) ψ + q ^ 2 * ‖ψ‖ ^ 2
  --> a3 : ‖T * ψ‖ ^ 2 - x o ^ 2 ≤ q ^ 2 * ‖ψ‖ ^ 2 - q ^ 2 * y o ^ 2
  refine le_of_mul_le_mul_left ?_ q0
  --> ⊢ q * (‖ψ‖ ^ 2 * s o) ≤ q * (2.62 * ‖ψ‖ ^ 2 - 5.24 * ip (T * ψ) ψ + 3.62 * ‖T * ψ‖ ^ 2)
  linear_combination 2.62 * a2 + mul_le_mul_of_nonneg_left a3 (show 0 ≤ 2.62 - 3.62 * q by linarith) +
    q * mul_le_mul_of_nonneg_left hi (sub_nonneg.2 a1) + 2.62 * q * sq_nonneg (x o - y o) - q * h4

theorem temple [Nonempty n] (hT : Commute Tᵀ T) {ψ : Col n} {e δ q y : ℝ} {b j : ℕ} (h0 : |‖ψ‖ ^ 2 - 1| ≤ e)
    (h2 : 1 - e ≤ ‖T * ψ‖ ^ 2) (hy : 1.62 * ‖ψ‖ ^ 2 - 5.24 * ip (T * ψ) ψ + 3.62 * ‖T * ψ‖ ^ 2 ≤ 0.999 * y)
    (ht : ‖T ^ b‖ ^ 2 ≤ 1 + δ - 2 * b * e) (y0 : 0 ≤ y)
    (h : e ≤ 0.001 ∧ b ≠ 0 ∧ j ≠ 0 ∧ 0 < q ∧ q ≤ 0.5 ∧ δ ≤ (q ^ 2) ^ b ∧ δ ≤ b * (1.62 - 5.24 * q + 3.62 * q ^ 2)) :
    1 - 2 * b * e ≤ ‖T ^ b‖ ^ 2 ∧ ‖T ^ (b * j)‖ ^ 2 ≤ (1 + y) ^ (b * j) + δ ^ j := by
  obtain ⟨he, hb, hj, q0, q1, δ1, δ2⟩ := h
  --> he : e ≤ 1e-3;  hb : b ≠ 0;  hj : j ≠ 0;  q0 : 0 < q;  q1 : q ≤ 0.5;  δ1 : δ ≤ (q ^ 2) ^ b
  --> δ2 : δ ≤ ↑b * (1.62 - 5.24 * q + 3.62 * q ^ 2)
  obtain ⟨s, o, s0, ho, hs, hso, hop, hp⟩ := spectral_top hT
  --> s : n → ℝ;  o : n;  s0 : ∀ (i : n), 0 ≤ s i;  ho : ∀ (i : n), s i ≤ s o
  --> hs : ∀ (k : ℕ), ‖T ^ k‖ ^ 2 = ∑ i, s i ^ k;  hso : ∀ (k : ℕ), s o ^ k ≤ ‖T ^ k‖ ^ 2
  --> hop : ∀ (ψ : Col n), ‖T * ψ‖ ^ 2 ≤ ‖ψ‖ ^ 2 * s o
  --> hp : ∀ (ψ : Col n) (q : ℝ), 0 < q → q ≤ 0.5 → (∀ (i : n), i ≠ o → s i ≤ q ^ 2) → q ^ 2 < s o → s o ≤ 2.62 - 5.24 * q + 3.62 * q ^ 2 → ‖ψ‖ ^ 2 * s o ≤ 2.62 * ‖ψ‖ ^ 2 - 5.24 * ip (T * ψ) ψ + 3.62 * ‖T * ψ‖ ^ 2
  have e0 : 0 ≤ e := (abs_nonneg _).trans h0
  rw [abs_le] at h0
  --> h0 : -e ≤ ‖ψ‖ ^ 2 - 1 ∧ ‖ψ‖ ^ 2 - 1 ≤ e
  have lo : 1 - 2 * e ≤ s o := by
    have := hop ψ
    --> this : ‖T * ψ‖ ^ 2 ≤ ‖ψ‖ ^ 2 * s o
    by_contra! h
    --> h : s o < 1 - 2 * e  ⊢ False
    nlinarith [s0 o]
  have low : 1 - 2 * b * e ≤ s o ^ b := by
    linarith [one_add_mul_sub_le_pow (a := s o) (by linarith) b, mul_le_mul_of_nonneg_left lo b.cast_nonneg]
  have rest : ∑ i ∈ Finset.univ.erase o, s i ^ b ≤ δ := by
    rw [Finset.sum_erase_eq_sub (Finset.mem_univ o), ← hs]
    --> ⊢ ‖T ^ b‖ ^ 2 - s o ^ b ≤ δ
    linarith only [ht, low]
  have hi : s o ≤ 2.62 - 5.24 * q + 3.62 * q ^ 2 := le_of_mul_le_mul_left (a := (b : ℝ))
    (by linarith [hso b, one_add_mul_sub_le_pow (a := s o) (by linarith) b, mul_nonneg e0 b.cast_nonneg]) (by positivity)
  have key := hp ψ q q0 q1 (fun i hi => le_of_pow_le_pow_left₀ hb (sq_nonneg _)
    ((Finset.single_le_sum (fun i _ => pow_nonneg (s0 i) b) (by simpa)).trans (rest.trans δ1))) (by grw [q1]; linarith) hi
  --> key : ‖ψ‖ ^ 2 * s o ≤ 2.62 * ‖ψ‖ ^ 2 - 5.24 * ip (T * ψ) ψ + 3.62 * ‖T * ψ‖ ^ 2
  have top : s o ≤ 1 + y := le_of_mul_le_mul_left (a := ‖ψ‖ ^ 2)
    (by linarith [mul_le_mul_of_nonneg_left (show 0.999 ≤ ‖ψ‖ ^ 2 by linarith) y0]) (by linarith)
  refine ⟨low.trans (hso b), ?_⟩
  --> ⊢ ‖T ^ (b * j)‖ ^ 2 ≤ (1 + y) ^ (b * j) + δ ^ j
  rw [hs, ← Finset.add_sum_erase _ _ (Finset.mem_univ o)]
  --> ⊢ s o ^ (b * j) + ∑ x ∈ Finset.univ.erase o, s x ^ (b * j) ≤ (1 + y) ^ (b * j) + δ ^ j
  refine add_le_add (pow_le_pow_left₀ (s0 o) top _) ?_
  --> ⊢ ∑ x ∈ Finset.univ.erase o, s x ^ (b * j) ≤ δ ^ j
  simp only [pow_mul]
  --> ⊢ ∑ x ∈ Finset.univ.erase o, (s x ^ b) ^ j ≤ δ ^ j
  exact sum_pow_le_pow _ _ (fun i => pow_nonneg (s0 i) b) rest hj

/-- The symmetry `S` splits `T` into an even and an odd part. -/
structure Reflection (S T : Matrix n n ℝ) : Prop where
  tr : Sᵀ = S
  sq : S * S = 1
  comm : Commute S T

def evenPart (S T : Matrix n n ℝ) := T * (2⁻¹ : ℝ) • (1 + S)

namespace Reflection

variable {S : Matrix n n ℝ} (h : Reflection S T)
include h

theorem neg : Reflection (-S) T := ⟨by simp [h.tr], by simp [h.sq], h.comm.neg_left⟩

theorem commute : Commute T ((2⁻¹ : ℝ) • (1 + S)) := ((Commute.one_right T).add_right h.comm.symm).smul_right _

theorem normal (hT : Commute Tᵀ T) : Commute (evenPart S T)ᵀ (evenPart S T) := by
  have h' : Reflection S Tᵀ := ⟨h.tr, h.sq, by simpa [commute_iff_eq, h.tr] using congrArg transpose h.comm.eq.symm⟩
  rw [evenPart, transpose_mul, transpose_smul, transpose_add, transpose_one, h.tr]
  --> ⊢ Commute (2⁻¹ • (1 + S) * Tᵀ) (T * 2⁻¹ • (1 + S))
  exact (h.commute.symm.mul_right (.refl _)).mul_left (hT.mul_right h'.commute)

theorem norm_pow {b : ℕ} (hb : b ≠ 0) : ‖evenPart S T ^ b‖ ^ 2 = (‖T ^ b‖ ^ 2 + ip (S * T ^ b) (T ^ b)) / 2 := by
  have idem : IsIdempotentElem ((2⁻¹ : ℝ) • (1 + S)) := by
    simp only [IsIdempotentElem, smul_mul_smul_comm, mul_add, add_mul, one_mul, mul_one, h.sq]
    --> ⊢ (2⁻¹ * 2⁻¹) • (1 + S + (S + 1)) = 2⁻¹ • (1 + S)
    module
  rw [evenPart, h.commute.mul_pow, idem.pow_eq hb, (h.commute.pow_left b).eq, ← ip_self, ip_mul_left, ← mul_assoc,
    transpose_smul, transpose_add, transpose_one, h.tr, idem.eq, ip_comm, smul_mul_assoc, ip_smul_left, add_mul, one_mul, ip_add_left, ip_self]
  --> ⊢ 2⁻¹ * (‖T ^ b‖ ^ 2 + ip (S * T ^ b) (T ^ b)) = (‖T ^ b‖ ^ 2 + ip (S * T ^ b) (T ^ b)) / 2
  ring

end Reflection

theorem normal_upper [Nonempty n] (hT : Commute Tᵀ T) {a : ℝ} {b : ℕ} (a0 : 0 ≤ a) (hb : b ≠ 0)
    (h : ‖T ^ b‖ ^ 2 ≤ a ^ b) (k : ℕ) : trace (T ^ k) ^ 2 ≤ (Fintype.card n) ^ 2 * a ^ k := by
  obtain ⟨s, o, s0, ho, hs, hso, -⟩ := spectral_top hT
  --> s : n → ℝ;  o : n;  s0 : ∀ (i : n), 0 ≤ s i;  ho : ∀ (i : n), s i ≤ s o
  --> hs : ∀ (k : ℕ), ‖T ^ k‖ ^ 2 = ∑ i, s i ^ k;  hso : ∀ (k : ℕ), s o ^ k ≤ ‖T ^ k‖ ^ 2
  have top := le_of_pow_le_pow_left₀ hb a0 ((hso b).trans h)
  --> top : s o ≤ a
  have h1 := pow_le_pow_left₀ (abs_nonneg _) (abs_ip_le 1 (T ^ k)) 2
  --> h1 : |ip 1 (T ^ k)| ^ 2 ≤ (‖1‖ * ‖T ^ k‖) ^ 2
  rw [sq_abs, ip_eq_trace, transpose_one, one_mul, mul_pow, fnorm_one_sq, hs] at h1
  --> h1 : (T ^ k).trace ^ 2 ≤ ↑(Fintype.card n) * ∑ i, s i ^ k
  grw [h1, Finset.sum_le_sum fun i _ => pow_le_pow_left₀ (s0 i) ((ho i).trans top) k]
  --> ⊢ ↑(Fintype.card n) * ∑ i, a ^ k ≤ ↑(Fintype.card n) ^ 2 * a ^ k
  simp [sq, mul_assoc]

theorem normal_lower [Nonempty n] (hT : Commute Tᵀ T) {a : ℝ} (a0 : 0 ≤ a) {ψ : Col n}
    (h : a * ‖ψ‖ ^ 2 < ip (T * ψ) ψ) (k : ℕ) : (a ^ 2) ^ k ≤ ‖T ^ k‖ ^ 2 := by
  obtain ⟨s, o, s0, ho, hs, hso, hop, -⟩ := spectral_top hT
  --> s : n → ℝ;  o : n;  s0 : ∀ (i : n), 0 ≤ s i;  ho : ∀ (i : n), s i ≤ s o
  --> hs : ∀ (k : ℕ), ‖T ^ k‖ ^ 2 = ∑ i, s i ^ k;  hso : ∀ (k : ℕ), s o ^ k ≤ ‖T ^ k‖ ^ 2
  --> hop : ∀ (ψ : Col n), ‖T * ψ‖ ^ 2 ≤ ‖ψ‖ ^ 2 * s o
  grw [ip_le, sq, ← mul_assoc] at h
  --> h : a * ‖ψ‖ * ‖ψ‖ < ‖T * ψ‖ * ‖ψ‖
  replace h := pow_lt_pow_left₀ (lt_of_mul_lt_mul_right h (norm_nonneg _)) (by positivity) two_ne_zero
  --> h : (a * ‖ψ‖) ^ 2 < ‖T * ψ‖ ^ 2
  grw [hop, mul_pow, mul_comm] at h
  --> h : ‖ψ‖ ^ 2 * a ^ 2 < ‖ψ‖ ^ 2 * s o
  grw [← hso, (lt_of_mul_lt_mul_left h (sq_nonneg _)).le]

end
end Kg

end

section -- K.Boot



/-! From the rough bounds and a good trial state to the growth rate of the partition function. -/

namespace Kg
noncomputable section
open Matrix Filter
open scoped Matrix.Norms.Frobenius Topology

variable {ι : Type} [Fintype ι] [DecidableEq ι] {W : ι → Matrix ι ι ℝ} {χ : ι → ℝ} {ε lo hi x δ : ℝ} {n b : ℕ}

theorem pow_near_one {μ : ℝ} (h : |μ - 1| ≤ ε) (hn : n * ε ≤ 0.07) : |μ ^ n - 1 - n * (μ - 1)| ≤ 0.52 * (n * ε) ^ 2 := by
  have ε0 := (abs_nonneg _).trans h
  --> ε0 : 0 ≤ ε
  induction n with
  --> hn : ↑0 * ε ≤ 7e-2  ⊢ |μ ^ 0 - 1 - ↑0 * (μ - 1)| ≤ 0.52 * (↑0 * ε) ^ 2
  | zero => simp
  | succ n ih =>
    --> ih : ↑n * ε ≤ 7e-2 → |μ ^ n - 1 - ↑n * (μ - 1)| ≤ 0.52 * (↑n * ε) ^ 2;  hn : ↑(n + 1) * ε ≤ 7e-2
    --> ⊢ |μ ^ (n + 1) - 1 - ↑(n + 1) * (μ - 1)| ≤ 0.52 * (↑(n + 1) * ε) ^ 2
    push_cast at hn ⊢
    --> hn : (↑n + 1) * ε ≤ 7e-2  ⊢ |μ ^ (n + 1) - 1 - (↑n + 1) * (μ - 1)| ≤ 0.52 * ((↑n + 1) * ε) ^ 2
    replace hn : n * ε ≤ 0.07 := by linarith
    rw [show μ ^ (n + 1) - 1 - (n + 1) * (μ - 1) = (μ ^ n - 1 - n * (μ - 1)) * (1 + (μ - 1)) + n * (μ - 1) ^ 2 by ring]
    --> ⊢ |(μ ^ n - 1 - ↑n * (μ - 1)) * (1 + (μ - 1)) + ↑n * (μ - 1) ^ 2| ≤ 0.52 * ((↑n + 1) * ε) ^ 2
    grw [abs_add_le, abs_mul, abs_mul, abs_pow, abs_add_le, ih hn, h, abs_one, Nat.abs_cast]
    --> ⊢ 0.52 * (↑n * ε) ^ 2 * (1 + ε) + ↑n * ε ^ 2 ≤ 0.52 * ((↑n + 1) * ε) ^ 2
    linear_combination 0.52 * n * ε ^ 2 * hn + (0.52 + 0.0036 * n) * sq_nonneg ε

theorem one_add_pow_le (ε0 : 0 ≤ ε) (hn : n * ε ≤ 0.003) : (1 + ε) ^ n ≤ 1 + 1.003 * (n * ε) := by
  linear_combination (abs_le.1 (pow_near_one (μ := 1 + ε) (by simp [abs_of_nonneg ε0]) (hn.trans (by norm_num)))).2 + n * ε * hn +
    0.48 * sq_nonneg (n * ε)

theorem trace_linear [Nonempty ι] {X : Matrix ι ι ℝ} {η u : ℝ} {k j : ℕ} (hX : ‖X ^ 2‖ ^ 2 ≤ 0.998 * (1 + η)) (hu : |u| ≤ x)
    (h : 0 ≤ η ∧ η ≤ 1 ∧ 11 ≤ k ∧ k ≤ j ∧ j / k * x ≤ 0.021) (ht : |trace (X ^ (4 * k))| + 1.1 * η ^ k ≤ 1 + u) :
    trace (X ^ (4 * j)) ≤ 1 + j / k * u + (0.52 * (j / k * x) ^ 2 + 1.1 * η ^ j) := by
  obtain ⟨η0, η1, k1, j1, x1⟩ := h
  --> η0 : 0 ≤ η;  η1 : η ≤ 1;  k1 : 11 ≤ k;  j1 : k ≤ j;  x1 : ↑j / ↑k * x ≤ 21e-3
  obtain ⟨t, rfl⟩ : ∃ t, 4 * k * t = u := ⟨_, mul_div_cancel₀ u (by positivity)⟩
  --> ⊢ (X ^ (4 * j)).trace ≤ 1 + ↑j / ↑k * (4 * ↑k * t) + (0.52 * (↑j / ↑k * x) ^ 2 + 1.1 * η ^ j)
  obtain ⟨x, rfl⟩ : ∃ t, 4 * k * t = x := ⟨_, mul_div_cancel₀ x (by positivity)⟩
  --> ⊢ (X ^ (4 * j)).trace ≤ 1 + ↑j / ↑k * (4 * ↑k * t) + (0.52 * (↑j / ↑k * (4 * ↑k * x)) ^ 2 + 1.1 * η ^ j)
  have e (t : ℝ) : j / k * (4 * k * t) = (4 * j : ℕ) * t := by push_cast; /-> ⊢ ↑j / ↑k * (4 * ↑k * t) = 4 * ↑j * t -/ field_simp
  rw [abs_mul, abs_of_pos (by positivity), mul_le_mul_iff_right₀ (by positivity)] at hu
  --> hu : |t| ≤ x
  simp only [e] at x1 ⊢
  --> x1 : ↑(4 * j) * x ≤ 21e-3
  --> ⊢ (X ^ (4 * j)).trace ≤ 1 + ↑(4 * j) * t + (0.52 * (↑(4 * j) * x) ^ 2 + 1.1 * η ^ j)
  have x0 := (abs_nonneg _).trans hu
  --> x0 : 0 ≤ x
  have small {i : ℕ} (hi : i ≤ j) : |(4 * i : ℕ) * t| ≤ 0.021 := by grw [abs_mul, Nat.abs_cast, hu, hi, x1]
  have up := pow_near_one (μ := 1 + t) (by rwa [add_sub_cancel_left]) (x1.trans (by norm_num))
  --> up : |(1 + t) ^ (4 * j) - 1 - ↑(4 * j) * (1 + t - 1)| ≤ 0.52 * (↑(4 * j) * x) ^ 2
  simp only [abs_le, add_sub_cancel_left, Nat.cast_mul, Nat.cast_ofNat] at small up x1 ⊢
  --> small : ∀ {i : ℕ}, i ≤ j → -21e-3 ≤ 4 * ↑i * t ∧ 4 * ↑i * t ≤ 21e-3
  --> up : -(0.52 * (4 * ↑j * x) ^ 2) ≤ (1 + t) ^ (4 * j) - 1 - 4 * ↑j * t ∧ (1 + t) ^ (4 * j) - 1 - 4 * ↑j * t ≤ 0.52 * (4 * ↑j * x) ^ 2
  --> x1 : 4 * ↑j * x ≤ 21e-3
  --> ⊢ (X ^ (4 * j)).trace ≤ 1 + 4 * ↑j * t + (0.52 * (4 * ↑j * x) ^ 2 + 1.1 * η ^ j)
  have t1 := (small (k1.trans j1)).1
  --> t1 : -21e-3 ≤ 4 * ↑11 * t
  push_cast at t1
  --> t1 : -21e-3 ≤ 4 * 11 * t
  have low (i : ℕ) := one_add_mul_le_pow (a := t) (by linarith only [t1]) i
  --> low : ∀ (i : ℕ), 1 + ↑i * t ≤ (1 + t) ^ i
  refine (trace_extend (r := 1 + t) (k := k) (hX.trans (by grw [← low]; gcongr; push_cast; linarith only [t1])) (by linarith only [t1])
    η0 η1 (by omega) (by omega) ?_).trans ?_
  --> ⊢ |(X ^ (4 * k)).trace| ≤ (1 + t) ^ (4 * k) * (1 - η ^ k)
  · have := sub_nonneg.2 (pow_le_one₀ (n := k) η0 η1)
    --> this : 0 ≤ 1 - η ^ k
    grw [← low]
    --> ⊢ |(X ^ (4 * k)).trace| ≤ (1 + ↑(4 * k) * t) * (1 - η ^ k)
    push_cast
    --> ⊢ |(X ^ (4 * k)).trace| ≤ (1 + 4 * ↑k * t) * (1 - η ^ k)
    linear_combination ht + η ^ k * (small j1).2 + 0.079 * pow_nonneg η0 k
  --> ⊢ (1 + t) ^ (4 * j) * (1 + η ^ j) ≤ 1 + 4 * ↑j * t + (0.52 * (4 * ↑j * x) ^ 2 + 1.1 * η ^ j)
  · linear_combination (1 + η ^ j) * up.2 + η ^ j * ((small le_rfl).2 + 0.52 * pow_le_pow_left₀ (by positivity) x1 2) +
      (0.079 - 0.52 * 0.021 ^ 2) * pow_nonneg η0 j

/-- Each ring has an even state that the transfer matrix nearly fixes. Its moments grow by the factors `a`, `b` and `c` per site. -/
def Trial (W : ι → Matrix ι ι ℝ) (χ : ι → ℝ) (lo hi : ℝ) : Prop :=
  ∃ a b c : ℝ, |a - 1| ≤ 1e-55 ∧ |b - 1| ≤ 1e-55 ∧ |c - 1| ≤ 1e-55 ∧ a - b ≤ lo ∧ 1.62 * a - 5.24 * b + 3.62 * c ≤ hi ∧
    ∀ n, 2 ≤ n → ∃ ψ : Col (Fin n → ι), signs χ n * ψ = ψ ∧ |ip ψ ψ - a ^ n| ≤ 7 * 0.72 ^ n ∧ |ip (Tm W n * ψ) ψ - b ^ n| ≤ 7 * 0.72 ^ n ∧
      |ip (Tm W n * ψ) (Tm W n * ψ) - c ^ n| ≤ 7 * 0.72 ^ n

theorem Trial.state (h : Trial W χ lo hi) {e : ℝ} (hn : 2 ≤ n ∧ n ≤ 10000 ∧ 7 * 0.72 ^ n + 1e-100 ≤ e) :
    ∃ ψ : Col (Fin n → ι), signs χ n * ψ = ψ ∧ |‖ψ‖ ^ 2 - 1| ≤ e + 1e-50 ∧ 1 - (e + 1e-50) ≤ ip (Tm W n * ψ) ψ ∧
      1 - (e + 1e-50) ≤ ‖Tm W n * ψ‖ ^ 2 ∧ 1.62 * ‖ψ‖ ^ 2 - 5.24 * ip (Tm W n * ψ) ψ + 3.62 * ‖Tm W n * ψ‖ ^ 2 ≤ n * hi + 10.48 * e := by
  obtain ⟨a, b, c, ha, hb, hc, -, up, h⟩ := h
  --> a b c : ℝ;  ha : |a - 1| ≤ 1e-55;  hb : |b - 1| ≤ 1e-55;  hc : |c - 1| ≤ 1e-55
  --> up : 1.62 * a - 5.24 * b + 3.62 * c ≤ hi
  --> h : ∀ (n : ℕ), 2 ≤ n → ∃ ψ, signs χ n * ψ = ψ ∧ |ip ψ ψ - a ^ n| ≤ 7 * 0.72 ^ n ∧ |ip (Tm W n * ψ) ψ - b ^ n| ≤ 7 * 0.72 ^ n ∧ |ip (Tm W n * ψ) (Tm W n * ψ) - c ^ n| ≤ 7 * 0.72 ^ n
  obtain ⟨ψ, even, h0, h1, h2⟩ := h n hn.1
  --> ψ : Col (Fin n → ι);  even : signs χ n * ψ = ψ;  h0 : |ip ψ ψ - a ^ n| ≤ 7 * 0.72 ^ n
  --> h1 : |ip (Tm W n * ψ) ψ - b ^ n| ≤ 7 * 0.72 ^ n
  --> h2 : |ip (Tm W n * ψ) (Tm W n * ψ) - c ^ n| ≤ 7 * 0.72 ^ n
  have key {x μ : ℝ} (h : |x - μ ^ n| ≤ 7 * 0.72 ^ n) (hμ : |μ - 1| ≤ 1e-55) : |x - 1 - n * (μ - 1)| ≤ e ∧ |n * (μ - 1)| ≤ 1e-50 := by
    constructor
    --> ⊢ |x - 1 - ↑n * (μ - 1)| ≤ e
    · grw [sub_sub, abs_sub_le _ (μ ^ n), h, ← sub_sub, pow_near_one hμ (by grw [hn.2.1]; norm_num), ← hn.2.2, add_le_add_iff_left, hn.2.1]
      --> ⊢ 0.52 * (↑10000 * 1e-55) ^ 2 ≤ 1e-100
      norm_num
    --> ⊢ |↑n * (μ - 1)| ≤ 1e-50
    · grw [abs_mul, Nat.abs_cast, hμ, hn.2.1]; /-> ⊢ ↑10000 * 1e-55 ≤ 1e-50 -/ norm_num
  replace h0 := key h0 ha
  --> h0 : |ip ψ ψ - 1 - ↑n * (a - 1)| ≤ e ∧ |↑n * (a - 1)| ≤ 1e-50
  replace h1 := key h1 hb
  --> h1 : |ip (Tm W n * ψ) ψ - 1 - ↑n * (b - 1)| ≤ e ∧ |↑n * (b - 1)| ≤ 1e-50
  replace h2 := key h2 hc
  --> h2 : |ip (Tm W n * ψ) (Tm W n * ψ) - 1 - ↑n * (c - 1)| ≤ e ∧ |↑n * (c - 1)| ≤ 1e-50
  use ψ, even
  --> ⊢ |‖ψ‖ ^ 2 - 1| ≤ e + 1e-50 ∧ 1 - (e + 1e-50) ≤ ip (Tm W n * ψ) ψ ∧ 1 - (e + 1e-50) ≤ ‖Tm W n * ψ‖ ^ 2 ∧ 1.62 * ‖ψ‖ ^ 2 - 5.24 * ip (Tm W n * ψ) ψ + 3.62 * ‖Tm W n * ψ‖ ^ 2 ≤ ↑n * hi + 10.48 * e
  simp only [abs_le, ip_self] at h0 h1 h2 ⊢
  --> h0 : (-e ≤ ‖ψ‖ ^ 2 - 1 - ↑n * (a - 1) ∧ ‖ψ‖ ^ 2 - 1 - ↑n * (a - 1) ≤ e) ∧ -1e-50 ≤ ↑n * (a - 1) ∧ ↑n * (a - 1) ≤ 1e-50
  --> h1 : (-e ≤ … ∧ ip (Tm W n * ψ) ψ - 1 - ↑n * (b - 1) ≤ e) ∧ -1e-50 ≤ ↑n * (b - 1) ∧ ↑n * (b - 1) ≤ 1e-50
  --> h2 : (-e ≤ ‖Tm W n * ψ‖ ^ 2 - 1 - ↑n * (c - 1) ∧ ‖Tm W n * ψ‖ ^ 2 - 1 - ↑n * (c - 1) ≤ e) ∧ -1e-50 ≤ ↑n * (c - 1) ∧ ↑n * (c - 1) ≤ 1e-50
  --> ⊢ (-(e + 1e-50) ≤ ‖ψ‖ ^ 2 - 1 ∧ ‖ψ‖ ^ 2 - 1 ≤ e + 1e-50) ∧ …
  and_intros <;> linarith only [h0, h1, h2, mul_le_mul_of_nonneg_left up n.cast_nonneg]

/-- The partition function of a rectangular torus with `n` columns and `2 b` rows, with the signs `χ` between two of the rows. -/
irreducible_def Zr (W : ι → Matrix ι ι ℝ) (χ : ι → ℝ) (n b : ℕ) : ℝ := ip (signs χ n * Tm W n ^ b) (Tm W n ^ b)

theorem Zr_one : Zr W 1 n b = ‖Tm W n ^ b‖ ^ 2 := by simp [Zr_def, signs, ip_self]

/-- The partition function of a torus made of four mirror images of an `a` by `b` patch. -/
irreducible_def Yr (W : ι → Matrix ι ι ℝ) (a b : ℕ) : ℝ := ‖chev W 1 (b - 1) ^ a‖ ^ 2

theorem Graded.abs_Zr_le (h : Graded W χ χ) : |Zr W χ n b| ≤ Zr W 1 n b := by
  grw [Zr_one, Zr_def, nip ((Op.sqrt (Op.one.of (by rw [← h.signs_sq n, signs, diagonal_transpose]) le_rfl)).mul le_rfl) le_rfl]
  --> ⊢ √1 * ‖Tm W n ^ b‖ * ‖Tm W n ^ b‖ ≤ ‖Tm W n ^ b‖ ^ 2
  simp [pow_two]

theorem Zr_eq (h : Sym3 W) (hn : n ≠ 0) (hb : b ≠ 0) : trace (chev W χ (b - 1) ^ n) = Zr W χ n b := by
  rw [trace_chev h _ _ hn, Nat.sub_one_add_one hb, Zr_def]

theorem Yr_comm (h : Sym3 W) {a b : ℕ} (ha : a ≠ 0) (hb : b ≠ 0) : Yr W a b = Yr W b a := by
  have := fnorm_chev h (a - 1) (b - 1)
  --> this : ‖chev W 1 (b - 1) ^ (a - 1 + 1)‖ = ‖chev W 1 (a - 1) ^ (b - 1 + 1)‖
  rw [Nat.sub_one_add_one ha, Nat.sub_one_add_one hb] at this
  --> this : ‖chev W 1 (b - 1) ^ a‖ = ‖chev W 1 (a - 1) ^ b‖
  rw [Yr_def, Yr_def, this]

variable (W χ) in
/-- Bounds on the sum of the powers `2 b` of all the singular values of `Tm W n`, and of the even ones. -/
def Torus (n b : ℕ) (x δ : ℝ) : Prop := Zr W 1 n b ≤ 1 + x ∧ (Zr W 1 n b + Zr W χ n b) / 2 ≤ 1 + δ

variable (W χ lo hi) in
/-- What the bootstrap needs from the numerics. -/
structure Seed : Prop where
  sym : Sym3 W
  graded : Graded W χ χ
  plain : Rough (Vm W 1) 1.002353
  twisted : Rough (Vm W χ) 0.997919
  trial : Trial W χ lo hi
  small : hi ≤ 1e-55

def roughY (b : ℕ) : ℝ := 1.064 * (1 + 0.13 * 0.77 ^ b + (0.77 ^ b) ^ 2) * (1.002353 ^ b) ^ 2

theorem Seed.Yr_le (h : Seed W χ lo hi) (hb : 2 ≤ b) : Yr W 2 b ≤ roughY b := by
  rw [Yr_comm h.sym two_ne_zero (by omega), Yr_def]
  --> ⊢ ‖chev W 1 (2 - 1) ^ b‖ ^ 2 ≤ roughY b
  exact (h.plain b hb).2

variable [Nonempty ι]

/-- The growth rate of a cylinder with `2 b` rows. -/
irreducible_def Rr (W : ι → Matrix ι ι ℝ) (b : ℕ) : ℝ := (exists_radius (chev W 1 (b - 1))).choose

theorem radius_Rr (W : ι → Matrix ι ι ℝ) (b : ℕ) : Radius (chev W 1 (b - 1)) (Rr W b) := by
  rw [Rr_def]
  --> ⊢ Radius (chev W 1 (b - 1)) ⋯.choose
  exact Exists.choose_spec _

theorem Rr_le (h : Sym3 W) (a k n b : ℕ) {δ x : ℝ} (hY : Yr W a b ≤ 1 + δ)
    (hn : a * 2 * k = n ∧ n ≠ 0 ∧ b ≠ 0) (x0 : 0 ≤ x) (ht : Zr W 1 n b + δ ^ k ≤ 1 + n * x) : Rr W b ≤ 1 + x := by
  obtain ⟨rfl, hn, hb⟩ := hn
  --> ht : Zr W 1 (a * 2 * k) b + δ ^ k ≤ 1 + ↑(a * 2 * k) * x;  hn : a * 2 * k ≠ 0;  hb : b ≠ 0
  rw [Yr_def] at hY
  --> hY : ‖chev W 1 (b - 1) ^ a‖ ^ 2 ≤ 1 + δ
  refine (radius_Rr W b).le hY (by linarith) hn ?_
  --> ⊢ |(chev W 1 (b - 1) ^ (a * 2 * k)).trace| + δ ^ k ≤ (1 + x) ^ (a * 2 * k)
  grw [Zr_eq h hn hb, Zr_one, abs_sq, ← Zr_one, ht, one_add_mul_le_pow (by linarith)]

theorem Zr_le_mul (h : Sym3 W) (a k : ℕ) {b : ℕ} {r : ℝ} (hR : Rr W b ≤ r) (hk : k ≠ 0) (hb : b ≠ 0) :
    Zr W 1 (k + a * 2) b ≤ Yr W a b * r ^ k := by
  rw [← Zr_eq h (by omega) hb, Yr_def]
  --> ⊢ (chev W 1 (b - 1) ^ (k + a * 2)).trace ≤ ‖chev W 1 (b - 1) ^ a‖ ^ 2 * r ^ k
  exact (radius_Rr W b).trace_le_mul hR a k

theorem longer (k n b : ℕ) {x : ℝ} (hY : Yr W 2 b ≤ 1 + 0.35) (lo : 0.998 ≤ Rr W b) (hR : Rr W b ≤ 1 + x)
    (hn : 2 * k = n ∧ 1 ≤ k ∧ 0 ≤ x ∧ n * x ≤ 0.003) : Yr W n b ≤ 1 + 0.58 := by
  obtain ⟨rfl, hk, x0, x1⟩ := hn
  --> hk : 1 ≤ k;  x0 : 0 ≤ x;  x1 : ↑(2 * k) * x ≤ 3e-3  ⊢ Yr W (2 * k) b ≤ 1 + 0.58
  rw [Yr_def] at hY ⊢
  --> hY : ‖chev W 1 (b - 1) ^ 2‖ ^ 2 ≤ 1 + 0.35  ⊢ ‖chev W 1 (b - 1) ^ (2 * k)‖ ^ 2 ≤ 1 + 0.58
  grw [(radius_Rr W b).elongate (by linarith) lo hR (by linarith) hk, one_add_pow_le x0 x1, x1]
  --> ⊢ (1.25 * (1 + 1.003 * 3e-3)) ^ 2 ≤ 1 + 0.58
  norm_num

/-- Temple's inequality bounds the even part of a taller torus. The odd part just decays. -/
theorem Seed.taller (h : Seed W χ lo hi) (t : Torus W χ n b x δ) (j : ℕ) (e y q : ℝ) (hn : 2 ≤ n ∧ n ≤ 10000 ∧ 7 * 0.72 ^ n + 1e-100 ≤ e)
    (hy : n * hi + 10.48 * e ≤ 0.999 * y ∧ 0 ≤ y ∧ (b * j : ℕ) * y ≤ 0.003) : letI s := 2 * b * (e + 1e-50)
    e + 1e-50 ≤ 0.001 ∧ b ≠ 0 ∧ j ≠ 0 ∧ 0 < q ∧ q ≤ 0.5 ∧ δ + s ≤ (q ^ 2) ^ b ∧ δ + s ≤ b * (1.62 - 5.24 * q + 3.62 * q ^ 2) →
    (Zr W 1 n (b * j) + Zr W χ n (b * j)) / 2 ≤ 1 + 1.003 * ((b * j : ℕ) * y) + (δ + s) ^ j ∧
      (Zr W 1 n (b * j) - Zr W χ n (b * j)) / 2 ≤ (x + s) ^ j := by
  intro ok
  --> ok : e + 1e-50 ≤ 1e-3 ∧ b ≠ 0 ∧ j ≠ 0 ∧ 0 < q ∧ q ≤ 0.5 ∧ δ + 2 * ↑b * (e + 1e-50) ≤ (q ^ 2) ^ b ∧ δ + 2 * ↑b * (e + 1e-50) ≤ ↑b * (1.62 - 5.24 * q + 3.62 * q ^ 2)
  have S : Reflection (signs χ n) (Tm W n) := ⟨diagonal_transpose _, h.graded.signs_sq n, h.graded.commute n⟩
  obtain ⟨ψ, even, h0, -, h2, h3⟩ := h.trial.state hn
  --> ψ : Col (Fin n → ι);  even : signs χ n * ψ = ψ;  h0 : |‖ψ‖ ^ 2 - 1| ≤ e + 1e-50
  --> h2 : 1 - (e + 1e-50) ≤ ‖Tm W n * ψ‖ ^ 2
  --> h3 : 1.62 * ‖ψ‖ ^ 2 - 5.24 * ip (Tm W n * ψ) ψ + 3.62 * ‖Tm W n * ψ‖ ^ 2 ≤ ↑n * hi + 10.48 * e
  rw [show Tm W n * ψ = evenPart (signs χ n) (Tm W n) * ψ by
    rw [evenPart, Matrix.mul_assoc, Matrix.smul_mul, Matrix.add_mul, Matrix.one_mul, even, ← two_smul ℝ, inv_smul_smul₀ two_ne_zero]] at h2 h3
  --> h2 : 1 - (e + 1e-50) ≤ ‖evenPart (signs χ n) (Tm W n) * ψ‖ ^ 2
  --> h3 : 1.62 * ‖ψ‖ ^ 2 - 5.24 * ip (evenPart (signs χ n) (Tm W n) * ψ) ψ + 3.62 * ‖evenPart (signs χ n) (Tm W n) * ψ‖ ^ 2 ≤ ↑n * hi + 10.48 * e
  have key := (temple (S.normal (Tm_facts W n).1) h0 h2 (h3.trans hy.1) · hy.2.1 ok)
  --> key : ‖evenPart (signs χ n) (Tm W n) ^ b‖ ^ 2 ≤ 1 + (δ + 2 * ↑b * (e + 1e-50)) - 2 * ↑b * (e + 1e-50) → 1 - 2 * ↑b * (e + 1e-50) ≤ ‖evenPart (signs χ n) (Tm W n) ^ b‖ ^ 2 ∧ ‖evenPart (signs χ n) (Tm W n) ^ (b * j)‖ ^ 2 ≤ (1 + y) ^ (b * j) + (δ + 2 * ↑b * (e + 1e-50)) ^ j
  obtain ⟨-, hb, hj, -⟩ := ok
  --> hb : b ≠ 0;  hj : j ≠ 0
  have odd := nsq (npow (le_refl ‖evenPart (-signs χ n) (Tm W n) ^ b‖) (Nat.pos_of_ne_zero hj))
  --> odd : ‖(evenPart (-signs χ n) (Tm W n) ^ b) ^ j‖ ^ 2 ≤ (‖evenPart (-signs χ n) (Tm W n) ^ b‖ ^ j) ^ 2
  rw [← pow_mul, pow_right_comm] at odd
  --> odd : ‖evenPart (-signs χ n) (Tm W n) ^ (b * j)‖ ^ 2 ≤ (‖evenPart (-signs χ n) (Tm W n) ^ b‖ ^ 2) ^ j
  simp only [S.norm_pow hb, S.neg.norm_pow hb, S.norm_pow (mul_ne_zero hb hj), S.neg.norm_pow (mul_ne_zero hb hj), neg_mul, ip_neg_left,
    ← Zr_one, ← Zr_def, ← sub_eq_add_neg] at key odd
  --> key : (Zr W 1 n b + Zr W χ n b) / 2 ≤ … → 1 - 2 * ↑b * (e + 1e-50) ≤ (Zr W 1 n b + Zr W χ n b) / 2 ∧ (Zr W 1 n (b * j) + Zr W χ n (b * j)) / 2 ≤ …
  --> odd : (Zr W 1 n (b * j) - Zr W χ n (b * j)) / 2 ≤ ((Zr W 1 n b - Zr W χ n b) / 2) ^ j
  obtain ⟨low, up⟩ := key (by linarith only [t.2])
  --> low : 1 - 2 * ↑b * (e + 1e-50) ≤ (Zr W 1 n b + Zr W χ n b) / 2
  --> up : (Zr W 1 n (b * j) + Zr W χ n (b * j)) / 2 ≤ (1 + y) ^ (b * j) + (δ + 2 * ↑b * (e + 1e-50)) ^ j
  refine ⟨by grw [up, one_add_pow_le hy.2.1 hy.2.2], odd.trans (pow_le_pow_left₀ ?_ (by linarith only [t.1, low]) j)⟩
  --> ⊢ 0 ≤ (Zr W 1 n b - Zr W χ n b) / 2
  simpa only [neg_mul, ip_neg_left, ← Zr_one, ← Zr_def, ← sub_eq_add_neg] using (sq_nonneg _).trans (S.neg.norm_pow hb).le

/-- One round of the bootstrap, to a torus that is twice as tall and also wider. The odd part adds only its square to the even part. -/
theorem Seed.double (h : Seed W χ lo hi) {k : ℕ} (t : Torus W χ (4 * k) b x δ) (j : ℕ) (η e x' δ' : ℝ)
    (ok : letI s := 2 * b * (e + 1e-50)
      letI even := 1.003 * ((b * 2 : ℕ) * (11 * e)) + (δ + s) ^ 2 + 1.1 * η ^ k
      letI all := even + (x + s) ^ 2
      letI rest := 0.52 * (j / k * all) ^ 2 + 1.1 * η ^ j
      (2 ≤ 4 * k ∧ 4 * k ≤ 10000 ∧ 7 * 0.72 ^ (4 * k) + 1e-100 ≤ e) ∧
      (e + 1e-50 ≤ 0.001 ∧ b ≠ 0 ∧ δ + s ≤ (0.44 ^ 2) ^ b ∧ δ + s ≤ b * (1.62 - 5.24 * 0.44 + 3.62 * 0.44 ^ 2)) ∧
      (0 ≤ η ∧ η ≤ 1 ∧ 11 ≤ k ∧ k ≤ j ∧ j / k * all ≤ 0.021) ∧ roughY (b * 2) ≤ 0.998 * (1 + η) ∧
      (1e-50 ≤ e ∧ (b * 2 : ℕ) * (11 * e) ≤ 0.003 ∧ (x + s) ^ 2 ≤ 1) ∧ j / k * all + rest ≤ x' ∧ j / k * even + rest ≤ δ' := by norm_num [roughY]) :
    Torus W χ (4 * j) (b * 2) x' δ' := by
  obtain ⟨hn, ⟨e1, b0, gap⟩, hk, hY, ⟨e0, e2, x1⟩, ok⟩ := ok
  --> hn : 2 ≤ 4 * k ∧ 4 * k ≤ 10000 ∧ 7 * 0.72 ^ (4 * k) + 1e-100 ≤ e;  e1 : e + 1e-50 ≤ 1e-3;  b0 : b ≠ 0
  --> gap : δ + 2 * ↑b * (e + 1e-50) ≤ (0.44 ^ 2) ^ b ∧ δ + 2 * ↑b * (e + 1e-50) ≤ ↑b * (1.62 - 5.24 * 0.44 + 3.62 * 0.44 ^ 2)
  --> hk : 0 ≤ η ∧ η ≤ 1 ∧ 11 ≤ k ∧ k ≤ j ∧ ↑j / ↑k * (1.003 * (↑(b * 2) * (11 * e)) + (δ + 2 * ↑b * (e + 1e-50)) ^ 2 + 1.1 * η ^ k + (x + 2 * ↑b * (e + 1e-50)) ^ 2) ≤ 21e-3
  --> hY : roughY (b * 2) ≤ 0.998 * (1 + η);  e0 : 1e-50 ≤ e;  e2 : ↑(b * 2) * (11 * e) ≤ 3e-3
  --> x1 : (x + 2 * ↑b * (e + 1e-50)) ^ 2 ≤ 1
  obtain ⟨even, odd⟩ := h.taller t 2 e (11 * e) 0.44 hn ⟨by grw [h.small, hn.2.1]; push_cast; linarith only [e0], by linarith only [e0], e2⟩
    ⟨e1, b0, two_ne_zero, by norm_num, by norm_num, gap⟩
  --> even : (Zr W 1 (4 * k) (b * 2) + Zr W χ (4 * k) (b * 2)) / 2 ≤ 1 + 1.003 * (↑(b * 2) * (11 * e)) + (δ + 2 * ↑b * (e + 1e-50)) ^ 2
  --> odd : (Zr W 1 (4 * k) (b * 2) - Zr W χ (4 * k) (b * 2)) / 2 ≤ (x + 2 * ↑b * (e + 1e-50)) ^ 2
  have η0 := pow_nonneg hk.1 k
  --> η0 : 0 ≤ η ^ k
  rw [add_assoc] at even
  --> even : … ≤ 1 + (1.003 * (↑(b * 2) * (11 * e)) + (δ + 2 * ↑b * (e + 1e-50)) ^ 2)
  generalize ev : 1.003 * (_ * (11 * e)) + _ = v, ew : (x + _) ^ 2 = w at even odd hk x1 ok
  --> v w : ℝ;  ev : 1.003 * (↑(b * 2) * (11 * e)) + (δ + 2 * ↑b * (e + 1e-50)) ^ 2 = v
  --> ew : (x + 2 * ↑b * (e + 1e-50)) ^ 2 = w
  --> even : (Zr W 1 (4 * k) (b * 2) + Zr W χ (4 * k) (b * 2)) / 2 ≤ 1 + v
  --> odd : (Zr W 1 (4 * k) (b * 2) - Zr W χ (4 * k) (b * 2)) / 2 ≤ w
  --> hk : 0 ≤ η ∧ η ≤ 1 ∧ 11 ≤ k ∧ k ≤ j ∧ ↑j / ↑k * (v + 1.1 * η ^ k + w) ≤ 21e-3;  x1 : w ≤ 1
  --> ok : ↑j / ↑k * (v + 1.1 * η ^ k + w) + (0.52 * (↑j / ↑k * (v + 1.1 * η ^ k + w)) ^ 2 + 1.1 * η ^ j) ≤ x' ∧ ↑j / ↑k * (v + 1.1 * η ^ k) + (0.52 * (↑j / ↑k * (v + 1.1 * η ^ k + w)) ^ 2 + 1.1 * η ^ j) ≤ δ'
  replace ev : 0 ≤ v := ev ▸ by positivity
  replace ew : 0 ≤ w := ew ▸ sq_nonneg _
  grw [← h.Yr_le (by omega), Yr_def] at hY
  --> hY : ‖chev W 1 (b * 2 - 1) ^ 2‖ ^ 2 ≤ 0.998 * (1 + η)
  have key {χ : ι → ℝ} (hχ) (u) (hu) := trace_linear (X := chev W χ (b * 2 - 1)) (u := u) ((nsq (fnorm_twisted hχ _ 1)).trans hY) hu hk
  --> key : ∀ {χ : ι → ℝ}, (∀ (a : ι), χ a * χ a = 1) → ∀ (u : ℝ), |u| ≤ v + 1.1 * η ^ k + w → |(chev W χ (b * 2 - 1) ^ (4 * k)).trace| + 1.1 * η ^ k ≤ 1 + u → (chev W χ (b * 2 - 1) ^ (4 * j)).trace ≤ 1 + ↑j / ↑k * u + (0.52 * (↑j / ↑k * (v + 1.1 * η ^ k + w)) ^ 2 + 1.1 * η ^ j)
  simp (disch := omega) only [Zr_eq h.sym] at key
  --> key : ∀ {χ : ι → ℝ}, (∀ (a : ι), χ a * χ a = 1) → ∀ (u : ℝ), |u| ≤ v + 1.1 * η ^ k + w → |Zr W χ (4 * k) (b * 2)| + 1.1 * η ^ k ≤ 1 + u → Zr W χ (4 * j) (b * 2) ≤ …
  have pos : 0 ≤ Zr W 1 (4 * k) (b * 2) := (sq_nonneg _).trans Zr_one.ge
  obtain ⟨u, u0, u1, h1, h2⟩ : ∃ u, 0 ≤ u ∧ u ≤ w ∧ Zr W 1 (4 * k) (b * 2) ≤ 1 + v + u ∧ |Zr W χ (4 * k) (b * 2)| ≤ 1 + v - u := by
    obtain le | le := le_total (Zr W 1 (4 * k) (b * 2)) (1 + v)
    --> le : Zr W 1 (4 * k) (b * 2) ≤ 1 + v
    · exact ⟨0, le_rfl, ew, by rwa [add_zero], by grw [sub_zero, h.graded.abs_Zr_le, le]⟩
    --> le : 1 + v ≤ Zr W 1 (4 * k) (b * 2)
    exact ⟨_, sub_nonneg.2 le, by rw [abs_le]; /-> ⊢ Zr W 1 (4 * k) (b * 2) - (1 + v) ≤ w ∧ Zr W 1 (4 * k) (b * 2) ≤ 1 + v + (Zr W 1 (4 * k) (b * 2) - (1 + v)) ∧ -(1 + v - (Zr W 1 (4 * k) (b * 2) - (1 + v))) ≤ Zr W χ (4 * k) (b * 2) ∧ Zr W χ (4 * k) (b * 2) ≤ 1 + v - (Zr W 1 (4 * k) (b * 2) - (1 + v)) -/ and_intros <;> linarith only [even, odd, ev, x1]⟩
  have plain := key (χ := 1) (fun _ => one_mul 1) (v + 1.1 * η ^ k + u) (by grw [abs_of_nonneg (by positivity), u1]) (by linarith only [h1, abs_of_nonneg pos])
  --> plain : Zr W 1 (4 * j) (b * 2) ≤ 1 + ↑j / ↑k * (v + 1.1 * η ^ k + u) + (0.52 * (↑j / ↑k * (v + 1.1 * η ^ k + w)) ^ 2 + 1.1 * η ^ j)
  have twist := key h.graded.sq (v + 1.1 * η ^ k - u) (by rw [abs_le]; constructor <;> linarith only [u0, u1, ev, η0]) (by linarith only [h2])
  --> twist : Zr W χ (4 * j) (b * 2) ≤ 1 + ↑j / ↑k * (v + 1.1 * η ^ k - u) + (0.52 * (↑j / ↑k * (v + 1.1 * η ^ k + w)) ^ 2 + 1.1 * η ^ j)
  exact ⟨by linear_combination plain + ok.1 + j / k * u1, by linarith only [plain, twist, ok.2]⟩

theorem Trial.le_Zr (h : Trial W χ lo hi) (n b : ℕ) (hn : 2 ≤ n ∧ n ≤ 10000 ∧ 7 * 0.72 ^ n + 1e-100 ≤ (1e-5 : ℝ)) :
    (0.999 ^ 2) ^ b ≤ Zr W 1 n b := by
  obtain ⟨ψ, -, h0, h1, -⟩ := h.state hn
  --> ψ : Col (Fin n → ι);  h0 : |‖ψ‖ ^ 2 - 1| ≤ 1e-5 + 1e-50;  h1 : 1 - (1e-5 + 1e-50) ≤ ip (Tm W n * ψ) ψ
  rw [Zr_one]
  --> ⊢ (0.999 ^ 2) ^ b ≤ ‖Tm W n ^ b‖ ^ 2
  exact normal_lower (Tm_facts W n).1 (by norm_num) (ψ := ψ) (by linarith only [abs_le.1 h0, h1]) b

set_option exponentiation.threshold 10000 in
theorem Seed.bootstrap (h : Seed W χ lo hi) (h0 : 1e-75 ≤ hi) : Rr W 256 ≤ 1 + 256 * (1.005 * hi) := by
  have t2 : Torus W χ (4 * 11) 2 0.109 0.0107 := by
    have h1 := (Zr_eq (b := 2) h.sym (by decide) (by decide)).ge.trans (h.plain 44 (by decide)).1
    --> h1 : Zr W 1 44 2 ≤ (1 + 0.77 ^ 44) * 1.002353 ^ 44
    have h2 := (Zr_eq (b := 2) h.sym (by decide) (by decide)).ge.trans (h.twisted 44 (by decide)).1
    --> h2 : Zr W χ 44 2 ≤ (1 + 0.77 ^ 44) * 0.997919 ^ 44
    constructor <;> linarith only [h1, h2]
  have t4 := h.double t2 18 0.28 3.7e-6 0.02012 6.63e-4
  --> t4 : Torus W χ (4 * 18) (2 * 2) 2012e-5 663e-6
  have t8 := h.double t4 29 0.15 3.8e-10 6.54e-4 9.84e-7
  --> t8 : Torus W χ (4 * 29) (2 * 2 * 2) 654e-6 984e-9
  have t16 := h.double t8 50 0.16 2e-16 7.38e-7 2.02e-12
  --> t16 : Torus W χ (4 * 50) (2 * 2 * 2 * 2) 738e-9 202e-14
  have t32 := h.double t16 136 0.25 2.1e-28 1.49e-12 1.25e-23
  --> t32 : Torus W χ (4 * 136) (2 * 2 * 2 * 2 * 2) 149e-14 125e-25
  have t64 := h.double t32 1220 0.45 1e-50 2e-23 1.75e-45
  --> t64 : Torus W χ (4 * 1220) (2 * 2 * 2 * 2 * 2 * 2) 2e-23 175e-47
  have y8 : Yr W 2 8 ≤ 1 + 0.35 := (h.Yr_le (by decide)).trans (by norm_num [roughY])
  have r8 : Rr W 8 ≤ 1 + 6e-6 := Rr_le h.sym 2 29 116 8 y8 (by norm_num) (by norm_num) (by linarith only [t8.1])
  have r0 : 0.998 ≤ Rr W 8 := by
    by_contra! hR
    --> hR : Rr W 8 < 0.998  ⊢ False
    have := (h.trial.le_Zr _ _ (by norm_num)).trans (Zr_le_mul h.sym 2 200 hR.le (by norm_num) (by norm_num))
    --> this : (0.999 ^ 2) ^ 8 ≤ Yr W 2 8 * 0.998 ^ 200
    linarith only [this, y8]
  have y256 := longer 128 256 8 y8 r0 r8 (by norm_num)
  --> y256 : Yr W 256 8 ≤ 1 + 0.58
  rw [Yr_comm h.sym (by norm_num) (by norm_num)] at y256
  --> y256 : Yr W 8 256 ≤ 1 + 0.58
  have t256 := h.taller t64 4 2e-100 (4885 * hi) 0.4472 (by norm_num) (by push_cast; and_intros <;> linarith only [h0, h.small]) (by norm_num)
  --> t256 : (Zr W 1 (4 * 1220) (2 * 2 * 2 * 2 * 2 * 2 * 4) + Zr W χ (4 * 1220) (2 * 2 * 2 * 2 * 2 * 2 * 4)) / 2 ≤ 1 + 1.003 * (↑(2 * 2 * 2 * 2 * 2 * 2 * 4) * (4885 * hi)) + (175e-47 + 2 * ↑(2 * 2 * 2 * 2 * 2 * 2) * (2e-100 + 1e-50)) ^ 4 ∧ (Zr W 1 (4 * 1220) (2 * 2 * 2 * 2 * 2 * 2 * 4) - Zr W χ (4 * 1220) (2 * 2 * 2 * 2 * 2 * 2 * 4)) / 2 ≤ (2e-23 + 2 * ↑(2 * 2 * 2 * 2 * 2 * 2) * (2e-100 + 1e-50)) ^ 4
  exact Rr_le h.sym 8 305 4880 256 y256 (by norm_num) (by linarith only [h0]) (by push_cast at t256 ⊢; /-> t256 : (Zr W 1 4880 256 + Zr W χ 4880 256) / 2 ≤ 1 + 1.003 * (256 * (4885 * hi)) + (175e-47 + 2 * 64 * (2e-100 + 1e-50)) ^ 4 ∧ (Zr W 1 4880 256 - Zr W χ 4880 256) / 2 ≤ (2e-23 + 2 * 64 * (2e-100 + 1e-50)) ^ 4  ⊢ Zr W 1 4880 256 + 0.58 ^ 305 ≤ 1 + 4880 * (256 * (1.005 * hi)) -/ linarith only [h0, t256])

theorem growth_upper (hW : Sym3 W) (b : ℕ) {x : ℝ} (hb : b ≠ 0) (x0 : 0 ≤ x) (hR : Rr W b ≤ 1 + b * x) :
    ∃ C : ℝ, 0 < C ∧ ∀ L, L ≠ 0 → trace (Tm W L ^ L) ^ 2 ≤ (C * (1 + x) ^ L) ^ L := by
  obtain ⟨C, C1, hC⟩ := exists_ge_ge 1 (Yr W 0 b)
  --> C : ℝ;  C1 : 1 ≤ C;  hC : Yr W 0 b ≤ C
  grw [one_add_mul_le_pow (by linarith)] at hR
  --> hR : Rr W b ≤ (1 + x) ^ b
  refine ⟨Fintype.card ι ^ 2 * C, by positivity, fun L hL => ?_⟩
  --> L : ℕ;  hL : L ≠ 0  ⊢ (Tm W L ^ L).trace ^ 2 ≤ (↑(Fintype.card ι) ^ 2 * C * (1 + x) ^ L) ^ L
  refine (normal_upper (Tm_facts W L).1 (a := C * (1 + x) ^ L) (by positivity) hb ?_ L).trans_eq ?_
  --> ⊢ ‖Tm W L ^ b‖ ^ 2 ≤ (C * (1 + x) ^ L) ^ b
  · grw [← Zr_one, mul_pow, pow_right_comm, ← le_self_pow₀ C1 hb, ← hC]
    --> ⊢ Zr W 1 L b ≤ Yr W 0 b * ((1 + x) ^ b) ^ L
    exact Zr_le_mul hW 0 L hR hL hb
  --> ⊢ ↑(Fintype.card (Fin L → ι)) ^ 2 * (C * (1 + x) ^ L) ^ L = (↑(Fintype.card ι) ^ 2 * C * (1 + x) ^ L) ^ L
  · simp only [Fintype.card_fun, Fintype.card_fin, Nat.cast_pow]
    --> ⊢ (↑(Fintype.card ι) ^ L) ^ 2 * (C * (1 + x) ^ L) ^ L = (↑(Fintype.card ι) ^ 2 * C * (1 + x) ^ L) ^ L
    ring

theorem Trial.growth_lower (h : Trial W χ lo hi) (l0 : 0 < lo) (l1 : lo ≤ 0.001) :
    ∀ᶠ L : ℕ in atTop, (((1 - 1.01 * lo) ^ L) ^ 2) ^ L ≤ trace (Tm W L ^ (L + L)) := by
  obtain ⟨a, c, _, ha, hc, -, hac, -, h⟩ := h
  --> a c : ℝ;  ha : |a - 1| ≤ 1e-55;  hc : |c - 1| ≤ 1e-55;  hac : a - c ≤ lo
  --> h : ∀ (n : ℕ), 2 ≤ n → ∃ ψ, signs χ n * ψ = ψ ∧ |ip ψ ψ - a ^ n| ≤ 7 * 0.72 ^ n ∧ |ip (Tm W n * ψ) ψ - c ^ n| ≤ 7 * 0.72 ^ n ∧ |ip (Tm W n * ψ) (Tm W n * ψ) - w✝ ^ n| ≤ 7 * 0.72 ^ n
  rw [abs_le] at ha hc
  --> ha : -1e-55 ≤ a - 1 ∧ a - 1 ≤ 1e-55;  hc : -1e-55 ≤ c - 1 ∧ c - 1 ≤ 1e-55
  have c0 : 0 < c := by linarith
  have ev (x : ℝ) (x0 : 0 ≤ x) (hx : x < c) : ∀ᶠ L : ℕ in atTop, x ^ L < 1 / 15 * c ^ L := by
    filter_upwards [(tendsto_pow_atTop_nhds_zero_of_lt_one (div_nonneg x0 c0.le)
      ((div_lt_one c0).2 hx)).eventually_lt_const (u := 1 / 15) (by norm_num)] with L hL
    --> L : ℕ;  hL : (x / c) ^ L < 1 / 15
    rwa [div_pow, div_lt_iff₀ (by positivity)] at hL
  filter_upwards [eventually_ge_atTop 2, ev 0.72 (by norm_num) (by linarith),
    ev (0.72 * (1 - 1.01 * lo)) (by linarith) (by linarith), ev (a * (1 - 1.01 * lo)) (by nlinarith) (by nlinarith)]
    with L hL e1 e2 e3
  --> L : ℕ;  hL : 2 ≤ L;  e1 : 0.72 ^ L < 1 / 15 * c ^ L
  --> e2 : (0.72 * (1 - 1.01 * lo)) ^ L < 1 / 15 * c ^ L;  e3 : (a * (1 - 1.01 * lo)) ^ L < 1 / 15 * c ^ L
  obtain ⟨ψ, -, h0, h1, -⟩ := h L hL
  --> ψ : Col (Fin L → ι);  h0 : |ip ψ ψ - a ^ L| ≤ 7 * 0.72 ^ L
  --> h1 : |ip (Tm W L * ψ) ψ - c ^ L| ≤ 7 * 0.72 ^ L
  have q0 : 0 ≤ (1 - 1.01 * lo) ^ L := pow_nonneg (by linarith) L
  refine (normal_lower (Tm_facts W L).1 q0 (ψ := ψ) ?_ L).trans_eq ?_
  --> ⊢ (1 - 1.01 * lo) ^ L * ‖ψ‖ ^ 2 < ip (Tm W L * ψ) ψ
  · rw [mul_pow] at e2 e3
    --> e2 : 0.72 ^ L * (1 - 1.01 * lo) ^ L < 1 / 15 * c ^ L
    --> e3 : a ^ L * (1 - 1.01 * lo) ^ L < 1 / 15 * c ^ L
    rw [ip_self] at h0
    --> h0 : |‖ψ‖ ^ 2 - a ^ L| ≤ 7 * 0.72 ^ L
    generalize (1 - 1.01 * lo) ^ L = q at *
    --> q : ℝ;  e2 : 0.72 ^ L * q < 1 / 15 * c ^ L;  e3 : a ^ L * q < 1 / 15 * c ^ L;  q0 : 0 ≤ q
    --> ⊢ q * ‖ψ‖ ^ 2 < ip (Tm W L * ψ) ψ
    linarith [mul_le_mul_of_nonneg_right (abs_le.1 h0).2 q0, (abs_le.1 h1).1]
  --> ⊢ ‖Tm W L ^ L‖ ^ 2 = (Tm W L ^ (L + L)).trace
  · rw [← ip_self, ip_eq_trace', (Tm_facts W L).2, pow_add]

end
end Kg

end

section -- K.Fine




/-! A solution of the corner transfer matrix equations gives an approximate fixed vector of the row transfer matrix. -/

namespace Kg
noncomputable section
open Matrix
open scoped Matrix.Norms.Frobenius Kronecker

variable {ι V α β : Type} [Fintype ι] [Fintype V] [Fintype α] [Fintype β] [DecidableEq ι] [DecidableEq V]

theorem kron_mul_col (A : Matrix ι ι ℝ) (B : Matrix V V ℝ) (Z : Matrix ι V ℝ) : A ⊗ₖ B * flat Z = flat (A * Z * Bᵀ) := by
  simpa [Em] using Em_flat (fun _ : Unit => A) (fun _ => B) Z

variable (ι) in
/-- The same matrices, acting on the second factor. -/
def Powers.hat (D : Powers V) : Powers (ι × V) where
  g x := D.g x.2
  mat k s := 1 ⊗ₖ D k s
  pos _ := D.pos _
  le _ := D.le _
  diag k := by rw [D.diag, ← diagonal_one, diagonal_kronecker_diagonal]; /-> ⊢ (diagonal fun mn => 1 * D.g mn.2 ^ k) = diagonal fun x => D.g x.2 ^ k -/ simp
  mul := by simp [← mul_kronecker_mul]
  tr := by simp [← kroneckerMap_transpose]

/-- A tensor with one physical leg, as a stack of matrices. -/
abbrev Stack (ι V : Type) := Matrix (ι × V) V ℝ

def layer (X : Stack ι V) (s : ι) : Matrix V V ℝ := of fun i j => X (s, i) j

/-- Transposes each layer. -/
def turn (X : Stack ι V) : Stack ι V := of fun x j => X (x.1, j) x.2

variable {W : ι → Matrix ι ι ℝ} (X Y : Stack ι V) (A : Matrix V V ℝ) {a b : ℝ}

@[simp] theorem turn_turn : turn (turn X) = X := rfl

@[simp] theorem turn_add : turn (X + Y) = turn X + turn Y := rfl

@[simp] theorem turn_sub : turn (X - Y) = turn X - turn Y := rfl

theorem ip_turn : ip X (turn Y) = ip (turn X) Y := by
  simp only [ip, Fintype.sum_prod_type]
  --> ⊢ ∑ x, ∑ y, ∑ j, X (x, y) j * turn Y (x, y) j = ∑ x, ∑ y, ∑ j, turn X (x, y) j * Y (x, y) j
  exact Finset.sum_congr rfl fun _ _ => Finset.sum_comm

theorem nturn {X : Stack ι V} (h : ‖X‖ ≤ a) : ‖turn X‖ ≤ a :=
  le_trans (le_of_sq_le_sq (by simp [← ip_self, ip_turn]) (norm_nonneg _)) h

theorem layer_mul (s : ι) : layer (X * A) s = layer X s * A := rfl

theorem layer_hat (s : ι) : layer ((1 : Matrix ι ι ℝ) ⊗ₖ A * X) s = A * layer X s := by
  ext; /-> i✝ j✝ : V  ⊢ layer (kroneckerMap (fun x1 x2 => x1 * x2) 1 A * X) s i✝ j✝ = (A * layer X s) i✝ j✝ -/ simp [layer, Matrix.mul_apply, Fintype.sum_prod_type, Matrix.one_apply]

theorem turn_hat : turn ((1 : Matrix ι ι ℝ) ⊗ₖ A * X) = turn X * Aᵀ := by
  ext; /-> i✝ : ι × V;  j✝ : V  ⊢ turn (kroneckerMap (fun x1 x2 => x1 * x2) 1 A * X) i✝ j✝ = (turn X * Aᵀ) i✝ j✝ -/ simp [turn, Matrix.mul_apply, Fintype.sum_prod_type, Matrix.one_apply, mul_comm]

theorem sum_layer : ∑ s, layer X s * (layer Y s)ᵀ = (turn X)ᵀ * turn Y := by
  ext; /-> i✝ j✝ : V  ⊢ (∑ s, layer X s * (layer Y s)ᵀ) i✝ j✝ = ((turn X)ᵀ * turn Y) i✝ j✝ -/ simp [Matrix.sum_apply, Matrix.mul_apply, Fintype.sum_prod_type, layer, turn]

variable (W) in
def enlarge : Matrix (ι × V) (ι × V) ℝ := Em W (layer X)

variable (V) in
/-- A matrix acting on the first factor. -/
def fore (B : Matrix ι ι ℝ) : Matrix (ι × V) (ι × V) ℝ := B ⊗ₖ 1

@[simp] theorem fore_tr (B : Matrix ι ι ℝ) : (fore V B)ᵀ = fore V Bᵀ := by simp [fore, ← kroneckerMap_transpose]

theorem fore_mul (h : Sym3 W) (s : ι) (x : ι × V) (j : V) : (fore V (W s) * X) x j = enlarge W X x (s, j) := by
  simp [fore, Matrix.mul_apply, enlarge, layer, Em_apply, Fintype.sum_prod_type, Matrix.one_apply, h.s12, h.s23]

theorem turn_enlarge (h : Sym3 W) : turn (enlarge W X * Y) = enlarge W (turn Y) * turn X := by
  ext
  --> i✝ : ι × V;  j✝ : V  ⊢ turn (enlarge W X * Y) i✝ j✝ = (enlarge W (turn Y) * turn X) i✝ j✝
  simp only [turn, of_apply, Matrix.mul_apply, enlarge, layer, Em_apply, Fintype.sum_prod_type_right, Finset.sum_mul]
  --> ⊢ ∑ x, ∑ x_1, ∑ x_2, W x_2 i✝.1 x_1 * X (x_2, j✝) x * Y (x_1, x) i✝.2 = ∑ x, ∑ x_1, ∑ x_2, W x_2 i✝.1 x_1 * Y (x_2, x) i✝.2 * X (x_1, j✝) x
  refine Finset.sum_congr rfl fun _ _ => Finset.sum_comm.trans ?_
  --> x✝ : x✝¹ ∈ Finset.univ
  --> ⊢ ∑ y, ∑ x, W y i✝.1 x * X (y, j✝) x✝¹ * Y (x, x✝¹) i✝.2 = ∑ x, ∑ x_1, W x_1 i✝.1 x * Y (x_1, x✝¹) i✝.2 * X (x, j✝) x✝¹
  simp only [h.s12, h.s23, mul_right_comm]

variable (W) in
def wrap (Z : Matrix (ι × V) (ι × V) ℝ) := ∑ s, fore V (W s) * Z * fore V (W s)

variable (Z Z' : Matrix (ι × V) (ι × V) ℝ)

theorem wrap_outer (h : Sym3 W) : wrap W (X * Yᵀ) = enlarge W X * (enlarge W Y)ᵀ := by
  trans ∑ s, fore V (W s) * X * (fore V (W s) * Y)ᵀ
  --> ⊢ wrap W (X * Yᵀ) = ∑ s, fore V (W s) * X * (fore V (W s) * Y)ᵀ
  · simp [wrap, Matrix.mul_assoc, h.tr]
  --> ⊢ ∑ s, fore V (W s) * X * (fore V (W s) * Y)ᵀ = enlarge W X * (enlarge W Y)ᵀ
  ext
  --> i✝ j✝ : ι × V
  --> ⊢ (∑ s, fore V (W s) * X * (fore V (W s) * Y)ᵀ) i✝ j✝ = (enlarge W X * (enlarge W Y)ᵀ) i✝ j✝
  simp only [Matrix.sum_apply, Matrix.mul_apply (N := _ᵀ), transpose_apply, fore_mul _ h, Fintype.sum_prod_type]

theorem nwrap {Z : Matrix (ι × V) (ι × V) ℝ} (h : Sym3 W) (op : Op (Em W W) a) (hZ : ‖Z‖ ≤ b) : ‖wrap W Z‖ ≤ a * b := by
  have e (Z : Matrix (ι × V) (ι × V) ℝ) := fnorm_reindex Z (of fun x y => Z (x.1, y.1) (x.2, y.2)) (.prodProdProdComm _ _ _ _) fun _ => rfl
  --> e : ∀ (Z : Matrix (ι × V) (ι × V) ℝ), ‖Z‖ = ‖of fun x y => Z (x.1, y.1) (x.2, y.2)‖
  rw [e] at hZ ⊢
  --> hZ : ‖of fun x y => Z (x.1, y.1) (x.2, y.2)‖ ≤ b
  --> ⊢ ‖of fun x y => wrap W Z (x.1, y.1) (x.2, y.2)‖ ≤ a * b
  refine nof (op.mul hZ) ?_ le_rfl
  --> ⊢ (of fun x y => wrap W Z (x.1, y.1) (x.2, y.2)) = Em W W * of fun x y => Z (x.1, y.1) (x.2, y.2)
  rw [Em, Matrix.sum_mul]
  --> ⊢ … = ∑ a, kroneckerMap (fun x1 x2 => x1 * x2) (W a) (W a) * …
  ext
  --> i✝ : ι × ι;  j✝ : V × V  ⊢ of (fun x y => wrap W Z (x.1, y.1) (x.2, y.2)) i✝ j✝ = (∑ a, …) i✝ j✝
  simp [wrap, fore, Matrix.sum_apply, Matrix.mul_apply, Fintype.sum_prod_type_right, Matrix.one_apply, Finset.sum_mul, h.s23, mul_right_comm]

theorem ip_wrap (h : Sym3 W) : ip (wrap W Z) Z' = ip Z (wrap W Z') := by
  simp only [wrap, ip_sum_left, ip_sum_right, ip_mul_right (fore _ _), ip_mul_left (fore _ _), fore_tr, h.tr, ← mul_assoc]

theorem wrap_add : wrap W (Z + Z') = wrap W Z + wrap W Z' := by simp [wrap, mul_add, add_mul, Finset.sum_add_distrib]

@[simp] theorem enlarge_tr (h : Sym3 W) : (enlarge W X)ᵀ = enlarge W (turn X) := by simp only [enlarge, Em_transpose, h.tr]; /-> ⊢ (Em (fun s => W s) fun s => (layer X s)ᵀ) = Em W (layer (turn X)) -/ rfl

theorem enlarge_add : enlarge W (X + Y) = enlarge W X + enlarge W Y := by ext; /-> i✝ j✝ : ι × V  ⊢ enlarge W (X + Y) i✝ j✝ = (enlarge W X + enlarge W Y) i✝ j✝ -/ simp [enlarge, layer, Em_apply, mul_add, Finset.sum_add_distrib]
theorem step_layer : step W (layer X) = fun s => fore V (W s) * enlarge W X := funext (step_eq _ _)

theorem chan_one (h : Sym3 W) : chan (step W (layer X)) (layer X) Y = turn (enlarge W X * turn (enlarge W X * Y)) := by
  rw [turn_enlarge _ _ h, turn_turn]
  --> ⊢ chan (step W (layer X)) (layer X) Y = enlarge W (enlarge W X * Y) * turn X
  ext
  --> i✝ : ι × V;  j✝ : V
  --> ⊢ chan (step W (layer X)) (layer X) Y i✝ j✝ = (enlarge W (enlarge W X * Y) * turn X) i✝ j✝
  simp only [chan, step_layer, Matrix.mul_assoc (fore _ _) (enlarge _ _), Matrix.sum_apply, Matrix.mul_apply (N := _ᵀ), fore_mul _ h]
  --> ⊢ ∑ x, ∑ x_1, enlarge W (enlarge W X * Y) i✝ (x, x_1) * (layer X x)ᵀ x_1 j✝ = …
  rw [Matrix.mul_apply, Fintype.sum_prod_type]
  --> ⊢ … = ∑ x, ∑ y, enlarge W (enlarge W X * Y) i✝ (x, y) * turn X (x, y) j✝
  rfl

theorem chan_two (h : Sym3 W) : chan (step W (layer X)) (step W (layer X)) Z = wrap W (enlarge W X * Z * (enlarge W X)ᵀ) := by
  simp [chan, step_layer, wrap, mul_assoc, h.tr]

variable (ι V) in
/-- An approximate solution of the corner transfer matrix equations. -/
structure Plane extends Corner (ι × V) V where
  W : ι → Matrix ι ι ℝ
  M : Stack ι V
  o : ι × V
  sym : Sym3 W
  opB : Op toCorner.B 1.03
  opE : ∀ X : Stack ι V, ‖enlarge W X‖ ≤ 1.15 * ‖X‖
  opW : Op (Em W W) 1.06
  hΓ : Γ = D.hat ι
  tM : turn M = M
  hK : enlarge W M = K
  hU : U = Γ 2 1 * M * D (-4) 0
  row : ∀ k s j, D k s o.2 j = if o.2 = j then 1 else 0
  top : 0.998 ≤ M o o.2
  n4 : ‖D 4 0‖ ≤ 1.0165
  n6 : 1 ≤ ‖D 6 0‖ ^ 2

namespace Plane

attribute [local simp] Matrix.mul_sub Matrix.sub_mul Matrix.mul_add Matrix.add_mul Matrix.mul_assoc tM hK hU sym
  Corner.ρ Corner.N Corner.H Corner.E Corner.O Corner.F Corner.T
open Corner (P Δ)

variable (c : Plane ι V) (k l : ℤ) (s t : Fin 2)

@[simp] theorem turn_Γ : turn (c.Γ k s * X) = turn X * c.D k s := by simp [c.hΓ, Powers.hat, turn_hat]

@[simp] theorem turn_D : turn (X * c.D k s) = c.Γ k s * turn X := congrArg turn (c.turn_Γ (turn X) k s).symm

@[simp] theorem turn_K : turn (c.K * X) = enlarge c.W (turn X) * c.M := by rw [← c.hK, turn_enlarge _ _ c.sym, c.tM]

@[simp] theorem enlarge_Γ : enlarge c.W (c.Γ k s * X) = c.Γ k s * enlarge c.W X := by
  simp [c.hΓ, Powers.hat, enlarge, Em, layer_hat, Finset.mul_sum, ← mul_kronecker_mul]

@[simp] theorem enlarge_D : enlarge c.W (X * c.D k s) = enlarge c.W X * c.Γ k s := by
  simp [c.hΓ, Powers.hat, enlarge, Em, layer_mul, Finset.sum_mul, ← mul_kronecker_mul]

theorem fore_Γ (B : Matrix ι ι ℝ) : Commute (fore V B) (c.Γ k s) := by
  simp [commute_iff_eq, c.hΓ, Powers.hat, fore, ← mul_kronecker_mul]

theorem wrap_Γ : wrap c.W (c.Γ k s * Z * c.Γ k s) = c.Γ k s * wrap c.W Z * c.Γ k s := by
  simp [wrap, Finset.mul_sum, Finset.sum_mul, (c.fore_Γ _ _ _).eq, (c.fore_Γ _ _ _).left_comm]

@[simp] theorem Γ_top (A : Matrix (ι × V) α ℝ) (j : α) : (c.Γ k s * A) c.o j = A c.o j := by
  simp [c.hΓ, Powers.hat, Matrix.mul_apply, c.row, Matrix.one_apply, Fintype.sum_prod_type]

@[simp] theorem top_D (A : Matrix α V ℝ) (j : α) : (A * c.D k s) j c.o.2 = A j c.o.2 := by
  rw [← c.D.tr]
  --> ⊢ (A * (c.D.mat k s)ᵀ) j c.o.2 = A j c.o.2
  simp [Matrix.mul_apply, c.row, -Powers.tr]

/-- The changes of `M` and `K` in one more step of the iteration. -/
def dM := c.Γ (-2) 1 * c.ρ * c.D 2 1
def L := enlarge c.W c.dM

@[simp] theorem turn_dM : turn c.dM = c.dM := by simp [dM]

@[simp] theorem tL : c.Lᵀ = c.L := by simp [L]

@[simp] theorem enlarge_dM : enlarge c.W c.dM = c.L := rfl

@[simp] theorem turn_L : turn (c.L * X) = enlarge c.W (turn X) * c.dM := by rw [L, turn_enlarge _ _ c.sym, turn_dM]

/-- The errors that only need to be small. -/
structure Tiny : Prop where
  e : ‖c.E 0 2‖ ≤ 1e-24
  o : ‖c.O 2 2‖ ≤ 1e-10
  t : ‖c.T‖ ≤ 1e-11

variable {c} {g e o d r t x y δ κ : ℝ}

theorem nKF (h : ‖c.F * c.D 0 1 * c.Pᵀ‖ ≤ a) : ‖c.Γ (-1) 0 * c.K * c.Γ (-1) 1 * turn c.F‖ ≤ 1.15 * a := by
  generalize e : c.Γ (-1) 0 * c.K * c.Γ (-1) 1 * turn c.F = X
  --> X : Matrix (ι × V) V ℝ;  e : c.Γ.mat (-1) 0 * c.K * c.Γ.mat (-1) 1 * turn c.F = X  ⊢ ‖X‖ ≤ 1.15 * a
  have := nip ((c.opE _).trans (mul_le_mul_of_nonneg_left (nturn (le_refl ‖X‖)) (by norm_num))) ((c.Γ.op 0 1).rmul h)
  --> this : |ip (enlarge c.W (turn X)) (c.F * c.D.mat 0 1 * c.Pᵀ * c.Γ.mat 0 1)| ≤ 1.15 * ‖X‖ * (1 * a)
  generalize c.F = F at *
  --> F : Matrix (ι × V) V ℝ;  h : ‖F * c.D.mat 0 1 * c.Pᵀ‖ ≤ a
  --> e : c.Γ.mat (-1) 0 * c.K * c.Γ.mat (-1) 1 * turn F = X
  --> this : |ip (enlarge c.W (turn X)) (F * c.D.mat 0 1 * c.Pᵀ * c.Γ.mat 0 1)| ≤ 1.15 * ‖X‖ * (1 * a)
  rw [show _ * c.Γ 0 1 = F * (c.Γ (-1) 0 * c.M * c.D (-1) 1)ᵀ by simp [P], ← ip_mul_right, ← turn_turn F, ip_turn,
    turn_enlarge _ _ c.sym, ip_mul_left, show (enlarge c.W (turn (c.Γ (-1) 0 * c.M * c.D (-1) 1)))ᵀ * turn F = X by simp [← e],
    turn_turn, ip_self, abs_sq] at this
  --> this : ‖X‖ ^ 2 ≤ 1.15 * ‖X‖ * (1 * a)
  nlinarith only [this, (norm_nonneg _).trans h]

theorem Tiny.nUCU (h : c.Tiny) : ‖c.U * c.D 4 0 * c.Uᵀ‖ ≤ 1.017 ∧ ‖c.U * c.D 4 0‖ ≤ 1.017 := by
  have h1 : ‖(c.U * c.D 2 0)ᵀ * (c.U * c.D 2 0)‖ ≤ 1.017 := nof (nadd h.o c.n4) (by simp) (by norm_num)
  refine ⟨nof ((fnorm_mul_transpose _).trans_le h1) (by simp) le_rfl,
    fnorm_le_of_sq (le_of_eq_of_le ?_ (abs_le.1 (nip c.n4 h1)).2) (by norm_num) (by norm_num)⟩
  --> ⊢ ‖c.U * c.D.mat 4 0‖ ^ 2 = ip (c.D.mat 4 0) ((c.U * c.D.mat 2 0)ᵀ * (c.U * c.D.mat 2 0))
  simp [← ip_self, ip_eq_trace, c.D.cycle]

theorem rate0 (h : Channel (layer c.P) (layer c.P) c.o.2 c.o.2 g) (ho : ‖c.O 3 3‖ ≤ o) (small : o ≤ 1e-24) :
    Rate (layer c.P) (layer c.P) (‖c.D 6 0‖ ^ 2) (‖c.H‖ ^ 2 - ‖c.D 6 0‖ ^ 2) (o * (g * o)) := by
  have nv : ‖c.D 6 0‖ ≤ 1.017 := nof ((c.D.op 2 0).mul c.n4) (by simp) (by norm_num)
  have left (w) : ip (c.D 6 0) (chan (layer c.P) (layer c.P) w - w) = ip (c.O 3 3) w := by
    have (s : ι) : ip (c.D 6 0) (layer c.P s * w * (layer c.P s)ᵀ) = ip (layer (turn c.P * c.D 6 0) s * (layer (turn c.P) s)ᵀ) w := by
      rw [mul_assoc, ip_comm, ip_mul_left, ip_mul_right, ip_comm]; /-> ⊢ ip ((layer c.P s)ᵀ * c.D.mat 6 0 * (layer c.P s)ᵀᵀ) w = … -/ rfl
    simp only [ip_sub_right, chan, ip_sum_right, this, ← ip_sum_left, sum_layer, ← ip_sub_left]
    --> ⊢ ip ((turn (turn c.P * c.D.mat 6 0))ᵀ * turn (turn c.P) - c.D.mat 6 0) w = ip (c.O 3 3) w
    simp [P]
  refine h.rate (c.D 6 0) (c.D 6 0) _ (by norm_num) nv (by norm_num [c.row]) (by linarith) (by norm_num [ip_self]) c.n6
    (nof (c.D.both 0 0 1 1 c.D ho) ?_ le_rfl) small ((norm_nonneg _).trans ho) (fun w _ => left w ▸ nip ho le_rfl)
    (by rw [left, ip_comm, c.moments.1]; /-> ⊢ |‖c.H‖ ^ 2 - ‖c.D.mat 6 0‖ ^ 2 - (‖c.H‖ ^ 2 - ‖c.D.mat 6 0‖ ^ 2)| ≤ o * (g * o) - o * (g * o) -/ simp)
  --> ⊢ chan (layer c.P) (layer c.P) (c.D.mat 6 0) - c.D.mat 6 0 = c.D.mat 0 1 * c.O 3 3 * c.D.mat 0 1
  simp only [chan, ← layer_mul c.P, sum_layer]
  --> ⊢ (turn (c.P * c.D.mat 6 0))ᵀ * turn c.P - c.D.mat 6 0 = c.D.mat 0 1 * c.O 3 3 * c.D.mat 0 1
  simp [P]

theorem rate1 (h : Channel (step c.W (layer c.P)) (layer c.P) c.o c.o.2 g) (tiny : c.Tiny) (op : Op (enlarge c.W c.P) 1.36)
    (he : ‖c.F‖ ≤ e) (hκ : ‖c.Γ (-1) 0 * c.K * c.Γ (-1) 1 * turn c.F‖ ≤ κ) (small : e + κ ≤ 1e-25) (hf : |‖c.H‖ ^ 2 - ‖c.D 6 0‖ ^ 2| ≤ 1e-24) :
    Rate (step c.W (layer c.P)) (layer c.P) (‖c.D 6 0‖ ^ 2) (2 * (ip c.H (c.E 0 4) + ‖c.E 0 4‖ ^ 2 + c.k)) (e ^ 2 + g * (e + κ) ^ 2) := by
  have nE : ‖c.E 0 4‖ ≤ 1e-24 := nof ((c.D.op 2 0).rmul tiny.e) (by simp) (by simp)
  have nH : ‖c.H‖ ≤ 1.017 := nof ((c.D.op 2 1).rmul tiny.nUCU.2) (by simp) (by simp)
  obtain ⟨v, ev⟩ : ∃ v, v = c.Γ 1 0 * (c.H + c.E 0 4) * c.D (-1) 1 := ⟨_, rfl⟩
  have near : ‖v - c.Γ 1 0 * (c.U * c.D 4 0) * c.D 1 0‖ ≤ 1e-10 := nof (c.D.both 1 1 0 1 c.Γ tiny.e) (by simp [ev]) (by norm_num)
  have nv := c.D.both 1 1 0 0 c.Γ tiny.nUCU.2
  --> nv : ‖c.Γ.mat 1 0 * (c.U * c.D.mat 4 0) * c.D.mat 1 0‖ ≤ 1.017
  have right : ‖turn (enlarge c.W c.P * v) - v‖ ≤ e := nof (nturn (c.D.both 0 0 1 1 c.Γ he)) (by simp [P, ev]) le_rfl
  obtain ⟨u, eu, nu⟩ : ∃ u, u = c.Γ (-1) 0 * (c.H + c.E 0 4) * c.D 1 1 ∧ ‖u‖ ≤ 3 :=
    ⟨_, rfl, nof (c.D.both 0 0 1 1 c.Γ (op.mul nv)) (by simp [P]) (by norm_num)⟩
  have half (w) : ip u (turn (enlarge c.W c.P * w)) = ip u w + ip c.F w := by
    rw [ip_turn, ip_comm, ip_mul_left, ip_comm, ← ip_add_left]
    --> ⊢ ip ((enlarge c.W c.P)ᵀ * turn u) w = ip (u + c.F) w
    simp [eu, P]
  have left (w) : ip u (chan (step c.W (layer c.P)) (layer c.P) w - w) = ip c.F (w + turn (enlarge c.W c.P * w)) := by
    rw [chan_one _ _ c.sym, ip_sub_right, half, half, ip_add_right]; /-> ⊢ ip u w + ip c.F w + ip c.F (turn (enlarge c.W c.P * w)) - ip u w = ip c.F w + ip c.F (turn (enlarge c.W c.P * w)) -/ ring
  have pair (X : Stack ι V) : ip (c.Γ (-1) 0 * X * c.D 1 1) v = ip X (c.H + c.E 0 4) := by
    rw [ip_mul_right, ip_mul_left]; /-> ⊢ ip X ((c.Γ.mat (-1) 0)ᵀ * (v * (c.D.mat 1 1)ᵀ)) = ip X (c.H + c.E 0 4) -/ simp [ev]
  refine h.rate (η := e + κ) (θ := e + κ) u v _ near nv (by simpa using by linarith only [c.top]) nu ?_ c.n6
    (nof (nadd right (nturn (c.D.both 0 0 1 1 c.Γ hκ))) (by simp [chan_one, P, ev]) le_rfl) (by linarith only [small])
    ((norm_nonneg _).trans (nadd he hκ)) (fun w _ => ?_) ?_
  --> ⊢ |ip u v - ‖c.D.mat 6 0‖ ^ 2| ≤ 1e-23
  · rw [eu, pair, ip_self, fnorm_add_sq, abs_le]
    --> ⊢ -1e-23 ≤ ‖c.H‖ ^ 2 + 2 * ip c.H (c.E 0 4) + ‖c.E 0 4‖ ^ 2 - ‖c.D.mat 6 0‖ ^ 2 ∧ ‖c.H‖ ^ 2 + 2 * ip c.H (c.E 0 4) + ‖c.E 0 4‖ ^ 2 - ‖c.D.mat 6 0‖ ^ 2 ≤ 1e-23
    constructor <;> linarith only [abs_le.1 hf, abs_le.1 (nip nH nE), nsq nE, sq_nonneg ‖c.E 0 4‖]
  --> w : Matrix (ι × V) V ℝ;  x✝ : w c.o c.o.2 = 0
  --> ⊢ |ip u (chan (step c.W (layer c.P)) (layer c.P) w - w)| ≤ (e + κ) * ‖w‖
  · rw [left, ip_add_right, ip_turn, ip_comm (turn _), ip_mul_left, ip_comm w, ← ip_add_left]
    --> ⊢ |ip (c.F + (enlarge c.W c.P)ᵀ * turn c.F) w| ≤ (e + κ) * ‖w‖
    exact nip (nadd he (nof hκ (by simp [P]) le_rfl)) le_rfl
  --> ⊢ |ip u (chan (step c.W (layer c.P)) (layer c.P) v - v) - 2 * …| ≤ e ^ 2 + g * (e + κ) ^ 2 - (e + κ) * (g * (e + κ))
  · have : c.Γ (-1) 0 * (c.K * c.ρ * c.D 2 1) * c.D 1 1 = c.F := by simp
    have h1 := abs_le.1 (nip he right)
    --> h1 : -(e * e) ≤ ip c.F (turn (enlarge c.W c.P * v) - v) ∧ ip c.F (turn (enlarge c.W c.P * v) - v) ≤ e * e
    rw [ip_sub_right] at h1
    --> h1 : -(e * e) ≤ ip c.F (turn (enlarge c.W c.P * v)) - ip c.F v ∧ ip c.F (turn (enlarge c.W c.P * v)) - ip c.F v ≤ e * e
    rw [left, ← c.moments.2.1, ← pair, this, ip_add_right, abs_le]
    --> ⊢ -(e ^ 2 + g * (e + κ) ^ 2 - (e + κ) * (g * (e + κ))) ≤ ip c.F v + ip c.F (turn (enlarge c.W c.P * v)) - 2 * ip c.F v ∧ ip c.F v + ip c.F (turn (enlarge c.W c.P * v)) - 2 * ip c.F v ≤ …
    constructor <;> linarith only [h1]

theorem rate2 (h : Channel (step c.W (layer c.P)) (step c.W (layer c.P)) c.o c.o g) (tiny : c.Tiny) (op : Op (enlarge c.W c.P) 1.36)
    (peak : Peak (enlarge c.W c.P) c.o 1.83 0.48) (hd : ‖c.Γ 1 0 * c.L‖ ≤ 1e-12) (hδ : ‖c.Δ c.L‖ ≤ δ) (small : 1.06 * δ ≤ 1e-24)
    (hx : |‖(c.K + c.L) * c.K * (c.K + c.L)‖ ^ 2 - ‖(c.K + c.L) * c.K * c.U * c.D 2 1‖ ^ 2 - x| ≤ y)
    (hs : |‖(c.K + c.L) * c.K * (c.K + c.L)‖ ^ 2 - ‖c.D 6 0‖ ^ 2| ≤ 1e-23) :
    Rate (step c.W (layer c.P)) (step c.W (layer c.P)) (‖c.D 6 0‖ ^ 2) x (y + 1.06 * (1 + g) * δ ^ 2) := by
  obtain ⟨v, ev⟩ : ∃ v, v = c.Γ 1 0 * (c.K + c.L) * (c.Γ 1 0 * (c.K + c.L))ᵀ := ⟨_, rfl⟩
  obtain ⟨X, eX⟩ : ∃ X, X = c.Γ 1 0 * c.U * c.D 2 0 := ⟨_, rfl⟩
  have h1 := c.Γ.both 2 1 1 0 c.Γ (op.mul hd)
  --> h1 : ‖c.Γ.mat 2 1 * (enlarge c.W c.P * (c.Γ.mat 1 0 * c.L)) * c.Γ.mat 1 0‖ ≤ 1.36 * 1e-12
  have near : ‖v - X * Xᵀ‖ ≤ 1e-10 :=
    nof (nadd (nadd (c.Γ.both 2 1 0 0 c.Γ tiny.t) (nadd h1 (ntr h1))) (nmul hd (ntr hd))) (by simp [ev, eX, P]; abel) (by norm_num)
  have nv : ‖X * Xᵀ‖ ≤ 1.017 := nof (c.Γ.both 1 1 0 0 c.Γ tiny.nUCU.1) (by simp [eX]) le_rfl
  obtain ⟨Y, eY, wY⟩ : ∃ Y, Y = c.Γ (-1) 0 * (c.K * c.U * c.D 2 1) ∧ enlarge c.W Y = c.Γ 1 1 * (c.K + c.L) :=
    ⟨c.Γ 1 1 * (c.M + c.dM), by simp [dM], by simp [enlarge_add]⟩
  obtain ⟨u, eu, nu⟩ : ∃ u, u = c.Δ c.L + Y * Yᵀ ∧ ‖u‖ ≤ 3 :=
    ⟨_, rfl, nof (c.Γ.both 0 0 1 1 c.Γ (op.tr.rmul (op.mul (nadd near nv)))) (by rw [sub_add_cancel]; simp [P, ev, eY, Δ]) (by norm_num)⟩
  have left (w) : ip u (chan (step c.W (layer c.P)) (step c.W (layer c.P)) w - w) =
      ip (wrap c.W (c.Δ c.L)) (enlarge c.W c.P * w * (enlarge c.W c.P)ᵀ) := by
    rw [chan_two _ _ c.sym, ip_sub_right, ← ip_wrap _ _ c.sym, eu, wrap_add, ip_add_left, add_sub_assoc, add_eq_left, sub_eq_zero,
      wrap_outer _ _ c.sym, wY, ip_comm, ip_mul_right, ip_mul_left, ip_comm]
    --> ⊢ ip ((enlarge c.W c.P)ᵀ * (c.Γ.mat 1 1 * (c.K + c.L) * (c.Γ.mat 1 1 * (c.K + c.L))ᵀ * (enlarge c.W c.P)ᵀᵀ)) w = ip (c.Δ c.L + Y * Yᵀ) w
    simp [P, eY, Δ]
  have e1 : enlarge c.W c.P * v * (enlarge c.W c.P)ᵀ = c.Γ 0 1 * c.Δ c.L * c.Γ 0 1 + c.Γ 0 1 * (Y * Yᵀ) * c.Γ 0 1 := by simp [P, ev, eY, Δ]
  have e2 : wrap c.W (c.Γ 0 1 * (Y * Yᵀ) * c.Γ 0 1) = v := by rw [wrap_Γ]; /-> ⊢ c.Γ.mat 0 1 * wrap c.W (Y * Yᵀ) * c.Γ.mat 0 1 = v -/ simp [wrap_outer, wY, ev]
  have hw := nwrap c.sym c.opW hδ
  --> hw : ‖wrap c.W (c.Δ c.L)‖ ≤ 1.06 * δ
  have w0 := (norm_nonneg _).trans hw
  --> w0 : 0 ≤ 1.06 * δ
  have e3 {n : Type} [Fintype n] (A : Matrix (ι × V) n ℝ) : ‖(c.K + c.L) * A‖ ^ 2 = ip (c.Γ (-1) 0 * A * (c.Γ (-1) 0 * A)ᵀ) v := by
    rw [ip_comm, ev, ip_outer]; /-> ⊢ ‖(c.K + c.L) * A‖ ^ 2 = ip ((c.Γ.mat 1 0 * (c.K + c.L))ᵀ * (c.Γ.mat (-1) 0 * A)) ((c.Γ.mat 1 0 * (c.K + c.L))ᵀ * (c.Γ.mat (-1) 0 * A)) -/ simp [ip_self]
  simp only [Matrix.mul_assoc (c.K + c.L), Matrix.mul_assoc c.K, e3, ← ip_sub_left] at hx hs
  --> hx : |ip (c.Γ.mat (-1) 0 * (c.K * (c.K + c.L)) * (c.Γ.mat (-1) 0 * (c.K * (c.K + c.L)))ᵀ - c.Γ.mat (-1) 0 * (c.K * (c.U * c.D.mat 2 1)) * (c.Γ.mat (-1) 0 * (c.K * (c.U * c.D.mat 2 1)))ᵀ) v - x| ≤ y
  --> hs : |ip (c.Γ.mat (-1) 0 * (c.K * (c.K + c.L)) * (c.Γ.mat (-1) 0 * (c.K * (c.K + c.L)))ᵀ) v - ‖c.D.mat 6 0‖ ^ 2| ≤ 1e-23
  refine h.rate (θ := 0.94 * (1.06 * δ)) u v _ near nv ?_ nu (by simpa [eu, eY, Δ] using hs) c.n6
    (nof (c.Γ.both 0 0 1 1 c.Γ hw) ?_ le_rfl) small (by positivity) (fun y hy => ?_) ?_
  --> ⊢ 0.996 ≤ (X * Xᵀ) c.o c.o
  · refine le_trans ?_ (Finset.single_le_sum (fun j _ => mul_self_nonneg (X c.o j)) (Finset.mem_univ c.o.2))
    --> ⊢ 0.996 ≤ X c.o c.o.2 * X c.o c.o.2
    simpa [eX] using by nlinarith only [c.top]
  --> ⊢ chan (step c.W (layer c.P)) (step c.W (layer c.P)) v - v = c.Γ.mat 0 1 * wrap c.W (c.Δ c.L) * c.Γ.mat 0 1
  · rw [chan_two _ _ c.sym, e1, wrap_add, e2, wrap_Γ, add_sub_cancel_right]
  --> hx : |ip (c.Γ.mat (-1) 0 * (c.K * (c.K + c.L)) * (c.Γ.mat (-1) 0 * (c.K * (c.K + c.L)))ᵀ - c.Γ.mat (-1) 0 * (c.K * (c.U * c.D.mat 2 1)) * (c.Γ.mat (-1) 0 * (c.K * (c.U * c.D.mat 2 1)))ᵀ) v - x| ≤ y✝
  --> y : Matrix (ι × V) (ι × V) ℝ;  hy : y c.o c.o = 0
  --> ⊢ |ip u (chan (step c.W (layer c.P)) (step c.W (layer c.P)) y - y)| ≤ 0.94 * (1.06 * δ) * ‖y‖
  · have := (peak.kron peak).gap (w := flat y) hy
    --> this : ‖kroneckerMap (fun x1 x2 => x1 * x2) (enlarge c.W c.P) (enlarge c.W c.P) * flat y‖ ≤ √(1.83 * 0.48) * ‖flat y‖
    grw [kron_mul_col, fnorm_flat, fnorm_flat, Real.sqrt_le_iff (y := 0.94).2 (by norm_num)] at this
    --> this : ‖enlarge c.W c.P * y * (enlarge c.W c.P)ᵀ‖ ≤ 0.94 * ‖y‖
    grw [left, nip hw this]
    --> ⊢ 1.06 * δ * (0.94 * ‖y‖) ≤ 0.94 * (1.06 * δ) * ‖y‖
    linarith only
  --> ⊢ |ip u (chan (step c.W (layer c.P)) (step c.W (layer c.P)) v - v) - x| ≤ y + 1.06 * (1 + g) * δ ^ 2 - 0.94 * (1.06 * δ) * (g * (1.06 * δ))
  · grw [left, e1, ip_add_right, add_sub_assoc, abs_add_le, nip hw (c.Γ.both 0 0 1 1 c.Γ hδ), ip_wrap _ _ c.sym, e2,
      show |ip (c.Δ c.L) v - x| ≤ y by simpa [Δ] using hx]
    --> ⊢ 1.06 * δ * δ + y ≤ y + 1.06 * (1 + g) * δ ^ 2 - 0.94 * (1.06 * δ) * (g * (1.06 * δ))
    linarith only [mul_nonneg h.nonneg (sq_nonneg δ)]

theorem refined (tiny : c.Tiny) (op : Op (enlarge c.W c.P) 1.36) (he : ‖c.E 0 4‖ ≤ e) (hF : ‖c.F‖ ≤ a)
    (hκ : ‖c.Γ (-1) 0 * c.K * c.Γ (-1) 1 * turn c.F‖ ≤ κ) (hy : ‖c.Y‖ ≤ y) (hd : 1.15 * ‖c.E (-1) 2‖ ≤ d) (ht : Op c.T t)
    (hr : ‖c.cube‖ ≤ r) (hδ : ‖c.quart‖ + 2.06 * κ + 2.72 * t * d + (1.36 * d) ^ 2 ≤ δ) (small : d ≤ 1e-13) :
    ‖c.Γ 1 0 * c.L‖ ≤ 1e-12 ∧ ‖c.Δ c.L‖ ≤ δ ∧ |‖(c.K + c.L) * c.K * c.U * c.D 2 1‖ ^ 2 - ‖c.H‖ ^ 2| ≤ 9e-24 ∧
    |‖(c.K + c.L) * c.K * (c.K + c.L)‖ ^ 2 - ‖(c.K + c.L) * c.K * c.U * c.D 2 1‖ ^ 2 - (‖c.K * c.K * c.K‖ ^ 2 - ‖c.H + c.E 0 4‖ ^ 2 + 2 * c.k)| ≤
      a * (6 * a + 4 * y + 2 * κ) + 2 * (1.03 * a + t * d) ^ 2 + 4 * r * t * d + d ^ 2 * (2.72 * r + 2 * δ + 2 * e + 2 * d ^ 2) := by
  have nL : ‖c.Γ 1 0 * c.L‖ ≤ d := by
    grw [← hd, L, ← enlarge_Γ, c.opE, nof (A := c.Γ 1 0 * c.dM) (c.D.both 0 0 1 1 c.Γ (le_refl ‖c.E (-1) 2‖)) (by simp [dM]) le_rfl]
  replace op : Op (c.Γ (-1) 0 * c.K * c.Γ (-1) 0) 1.36 := ((c.Γ.op 0 1).comp op).of (by simp [P]) (by simp)
  have eF : turn c.F = c.Γ 1 1 * c.L * c.U * c.D 3 0 := congrArg turn (by simp [dM] : c.F = turn (c.Γ 1 1 * c.L * c.U * c.D 3 0))
  replace hκ : ‖c.Γ (-1) 0 * c.K * c.L * c.U * c.D 3 0‖ ≤ κ := nof hκ (by rw [eF]; simp) le_rfl
  replace hδ := (Corner.nΔ c.tL op c.opB ht nL hκ le_rfl).trans hδ
  --> hδ : ‖c.Δ c.L‖ ≤ δ
  refine ⟨by linarith only [nL, small], hδ, ?_, Corner.first_order turn (by simp [ip_turn]) ⟨by simp, by simp, ?_, by simp [dM]⟩ c.tL op c.opB ht nL
    (by linarith only [hd, norm_nonneg (c.E (-1) 2)]) hF (nof (c.D.both 0 0 1 0 c.Γ (eF ▸ nturn hF)) (by simp) le_rfl) hκ hy he hr hδ⟩
  --> ⊢ |‖(c.K + c.L) * c.K * c.U * c.D.mat 2 1‖ ^ 2 - ‖c.H‖ ^ 2| ≤ 9e-24
  · have h1 := c.D.both 1 0 0 1 c.Γ (op.mul ((c.Γ.op 1 0).mul tiny.e))
    --> h1 : ‖c.Γ.mat 1 0 * (c.Γ.mat (-1) 0 * c.K * c.Γ.mat (-1) 0 * (c.Γ.mat 1 0 * c.E 0 2)) * c.D.mat 0 1‖ ≤ 1.36 * (1 * 1e-24)
    have h2 := nadd (nadd (nadd ((c.D.op 2 0).rmul tiny.e) h1) (nturn (X := turn (c.L * c.U * c.D 4 0)) (nof h1 (by simp [dM]) le_rfl)))
      (nmul (ntr (nL.trans small)) (c.D.both 0 0 0 1 c.Γ (by linarith only [hd, small] : ‖c.E (-1) 2‖ ≤ 1e-13)))
    --> h2 : ‖c.E 0 2 * c.D.mat 2 0 + c.Γ.mat 1 0 * (c.Γ.mat (-1) 0 * c.K * c.Γ.mat (-1) 0 * (c.Γ.mat 1 0 * c.E 0 2)) * c.D.mat 0 1 + turn (turn (c.L * c.U * c.D.mat 4 0)) + (c.Γ.mat 1 0 * c.L)ᵀ * (c.Γ.mat 0 0 * c.E (-1) 2 * c.D.mat 0 1)‖ ≤ 1 * 1e-24 + 1.36 * (1 * 1e-24) + 1.36 * (1 * 1e-24) + 1e-13 * 1e-13
    have h3 := nip ((c.D.op 2 1).rmul tiny.nUCU.2) h2
    --> h3 : |ip (c.U * c.D.mat 4 0 * c.D.mat 2 1) (c.E 0 2 * c.D.mat 2 0 + c.Γ.mat 1 0 * (c.Γ.mat (-1) 0 * c.K * c.Γ.mat (-1) 0 * (c.Γ.mat 1 0 * c.E 0 2)) * c.D.mat 0 1 + turn (turn (c.L * c.U * c.D.mat 4 0)) + (c.Γ.mat 1 0 * c.L)ᵀ * (c.Γ.mat 0 0 * c.E (-1) 2 * c.D.mat 0 1))| ≤ 1 * 1.017 * (1 * 1e-24 + 1.36 * (1 * 1e-24) + 1.36 * (1 * 1e-24) + 1e-13 * 1e-13)
    generalize e : (_ + _ : Stack ι V) = X at h2 h3
    --> he : ‖c.E 0 4‖ ≤ e✝;  X : Stack ι V
    --> e : c.E 0 2 * c.D.mat 2 0 + c.Γ.mat 1 0 * (c.Γ.mat (-1) 0 * c.K * c.Γ.mat (-1) 0 * (c.Γ.mat 1 0 * c.E 0 2)) * c.D.mat 0 1 + turn (turn (c.L * c.U * c.D.mat 4 0)) + (c.Γ.mat 1 0 * c.L)ᵀ * (c.Γ.mat 0 0 * c.E (-1) 2 * c.D.mat 0 1) = X
    --> h2 : ‖X‖ ≤ 1 * 1e-24 + 1.36 * (1 * 1e-24) + 1.36 * (1 * 1e-24) + 1e-13 * 1e-13
    --> h3 : |ip (c.U * c.D.mat 4 0 * c.D.mat 2 1) X| ≤ …
    rw [show c.U * c.D 4 0 * c.D 2 1 = c.H by simp] at h3
    --> h3 : |ip c.H X| ≤ 1 * 1.017 * (1 * 1e-24 + 1.36 * (1 * 1e-24) + 1.36 * (1 * 1e-24) + 1e-13 * 1e-13)
    rw [show (c.K + c.L) * c.K * c.U * c.D 2 1 = c.H + X by rw [← e, turn_turn]; simp; abel, fnorm_add_sq, abs_le]
    --> ⊢ -9e-24 ≤ ‖c.H‖ ^ 2 + 2 * ip c.H X + ‖X‖ ^ 2 - ‖c.H‖ ^ 2 ∧ ‖c.H‖ ^ 2 + 2 * ip c.H X + ‖X‖ ^ 2 - ‖c.H‖ ^ 2 ≤ 9e-24
    constructor <;> linarith only [abs_le.1 h3, nsq h2, sq_nonneg ‖X‖]
  --> ⊢ turn (c.L * c.ρ * c.D.mat 2 1) = c.L * c.ρ * c.D.mat 2 1
  · rw [show c.L * c.ρ * c.D 2 1 = c.L * c.Γ 2 1 * c.dM by simp [dM]]
    --> ⊢ turn (c.L * c.Γ.mat 2 1 * c.dM) = c.L * c.Γ.mat 2 1 * c.dM
    simp

theorem trial {g₀ g₁ g₂ f h k v s₀ s₁ s₂ lo hi : ℝ} {χ : ι → ℝ} {τ : V → ℝ} (even : Graded (layer c.P) χ τ)
    (c0 : Channel (layer c.P) (layer c.P) c.o.2 c.o.2 g₀)
    (c1 : Channel (step c.W (layer c.P)) (layer c.P) c.o c.o.2 g₁) (c2 : Channel (step c.W (layer c.P)) (step c.W (layer c.P)) c.o c.o g₂)
    (peak : Peak (enlarge c.W c.P) c.o 1.83 0.48) (tiny : c.Tiny) (ho : ‖c.O 3 3‖ ≤ o) (he : ‖c.E 0 4‖ ≤ e) (hF : ‖c.F‖ ≤ a)
    (hκ : ‖c.Γ (-1) 0 * c.K * c.Γ (-1) 1 * turn c.F‖ ≤ κ) (hy : ‖c.Y‖ ≤ y) (hd : 1.15 * ‖c.E (-1) 2‖ ≤ d) (ht : Op c.T t)
    (hv : ‖c.cube‖ ^ 2 - ‖c.E 0 4‖ ^ 2 ≤ v) (hr : r = √(v + e ^ 2)) (hδ : ‖c.quart‖ + 2.06 * κ + 2.72 * t * d + (1.36 * d) ^ 2 ≤ δ)
    (hf : |‖c.H‖ ^ 2 - ‖c.D 6 0‖ ^ 2| ≤ f) (hh : |ip c.H (c.E 0 4) + ‖c.E 0 4‖ ^ 2| ≤ h) (hk : |c.k| ≤ k)
    (h0 : s₀ = g₀ * o ^ 2) (h1 : s₁ = a ^ 2 + g₁ * (a + κ) ^ 2)
    (h2 : s₂ = a * (6 * a + 4 * y + 2 * κ) + 2 * (1.03 * a + t * d) ^ 2 + 4 * r * t * d + d ^ 2 * (2.72 * r + 2 * δ + 2 * e + 2 * d ^ 2))
    (hlo : lo = f + 2 * h + 2 * k + s₀ + s₁ + 1e-76)
    (hhi : hi = 2 * f + 4 * h + 4 * k + 1.62 * s₀ + 5.24 * s₁ + 3.62 * (o ^ 2 + v + s₂ + 1.06 * (1 + g₂) * δ ^ 2) + 1e-75)
    (small : hi + e ^ 2 ≤ 1e-56 ∧ o + a + κ + δ ≤ 1e-25 ∧ d ≤ 1e-13 ∧ 0 ≤ v) : Trial c.W χ lo hi := by
  have op := peak.2.2.op (a := 1.36) (by norm_num) fun _ => by split_ifs <;> norm_num
  --> op : Op (enlarge c.W c.P) 1.36
  obtain ⟨nL, nΔ, hs, hx⟩ := refined tiny op he hF hκ hy hd ht (hr ▸ Real.le_sqrt_of_sq_le (by linarith only [hv, nsq he]) : _ ≤ r) hδ small.2.2.1
  --> nL : ‖c.Γ.mat 1 0 * c.L‖ ≤ 1e-12;  nΔ : ‖c.Δ c.L‖ ≤ δ
  --> hs : |‖(c.K + c.L) * c.K * c.U * c.D.mat 2 1‖ ^ 2 - ‖c.H‖ ^ 2| ≤ 9e-24
  --> hx : |‖(c.K + c.L) * c.K * (c.K + c.L)‖ ^ 2 - ‖(c.K + c.L) * c.K * c.U * c.D.mat 2 1‖ ^ 2 - (‖c.K * c.K * c.K‖ ^ 2 - ‖c.H + c.E 0 4‖ ^ 2 + 2 * c.k)| ≤ a * (6 * a + 4 * y + 2 * κ) + 2 * (1.03 * a + t * d) ^ 2 + 4 * r * t * d + d ^ 2 * (2.72 * r + 2 * δ + 2 * e + 2 * d ^ 2)
  rw [← h2] at hx
  --> hx : |‖(c.K + c.L) * c.K * (c.K + c.L)‖ ^ 2 - ‖(c.K + c.L) * c.K * c.U * c.D.mat 2 1‖ ^ 2 - (‖c.K * c.K * c.K‖ ^ 2 - ‖c.H + c.E 0 4‖ ^ 2 + 2 * c.k)| ≤ s₂
  have r0 := rate0 c0 ho
  --> r0 : o ≤ 1e-24 → Rate (layer c.P) (layer c.P) (‖c.D.mat 6 0‖ ^ 2) (‖c.H‖ ^ 2 - ‖c.D.mat 6 0‖ ^ 2) (o * (g₀ * o))
  have r1 := rate1 c1 tiny op hF hκ
  --> r1 : a + κ ≤ 1e-25 → |‖c.H‖ ^ 2 - ‖c.D.mat 6 0‖ ^ 2| ≤ 1e-24 → Rate (step c.W (layer c.P)) (layer c.P) (‖c.D.mat 6 0‖ ^ 2) (2 * (ip c.H (c.E 0 4) + ‖c.E 0 4‖ ^ 2 + c.k)) (a ^ 2 + g₁ * (a + κ) ^ 2)
  have r2 := (rate2 c2 tiny op peak nL nΔ · hx)
  --> r2 : 1.06 * δ ≤ 1e-24 → |‖(c.K + c.L) * c.K * (c.K + c.L)‖ ^ 2 - ‖c.D.mat 6 0‖ ^ 2| ≤ 1e-23 → Rate (step c.W (layer c.P)) (step c.W (layer c.P)) (‖c.D.mat 6 0‖ ^ 2) (‖c.K * c.K * c.K‖ ^ 2 - ‖c.H + c.E 0 4‖ ^ 2 + 2 * c.k) (s₂ + 1.06 * (1 + g₂) * δ ^ 2)
  have hn := nip ho (c.D.both 0 0 1 1 c.D ho)
  --> hn : |ip (c.O 3 3) (c.D.mat 0 1 * c.O 3 3 * c.D.mat 0 1)| ≤ o * o
  have s1 := c.n6
  --> s1 : 1 ≤ ‖c.D.mat 6 0‖ ^ 2
  have := mul_nonneg c0.nonneg (sq_nonneg o)
  --> this : 0 ≤ g₀ * o ^ 2
  have := mul_nonneg c1.nonneg (sq_nonneg (a + κ))
  --> this : 0 ≤ g₁ * (a + κ) ^ 2
  have := mul_nonneg c2.nonneg (sq_nonneg δ)
  --> this : 0 ≤ g₂ * δ ^ 2
  have := And.intro (sq_nonneg a) (sq_nonneg δ)
  --> this : 0 ≤ a ^ 2 ∧ 0 ≤ δ ^ 2
  replace ho := And.intro ((norm_nonneg _).trans ho) ((norm_nonneg _).trans hF)
  --> ho : 0 ≤ o ∧ 0 ≤ a
  replace hκ := And.intro ((norm_nonneg _).trans hκ) ((norm_nonneg _).trans nΔ)
  --> hκ : 0 ≤ κ ∧ 0 ≤ δ
  replace he := And.intro (sq_nonneg ‖c.E 0 4‖) (nsq he)
  --> he : 0 ≤ ‖c.E 0 4‖ ^ 2 ∧ ‖c.E 0 4‖ ^ 2 ≤ e ^ 2
  replace hr := sq_nonneg ‖c.cube‖
  --> hr : 0 ≤ ‖c.cube‖ ^ 2
  clear hF nΔ nL h2 hδ hd hy
  rw [c.moments.2.2, fnorm_add_sq] at r2 hx
  --> hx : |… - (‖c.cube‖ ^ 2 + ‖c.D.mat 6 0‖ ^ 2 + 6 * ip c.H (c.E 0 4) + 4 * ‖c.E 0 4‖ ^ 2 + 2 * c.k - ip (c.O 3 3) (c.D.mat 0 1 * c.O 3 3 * c.D.mat 0 1) - (‖c.H‖ ^ 2 + 2 * ip c.H (c.E 0 4) + ‖c.E 0 4‖ ^ 2) + 2 * c.k)| ≤ s₂
  --> r2 : 1.06 * δ ≤ 1e-24 → … → Rate (step c.W (layer c.P)) (step c.W (layer c.P)) (‖c.D.mat 6 0‖ ^ 2) (‖c.cube‖ ^ 2 + ‖c.D.mat 6 0‖ ^ 2 + 6 * ip c.H (c.E 0 4) + 4 * ‖c.E 0 4‖ ^ 2 + 2 * c.k - ip (c.O 3 3) (c.D.mat 0 1 * c.O 3 3 * c.D.mat 0 1) - (‖c.H‖ ^ 2 + 2 * ip c.H (c.E 0 4) + ‖c.E 0 4‖ ^ 2) + 2 * c.k) (s₂ + 1.06 * (1 + g₂) * δ ^ 2)
  generalize ‖c.D 6 0‖ ^ 2 = s, ‖c.H‖ ^ 2 = x₁, ‖c.E 0 4‖ ^ 2 = x₂, ‖c.cube‖ ^ 2 = x₃, ip c.H _ = x₄, ip (c.O 3 3) _ = x₅,
    ‖(c.K + c.L) * c.K * c.U * c.D 2 1‖ ^ 2 = x₆, ‖_ * (c.K + c.L)‖ ^ 2 = x₇, (a + κ) ^ 2 = x₈ at *
  --> s x₁ x₂ x₃ x₄ x₅ x₆ x₇ x₈ : ℝ;  hv : x₃ - x₂ ≤ v;  hf : |x₁ - s| ≤ f;  hh : |x₄ + x₂| ≤ h
  --> h1 : s₁ = a ^ 2 + g₁ * x₈;  hs : |x₆ - x₁| ≤ 9e-24
  --> hx : |x₇ - x₆ - (x₃ + s + 6 * x₄ + 4 * x₂ + 2 * c.k - x₅ - (x₁ + 2 * x₄ + x₂) + 2 * c.k)| ≤ s₂
  --> r0 : o ≤ 1e-24 → Rate (layer c.P) (layer c.P) s (x₁ - s) (o * (g₀ * o))
  --> r1 : a + κ ≤ 1e-25 → |x₁ - s| ≤ 1e-24 → Rate (step c.W (layer c.P)) (layer c.P) s (2 * (x₄ + x₂ + c.k)) (a ^ 2 + g₁ * x₈)
  --> r2 : 1.06 * δ ≤ 1e-24 → |x₇ - s| ≤ 1e-23 → Rate (step c.W (layer c.P)) (step c.W (layer c.P)) s (x₃ + s + 6 * x₄ + 4 * x₂ + 2 * c.k - x₅ - (x₁ + 2 * x₄ + x₂) + 2 * c.k) (s₂ + 1.06 * (1 + g₂) * δ ^ 2)
  --> hn : |x₅| ≤ o * o;  s1 : 1 ≤ s;  this : 0 ≤ g₁ * x₈;  he : 0 ≤ x₂ ∧ x₂ ≤ e ^ 2;  hr : 0 ≤ x₃
  simp only [Rate, ← le_sub_iff_add_le (a := |_|), abs_le] at r0 r1 r2 hs hx hf hh hk hn
  --> r0 : o ≤ 1e-24 → -(5e-56 - o * (g₀ * o)) ≤ x₁ - s ∧ x₁ - s ≤ 5e-56 - o * (g₀ * o) → ∃ μ, Grows (layer c.P) (layer c.P) μ ∧ (-1e-55 ≤ μ - 1 ∧ μ - 1 ≤ 1e-55) ∧ -(o * (g₀ * o) + 1e-77) ≤ (μ - 1) * s - (x₁ - s) ∧ (μ - 1) * s - (x₁ - s) ≤ o * (g₀ * o) + 1e-77
  --> r1 : a + κ ≤ 1e-25 → -1e-24 ≤ x₁ - s ∧ x₁ - s ≤ 1e-24 → -(5e-56 - (a ^ 2 + g₁ * x₈)) ≤ 2 * (x₄ + x₂ + c.k) ∧ 2 * (x₄ + x₂ + c.k) ≤ 5e-56 - (a ^ 2 + g₁ * x₈) → ∃ μ, Grows (step c.W (layer c.P)) (layer c.P) μ ∧ (-1e-55 ≤ μ - 1 ∧ μ - 1 ≤ 1e-55) ∧ -(a ^ 2 + g₁ * x₈ + 1e-77) ≤ (μ - 1) * s - 2 * (x₄ + x₂ + c.k) ∧ (μ - 1) * s - 2 * (x₄ + x₂ + c.k) ≤ a ^ 2 + g₁ * x₈ + 1e-77
  --> hs : -9e-24 ≤ x₆ - x₁ ∧ x₆ - x₁ ≤ 9e-24
  --> hx : -s₂ ≤ … ∧ x₇ - x₆ - (x₃ + s + 6 * x₄ + 4 * x₂ + 2 * c.k - x₅ - (x₁ + 2 * x₄ + x₂) + 2 * c.k) ≤ s₂
  --> hf : -f ≤ x₁ - s ∧ x₁ - s ≤ f;  hh : -h ≤ x₄ + x₂ ∧ x₄ + x₂ ≤ h;  hk : -k ≤ c.k ∧ c.k ≤ k
  --> hn : -(o * o) ≤ x₅ ∧ x₅ ≤ o * o
  obtain ⟨a, ga, a1, a2⟩ := r0 (by linarith) (by constructor <;> linarith)
  --> small : hi + e ^ 2 ≤ 1e-56 ∧ o + a✝ + κ + δ ≤ 1e-25 ∧ d ≤ 1e-13 ∧ 0 ≤ v
  --> this✝ : 0 ≤ a✝ ^ 2 ∧ 0 ≤ δ ^ 2;  ho : 0 ≤ o ∧ 0 ≤ a✝;  h1 : s₁ = a✝ ^ 2 + g₁ * x₈
  --> r1 : a✝ + κ ≤ 1e-25 → -1e-24 ≤ x₁ - s ∧ x₁ - s ≤ 1e-24 → -(5e-56 - (a✝ ^ 2 + g₁ * x₈)) ≤ 2 * (x₄ + x₂ + c.k) ∧ 2 * (x₄ + x₂ + c.k) ≤ 5e-56 - (a✝ ^ 2 + g₁ * x₈) → ∃ μ, … ∧ (-1e-55 ≤ μ - 1 ∧ μ - 1 ≤ 1e-55) ∧ -(a✝ ^ 2 + g₁ * x₈ + 1e-77) ≤ (μ - 1) * s - 2 * (x₄ + x₂ + c.k) ∧ (μ - 1) * s - 2 * (x₄ + x₂ + c.k) ≤ a✝ ^ 2 + g₁ * x₈ + 1e-77
  --> ga : Grows (layer c.P) (layer c.P) a;  a1 : -1e-55 ≤ a - 1 ∧ a - 1 ≤ 1e-55
  --> a2 : -(o * (g₀ * o) + 1e-77) ≤ (a - 1) * s - (x₁ - s) ∧ (a - 1) * s - (x₁ - s) ≤ o * (g₀ * o) + 1e-77
  obtain ⟨b, gb, b1, b2⟩ := r1 (by linarith) (by constructor <;> linarith) (by constructor <;> linarith)
  --> b : ℝ;  gb : Grows (step c.W (layer c.P)) (layer c.P) b;  b1 : -1e-55 ≤ b - 1 ∧ b - 1 ≤ 1e-55
  --> b2 : -(a✝ ^ 2 + g₁ * x₈ + 1e-77) ≤ (b - 1) * s - 2 * (x₄ + x₂ + c.k) ∧ (b - 1) * s - 2 * (x₄ + x₂ + c.k) ≤ a✝ ^ 2 + g₁ * x₈ + 1e-77
  obtain ⟨x, gx, x1, x2⟩ := r2 (by linarith only [small, ho, hκ]) (by constructor <;> linarith) (by constructor <;> linarith)
  --> x : ℝ;  gx : Grows (step c.W (layer c.P)) (step c.W (layer c.P)) x
  --> x1 : -1e-55 ≤ x - 1 ∧ x - 1 ≤ 1e-55
  --> x2 : -(s₂ + 1.06 * (1 + g₂) * δ ^ 2 + 1e-77) ≤ (x - 1) * s - (x₃ + s + 6 * x₄ + 4 * x₂ + 2 * c.k - x₅ - (x₁ + 2 * x₄ + x₂) + 2 * c.k) ∧ (x - 1) * s - (x₃ + s + 6 * x₄ + 4 * x₂ + 2 * c.k - x₅ - (x₁ + 2 * x₄ + x₂) + 2 * c.k) ≤ s₂ + 1.06 * (1 + g₂) * δ ^ 2 + 1e-77
  have drop {x y : ℝ} (h : x * s ≤ y) (y0 : 0 ≤ y) : x ≤ y := by nlinarith only [h, y0, s1]
  refine ⟨a, b, x, abs_le.2 a1, abs_le.2 b1, abs_le.2 x1, drop (by linarith) (by linarith), drop (by linarith) (by linarith),
    fun n hn => ⟨mps n (layer c.P), even.signs_mps n, ?_⟩⟩
  --> n : ℕ;  hn : 2 ≤ n
  --> ⊢ |ip (mps n (layer c.P)) (mps n (layer c.P)) - a ^ n| ≤ 7 * 0.72 ^ n ∧ |ip (Tm c.W n * mps n (layer c.P)) (mps n (layer c.P)) - b ^ n| ≤ 7 * 0.72 ^ n ∧ |ip (Tm c.W n * mps n (layer c.P)) (Tm c.W n * mps n (layer c.P)) - x ^ n| ≤ 7 * 0.72 ^ n
  rw [Tm_mps]
  --> ⊢ … ∧ |ip (mps n (step c.W (layer c.P))) (mps n (layer c.P)) - b ^ n| ≤ 7 * 0.72 ^ n ∧ |ip (mps n (step c.W (layer c.P))) (mps n (step c.W (layer c.P))) - x ^ n| ≤ 7 * 0.72 ^ n
  exact ⟨ga n hn, gb n hn, gx n hn⟩

end Plane

end
end Kg

end

section -- K.Split



/-! An invariant matrix is a sum of copies of a reduced matrix for each sector, and a small part outside the sectors. -/

namespace Kg
noncomputable section
open Matrix
open scoped Matrix.Norms.Frobenius Kronecker
open Numerics (dim)

def metric (j : ℕ) (s : Fin 2) : Matrix (Mg j) (Mg j) ℝ := if s = 0 then 1 else eta j

theorem metric_tr (j s) : (metric j s)ᵀ = metric j s := by fin_cases s <;> simp [metric, eta_tr]

theorem metric_mul (j s t) : metric j s * metric j t = metric j (s + t) := by fin_cases s <;> fin_cases t <;> simp [metric, eta_sq]

abbrev Copies (X : Fin 32 → Type) := Σ g : Fin 32, Mg (g / 2) × X g

variable {l m n : Type} [Fintype l] [Fintype m] [Fintype n] [DecidableEq l] [DecidableEq m] [DecidableEq n] {X Y Z : Fin 32 → Type}
  [∀ g, Fintype (X g)] [∀ g, Fintype (Y g)] [∀ g, Fintype (Z g)] [∀ g, DecidableEq (X g)] [∀ g, DecidableEq (Y g)] [∀ g, DecidableEq (Z g)]
  {Ξ : Matrix l (Copies X) ℝ} {Ψ : Matrix m (Copies Y) ℝ} {Φ : Matrix n (Copies Z) ℝ} {s t : Fin 2} {A A' : Matrix l m ℝ} {B : Matrix m n ℝ}
  {a a' : ∀ g, Matrix (X g) (Y g) ℝ} {b : ∀ g, Matrix (Y g) (Z g) ℝ} {x y : ℝ}

variable (s a) in
def copies : Matrix (Copies X) (Copies Y) ℝ := blockDiagonal' fun g => metric _ s ⊗ₖ a g

theorem copies_mul : copies s a * copies t b = copies (s + t) fun g => a g * b g := by
  simp only [copies, ← blockDiagonal'_mul, ← mul_kronecker_mul, metric_mul]

theorem copies_tr : (copies s a)ᵀ = copies s fun g => (a g)ᵀ := by
  simp only [copies, blockDiagonal'_transpose, ← kroneckerMap_transpose, metric_tr]

theorem mul_copies_apply (i g z y) : (Ξ * copies s a) i ⟨g, z, y⟩ = ∑ x, (if s = 0 then Ξ i ⟨g, z, x⟩ else (-1) ^ z.1 * Ξ i ⟨g, z.rev, x⟩) * a g x y := by
  rw [Matrix.mul_apply, copies, Fintype.sum_sigma, Fintype.sum_eq_single g fun g' h => by simp [blockDiagonal'_apply_ne _ _ _ h],
    Fintype.sum_prod_type_right]
  --> ⊢ ∑ y_1, ∑ x, Ξ i ⟨g, (x, y_1)⟩ * blockDiagonal' (fun g => kroneckerMap (fun x1 x2 => x1 * x2) (metric (↑g / 2) s) (a g)) ⟨g, (x, y_1)⟩ ⟨g, (z, y)⟩ = …
  split_ifs with h <;> simp [metric, h, Matrix.one_apply, eta, Fin.rev_eq_iff, -Fin.val_rev, sign_rev, mul_left_comm, mul_assoc]

theorem outside_sq (h : Ψᵀ * Ψ = 1) : (1 - Ψ * Ψᵀ) * (1 - Ψ * Ψᵀ) = 1 - Ψ * Ψᵀ := by
  simp [sub_mul, mul_sub, Matrix.mul_assoc, ← Matrix.mul_assoc Ψᵀ, h]

variable (Ξ Ψ s A a x) in
/-- In the orthonormal frames `Ξ` and `Ψ`, the matrix `A` consists of copies of `a`. The rest has norm at most `x`. -/
structure Rep : Prop where
  left : Ξᵀ * Ξ = 1
  right : Ψᵀ * Ψ = 1
  eq : A * Ψ = Ξ * copies s a
  eq' : Ξᵀ * A = copies s a * Ψᵀ
  out : ‖A * (1 - Ψ * Ψᵀ)‖ ≤ x

theorem le_total {a : Fin 32 → ℝ} {f : ℕ → ℝ} (h : ∀ g, a g ≤ f g) : ∑ g : Fin 32, dim (g / 2) * a g ≤ ∑ g ∈ .range 32, dim (g / 2) * f g :=
  (Finset.sum_le_sum fun g _ => mul_le_mul_of_nonneg_left (h g) (dim_pos _).le).trans (Finset.sum_range fun g => dim (g / 2) * f g).ge

namespace Rep

theorem comm (h : Rep Ξ Ψ s A a x) : (1 - Ξ * Ξᵀ) * A = A * (1 - Ψ * Ψᵀ) := by
  simp [Matrix.sub_mul, Matrix.mul_sub, ← Matrix.mul_assoc A, h.eq, Matrix.mul_assoc Ξ, h.eq']

theorem of_symm {A : Matrix m m ℝ} {a : ∀ g, Matrix (Y g) (Y g) ℝ} (iso : Ψᵀ * Ψ = 1) (h : A * Ψ = Ψ * copies s a) (tA : Aᵀ = A) :
    Rep Ψ Ψ s A a ‖A * (1 - Ψ * Ψᵀ)‖ := by
  have e := congrArg transpose h
  --> e : (A * Ψ)ᵀ = (Ψ * copies s a)ᵀ
  simp only [transpose_mul, tA] at e
  --> e : Ψᵀ * A = (copies s a)ᵀ * Ψᵀ
  have e' := congrArg (· * Ψ) e
  --> e' : Ψᵀ * A * Ψ = (copies s a)ᵀ * Ψᵀ * Ψ
  simp only [Matrix.mul_assoc, h, iso, mul_one] at e'
  --> e' : Ψᵀ * (Ψ * copies s a) = (copies s a)ᵀ
  exact ⟨iso, iso, h, by rw [e, ← e', ← Matrix.mul_assoc, iso, one_mul], le_rfl⟩

theorem of_onto (left : Ξᵀ * Ξ = 1) (right : Ψᵀ * Ψ = 1) (onto : Ψ * Ψᵀ = 1) (h : A * Ψ = Ξ * copies s a) : Rep Ξ Ψ s A a 0 := by
  refine ⟨left, right, h, ?_, by simp [onto]⟩
  --> ⊢ Ξᵀ * A = copies s a * Ψᵀ
  rw [← A.mul_one, ← onto, ← Matrix.mul_assoc A, h]
  --> ⊢ Ξᵀ * (Ξ * copies s a * Ψᵀ) = copies s a * Ψᵀ
  simp [← Matrix.mul_assoc, left]

theorem tr (h : Rep Ξ Ψ s A a x) : Rep Ψ Ξ s Aᵀ (fun g => (a g)ᵀ) x :=
  ⟨h.right, h.left, by simpa [copies_tr] using congrArg transpose h.eq', by simpa [copies_tr] using congrArg transpose h.eq,
    by simpa using ntr (nof h.out h.comm le_rfl)⟩

theorem mul (h : Rep Ξ Ψ s A a x) (h' : Rep Ψ Φ t B b y) : Rep Ξ Φ (s + t) (A * B) (fun g => a g * b g) (x * y) := by
  refine ⟨h.left, h'.right, ?_, ?_, nof (nmul h.out h'.out) ?_ le_rfl⟩
  --> ⊢ A * B * Φ = Ξ * copies (s + t) fun g => a g * b g
  · rw [Matrix.mul_assoc, h'.eq, ← Matrix.mul_assoc, h.eq, Matrix.mul_assoc, copies_mul]
  --> ⊢ Ξᵀ * (A * B) = (copies (s + t) fun g => a g * b g) * Φᵀ
  · rw [← Matrix.mul_assoc, h.eq', Matrix.mul_assoc, h'.eq', ← Matrix.mul_assoc, copies_mul]
  --> ⊢ A * B * (1 - Φ * Φᵀ) = A * (1 - Ψ * Ψᵀ) * (B * (1 - Φ * Φᵀ))
  · rw [Matrix.mul_assoc, Matrix.mul_assoc, ← h'.comm, ← Matrix.mul_assoc (1 - Ψ * Ψᵀ), outside_sq h.right]

theorem sub (h : Rep Ξ Ψ s A a x) (h' : Rep Ξ Ψ t A' a' y) (e : t = s := by decide) : Rep Ξ Ψ s (A - A') (fun g => a g - a' g) (x + y) := by
  subst e
  --> h : Rep Ξ Ψ t A a x  ⊢ Rep Ξ Ψ t (A - A') (fun g => a g - a' g) (x + y)
  have : copies t (fun g => a g - a' g) = copies t a - copies t a' :=
    .trans (congrArg blockDiagonal' (by ext; simp [mul_sub])) (blockDiagonal'_sub _ _)
  refine ⟨h.left, h.right, ?_, ?_, nof (nsub h.out h'.out) (Matrix.sub_mul ..) le_rfl⟩ <;>
    simp only [this, Matrix.sub_mul, Matrix.mul_sub, h.eq, h'.eq, h.eq', h'.eq']

theorem ip (h : Rep Ξ Ψ s A a x) (h' : Rep Ξ Ψ s A' a' y) :
    ip A A' = ∑ g : Fin 32, dim (g / 2) * ip (a g) (a' g) + ip (A * (1 - Ψ * Ψᵀ)) (A' * (1 - Ψ * Ψᵀ)) := by
  rw [ip_mul_right, show (1 - Ψ * Ψᵀ)ᵀ = 1 - Ψ * Ψᵀ by simp, Matrix.mul_assoc, outside_sq h.right, Matrix.mul_sub, ip_sub_right, ← Matrix.mul_assoc,
    ← ip_mul_right, h.eq, h'.eq, ip_mul_left, ← Matrix.mul_assoc, h.left, Matrix.one_mul, ip_eq_trace (copies _ _), copies_tr, copies_mul]
  --> ⊢ Kg.ip A A' = … + (Kg.ip A (A' * 1) - (copies (s + s) fun g => (a g)ᵀ * a' g).trace)
  simp [copies, trace_blockDiagonal', trace_kronecker, metric, show s + s = 0 by omega, dim, ip_eq_trace]

theorem ip_eq (h : Rep Ξ Ψ s A a 0) (h' : Rep Ξ Ψ s A' a' y) : Kg.ip A A' = ∑ g : Fin 32, dim (g / 2) * Kg.ip (a g) (a' g) := by
  simp [h.ip h', norm_le_zero_iff.1 h.out]

theorem symm {A : Matrix m m ℝ} {a : ∀ g, Matrix (Y g) (Y g) ℝ} (h : Rep Ψ Ψ 1 A a x) (tA : Aᵀ = A) (g) : (a g)ᵀ = a g := by
  have := congrArg (Ψᵀ * ·) h.tr.eq
  --> this : Ψᵀ * (Aᵀ * Ψ) = Ψᵀ * (Ψ * copies 1 fun g => (a g)ᵀ)
  rw [tA, h.eq] at this
  --> this : Ψᵀ * (Ψ * copies 1 a) = Ψᵀ * (Ψ * copies 1 fun g => (a g)ᵀ)
  simp only [← Matrix.mul_assoc, h.left, one_mul] at this
  --> this : copies 1 a = copies 1 fun g => (a g)ᵀ
  ext i j
  --> i j : Y g  ⊢ (a g)ᵀ i j = a g i j
  simpa [copies, metric, eta] using congrFun₂ this.symm ⟨g, 0, i⟩ ⟨g, .rev 0, j⟩

theorem sharp (h : Rep Ξ Ψ s A a x) {f : ℕ → ℝ} (hA : ‖A‖ ^ 2 = y) (ha : ∀ g, ‖a g‖ ^ 2 = f g) :
    Rep Ξ Ψ s A a √(y - ∑ g ∈ .range 32, dim (g / 2) * f g) :=
  { h with out := Real.le_sqrt_of_sq_le (le_sub_iff_add_le'.2 (by simpa only [ip_self, hA, ha, Finset.sum_range] using (h.ip h).ge)) }

theorem norm (h : Rep Ξ Ψ s A a x) {r : ℝ} (ha : ∑ g : Fin 32, dim (g / 2) * ‖a g‖ ^ 2 ≤ r) (e : x = y := by ring) : ‖A‖ ≤ √(r + y ^ 2) :=
  Real.le_sqrt_of_sq_le (by simpa only [← ip_self, h.ip h, e] using add_le_add ha (nsq h.out))

theorem total (h : Rep Ξ Ψ s A a 0) {f : ℕ → ℝ} (ha : ∀ g, ‖a g‖ ≤ f g) : ‖A‖ ≤ √(∑ g ∈ .range 32, dim (g / 2) * f g ^ 2) :=
  (h.norm (le_total (f := (f · ^ 2)) fun g => nsq (ha g)) rfl).trans (by simp)

end Rep

/-- The corner `c` splits into the sectors `b`. Outside them, `K` has norm `x`, or `y` after division by `Γ`. -/
structure Split (Ψ : Matrix m (Copies Y) ℝ) (Φ : Matrix n (Copies Z) ℝ) (c : Corner m n) (b : ∀ g, Corner (Y g) (Z g)) (x y : ℝ) : Prop where
  K : Rep Ψ Ψ 1 c.K (fun g => (b g).K) x
  ΓK : Rep Ψ Ψ 1 (c.Γ (-1) 0 * c.K) (fun g => (b g).Γ (-1) 0 * (b g).K) y
  U : Rep Ψ Φ 0 c.U (fun g => (b g).U) 0
  D : ∀ k s, Rep Φ Φ s (c.D k s) (fun g => (b g).D k s) 0
  Γ : ∀ k, Rep Ψ Ψ 0 (c.Γ k 0) (fun g => (b g).Γ k 0) ‖c.Γ k 0 * (1 - Ψ * Ψᵀ)‖

namespace Split

variable {c : Corner m n} {b : ∀ g, Corner (Y g) (Z g)} (h : Split Ψ Φ c b x y) (k l : ℤ)
include h

theorem ρ : Rep Ψ Φ 1 c.ρ (fun g => (b g).ρ) 0 := by simpa [Corner.ρ] using (h.K.mul h.U).sub (h.U.mul (h.D 2 1))

theorem N : Rep Φ Φ 0 c.N (fun g => (b g).N) 0 := by simpa [Corner.N] using (h.U.tr.mul h.U).sub (h.D 0 0)

theorem E : Rep Ψ Φ 1 (c.E k l) (fun g => (b g).E k l) 0 := by simpa [Corner.E] using ((h.Γ k).mul h.ρ).mul (h.D l 0)

theorem O : Rep Φ Φ 0 (c.O k l) (fun g => (b g).O k l) 0 := by simpa [Corner.O] using ((h.D k 0).mul h.N).mul (h.D l 0)

theorem F : Rep Ψ Φ 0 c.F (fun g => (b g).F) 0 := by simpa [Corner.F] using h.ΓK.mul (h.E 0 3)

theorem H : Rep Ψ Φ 1 c.H (fun g => (b g).H) 0 := by simpa [Corner.H] using h.U.mul (h.D 6 1)

theorem FP : Rep Ψ Ψ 1 (c.F * c.D 0 1 * c.Pᵀ) (fun g => (b g).F * (b g).D 0 1 * (b g).Pᵀ) 0 := by
  simpa [Corner.P] using (h.F.mul (h.D 0 1)).mul (((h.Γ (-3)).mul h.U).mul (h.D 3 0)).tr

theorem nY : Rep Ψ Φ 1 c.Y (fun g => (b g).Y) 0 := by
  simpa [Corner.Y] using ((h.Γ (-1)).mul (((h.K.mul h.K).mul h.ρ).sub (h.H.mul h.N))).mul (h.D 1 0)

theorem cube : Rep Ψ Ψ 1 c.cube (fun g => (b g).cube) (x * x * x) := by
  simpa [Corner.cube] using ((h.K.mul h.K).mul h.K).sub (h.H.mul h.U.tr)

theorem k_eq : c.k = ∑ g : Fin 32, dim (g / 2) * (b g).k := (h.E 0 4).ip_eq ((h.K.mul h.ρ).mul (h.D 2 1))

theorem T : Rep Ψ Ψ 0 c.T (fun g => (b g).T) (y * x) := by
  simpa [Corner.T, mul_sub, mul_assoc] using (h.ΓK.mul h.K).sub ((h.Γ (-1)).mul ((h.U.mul (h.D 4 0)).mul h.U.tr))

theorem quart : Rep Ψ Ψ 0 c.quart (fun g => (b g).quart) (y * (x * x) * y) := by
  simpa [Corner.quart, mul_assoc] using (h.ΓK.mul ((h.K.mul h.K).sub ((h.U.mul (h.D 4 0)).mul h.U.tr))).mul h.ΓK.tr

end Split

end
end Kg

end

section -- K.Vec




/-! The tensors of the corner transfer matrix solution, and their action on vectors of a given sector. -/

namespace Kg
noncomputable section
open Matrix Finset
open scoped Matrix.Norms.Frobenius Kronecker
open Numerics (dim skew t3 w3 sec nv gg cp cc bad minus schur)

abbrev spn (p : ℕ) : ℕ := sec p / 2

abbrev Vs := Sp nv spn

variable {d g g' : ℕ} {f f' : ℕ → ℕ → ℝ} {u u' : ℕ → ℕ → ℕ → ℝ}

variable (d) in
def Mm : Hs d → Matrix Vs Vs ℝ := ten d nv spn mm

/-- The Clebsch-Gordan coefficients. -/
def cg (g : ℕ) (z : Mg (g / 2)) (x : Hs d × Vs) : ℝ := (eta (spn x.2.1) * tm x.1.1 (spn x.2.1) (g / 2) x.1.2) x.2.2 z

/-- State `z` of the multiplet of sector `g` whose reduced vector is `f`. -/
def cpl (g : ℕ) (z : Mg (g / 2)) (f : ℕ → ℕ → ℝ) (x : Hs d × Vs) : ℝ := f x.1.1 x.2.1 * cg g z x

theorem sum_pair (F : Hs d × Vs → ℝ) : ∑ x, F x = ∑ p : Fin nv, ∑ l : Fin d, ∑ s, ∑ i, F (⟨l, s⟩, ⟨p, i⟩) := by
  simp only [Fintype.sum_prod_type, Fintype.sum_sigma, sum_comm (α := Fin nv)]

theorem cpl_dot (hf : Supp g f) (hf' : Supp g' f') (z : Mg (g / 2)) (z' : Mg (g' / 2)) :
    ∑ x : Hs d × Vs, cpl g z f x * cpl g' z' f' x = if g = g' ∧ z.1 = z' then rdot d f f' / dim (g / 2) else 0 := by
  have e (l j : ℕ) : ∑ s, ∑ i, (eta j * tm l j (g / 2) s) i z * (eta j * tm l j (g' / 2) s) i z' =
      ∑ s : Mg l, ∑ i : Mg j, t3 (g / 2) l j z s i * t3 (g' / 2) l j z' s i := by
    refine sum_congr rfl fun s _ => Fintype.sum_equiv Fin.revPerm _ _ fun i => ?_
    --> s : Mg l;  x✝ : s ∈ univ;  i : Fin (2 * j + 1)
    --> ⊢ … = t3 (g / 2) l j ↑z ↑s ↑(Fin.revPerm i) * t3 (g' / 2) l j ↑z' ↑s ↑(Fin.revPerm i)
    rw [eta_mul_apply, eta_mul_apply, mul_mul_mul_comm, ← sq, sign_sq, one_mul]
    --> ⊢ tm l j (g / 2) s i.rev z * tm l j (g' / 2) s i.rev z' = …
    exact congrArg₂ _ (t3_cycle ..) (t3_cycle ..)
  simp only [sum_pair, cpl, cg, mul_mul_mul_comm (f _ _) _ (f' _ _), ← Finset.mul_sum, e, t3_orth]
  --> ⊢ (∑ x, ∑ x_1, f ↑x_1 ↑x * f' ↑x_1 ↑x * if g / 2 = g' / 2 ∧ ↑z = ↑z' ∧ skew (g / 2) (↑x_1) (spn ↑x) = 0 then (dim (g / 2))⁻¹ else 0) = …
  have e2 (l p : ℕ) : f l p * f' l p * (if g / 2 = g' / 2 ∧ z.1 = z' ∧ skew (g / 2) l (spn p) = 0 then (dim (g / 2))⁻¹ else 0) =
      if g = g' ∧ z.1 = z' then f l p * f' l p / dim (g / 2) else 0 := by
    by_cases h : bad l (sec p) g = 0
    swap; /-> h : ¬bad l (sec p) g = 0 -/ · simp [hf _ _ h]
    --> h : bad l (sec p) g = 0
    by_cases h' : bad l (sec p) g' = 0
    swap; /-> h' : ¬bad l (sec p) g' = 0 -/ · simp [hf' _ _ h']
    --> h' : bad l (sec p) g' = 0
    rw [bad_iff] at h h'
    --> h : (l ≤ sec p / 2 + g / 2 ∧ sec p / 2 ≤ l + g / 2 ∧ g / 2 ≤ l + sec p / 2) ∧ (l + sec p + g) % 2 = 0
    --> h' : (l ≤ sec p / 2 + g' / 2 ∧ sec p / 2 ≤ l + g' / 2 ∧ g' / 2 ≤ l + sec p / 2) ∧ (l + sec p + g') % 2 = 0
    rw [mul_ite, mul_zero]
    --> ⊢ (if … then f l p * f' l p * (dim (g / 2))⁻¹ else 0) = …
    exact if_congr (by rw [skew_iff, spn]; omega) rfl rfl
  simp only [e2, sum_ite_irrel, sum_const_zero, rdot, sum_range, sum_div]

theorem K_cpl (hd : d = 240) (hf : Supp g f) (z : Mg (g / 2)) (x : Hs d × Vs) :
    ∑ y, Em (Wm d) (Mm d) x y * cpl g z f y = (-1) ^ z.1 * cpl g z.rev (fun k p => rdot d (kr d g k p) f) x := by
  obtain ⟨⟨k, x⟩, p, i⟩ := x
  --> k : Fin d;  x : Mg ↑k;  p : Fin nv;  i : Mg (spn ↑p)
  --> ⊢ ∑ y, Em (Wm d) (Mm d) (⟨k, x⟩, ⟨p, i⟩) y * cpl g z f y = (-1) ^ ↑z * cpl g (Fin.rev z) (fun k p => rdot d (kr d g k p) f) (⟨k, x⟩, ⟨p, i⟩)
  simp only [sum_pair, cpl, cg, rdot, kr, sum_range, Em_apply, Fintype.sum_sigma, Finset.sum_mul, Finset.mul_sum]
  --> ⊢ ∑ x_1, ∑ x_2, ∑ x_3, ∑ x_4, ∑ x_5, ∑ x_6, Wm d ⟨x_5, x_6⟩ ⟨k, x⟩ ⟨x_2, x_3⟩ * Mm d ⟨x_5, x_6⟩ ⟨p, i⟩ ⟨x_1, x_4⟩ * (f ↑x_2 ↑x_1 * (eta (spn ↑x_1) * tm (↑x_2) (spn ↑x_1) (g / 2) x_3) x_4 z) = ∑ x_1, ∑ x_2, ∑ i_1, (-1) ^ ↑z * (kc (↑k) (↑i_1) (↑x_2) (sec ↑p) (sec ↑x_1) g * mm ↑i_1 ↑p ↑x_1 * f ↑x_2 ↑x_1 * (eta (spn ↑p) * tm (↑k) (spn ↑p) (g / 2) x) i (Fin.rev z))
  refine sum_congr rfl fun r _ => sum_congr rfl fun m _ => sum_comm_cycle.trans <| sum_congr rfl fun l _ => ?_
  --> r : Fin nv;  x✝² : r ∈ univ;  m : Fin d;  x✝¹ : m ∈ univ;  l : Fin d;  x✝ : l ∈ univ
  --> ⊢ ∑ x_1, ∑ y, ∑ x_2, Wm d ⟨l, x_2⟩ ⟨k, x⟩ ⟨m, x_1⟩ * Mm d ⟨l, x_2⟩ ⟨p, i⟩ ⟨r, y⟩ * (f ↑m ↑r * (eta (spn ↑r) * tm (↑m) (spn ↑r) (g / 2) x_1) y z) = (-1) ^ ↑z * (kc (↑k) (↑l) (↑m) (sec ↑p) (sec ↑r) g * mm ↑l ↑p ↑r * f ↑m ↑r * …)
  trans w3 k l m * mm l p r * f m r * loop k l m (spn p) (spn r) (g / 2) x i z
  --> ⊢ … = w3 ↑k ↑l ↑m * mm ↑l ↑p ↑r * f ↑m ↑r * loop (↑k) (↑l) (↑m) (spn ↑p) (spn ↑r) (g / 2) x i z
  · simp only [loop, Matrix.sum_apply, Matrix.smul_apply, Matrix.mul_apply (M := tm _ _ _ _), smul_eq_mul, Finset.mul_sum]
    --> ⊢ … = ∑ x_1, ∑ x_2, ∑ i_1, w3 ↑k ↑l ↑m * mm ↑l ↑p ↑r * f ↑m ↑r * (tm (↑k) (↑l) (↑m) x x_1 x_2 * (tm (↑l) (spn ↑p) (spn ↑r) x_1 i i_1 * (eta (spn ↑r) * tm (↑m) (spn ↑r) (g / 2) x_2) i_1 z))
    refine sum_comm_cycle.trans <| sum_congr rfl fun s _ => sum_congr rfl fun y _ => sum_congr rfl fun j _ => ?_
    --> s : Mg ↑l;  x✝² : s ∈ univ;  y : Mg ↑m;  x✝¹ : y ∈ univ;  j : Mg (spn ↑r);  x✝ : j ∈ univ
    --> ⊢ Wm d ⟨l, s⟩ ⟨k, x⟩ ⟨m, y⟩ * Mm d ⟨l, s⟩ ⟨p, i⟩ ⟨r, j⟩ * (f ↑m ↑r * (eta (spn ↑r) * tm (↑m) (spn ↑r) (g / 2) y) j z) = w3 ↑k ↑l ↑m * mm ↑l ↑p ↑r * f ↑m ↑r * (tm (↑k) (↑l) (↑m) x s y * (tm (↑l) (spn ↑p) (spn ↑r) s i j * (eta (spn ↑r) * tm (↑m) (spn ↑r) (g / 2) y) j z))
    rw [(Wm_sym hd).s12]
    --> ⊢ Wm d ⟨k, x⟩ ⟨l, s⟩ ⟨m, y⟩ * Mm d ⟨l, s⟩ ⟨p, i⟩ ⟨r, j⟩ * … = …
    simp only [Wm, Mm, ten, tm, of_apply]
    --> ⊢ w3 ↑k ↑l ↑m * t3 ↑k ↑l ↑m ↑x ↑s ↑y * (mm ↑l ↑p ↑r * t3 (↑l) (spn ↑p) (spn ↑r) ↑s ↑i ↑j) * (f ↑m ↑r * (eta (spn ↑r) * of fun y_1 z => t3 (↑m) (spn ↑r) (g / 2) ↑y ↑y_1 ↑z) j z) = w3 ↑k ↑l ↑m * mm ↑l ↑p ↑r * f ↑m ↑r * (t3 ↑k ↑l ↑m ↑x ↑s ↑y * (t3 (↑l) (spn ↑p) (spn ↑r) ↑s ↑i ↑j * (eta (spn ↑r) * of fun y_1 z => t3 (↑m) (spn ↑r) (g / 2) ↑y ↑y_1 ↑z) j z))
    ring
  --> ⊢ w3 ↑k ↑l ↑m * mm ↑l ↑p ↑r * f ↑m ↑r * loop (↑k) (↑l) (↑m) (spn ↑p) (spn ↑r) (g / 2) x i z = …
  rw [loop_eq, Matrix.smul_apply, mul_eta_apply, smul_eq_mul, kc, ite_and, ite_and]
  --> ⊢ w3 ↑k ↑l ↑m * mm ↑l ↑p ↑r * f ↑m ↑r * (Numerics.six (↑k) (↑l) (↑m) (spn ↑p) (spn ↑r) (g / 2) * ((-1) ^ ↑z * …)) = (-1) ^ ↑z * ((if bad (↑l) (sec ↑p) (sec ↑r) = 0 then if bad (↑m) (sec ↑r) g = 0 then if bad (↑k) (sec ↑p) g = 0 then w3 ↑k ↑l ↑m * Numerics.six (↑k) (↑l) (↑m) (sec ↑p / 2) (sec ↑r / 2) (g / 2) else 0 else 0 else 0) * mm ↑l ↑p ↑r * f ↑m ↑r * (eta (spn ↑p) * tm (↑k) (spn ↑p) (g / 2) x) i (Fin.rev z))
  split_ifs with h1 h2 h3
  --> h1 : bad (↑l) (sec ↑p) (sec ↑r) = 0;  h2 : bad (↑m) (sec ↑r) g = 0;  h3 : bad (↑k) (sec ↑p) g = 0
  --> ⊢ … = (-1) ^ ↑z * (… * mm ↑l ↑p ↑r * f ↑m ↑r * …)
  · ring
  --> h1 : bad (↑l) (sec ↑p) (sec ↑r) = 0;  h2 : bad (↑m) (sec ↑r) g = 0;  h3 : ¬bad (↑k) (sec ↑p) g = 0
  --> ⊢ … = (-1) ^ ↑z * (0 * mm ↑l ↑p ↑r * f ↑m ↑r * …)
  · by_cases h : skew k (spn p) (g / 2) = 0
    --> h : skew (↑k) (spn ↑p) (g / 2) = 0
    · rw [w3_zero (by simp only [bad, spn] at *; omega)]; /-> ⊢ 0 * mm ↑l ↑p ↑r * f ↑m ↑r * … = … -/ simp
    --> h : ¬skew (↑k) (spn ↑p) (g / 2) = 0
    · simp [tm_skew h]
  --> h1 : bad (↑l) (sec ↑p) (sec ↑r) = 0;  h2 : ¬bad (↑m) (sec ↑r) g = 0
  --> ⊢ … = (-1) ^ ↑z * (0 * mm ↑l ↑p ↑r * f ↑m ↑r * …)
  · simp [hf _ _ h2]
  --> h1 : ¬bad (↑l) (sec ↑p) (sec ↑r) = 0  ⊢ … = (-1) ^ ↑z * (0 * mm ↑l ↑p ↑r * f ↑m ↑r * …)
  · simp [mm_bad h1]

theorem Mm_tr (s : Hs d) : (Mm d s)ᵀ = Mm d s := by
  ext x y
  --> x y : Vs  ⊢ (Mm d s)ᵀ x y = Mm d s x y
  simp only [transpose_apply, Mm, ten, of_apply]
  --> ⊢ mm ↑s.fst ↑y.fst ↑x.fst * t3 (↑s.fst) (spn ↑y.fst) (spn ↑x.fst) ↑s.snd ↑y.snd ↑x.snd = mm ↑s.fst ↑x.fst ↑y.fst * t3 (↑s.fst) (spn ↑x.fst) (spn ↑y.fst) ↑s.snd ↑x.snd ↑y.snd
  rw [mm_symm, t3_swap23 _ (spn x.1)]
  --> ⊢ (-1) ^ (↑s.fst + sec ↑x.fst / 2 + sec ↑y.fst / 2) * mm ↑s.fst ↑x.fst ↑y.fst * … = mm ↑s.fst ↑x.fst ↑y.fst * ((-1) ^ (↑s.fst + spn ↑x.fst + spn ↑y.fst) * t3 (↑s.fst) (spn ↑y.fst) (spn ↑x.fst) ↑s.snd ↑y.snd ↑x.snd)
  ring

theorem K_tr (hd : d = 240) : (Em (Wm d) (Mm d))ᵀ = Em (Wm d) (Mm d) := by simp [Em_transpose, (Wm_sym hd).tr, Mm_tr]

variable (d) in
/-- The matrix whose columns for multiplet `q` have the reduced vector `u q`. -/
def cols (u : ℕ → ℕ → ℕ → ℝ) : Stack (Hs d) Vs := of fun x y => cpl (sec y.1) y.2 (u y.1) x

/-- A matrix that commutes with the rotations. -/
def blk (f : ℕ → ℕ → ℝ) : Matrix Vs Vs ℝ := of fun x y => if sec x.1 = sec y.1 ∧ x.2.1 = y.2 then f x.1 y.1 else 0

theorem cols_dg (γ : ℕ → ℝ) : cols d u * dg nv spn γ = cols d fun q l p => u q l p * γ q := by
  ext; /-> i✝ : Hs d × Vs;  j✝ : Sp nv spn  ⊢ (cols d u * dg nv spn γ) i✝ j✝ = cols d (fun q l p => u q l p * γ q) i✝ j✝ -/ simp only [mul_dg_apply, cols, cpl, of_apply, mul_right_comm]

theorem dg_cols (w γ : ℕ → ℝ) : (diagonal fun s : Hs d => w s.1) ⊗ₖ dg nv spn γ * cols d u = cols d fun q l p => w l * γ p * u q l p := by
  ext; /-> i✝ : Hs d × Sp nv spn;  j✝ : Vs  ⊢ (… * cols d u) i✝ j✝ = cols d (fun q l p => w l * γ p * u q l p) i✝ j✝ -/ simp only [dg, diagonal_kronecker_diagonal, diagonal_mul, cols, cpl, of_apply, mul_assoc]

theorem cols_gram (h : ∀ q, Supp (sec q) (u q)) (h' : ∀ q, Supp (sec q) (u' q)) :
    (cols d u)ᵀ * cols d u' = blk fun p q => rdot d (u p) (u' q) / dim (spn p) := Matrix.ext fun _ _ => cpl_dot (h _) (h' _) _ _

theorem sum_class (z : Mg (g / 2)) (G : ℕ → ℝ) : ∑ y : Vs, (if g = sec y.1 ∧ z.1 = y.2 then G y.1 else 0) = ∑ q ∈ sector g, G q := by
  simp only [Fintype.sum_sigma, sector, sum_filter, sum_range, eq_comm (a := g)]
  --> ⊢ (∑ x, ∑ x_1, if sec ↑x = g ∧ ↑z = ↑x_1 then G ↑x else 0) = ∑ i, if sec ↑i = g then G ↑i else 0
  refine sum_congr rfl fun q _ => ?_
  --> q : Fin nv;  x✝ : q ∈ univ
  --> ⊢ (∑ x, if sec ↑q = g ∧ ↑z = ↑x then G ↑q else 0) = if sec ↑q = g then G ↑q else 0
  split_ifs with h
  --> h : sec ↑q = g  ⊢ (∑ x, if sec ↑q = g ∧ ↑z = ↑x then G ↑q else 0) = G ↑q
  · subst h; /-> z : Mg (sec ↑q / 2)  ⊢ (∑ x, if sec ↑q = sec ↑q ∧ ↑z = ↑x then G ↑q else 0) = G ↑q -/ simp [Fin.val_inj]
  --> h : ¬sec ↑q = g  ⊢ (∑ x, if sec ↑q = g ∧ ↑z = ↑x then G ↑q else 0) = 0
  · simp [h]

variable (d g) in
abbrev Rows := {y : Fin nv × Fin d // bad y.2 (sec y.1) g = 0}

def Rows.get (y : Rows d g) (f : ℕ → ℕ → ℝ) : ℝ := f y.1.2 y.1.1

theorem sum_rows (hf : Supp g f) : ∑ p ∈ range nv, ∑ l ∈ range d, f l p = ∑ y : Rows d g, y.get f := by
  simp only [sum_range, ← Fintype.sum_prod_type']
  --> ⊢ ∑ x, f ↑x.2 ↑x.1 = ∑ y, y.get f
  exact (Fintype.sum_of_injective _ Subtype.val_injective _ _ (fun y hy => hf _ _ (by simpa using hy)) fun _ => rfl).symm

theorem sum_get (hf : Supp g f) (f' : ℕ → ℕ → ℝ) : ∑ y : Rows d g, y.get f * y.get f' = rdot d f f' :=
  (sum_rows (f := fun l p => f l p * f' l p) fun l p h => by simp [hf l p h]).symm

variable (d g) in
/-- One copy of sector `g` of `cols d u`. -/
def vecs (u : ℕ → ℕ → ℕ → ℝ) : Matrix (Rows d g) (sector g) ℝ := of fun y q => y.get (u q) / √(dim (g / 2))

theorem vecs_gram (h : ∀ q, Supp (sec q) (u q)) (u' p q) : ((vecs d g u)ᵀ * vecs d g u') p q = rdot d (u p) (u' q) / dim (g / 2) := by
  simp only [← sum_get ((mem_sector.1 p.2).2 ▸ h p), Matrix.mul_apply, vecs, transpose_apply, of_apply, div_mul_div_comm,
    Real.mul_self_sqrt (dim_pos _).le, sum_div]

theorem below_cols (F : Facts) (hd : d = 240) {v : ℕ} (hv : v < 2) (hu : ∀ q, Supp (sec q) (u q))
    (h : ∀ q ∈ range nv, ∀ r ∈ range nv, ∀ l, |u q l r| = if v * l = 0 then |xs l r q| * cp (5 - v) r * cp (3 + v) q else 0) :
    Below (cols d u) (schur ·.1 v) ∧ ∀ g, Below (vecs d g u) (schur · v) := by
  have p0 (q) : 0 < Numerics.probe v q := above_pos _
  let w (q) := Numerics.probe v q / cp (3 + v) q
  suffices key : ∀ q ∈ range nv, (∑ p ∈ sector (sec q), |rdot d (u q) (u p) / dim (spn q)| * w p) * (w q)⁻¹ ≤ schur q v by
    --> key : ∀ q ∈ range nv, (∑ p ∈ sector (sec q), |rdot d (u q) (u p) / dim (spn q)| * w p) * (w q)⁻¹ ≤ schur q v
    refine ⟨.of_gram (w ·.1) (fun y => div_pos (p0 _) (cp_pos F (by simp) _)) fun x => ?_,
      fun g => .of_gram (w ·) (fun y => div_pos (p0 _) (cp_pos F (mem_sector.1 y.2).1 _)) fun ⟨q, h⟩ => ?_⟩
    --> x : Vs  ⊢ (∑ j, |((cols d u)ᵀ * cols d u) x j| * w ↑j.fst) * (w ↑x.fst)⁻¹ ≤ schur (↑x.fst) v
    · simpa only [← sum_class x.2, cols_gram hu hu, blk, of_apply, abs_ite, abs_zero, ite_mul, zero_mul] using key _ (mem_range.2 x.1.2)
    --> g : ℕ;  x✝ : ↥(sector g);  q : ℕ;  h : q ∈ sector g
    --> ⊢ (∑ j, |((vecs d g u)ᵀ * vecs d g u) ⟨q, h⟩ j| * w ↑j) * (w ↑⟨q, h⟩)⁻¹ ≤ schur (↑⟨q, h⟩) v
    obtain ⟨hq, rfl⟩ := mem_sector.1 h
    --> hq : q ∈ range nv;  x✝ : ↥(sector (sec q));  h : q ∈ sector (sec q)
    --> ⊢ (∑ j, |((vecs d (sec q) u)ᵀ * vecs d (sec q) u) ⟨q, h⟩ j| * w ↑j) * (w ↑⟨q, h⟩)⁻¹ ≤ schur (↑⟨q, h⟩) v
    simpa only [vecs_gram hu, ← sum_coe_sort (sector _)] using key q hq
  intro q hq
  --> q : ℕ;  hq : q ∈ range nv
  have := p0 q
  --> this : 0 < Numerics.probe v q
  have := cp_pos F hq (3 + v)
  --> this : 0 < cp (3 + v) q
  have d0 := dim_pos (sec q / 2)
  --> d0 : 0 < dim (sec q / 2)
  simp only [w, spn, abs_div, abs_of_pos d0, schur_eq F hd hq]
  --> ⊢ (∑ x ∈ sector (sec q), |rdot d (u q) (u x)| / dim (sec q / 2) * (Numerics.probe v x / cp (3 + v) x)) * (Numerics.probe v q / cp (3 + v) q)⁻¹ ≤ (rdot d (fun l r => if v * l = 0 then |Numerics.xx l q r| * cp (5 - 2 * v) r else 0) fun l r => ∑ p ∈ sector (sec q), |Numerics.xx l r p| * Numerics.probe v p) * cp (3 + v) q ^ 2 / dim (sec q / 2) / Numerics.probe v q
  conv_rhs => simp only [rdot, Finset.mul_sum, sum_comm (t := sector _)]
  --> ⊢ … ≤ (∑ y ∈ sector (sec q), ∑ x ∈ range nv, ∑ x_1 ∈ range d, (if v * x_1 = 0 then |Numerics.xx x_1 q x| * cp (5 - 2 * v) x else 0) * (|Numerics.xx x_1 x y| * Numerics.probe v y)) * cp (3 + v) q ^ 2 / dim (sec q / 2) / Numerics.probe v q
  rw [Finset.sum_mul, Finset.sum_mul, sum_div, sum_div]
  --> ⊢ ∑ i ∈ sector (sec q), |rdot d (u q) (u i)| / dim (sec q / 2) * (Numerics.probe v i / cp (3 + v) i) * … ≤ ∑ i ∈ sector (sec q), (∑ x ∈ range nv, ∑ x_1 ∈ range d, … * (|Numerics.xx x_1 x i| * Numerics.probe v i)) * cp (3 + v) q ^ 2 / dim (sec q / 2) / Numerics.probe v q
  refine sum_le_sum fun p hp => ?_
  --> p : ℕ;  hp : p ∈ sector (sec q)
  --> ⊢ |rdot d (u q) (u p)| / dim (sec q / 2) * (Numerics.probe v p / cp (3 + v) p) * … ≤ (∑ x ∈ range nv, ∑ x_1 ∈ range d, … * (|Numerics.xx x_1 x p| * Numerics.probe v p)) * cp (3 + v) q ^ 2 / dim (sec q / 2) / Numerics.probe v q
  replace hp := (mem_sector.1 hp).1
  --> hp : p ∈ range nv
  have := p0 p
  --> this : 0 < Numerics.probe v p
  have := cp_pos F hp (3 + v)
  --> this : 0 < cp (3 + v) p
  grw [rdot, abs_sum_le_sum_abs, abs_sum_le_sum_abs]
  --> ⊢ (∑ i ∈ range nv, ∑ i_1 ∈ range d, |u q i_1 i * u p i_1 i|) / dim (sec q / 2) * (Numerics.probe v p / cp (3 + v) p) * … ≤ …
  simp only [Finset.sum_mul, sum_div]
  --> ⊢ ∑ x ∈ range nv, ∑ i ∈ range d, |u q i x * u p i x| / dim (sec q / 2) * (Numerics.probe v p / cp (3 + v) p) * … ≤ ∑ x ∈ range nv, ∑ i ∈ range d, (if v * i = 0 then |Numerics.xx i q x| * cp (5 - 2 * v) x else 0) * (|Numerics.xx i x p| * Numerics.probe v p) * cp (3 + v) q ^ 2 / dim (sec q / 2) / Numerics.probe v q
  refine (sum_congr rfl fun r hr => sum_congr rfl fun l _ => ?_).le
  --> r : ℕ;  hr : r ∈ range nv;  l : ℕ;  x✝ : l ∈ range d
  --> ⊢ |u q l r * u p l r| / dim (sec q / 2) * (Numerics.probe v p / cp (3 + v) p) * … = (if v * l = 0 then |Numerics.xx l q r| * cp (5 - 2 * v) r else 0) * (|Numerics.xx l r p| * Numerics.probe v p) * cp (3 + v) q ^ 2 / dim (sec q / 2) / Numerics.probe v q
  rw [abs_mul, h _ hq _ hr, h _ hp _ hr, xx_eq F hq hr, xx_eq F hr hp, xs_comm l _ r,
    show cp (5 - 2 * v) r = cp (5 - v) r ^ 2 by clear * - hv; interval_cases v <;> simp [cp]]
  --> ⊢ ((if v * l = 0 then |xs l r q| * cp (5 - v) r * cp (3 + v) q else 0) * if v * l = 0 then |xs l r p| * cp (5 - v) r * cp (3 + v) p else 0) / dim (sec q / 2) * (Numerics.probe v p / cp (3 + v) p) * … = (if v * l = 0 then |xs l r q| * cp (5 - v) r ^ 2 else 0) * (|xs l r p| * Numerics.probe v p) * cp (3 + v) q ^ 2 / dim (sec q / 2) / Numerics.probe v q
  split_ifs
  --> h✝ : v * l = 0
  --> ⊢ … * (|xs l r p| * cp (5 - v) r * cp (3 + v) p) / dim (sec q / 2) * (Numerics.probe v p / cp (3 + v) p) * … = |xs l r q| * cp (5 - v) r ^ 2 * (|xs l r p| * Numerics.probe v p) * cp (3 + v) q ^ 2 / dim (sec q / 2) / Numerics.probe v q
  · field_simp
  --> h✝ : ¬v * l = 0
  --> ⊢ 0 * 0 / dim (sec q / 2) * (Numerics.probe v p / cp (3 + v) p) * … = 0 * (|xs l r p| * Numerics.probe v p) * cp (3 + v) q ^ 2 / dim (sec q / 2) / Numerics.probe v q
  · simp

/-! The frames in which the corner splits into sectors. -/

def bas (m r l p : ℕ) : ℝ := if l = m ∧ p = r then 1 else 0

theorem bas_supp (y : Rows d g) : Supp g (bas y.1.2 y.1.1) := fun l p h => if_neg (by grind)

theorem rdot_bas (m : Fin d) (r : Fin nv) : rdot d f (bas m r) = f m r := by simp [rdot, bas, ite_and]

theorem sum_bas (hf : Supp g f) (z : Mg (g / 2)) (x : Hs d × Vs) : ∑ y : Rows d g, y.get f * cpl g z (bas y.1.2 y.1.1) x = cpl g z f x := by
  simp only [cpl, ← rdot_bas (f := f), ← sum_get hf, Finset.sum_mul, mul_assoc]
  --> ⊢ ∑ y, y.get f * (bas ↑(↑y).2 ↑(↑y).1 ↑x.1.fst ↑x.2.fst * cg g z x) = ∑ x_1, x_1.get f * (x_1.get (bas ↑x.1.fst ↑x.2.fst) * cg g z x)
  simp only [Rows.get, bas, eq_comm]

variable (d) in
def Psi : Matrix (Hs d × Vs) (Copies (Rows d ·)) ℝ := of fun x y => √(dim (y.1 / 2)) * cpl y.1 y.2.1 (bas y.2.2.1.2 y.2.2.1.1) x

theorem Psi_iso : (Psi d)ᵀ * Psi d = 1 := by
  ext ⟨g, z, y⟩ ⟨g', z', y'⟩
  --> g : Fin 32;  z : Mg (↑g / 2);  y : Rows d ↑g;  g' : Fin 32;  z' : Mg (↑g' / 2);  y' : Rows d ↑g'
  --> ⊢ ((Psi d)ᵀ * Psi d) ⟨g, (z, y)⟩ ⟨g', (z', y')⟩ = 1 ⟨g, (z, y)⟩ ⟨g', (z', y')⟩
  simp only [Matrix.mul_apply, transpose_apply, Psi, of_apply, mul_mul_mul_comm _ (cpl ..), ← Finset.mul_sum,
    cpl_dot (bas_supp _) (bas_supp _), rdot_bas, Fin.val_inj]
  --> ⊢ (√(dim (↑g / 2)) * √(dim (↑g' / 2)) * if g = g' ∧ ↑z = ↑z' then bas ↑(↑y).2 ↑(↑y).1 ↑(↑y').2 ↑(↑y').1 / dim (↑g / 2) else 0) = 1 ⟨g, (z, y)⟩ ⟨g', (z', y')⟩
  obtain h | rfl := ne_or_eq g g'
  --> h : g ≠ g'
  · simp [h]
  --> z' : Mg (↑g / 2);  y' : Rows d ↑g
  --> ⊢ (√(dim (↑g / 2)) * √(dim (↑g / 2)) * if g = g ∧ ↑z = ↑z' then … else 0) = 1 ⟨g, (z, y)⟩ ⟨g, (z', y')⟩
  simp [Real.mul_self_sqrt (dim_pos _).le, mul_div_cancel₀ _ (dim_pos _).ne', Matrix.one_apply, bas, Fin.val_inj,
    Subtype.ext_iff, Prod.ext_iff, and_comm, ← ite_and, eq_comm (a := y'.1.1), eq_comm (a := y'.1.2)]

theorem sum_Psi {g : Fin 32} (hf : Supp g f) (z x) : ∑ y : Rows d g, Psi d x ⟨g, z, y⟩ * y.get f = √(dim (g / 2)) * cpl g z f x := by
  simp only [← sum_bas hf, Finset.mul_sum, Psi, of_apply, mul_assoc, mul_comm (Rows.get ..)]

def state (y : Copies (sector ·)) : Vs :=
  ⟨⟨y.2.2, mem_range.1 (mem_sector.1 y.2.2.2).1⟩, y.2.1.cast (by simp only [spn, (mem_sector.1 y.2.2.2).2])⟩

def Phi : Matrix Vs (Copies (sector ·)) ℝ := of fun x y => if x = state y then 1 else 0

variable (d g) in
def block : Matrix (Rows d g) (Rows d g) ℝ := of fun x y => x.get (kr d g · · y.1.2 y.1.1)

theorem rep_K (hd : d = 240) : ∃ x, Rep (Psi d) (Psi d) 1 (Em (Wm d) (Mm d)) (block d ·) x := by
  refine ⟨_, .of_symm Psi_iso ?_ (K_tr hd)⟩
  --> ⊢ Em (Wm d) (Mm d) * Psi d = Psi d * copies 1 fun x => block d ↑x
  ext x ⟨g, z, y⟩
  --> x : Hs d × Vs;  g : Fin 32;  z : Mg (↑g / 2);  y : Rows d ↑g
  --> ⊢ (Em (Wm d) (Mm d) * Psi d) x ⟨g, (z, y)⟩ = (Psi d * copies 1 fun x => block d ↑x) x ⟨g, (z, y)⟩
  simp only [mul_copies_apply, one_ne_zero, if_false, block, of_apply, mul_assoc, ← Finset.mul_sum, sum_Psi (kr_supp' _ _ _)]
  --> ⊢ … = (-1) ^ ↑z * (√(dim (↑g / 2)) * cpl (↑g) (Fin.rev z) (fun x1 x2 => kr d (↑g) x1 x2 ↑(↑y).2 ↑(↑y).1) x)
  simp only [Matrix.mul_apply, Psi, of_apply, mul_left_comm _ (√_), ← Finset.mul_sum, K_cpl hd (bas_supp _), rdot_bas]

def pw (k : ℤ) (s : Fin 2) (p : ℕ) : ℝ := if s = 0 then gg p ^ k else (-1) ^ minus p * gg p ^ k

variable (F : Facts)

include F in
theorem Phi_iso : Phiᵀ * Phi = 1 ∧ Phi * Phiᵀ = 1 := by
  have : state.Bijective := by
    refine Function.bijective_iff_has_inverse.2 ⟨fun x => ⟨⟨sec x.1, mem_range.1 (sec_lt F (by simp))⟩, x.2, x.1, by simp [sector]⟩,
      fun ⟨⟨g, _⟩, z, q, hq⟩ => ?_, fun _ => rfl⟩
    --> x✝ : Copies fun x => ↥(sector ↑x);  g : ℕ;  isLt✝ : g < 32;  z : Mg (↑⟨g, isLt✝⟩ / 2);  q : ℕ
    --> hq : q ∈ sector ↑⟨g, isLt✝⟩
    --> ⊢ (fun x => ⟨⟨sec ↑x.fst, ⋯⟩, (x.snd, ⟨↑x.fst, ⋯⟩)⟩) (state ⟨⟨g, isLt✝⟩, (z, ⟨q, hq⟩)⟩) = ⟨⟨g, isLt✝⟩, (z, ⟨q, hq⟩)⟩
    obtain ⟨-, rfl : sec q = g⟩ := mem_sector.1 hq
    --> isLt✝ : sec q < 32;  z : Mg (↑⟨sec q, isLt✝⟩ / 2);  hq : q ∈ sector ↑⟨sec q, isLt✝⟩
    --> ⊢ … (state ⟨⟨sec q, isLt✝⟩, (z, ⟨q, hq⟩)⟩) = ⟨⟨sec q, isLt✝⟩, (z, ⟨q, hq⟩)⟩
    rfl
  constructor <;> ext x y
  --> x y : Copies fun x => ↥(sector ↑x)  ⊢ (Phiᵀ * Phi) x y = 1 x y
  · simp [Phi, Matrix.mul_apply, Matrix.one_apply, this.1.eq_iff, eq_comm]
  --> x y : Vs  ⊢ (Phi * Phiᵀ) x y = 1 x y
  · exact (this.sum_comp fun z => (if x = z then (1 : ℝ) else 0) * if y = z then 1 else 0).trans (by simp [Matrix.one_apply])

def signedPowers {X : Type} [Fintype X] [DecidableEq X] (f : X → ℕ) (hf : ∀ x, f x ∈ range nv) : Powers X where
  g x := gg (f x)
  mat k s := diagonal fun x => pw k s (f x)
  pos x := (gg_mem F (hf x)).1
  le x := (gg_mem F (hf x)).2
  diag _ := rfl
  mul k s l t := (diagonal_mul_diagonal ..).trans <| congrArg _ <| funext fun x => by
    --> ⊢ pw k s (f x) * pw l t (f x) = pw (k + l) (s + t) (f x)
    simp only [pw, zpow_add₀ (gg_mem F (hf x)).1.ne']
    --> ⊢ ((if s = 0 then gg (f x) ^ k else (-1) ^ minus (f x) * gg (f x) ^ k) * if t = 0 then gg (f x) ^ l else (-1) ^ minus (f x) * gg (f x) ^ l) = if s + t = 0 then gg (f x) ^ k * gg (f x) ^ l else (-1) ^ minus (f x) * (gg (f x) ^ k * gg (f x) ^ l)
    split_ifs <;> first | omega | obtain h | h := neg_one_pow_eq_or ℝ (minus (f x)) <;> simp [h]
  tr _ _ := diagonal_transpose _

def powers : Powers Vs where
  g x := gg x.1
  mat k s := if s = 0 then dg nv spn (gg · ^ k) else tw nv spn fun p => (-1) ^ minus p * gg p ^ k
  pos x := (gg_mem F (mem_range.2 x.1.2)).1
  le x := (gg_mem F (mem_range.2 x.1.2)).2
  diag _ := rfl
  mul k s l t := by
    --> ⊢ ((if s = 0 then dg nv spn fun x => gg x ^ k else tw nv spn fun p => (-1) ^ minus p * gg p ^ k) * if t = 0 then dg nv spn fun x => gg x ^ l else tw nv spn fun p => (-1) ^ minus p * gg p ^ l) = if s + t = 0 then dg nv spn fun x => gg x ^ (k + l) else tw nv spn fun p => (-1) ^ minus p * gg p ^ (k + l)
    have (x : Fin nv) := zpow_add₀ (gg_mem F (mem_range.2 x.2)).1.ne' k l
    --> this : ∀ (x : Fin nv), gg ↑x ^ (k + l) = gg ↑x ^ k * gg ↑x ^ l
    split_ifs <;> first | omega | simp only [dg_dg, dg_tw, tw_dg, tw_tw]
    --> h✝² : s = 0;  h✝¹ : t = 0;  h✝ : s + t = 0
    --> ⊢ (dg nv spn fun p => gg p ^ k * gg p ^ l) = dg nv spn fun x => gg x ^ (k + l)
    all_goals simp only [dg, tw, this]; try ring_nf
    --> h✝² : ¬s = 0;  h✝¹ : ¬t = 0
    --> ⊢ (diagonal fun x => gg ↑x.fst ^ k * gg ↑x.fst ^ l * (-1) ^ (minus ↑x.fst * 2)) = diagonal fun x => gg ↑x.fst ^ k * gg ↑x.fst ^ l
    simp
  tr k s := by split_ifs; /-> h✝ : s = 0  ⊢ (dg nv spn fun x => gg x ^ k)ᵀ = dg nv spn fun x => gg x ^ k -/ exacts [diagonal_transpose _, tw_tr _]

variable (hd : d = 240)

def corner (g : Fin 32) : Corner (Rows d g) (sector g) where
  K := block d g
  U := vecs d g uu
  D := signedPowers F (·.1) fun q => (mem_sector.1 q.2).1
  Γ := signedPowers F (·.1.1) fun y => mem_range.2 y.1.1.2
  tK := (rep_K hd).elim fun _ h => h.symm (K_tr hd) g

theorem rep_D (k s) : Rep Phi Phi s (powers F k s) (fun g => (corner F hd g).D k s) 0 := by
  refine .of_onto (Phi_iso F).1 (Phi_iso F).1 (Phi_iso F).2 ?_
  --> ⊢ (powers F).mat k s * Phi = Phi * copies s fun g => (corner F hd g).D.mat k s
  ext x ⟨g, z, q⟩
  --> x : Vs;  g : Fin 32;  z : Mg (↑g / 2);  q : ↥(sector ↑g)
  --> ⊢ ((powers F).mat k s * Phi) x ⟨g, (z, q)⟩ = (Phi * copies s fun g => (corner F hd g).D.mat k s) x ⟨g, (z, q)⟩
  have : rv (state ⟨g, z, q⟩) = state ⟨g, z.rev, q⟩ := Sp.ext_iff.2 (by simp [rv, state, spn, (mem_sector.1 q.2).2])
  simp only [mul_copies_apply, corner, signedPowers, powers, pw]
  --> ⊢ ((if s = 0 then dg nv spn fun x => gg x ^ k else tw nv spn fun p => (-1) ^ minus p * gg p ^ k) * Phi) x ⟨g, (z, q)⟩ = ∑ x_1, (if s = 0 then Phi x ⟨g, (z, x_1)⟩ else (-1) ^ ↑z * Phi x ⟨g, (Fin.rev z, x_1)⟩) * diagonal (fun x => if s = 0 then gg ↑x ^ k else (-1) ^ minus ↑x * gg ↑x ^ k) x_1 q
  split_ifs <;> simp +contextual [Matrix.mul_apply, Phi, dg, tw, diagonal_apply, rv_rv.eq_iff, this]
  --> h✝ : s = 0
  --> ⊢ (if x = state ⟨g, (z, q)⟩ then gg ↑(state ⟨g, (z, q)⟩).fst ^ k else 0) = if x = state ⟨g, (z, q)⟩ then gg ↑q ^ k else 0
  all_goals simp [state, sg]

theorem rep_U : Rep (Psi d) Phi 0 (cols d uu) (fun g => (corner F hd g).U) 0 := by
  refine .of_onto Psi_iso (Phi_iso F).1 (Phi_iso F).2 ?_
  --> ⊢ cols d uu * Phi = Psi d * copies 0 fun g => (corner F hd g).U
  ext x ⟨g, z, q, hq⟩
  --> x : Hs d × Vs;  g : Fin 32;  z : Mg (↑g / 2);  q : ℕ;  hq : q ∈ sector ↑g
  --> ⊢ (cols d uu * Phi) x ⟨g, (z, ⟨q, hq⟩)⟩ = (Psi d * copies 0 fun g => (corner F hd g).U) x ⟨g, (z, ⟨q, hq⟩)⟩
  simp only [mul_copies_apply, if_true, corner, vecs, of_apply, ← mul_div_assoc, ← sum_div, sum_Psi ((mem_sector.1 hq).2 ▸ uu_supp q),
    mul_div_cancel_left₀ _ (Real.sqrt_pos.2 (dim_pos _)).ne']
  --> ⊢ (cols d uu * Phi) x ⟨g, (z, ⟨q, hq⟩)⟩ = cpl (↑g) z (uu q) x
  simp only [Matrix.mul_apply, Phi, of_apply, mul_boole, Fintype.sum_ite_eq']
  --> ⊢ cols d uu x (state ⟨g, (z, ⟨q, hq⟩)⟩) = cpl (↑g) z (uu q) x
  obtain ⟨g, _⟩ := g
  --> g : ℕ;  isLt✝ : g < 32;  z : Mg (↑⟨g, isLt✝⟩ / 2);  hq : q ∈ sector ↑⟨g, isLt✝⟩
  --> ⊢ cols d uu x (state ⟨⟨g, isLt✝⟩, (z, ⟨q, hq⟩)⟩) = cpl (↑⟨g, isLt✝⟩) z (uu q) x
  obtain ⟨-, rfl : sec q = g⟩ := mem_sector.1 hq
  --> isLt✝ : sec q < 32;  z : Mg (↑⟨sec q, isLt✝⟩ / 2);  hq : q ∈ sector ↑⟨sec q, isLt✝⟩
  --> ⊢ cols d uu x (state ⟨⟨sec q, isLt✝⟩, (z, ⟨q, hq⟩)⟩) = cpl (↑⟨sec q, isLt✝⟩) z (uu q) x
  rfl

theorem rep_Γ (k) : (powers F).hat (Hs d) k 0 * Psi d = Psi d * copies 0 fun g => (corner F hd g).Γ k 0 := by
  ext x ⟨g, z, y⟩
  --> x : Hs d × Vs;  g : Fin 32;  z : Mg (↑g / 2);  y : Rows d ↑g
  --> ⊢ (… * Psi d) x ⟨g, (z, y)⟩ = (Psi d * …) x ⟨g, (z, y)⟩
  simp only [mul_copies_apply, Powers.diag, diagonal_mul]
  --> ⊢ (Powers.hat (Hs d) (powers F)).g x ^ k * Psi d x ⟨g, (z, y)⟩ = ∑ x_1, (if True then Psi d x ⟨g, (z, x_1)⟩ else (-1) ^ ↑z * Psi d x ⟨g, (Fin.rev z, x_1)⟩) * diagonal (fun x => (corner F hd g).Γ.g x ^ k) x_1 y
  simp +contextual [diagonal_apply, Psi, cpl, bas, Powers.hat, powers, corner, signedPowers, mul_comm]

end
end Kg

end

section -- K.Sector


/-! The errors of the corner in each sector. -/

namespace Kg
noncomputable section
open Matrix Finset
open scoped Matrix.Norms.Frobenius
open Numerics (dim sec nv gg cp cc cnt off schur both nE nO nB)

variable {d : ℕ} (F : Facts) (hd : d = 240) (g : Fin 32) {u u' : ℕ → ℕ → ℕ → ℝ} {k l : ℤ}

theorem ip_vecs (h : ∀ q, Supp (sec q) (u q)) : ip (vecs d g u) (vecs d g u') = (∑ q ∈ sector g, rdot d (u q) (u' q)) / dim (g / 2) := by
  simp only [ip_eq_trace, trace, diag_apply, vecs_gram h, ← sum_coe_sort (sector _), sum_div]

def scaled (k : ℤ) (u : ℕ → ℕ → ℕ → ℝ) (γ : ℕ → ℝ) (q l p : ℕ) := gg p ^ k * u q l p * γ q

theorem scaled_supp {γ : ℕ → ℝ} (h : ∀ q, Supp (sec q) (u q)) (q) : Supp (sec q) (scaled k u γ q) := fun l p hl => by simp [scaled, h q l p hl]

theorem vecs_scaled (k u γ) : (corner F hd g).Γ k 0 * vecs d g u * diagonal (fun q : sector g => γ q) = vecs d g (scaled k u γ) := by
  ext
  --> i✝ : Rows d ↑g;  j✝ : ↥(sector ↑g)
  --> ⊢ ((corner F hd g).Γ.mat k 0 * vecs d (↑g) u * diagonal fun q => γ ↑q) i✝ j✝ = vecs d (↑g) (scaled k u γ) i✝ j✝
  simp only [mul_diagonal, Powers.diag, diagonal_mul, vecs, of_apply, ← mul_div_assoc, div_mul_eq_mul_div]
  --> ⊢ (corner F hd g).Γ.g i✝ ^ k * i✝.get (u ↑j✝) * γ ↑j✝ / √(dim (↑g / 2)) = i✝.get (scaled k u γ ↑j✝) / √(dim (↑g / 2))
  rfl

theorem corner_U (k l s) : (corner F hd g).Γ k 0 * (corner F hd g).U * (corner F hd g).D l s = vecs d g (scaled k uu (pw l s)) := vecs_scaled ..

theorem corner_E : (corner F hd g).E k l = vecs d g (scaled k (rho d) (pw l 0)) := by
  suffices (corner F hd g).ρ = vecs d g (rho d) by rw [Corner.E, this]; /-> this : (corner F hd g).ρ = vecs d (↑g) (rho d)  ⊢ (corner F hd g).Γ.mat k 0 * vecs d (↑g) (rho d) * (corner F hd g).D.mat l 0 = … -/ exact vecs_scaled ..
  ext y q
  --> y : Rows d ↑g;  q : ↥(sector ↑g)  ⊢ (corner F hd g).ρ y q = vecs d (↑g) (rho d) y q
  simp only [Corner.ρ, corner, signedPowers, Matrix.sub_apply, mul_diagonal]
  --> ⊢ (block d ↑g * vecs d (↑g) uu) y q - vecs d (↑g) uu y q * pw 2 1 ↑q = vecs d (↑g) (rho d) y q
  simp only [Matrix.mul_apply, block, vecs, of_apply, Rows.get, rho, (mem_sector.1 q.2).2, ← sum_get (kr_supp g _ _), sub_div, sum_div,
    mul_div_assoc, div_mul_eq_mul_div]
  --> ⊢ ∑ j, kr d ↑g ↑(↑y).2 ↑(↑y).1 ↑(↑j).2 ↑(↑j).1 * (uu ↑q ↑(↑j).2 ↑(↑j).1 / √(dim (↑g / 2))) - uu ↑q ↑(↑y).2 ↑(↑y).1 * (pw 2 1 ↑q / √(dim (↑g / 2))) = ∑ x, kr d ↑g ↑(↑y).2 ↑(↑y).1 ↑(↑x).2 ↑(↑x).1 * (uu ↑q ↑(↑x).2 ↑(↑x).1 / √(dim (↑g / 2))) - uu ↑q ↑(↑y).2 ↑(↑y).1 * (cc ↑q / √(dim (↑g / 2)))
  rfl

theorem corner_O (p q) : (corner F hd g).O k l p q = gg p ^ k * nn d p q * gg q ^ l := by
  simp [Corner.O, Corner.N, corner, signedPowers, pw, vecs_gram uu_supp, nn, (mem_sector.1 p.2).2, Matrix.one_apply]

theorem sector_E (i j : ℕ) (h : i < 2 ∧ (0 < j ∧ j < 5) ∧ k = -i ∧ l = j := by decide) : ‖(corner F hd g).E k l‖ ≤ nE i j g := by
  obtain ⟨hi, hj, rfl, rfl⟩ := h
  --> hi : i < 2;  hj : 0 < j ∧ j < 5  ⊢ ‖(corner F hd g).E (-↑i) ↑j‖ ≤ nE i j ↑g
  refine Real.le_sqrt_of_sq_le ?_
  --> ⊢ ‖(corner F hd g).E (-↑i) ↑j‖ ^ 2 ≤ both 0 (4 - i) j ↑g
  rw [← ip_self, corner_E, ip_vecs g (scaled_supp rho_supp)]
  --> ⊢ (∑ q ∈ sector ↑g, rdot d (scaled (-↑i) (rho d) (pw (↑j) 0) q) (scaled (-↑i) (rho d) (pw (↑j) 0) q)) / dim (↑g / 2) ≤ both 0 (4 - i) j ↑g
  refine le_both F hd (mem_range.2 g.2) (by grind [Packed]) fun q hq p hp k => ?_
  --> q : ℕ;  hq : q ∈ range nv;  p : ℕ;  hp : p ∈ range nv;  k : ℕ
  --> ⊢ scaled (-↑i) (rho d) (pw (↑j) 0) q k p * scaled (-↑i) (rho d) (pw (↑j) 0) q k p = rterm d 0 k p q * cp (4 - i) p * cp j q
  interval_cases i <;> norm_num [scaled, pw, rterm, rho_eq F hp hq, cp_eq F hp, cp_eq F hq, pow_right_comm _ 2 j]
  --> hi : 0 < 2
  --> ⊢ sgn q * res d k p q / (gg p * gg q ^ 5) * gg q ^ j * (sgn q * res d k p q / (gg p * gg q ^ 5) * gg q ^ j) = res d k p q ^ 2 * ((gg p ^ 2) ^ 4 / gg p ^ 10) * ((gg q ^ j) ^ 2 / gg q ^ 10)
  all_goals field_simp [(gg_mem F hp).1.ne', (gg_mem F hq).1.ne']; rw [sgn_sq, one_mul]

theorem sector_O (i j : ℕ) (h : i < 4 ∧ j < 4 ∧ (k = i ∧ l = j ∨ k = j ∧ l = i) := by decide) : ‖(corner F hd g).O k l‖ ≤ nO i j g := by
  have : ‖(corner F hd g).O i j‖ ≤ nO i j g := Real.le_sqrt_of_sq_le <| by
    --> ⊢ ‖(corner F hd g).O ↑i ↑j‖ ^ 2 ≤ both 3 i j ↑g / dim (↑g / 2)
    simpa only [fnorm_sq, corner_O, zpow_natCast, ← sum_coe_sort (sector _)] using le_nO F hd (mem_range.2 g.2) h.1 h.2.1
  obtain ⟨rfl, rfl⟩ | ⟨rfl, rfl⟩ := h.2.2
  --> h : i < 4 ∧ j < 4 ∧ (↑i = ↑i ∧ ↑j = ↑j ∨ ↑i = ↑j ∧ ↑j = ↑i)  ⊢ ‖(corner F hd g).O ↑i ↑j‖ ≤ nO i j ↑g
  exacts [this, nof (ntr this) (by simp [Corner.O, mul_assoc]) le_rfl]

theorem sector_drift (v j : ℕ) (s t : ℝ) (h : v = 6 ∧ j = 0 ∧ s = -1 ∧ t = 0 ∨ (v = 1 ∨ v = 2) ∧ j = 4 ∧ s = (-1) ^ v ∧ t = s) :
    letI c := corner F hd g
    s * ip (c.E 0 j) (c.Γ 0 0 * c.U * c.D (j + 2 : ℕ) 1) + t * ip (c.E 0 j) (c.E 0 j) ≤ both v 4 j g := by
  simp only [corner_E, corner_U, ip_vecs g (scaled_supp rho_supp), ← mul_div_assoc, rdot, Finset.mul_sum, ← add_div, ← sum_add_distrib]
  --> ⊢ (∑ x ∈ sector ↑g, ∑ x_1 ∈ range nv, ∑ x_2 ∈ range d, (s * (scaled 0 (rho d) (pw (↑j) 0) x x_2 x_1 * scaled 0 uu (pw (↑(j + 2)) 1) x x_2 x_1) + t * (scaled 0 (rho d) (pw (↑j) 0) x x_2 x_1 * scaled 0 (rho d) (pw (↑j) 0) x x_2 x_1))) / dim (↑g / 2) ≤ both v 4 j ↑g
  refine le_both F hd (mem_range.2 g.2) (by grind [Packed]) fun q hq p hp k => ?_
  --> q : ℕ;  hq : q ∈ range nv;  p : ℕ;  hp : p ∈ range nv;  k : ℕ
  --> ⊢ s * (scaled 0 (rho d) (pw (↑j) 0) q k p * scaled 0 uu (pw (↑(j + 2)) 1) q k p) + t * (scaled 0 (rho d) (pw (↑j) 0) q k p * scaled 0 (rho d) (pw (↑j) 0) q k p) = rterm d v k p q * cp 4 p * cp j q
  trans res d k p q * (s * (xs k p q * cc p * cc q) + t * res d k p q) * cp 4 p * cp j q
  --> ⊢ … = res d k p q * (s * (xs k p q * cc p * cc q) + t * res d k p q) * cp 4 p * cp j q
  · simp only [scaled, pw, rho_eq F hp hq, cp_eq F hp, cp_eq F hq, pow_right_comm _ 2 j, zpow_natCast, zpow_zero, pow_add, uu, mm, cc,
      one_ne_zero, if_true, if_false]
    field_simp [(gg_mem F hp).1.ne', (gg_mem F hq).1.ne']
    --> ⊢ sgn q ^ 2 * res d k p q * (s * gg p ^ 2 * gg q ^ 2 * (-1) ^ Numerics.minus p * xs k p q * (-1) ^ Numerics.minus q + res d k p q * t) = res d k p q * (s * gg p ^ 2 * gg q ^ 2 * (-1) ^ Numerics.minus p * xs k p q * (-1) ^ Numerics.minus q + res d k p q * t)
    rw [sgn_sq, one_mul]
  --> ⊢ res d k p q * (s * (xs k p q * cc p * cc q) + t * res d k p q) * cp 4 p * cp j q = rterm d v k p q * cp 4 p * cp j q
  congr 2
  --> ⊢ res d k p q * (s * (xs k p q * cc p * cc q) + t * res d k p q) = rterm d v k p q
  obtain ⟨rfl, -, rfl, rfl⟩ | ⟨rfl | rfl, -, rfl, rfl⟩ := h <;> simp [rterm, mul_add]

def rowWeight (g l p : ℕ) : ℝ := √(Numerics.push (Numerics.nearD g (l / 2) p))

theorem rowWeight_sq (g l p : ℕ) : rowWeight g l p ^ 2 = Numerics.push (Numerics.nearD g (l / 2) p) :=
  Real.sq_sqrt (by unfold Numerics.push Numerics.tail; /-> ⊢ 0 ≤ 64 / 35e-14 / 4 ^ Numerics.nearD g (l / 2) p -/ positivity)

theorem sector_faded : ‖(corner F hd g).D.faded (Rows.get · (rowWeight g)) ((corner F hd g).E 0 4)‖ ≤ Numerics.nN 0 g := by
  refine nof (B := vecs d g fun q l p => rho d q l p * gg q ^ 4 / √(1 + (rowWeight (sec q) l p * gg q) ^ 2)) (Real.le_sqrt_of_sq_le ?_) ?_ le_rfl
  swap
  --> ⊢ … = vecs d ↑g fun q l p => rho d q l p * gg q ^ 4 / √(1 + (rowWeight (sec q) l p * gg q) ^ 2)
  · ext y q
    --> y : Rows d ↑g;  q : ↥(sector ↑g)
    --> ⊢ (corner F hd g).D.faded (fun x => x.get (rowWeight ↑g)) ((corner F hd g).E 0 4) y q = vecs d (↑g) (fun q l p => …) y q
    rw [corner_E]
    --> ⊢ (corner F hd g).D.faded (fun x => x.get (rowWeight ↑g)) (vecs d (↑g) (scaled 0 (rho d) (pw 4 0))) y q = …
    simp [Powers.faded, vecs, Rows.get, scaled, pw, corner, signedPowers, (mem_sector.1 q.2).2, div_right_comm, zpow_ofNat]
  --> ⊢ ‖vecs d ↑g fun q l p => rho d q l p * gg q ^ 4 / √(1 + (rowWeight (sec q) l p * gg q) ^ 2)‖ ^ 2 ≤ if 0 = 0 then both 4 4 4 ↑g else (∑ p ∈ range nv, ∑ t ∈ range (Numerics.nl (sec p) ↑g), Numerics.push (Numerics.nearD (↑g) (Numerics.deg (sec p) (↑g) t / 2) p) * cp 6 p * Numerics.segment 1 p (↑g) t t) / dim (↑g / 2)
  have := dim_pos (g / 2)
  --> this : 0 < dim (↑g / 2)
  grw [← ip_self, ip_vecs g fun q l p h => by simp [rho_supp q l p h], if_pos rfl,
    ← le_both F hd (mem_range.2 g.2) (by grind [Packed]) fun _ _ _ _ _ => rfl]
  --> ⊢ (∑ q ∈ sector ↑g, rdot d (fun l p => …) fun l p => rho d q l p * gg q ^ 4 / √(1 + (rowWeight (sec q) l p * gg q) ^ 2)) / dim (↑g / 2) ≤ (∑ q ∈ sector ↑g, ∑ p ∈ range nv, ∑ k ∈ range d, rterm d 4 k p q * cp 4 p * cp 4 q) / dim (↑g / 2)
  unfold rdot
  --> ⊢ (∑ q ∈ sector ↑g, ∑ p ∈ range nv, ∑ l ∈ range d, … l p * (fun l p => …) l p) / dim (↑g / 2) ≤ …
  gcongr (∑ q ∈ _, ∑ p ∈ _, ∑ k ∈ _, ?_) / _ with q hq p hp k
  --> q : ℕ;  hq : q ∈ sector ↑g;  p : ℕ;  hp : p ∈ range nv;  k : ℕ;  a✝ : k ∈ range d
  --> ⊢ … k p * … k p ≤ rterm d 4 k p q * cp 4 p * cp 4 q
  replace hq := (mem_sector.1 hq).1
  --> hq : q ∈ range nv
  have h : 1 / (1 + (rowWeight (sec q) k p * gg q) ^ 2) ≤ Numerics.fade k p q := le_min
    (div_le_self zero_le_one (le_add_of_nonneg_right (sq_nonneg _))) (le_trans (by simp [mul_pow, rowWeight_sq, cp]) (le_above _))
  rw [← sq, div_pow, Real.sq_sqrt (by positivity), div_eq_mul_one_div]
  --> ⊢ (rho d q k p * gg q ^ 4) ^ 2 * (1 / (1 + (rowWeight (sec q) k p * gg q) ^ 2)) ≤ rterm d 4 k p q * cp 4 p * cp 4 q
  grw [h]
  --> ⊢ (rho d q k p * gg q ^ 4) ^ 2 * Numerics.fade k p q ≤ rterm d 4 k p q * cp 4 p * cp 4 q
  norm_num [rterm, rho_eq F hp hq, cp]
  --> ⊢ (sgn q * res d k p q / (gg p * gg q ^ 5) * gg q ^ 4) ^ 2 * Numerics.fade k p q ≤ res d k p q ^ 2 * Numerics.fade k p q * (gg p ^ 2)⁻¹ * (gg q ^ 2)⁻¹
  refine le_of_eq ?_
  --> ⊢ (sgn q * res d k p q / (gg p * gg q ^ 5) * gg q ^ 4) ^ 2 * Numerics.fade k p q = res d k p q ^ 2 * Numerics.fade k p q * (gg p ^ 2)⁻¹ * (gg q ^ 2)⁻¹
  field_simp [(gg_mem F hp).1.ne', (gg_mem F hq).1.ne']
  --> ⊢ sgn q ^ 2 * res d k p q ^ 2 * Numerics.fade k p q = res d k p q ^ 2 * Numerics.fade k p q
  rw [sgn_sq, one_mul]

theorem sector_pushed : ‖diagonal (fun y : Rows d g => y.get (rowWeight g)) * (corner F hd g).U * (corner F hd g).D 1 0‖ ≤ Numerics.nN 1 g := by
  refine nof (B := vecs d g fun q l p => rowWeight g l p * uu q l p * gg q) (Real.le_sqrt_of_sq_le (le_of_eq ?_)) ?_ le_rfl
  swap; /-> ⊢ … = vecs d ↑g fun q l p => rowWeight (↑g) l p * uu q l p * gg q -/ · ext; simp [vecs, Rows.get, pw, corner, signedPowers]; /-> i✝ : Rows d ↑g;  j✝ : ↥(sector ↑g)  ⊢ rowWeight ↑g ↑(↑i✝).2 ↑(↑i✝).1 * (uu ↑j✝ ↑(↑i✝).2 ↑(↑i✝).1 / √(dim (↑g / 2))) * gg ↑j✝ = rowWeight ↑g ↑(↑i✝).2 ↑(↑i✝).1 * uu ↑j✝ ↑(↑i✝).2 ↑(↑i✝).1 * gg ↑j✝ / √(dim (↑g / 2)) -/ ring
  --> ⊢ ‖vecs d ↑g fun q l p => rowWeight (↑g) l p * uu q l p * gg q‖ ^ 2 = if 1 = 0 then both 4 4 4 ↑g else (∑ p ∈ range nv, ∑ t ∈ range (Numerics.nl (sec p) ↑g), Numerics.push (Numerics.nearD (↑g) (Numerics.deg (sec p) (↑g) t / 2) p) * cp 6 p * Numerics.segment 1 p (↑g) t t) / dim (↑g / 2)
  rw [← ip_self, ip_vecs g fun q l p h => by simp [uu_supp q l p h], if_neg one_ne_zero]
  --> ⊢ (∑ q ∈ sector ↑g, rdot d (fun l p => …) fun l p => rowWeight (↑g) l p * uu q l p * gg q) / dim (↑g / 2) = …
  refine congrArg (· / _) (sum_comm.trans (sum_congr rfl fun p hp => ?_))
  --> p : ℕ;  hp : p ∈ range nv
  --> ⊢ ∑ x ∈ sector ↑g, ∑ l ∈ range d, (fun l p => rowWeight (↑g) l p * uu x l p * gg x) l p * (fun l p => rowWeight (↑g) l p * uu x l p * gg x) l p = …
  have hg := mem_range.2 g.2
  --> hg : ↑g ∈ range 32
  rw [sum_comm, ← sum_deg hd (sec_lt F hp) hg _ fun l h => sum_eq_zero fun q hq => by simp [uu_supp q l p ((mem_sector.1 hq).2.symm ▸ h)]]
  --> ⊢ ∑ i ∈ range (Numerics.nl (sec p) ↑g), ∑ x ∈ sector ↑g, … (Numerics.deg (sec p) (↑g) i) p * … (Numerics.deg (sec p) (↑g) i) p = …
  refine sum_congr rfl fun t ht => ?_
  --> t : ℕ;  ht : t ∈ range (Numerics.nl (sec p) ↑g)
  --> ⊢ ∑ x ∈ sector ↑g, … (Numerics.deg (sec p) (↑g) t) p * … (Numerics.deg (sec p) (↑g) t) p = …
  rw [segment_eq F hp hg ht, Finset.mul_sum, ← rowWeight_sq]
  --> ⊢ … = ∑ i ∈ sector ↑g, rowWeight (↑g) (Numerics.deg (sec p) (↑g) t) p ^ 2 * cp 6 p * (Numerics.xx (Numerics.deg (sec p) (↑g) t) p i * Numerics.xx (Numerics.deg (sec p) (↑g) t) p i * cp 1 i)
  refine sum_congr rfl fun q hq => ?_
  --> q : ℕ;  hq : q ∈ sector ↑g
  --> ⊢ (fun l p => rowWeight (↑g) l p * uu q l p * gg q) (Numerics.deg (sec p) (↑g) t) p * (fun l p => rowWeight (↑g) l p * uu q l p * gg q) (Numerics.deg (sec p) (↑g) t) p = … * (Numerics.xx (Numerics.deg (sec p) (↑g) t) p q * Numerics.xx (Numerics.deg (sec p) (↑g) t) p q * cp 1 q)
  replace hq := (mem_sector.1 hq).1
  --> hq : q ∈ range nv
  simp only [uu, mm, xx_eq F hp hq, cp_eq F hp, cp_eq F hq]
  field_simp [(gg_mem F hp).1.ne', (gg_mem F hq).1.ne']
  --> ⊢ … * cc p ^ 2 * sgn q ^ 2 * xs (Numerics.deg (sec p) (↑g) t) p q ^ 2 = rowWeight (↑g) (Numerics.deg (sec p) (↑g) t) p ^ 2 * xs (Numerics.deg (sec p) (↑g) t) p q ^ 2 * gg p ^ 4
  rw [sgn_sq, cc_sq]
  --> ⊢ … * gg p ^ 4 * 1 * … = …
  ring

theorem sector_K (v : ℕ) (hv : v < 2) : ‖(corner F hd g).Γ (v - 1) 0 * (corner F hd g).K‖ ^ 2 = Numerics.ksector g v := by
  rw [fnorm_sq, ksector_eq F hd (mem_range.2 g.2) hv, sum_rows (g := g) fun k p h => by simp [kr_supp' _ _ _ _ _ h]]
  --> ⊢ ∑ i, ∑ j, ((corner F hd g).Γ.mat (↑v - 1) 0 * (corner F hd g).K) i j ^ 2 = ∑ y, y.get fun k p => ∑ r ∈ range nv, ∑ m ∈ range d, (gg p ^ (↑v - 1) * kr d (↑g) k p m r) ^ 2
  refine sum_congr rfl fun x _ => .trans ?_ (sum_rows (g := g) fun m r h => by simp [kr_supp _ _ _ _ _ h]).symm
  --> x : Rows d ↑g;  x✝ : x ∈ univ
  --> ⊢ ∑ j, … x j ^ 2 = ∑ y, y.get fun m r => (gg ↑(↑x).1 ^ (↑v - 1) * kr d (↑g) (↑(↑x).2) (↑(↑x).1) m r) ^ 2
  simp only [Powers.diag, diagonal_mul]
  --> ⊢ ∑ x_1, ((corner F hd g).Γ.g x ^ (↑v - 1) * (corner F hd g).K x x_1) ^ 2 = …
  rfl

theorem sector_B (γ : ℕ → ℝ) : ‖(corner F hd g).B * diagonal fun q : sector g => γ q‖ ^ 2 =
    (∑ i ∈ range (cnt g), Numerics.bsq (off g + i) (γ (off g + i))) / dim (g / 2) := by
  have := vecs_scaled F hd g 0
  --> this : ∀ (u : ℕ → ℕ → ℕ → ℝ) (γ : ℕ → ℝ), ((corner F hd g).Γ.mat 0 0 * vecs d (↑g) u * diagonal fun q => γ ↑q) = vecs d (↑g) (scaled 0 u γ)
  simp only [Powers.one, Matrix.one_mul] at this
  --> this : ∀ (u : ℕ → ℕ → ℕ → ℝ) (γ : ℕ → ℝ), (vecs d (↑g) u * diagonal fun q => γ ↑q) = vecs d (↑g) (scaled 0 u γ)
  rw [Corner.B, corner_U, this, ← ip_self, ip_vecs g (scaled_supp (scaled_supp uu_supp)), sum_cnt F (mem_range.2 g.2) fun q => Numerics.bsq q (γ q)]
  --> ⊢ (∑ q ∈ sector ↑g, rdot d (scaled 0 (scaled (-1) uu (pw 1 0)) γ q) (scaled 0 (scaled (-1) uu (pw 1 0)) γ q)) / dim (↑g / 2) = (∑ p ∈ sector ↑g, Numerics.bsq p (γ p)) / dim (↑g / 2)
  congr! 2 with q hq
  --> q : ℕ;  hq : q ∈ sector ↑g  ⊢ … = Numerics.bsq q (γ q)
  replace hq := (mem_sector.1 hq).1
  --> hq : q ∈ range nv
  simp only [Numerics.bsq, xsq_eq F hd hq, Finset.mul_sum]
  --> ⊢ … = ∑ x ∈ range nv, ∑ i ∈ range d, cp 1 q * γ q ^ 2 * Numerics.xx i q x ^ 2
  refine sum_congr rfl fun p hp => sum_congr rfl fun l _ => ?_
  --> p : ℕ;  hp : p ∈ range nv;  l : ℕ;  x✝ : l ∈ range d
  --> ⊢ scaled 0 (scaled (-1) uu (pw 1 0)) γ q l p * scaled 0 (scaled (-1) uu (pw 1 0)) γ q l p = cp 1 q * γ q ^ 2 * Numerics.xx l q p ^ 2
  simp only [scaled, pw, if_true, uu, mm, xx_eq F hq hp, xs_comm l q, cp_eq F hq]
  --> ⊢ gg p ^ 0 * (gg p ^ (-1) * (cc p * (sgn q * xs l p q / (gg p * gg q)) / gg q ^ 4) * gg q ^ 1) * γ q * (gg p ^ 0 * (gg p ^ (-1) * (cc p * (sgn q * xs l p q / (gg p * gg q)) / gg q ^ 4) * gg q ^ 1) * γ q) = (gg q ^ 2) ^ 1 / gg q ^ 10 * γ q ^ 2 * xs l p q ^ 2
  field_simp [(gg_mem F hp).1.ne', (gg_mem F hq).1.ne']
  --> ⊢ cc p ^ 2 * sgn q ^ 2 * xs l p q ^ 2 * γ q ^ 2 = gg p ^ 4 * xs l p q ^ 2 * γ q ^ 2
  rw [sgn_sq, cc_sq]
  --> ⊢ gg p ^ 4 * 1 * xs l p q ^ 2 * γ q ^ 2 = gg p ^ 4 * xs l p q ^ 2 * γ q ^ 2
  ring

theorem sector_P : ‖(corner F hd g).P‖ ^ 2 = Numerics.nsq g 3 := by
  have := sum_gram F hd (mem_range.2 g.2) 2 fun _ => 1
  --> this : ∑ b ∈ range 32, ∑ i ∈ range (Numerics.nl (↑g) b), 1 * Numerics.gram 2 (↑g) b i i = ∑ r ∈ range nv, ∑ l ∈ range d, 1 * ∑ p ∈ sector ↑g, cp (Numerics.left 2) p * (xs l p r * xs l p r * cp (Numerics.right 2) r)
  simp only [one_mul, sum_comm (t := sector _)] at this
  --> this : ∑ x ∈ range 32, ∑ x_1 ∈ range (Numerics.nl (↑g) x), Numerics.gram 2 (↑g) x x_1 x_1 = ∑ y ∈ sector ↑g, ∑ x ∈ range nv, ∑ x_1 ∈ range d, cp (Numerics.left 2) y * (xs x_1 y x * xs x_1 y x * cp (Numerics.right 2) x)
  simp only [Corner.P, corner_U, ← ip_self, ip_vecs g (scaled_supp uu_supp), Numerics.nsq, Nat.reduceEqDiff, if_false, this, rdot]
  --> ⊢ (∑ q ∈ sector ↑g, ∑ p ∈ range nv, ∑ l ∈ range d, scaled (-3) uu (pw 3 0) q l p * scaled (-3) uu (pw 3 0) q l p) / dim (↑g / 2) = (∑ y ∈ sector ↑g, ∑ x ∈ range nv, ∑ x_1 ∈ range d, cp (Numerics.left 2) y * (xs x_1 y x * xs x_1 y x * cp (Numerics.right 2) x)) / dim (↑g / 2)
  congr! 4 with q hq p hp l
  --> q : ℕ;  hq : q ∈ sector ↑g;  p : ℕ;  hp : p ∈ range nv;  l : ℕ;  a✝ : l ∈ range d
  --> ⊢ … = cp (Numerics.left 2) q * (xs l q p * xs l q p * cp (Numerics.right 2) p)
  norm_num [scaled, pw, uu, mm, xs_comm l q, cp, Numerics.left, Numerics.right]
  --> ⊢ (gg p ^ 3)⁻¹ * (cc p * (sgn q * xs l p q / (gg p * gg q)) / gg q ^ 4) * gg q ^ 3 * ((gg p ^ 3)⁻¹ * (cc p * (sgn q * xs l p q / (gg p * gg q)) / gg q ^ 4) * gg q ^ 3) = ((gg q ^ 2) ^ 2)⁻¹ * (xs l p q * xs l p q * ((gg p ^ 2) ^ 2)⁻¹)
  field_simp [(gg_mem F hp).1.ne', (gg_mem F (mem_sector.1 hq).1).1.ne']
  --> ⊢ cc p ^ 2 * sgn q ^ 2 * xs l p q ^ 2 = gg p ^ 4 * xs l p q ^ 2
  rw [sgn_sq, cc_sq, mul_one]

include F hd in
theorem below_B : Below (cols d (scaled (-1) uu (pw 1 0))) (schur ·.1 0) ∧ ∀ g, Below (vecs d g (scaled (-1) uu (pw 1 0))) (schur · 0) := by
  refine below_cols F hd two_pos (scaled_supp uu_supp) fun q hq r hr l => ?_
  --> q : ℕ;  hq : q ∈ range nv;  r : ℕ;  hr : r ∈ range nv;  l : ℕ
  --> ⊢ |scaled (-1) uu (pw 1 0) q l r| = if 0 * l = 0 then |xs l r q| * cp (5 - 0) r * cp (3 + 0) q else 0
  replace hq := (gg_mem F hq).1
  --> hq : 0 < gg q
  replace hr := (gg_mem F hr).1
  --> hr : 0 < gg r
  norm_num [scaled, pw, uu, mm, cc, sgn, cp, abs_div, abs_of_pos hq, abs_of_pos hr]
  --> ⊢ (gg r)⁻¹ * (gg r ^ 2 * (|xs l r q| / (gg r * gg q)) / gg q ^ 4) * gg q = |xs l r q| * ((gg q ^ 2) ^ 2)⁻¹
  field_simp

theorem sector_opB : Op (corner F hd g).B (nB g) :=
  (((below_B F hd).2 g).op (Real.sqrt_nonneg _) fun q => ((schurFacts F).2 q (mem_range.1 (mem_sector.1 q.2).1)).1.trans_eq
    (by rw [(mem_sector.1 q.2).2, nB])).of (corner_U ..) le_rfl

theorem sector_R : ‖(corner F hd g).R‖ ≤ Numerics.nR g := by
  have h1 := sector_K F hd g 1 one_lt_two
  --> h1 : ‖(corner F hd g).Γ.mat (↑1 - 1) 0 * (corner F hd g).K‖ ^ 2 = Numerics.ksector (↑g) 1
  have h2 := sector_drift F hd g 6 0 (-1) 0 (by simp)
  --> h2 : -1 * ip ((corner F hd g).E 0 ↑0) ((corner F hd g).Γ.mat 0 0 * (corner F hd g).U * (corner F hd g).D.mat (↑(0 + 2)) 1) + 0 * ip ((corner F hd g).E 0 ↑0) ((corner F hd g).E 0 ↑0) ≤ both 6 4 0 ↑g
  have h3 : ‖(corner F hd g).O 1 1‖ ≤ _ := sector_O F hd g 1 1
  --> h3 : ‖(corner F hd g).O 1 1‖ ≤ nO 1 1 ↑g
  have h4 : ‖(corner F hd g).D 2 1‖ ^ 2 = ∑ i ∈ range (cnt g), cp 7 (off g + i) := by
    rw [← ip_self, ip_eq_trace, Powers.gram, trace_diagonal, sum_cnt F (mem_range.2 g.2), ← sum_coe_sort (sector _)]
    --> ⊢ ∑ i, (corner F hd g).D.g i ^ (2 + 2) = ∑ i, cp 7 ↑i
    simp [corner, signedPowers, cp, ← pow_mul, zpow_ofNat]
  simp [Corner.E] at h1 h2
  --> h1 : ‖(corner F hd g).K‖ ^ 2 = Numerics.ksector (↑g) 1
  --> h2 : -ip (corner F hd g).ρ ((corner F hd g).U * (corner F hd g).D.mat 2 1) ≤ both 6 4 0 ↑g
  refine Real.le_sqrt_of_sq_le ?_
  --> ⊢ ‖(corner F hd g).R‖ ^ 2 ≤ Numerics.nsq (↑g) 0 + nO 1 1 ↑g ^ 2
  rw [Corner.rem_sq, Numerics.nsq, if_pos rfl]
  --> ⊢ ‖(corner F hd g).K‖ ^ 2 - ‖(corner F hd g).D.mat 2 1‖ ^ 2 - 2 * ip (corner F hd g).ρ ((corner F hd g).U * (corner F hd g).D.mat 2 1) + ip ((corner F hd g).O 1 1) ((corner F hd g).D.mat 0 1 * (corner F hd g).O 1 1 * (corner F hd g).D.mat 0 1) ≤ Numerics.ksector (↑g) 1 - ∑ i ∈ range (cnt ↑g), cp 7 (off ↑g + i) + 2 * both 6 4 0 ↑g + nO 1 1 ↑g ^ 2
  linarith only [h1, h2, h4, (abs_le.1 (nip h3 ((corner F hd g).D.both 0 0 1 1 (corner F hd g).D h3))).2]

theorem sector_ΓR : ‖(corner F hd g).Γ (-1) 0 * (corner F hd g).R‖ ≤ Numerics.nGR g :=
  Corner.nΓR (sector_opB F hd g) ((congrArg₂ _ (sector_K F hd g 0 two_pos) (sector_B F hd g (pw 1 0))).trans (by simp [Numerics.nsq, pw]))
    (by norm_num [Numerics.tau, Numerics.tail])
    (Real.le_sqrt_of_sq_le ((sector_B F hd g fun p => (Numerics.tau + gg p ^ 2)⁻¹).trans_le (by simp [Numerics.nsq])))
    (sector_E F hd g 1 1) (sector_E F hd g 1 3) (sector_O F hd g 1 1) (sector_O F hd g 1 3)

structure Corner.Bounds {m V : Type} [Fintype m] [Fintype V] [DecidableEq m] [DecidableEq V] (c : Corner m V) (g : ℕ) : Prop where
  F : ‖c.F‖ ≤ Numerics.nF g
  k : |c.k| ≤ Numerics.nk g
  T : ‖c.T‖ ≤ Numerics.nT g
  quart : ‖c.quart‖ ≤ Numerics.nquart g
  Y : ‖c.Y‖ ≤ Numerics.nY g
  cube : ‖c.cube‖ ^ 2 - ‖c.E 0 4‖ ^ 2 ≤ Numerics.ncube g ^ 2 - nE 0 4 g ^ 2

theorem sector_bounds : (corner F hd g).Bounds g := by
  have E {k l} := @sector_E d F hd g k l
  --> E : ∀ {k l : ℤ} (i j : ℕ), autoParam (i < 2 ∧ (0 < j ∧ j < 5) ∧ k = -↑i ∧ l = ↑j) sector_E._auto_1 → ‖(corner F hd g).E k l‖ ≤ nE i j ↑g
  have O {k l} := @sector_O d F hd g k l
  --> O : ∀ {k l : ℤ} (i j : ℕ), autoParam (i < 4 ∧ j < 4 ∧ (k = ↑i ∧ l = ↑j ∨ k = ↑j ∧ l = ↑i)) sector_O._auto_1 → ‖(corner F hd g).O k l‖ ≤ nO i j ↑g
  have B := sector_opB F hd g
  --> B : Op (corner F hd g).B (nB ↑g)
  have R := sector_R F hd g
  --> R : ‖(corner F hd g).R‖ ≤ Numerics.nR ↑g
  have ΓR := sector_ΓR F hd g
  --> ΓR : ‖(corner F hd g).Γ.mat (-1) 0 * (corner F hd g).R‖ ≤ Numerics.nGR ↑g
  have N : ‖(corner F hd g).N‖ ≤ _ := nof (O (k := 0) (l := 0) 0 0) (by simp [Corner.O]) le_rfl
  --> N : ‖(corner F hd g).N‖ ≤ nO 0 0 ↑g
  have Z : _ ≤ Numerics.nZ g := Corner.nZ N (sector_pushed F hd g) (sector_faded F hd g) (O 3 3)
  --> Z : ‖(corner F hd g).Z‖ ≤ Numerics.nZ ↑g
  generalize corner F hd g = c at *
  --> c : Corner (Rows d ↑g) ↥(sector ↑g);  E : ∀ {k l : ℤ} (i j : ℕ), … → ‖c.E k l‖ ≤ nE i j ↑g
  --> O : ∀ {k l : ℤ} (i j : ℕ), … → ‖c.O k l‖ ≤ nO i j ↑g;  B : Op c.B (nB ↑g);  R : ‖c.R‖ ≤ Numerics.nR ↑g
  --> ΓR : ‖c.Γ.mat (-1) 0 * c.R‖ ≤ Numerics.nGR ↑g;  N : ‖c.N‖ ≤ nO 0 0 ↑g;  Z : ‖c.Z‖ ≤ Numerics.nZ ↑g
  --> ⊢ c.Bounds ↑g
  have U : Op _ (Numerics.nU g) := c.opU N
  --> U : Op c.U (Numerics.nU ↑g)
  have F := c.nF B Z ΓR (E 0 3)
  --> F : ‖c.F‖ ≤ nB ↑g * Numerics.nZ ↑g + Numerics.nGR ↑g * nE 0 3 ↑g
  have T := c.nT U B R ΓR (E 0 1) (E 1 2) (O 1 2)
  --> T : ‖c.T‖ ≤ Numerics.nGR ↑g * Numerics.nR ↑g + nB ↑g * nE 0 1 ↑g + Numerics.nU ↑g * (nE 1 2 ↑g + nB ↑g * nO 1 2 ↑g)
  exact ⟨F, c.nk Z R (E 0 3), T, c.nquart B T F (E 1 2) (O 3 3), c.nY B Z T (E 0 1) (O 3 3), c.ncube U R Z (E 0 4) (E 0 3) (E 0 2) (E 0 1)
    (c.nRU U (E 0 3) (O 2 3)) (c.nRU U (E 0 2) (O 2 2)) (c.nRU U (E 0 1) (O 1 2)) (O 3 3) (O 1 1) (O 1 3)⟩

end
end Kg

end

section -- K.Link2


/-! From the numerical facts to the trial state. -/

namespace Kg
noncomputable section
open Matrix Finset
open scoped Matrix.Norms.Frobenius Kronecker
open Numerics (dim w1 w2 sec nv gg minus cp cc peak left right outside g0 g1 g2)

section abstract
variable {ι V : Type} [Fintype ι] [Fintype V] [DecidableEq ι] [DecidableEq V]

def psi (W : ι → Matrix ι ι ℝ) (g : Matrix ι ι ℝ) : Matrix ι ι ℝ := of fun s t => ip (W s * g) (W t)

theorem gr_step {W : ι → Matrix ι ι ℝ} (h : Sym3 W) (P : ι → Matrix V V ℝ) :
    gr (step W P) = psi W (psi W (gr P)) := by
  have e (g : Matrix ι ι ℝ) : psi W g = ∑ c', ∑ c, g c c' • (W c * (W c')ᵀ) := by
    ext a a'
    --> a a' : ι  ⊢ psi W g a a' = (∑ c', ∑ c, g c c' • (W c * (W c')ᵀ)) a a'
    simp only [psi, ip, of_apply, Matrix.sum_apply, Matrix.smul_apply, Matrix.mul_apply, transpose_apply,
      smul_eq_mul, Finset.mul_sum, Finset.sum_mul]
    --> ⊢ ∑ x, ∑ j, ∑ i, W a x i * g i j * W a' x j = ∑ x, ∑ c, ∑ i, g c x * (W c a i * W x a' i)
    rw [← sum_comm_cycle]
    --> ⊢ ∑ x, ∑ y, ∑ z, W a z y * g y x * W a' z x = ∑ x, ∑ c, ∑ i, g c x * (W c a i * W x a' i)
    congr! 3
    --> a✝² : x✝² ∈ univ;  a✝¹ : x✝¹ ∈ univ;  a✝ : x✝ ∈ univ
    --> ⊢ W a x✝ x✝¹ * g x✝¹ x✝² * W a' x✝ x✝² = g x✝¹ x✝² * (W x✝¹ a x✝ * W x✝² a' x✝)
    simp only [h.s12, h.s23]
    --> ⊢ W a x✝¹ x✝ * g x✝¹ x✝² * W a' x✝² x✝ = g x✝¹ x✝² * (W a x✝¹ x✝ * W a' x✝² x✝)
    ring
  rw [e (gr P)]
  --> ⊢ gr (step W P) = psi W (∑ c', ∑ c, gr P c c' • (W c * (W c')ᵀ))
  ext s t
  --> s t : ι  ⊢ gr (step W P) s t = psi W (∑ c', ∑ c, gr P c c' • (W c * (W c')ᵀ)) s t
  simp only [gr, psi, step, of_apply, Finset.mul_sum, ip_sum_right]
  --> ⊢ ∑ i, ip (∑ c, kroneckerMap (fun x1 x2 => x1 * x2) (W s * W c) (P c)) (kroneckerMap (fun x1 x2 => x1 * x2) (W t * W i) (P i)) = ip (∑ x, ∑ i, W s * ip (P i) (P x) • (W i * (W x)ᵀ)) (W t)
  simp only [ip_sum_left, ip_kron, Matrix.mul_smul, ip_smul_left]
  --> ⊢ ∑ x, ∑ x_1, ip (W s * W x_1) (W t * W x) * ip (P x_1) (P x) = ∑ x, ∑ x_1, ip (P x_1) (P x) * ip (W s * (W x_1 * (W x)ᵀ)) (W t)
  congr! 2
  --> a✝¹ : x✝¹ ∈ univ;  a✝ : x✝ ∈ univ
  --> ⊢ ip (W s * W x✝) (W t * W x✝¹) * ip (P x✝) (P x✝¹) = ip (P x✝) (P x✝¹) * ip (W s * (W x✝ * (W x✝¹)ᵀ)) (W t)
  rw [mul_comm, ← mul_assoc, ip_mul_right _ (_ * _), transpose_transpose]

theorem norm_layers (X : Stack ι V) : ‖X‖ ^ 2 = ∑ s, ip (layer X s) (layer X s) := (ip_self X).symm.trans (Fintype.sum_prod_type _)

theorem Below.layer {X : Stack ι V} {w : V → ℝ} (h : Below X w) (s : ι) : Below (layer X s) w := fun y => by
  --> ⊢ ∑ i, (∑ j, Kg.layer X s i j * y j) ^ 2 ≤ ∑ j, w j * y j ^ 2
  grw [← h y, Fintype.sum_prod_type, ← single_le_sum (fun _ _ => by positivity) (mem_univ s)]
  --> ⊢ ∑ i, (∑ j, Kg.layer X s i j * y j) ^ 2 ≤ ∑ y_1, (∑ j, X (s, y_1) j * y j) ^ 2
  rfl

end abstract

variable {d : ℕ}

/-- The constant harmonic. -/
def con (hd : d = 240) : Hs d := ⟨⟨0, by omega⟩, 0⟩

theorem eq_con (hd : d = 240) (s : Hs d) : s = con hd ↔ s.1.1 = 0 := by simp only [Hs.ext_iff, con]; /-> ⊢ ↑s.fst = 0 ∧ ↑s.snd = ↑0 ↔ ↑s.fst = 0 -/ omega

section frame
variable {α β : Type} [Fintype α] [Fintype β] [DecidableEq α] [DecidableEq β]

/-- The matrices `P s` are orthogonal with squared norms `f`, and only the first of them overlaps `A`. -/
structure Frame (hd : d = 240) (P : Hs d → Matrix α α ℝ) (A : Matrix α α ℝ) (f : ℕ → ℝ) (g : ℝ) : Prop where
  gram : gr P = diagonal (f ·.1)
  overlap : ∀ s, ip (P s) A = if s = con hd then g else 0
  ref : ip A A = g

variable {hd : d = 240} {P : Hs d → Matrix α α ℝ} {Q : Hs d → Matrix β β ℝ} {A : Matrix α α ℝ} {B : Matrix β β ℝ} {f f' : ℕ → ℝ}
  {g g' e γ : ℝ}

theorem Frame.self (h : ∀ s t, ip (P s) (P t) = if s = t then f s.1 else 0) : Frame hd P (P (con hd)) f (f 0) :=
  ⟨Matrix.ext h, fun s => (h _ _).trans (ite_congr rfl (fun e => e ▸ rfl) fun _ => rfl), (h _ _).trans (if_pos rfl)⟩

theorem Frame.norm (p : Frame hd P A f g) (q : Frame hd Q B f' g') : ‖Em P Q‖ ^ 2 = ∑ l ∈ range 240, dim l * (f l * f' l) := by
  simp [Em_sq, p.gram, q.gram, ip_eq_trace, ← hd, ← sum_Hs]

theorem Frame.dist (p : Frame hd P A f g) (q : Frame hd Q B f' g') :
    ‖Em P Q - A ⊗ₖ B‖ ≤ √(∑ l ∈ range 240, dim l * (f l * f' l) - g * g') := by
  have : ip (Em P Q) (A ⊗ₖ B) = g * g' := by simp [Em, ip_sum_left, ip_kron, p.overlap, q.overlap]
  refine Real.le_sqrt_of_sq_le ?_
  --> ⊢ ‖Em P Q - kroneckerMap (fun x1 x2 => x1 * x2) A B‖ ^ 2 ≤ ∑ l ∈ range 240, dim l * (f l * f' l) - g * g'
  rw [fnorm_sub_sq, ← p.norm q, this, ← ip_self (A ⊗ₖ B), ip_kron, p.ref, q.ref]
  --> ⊢ ‖Em P Q‖ ^ 2 - 2 * (g * g') + g * g' ≤ ‖Em P Q‖ ^ 2 - g * g'
  linarith

theorem Frame.channel {o : α} {o' : β} (p : Frame hd P A f g) (q : Frame hd Q B f' g') (hA : Peak A o 1 peak) (hB : Peak B o' 1 peak)
    (he : e = ∑ l ∈ range 240, dim l * (f l * f' l)) (hγ : γ = √peak + √(e - g * g')) (h1 : e ≤ 3.42) (h2 : γ ≤ 0.704) :
    Channel P Q o o' (1 / (0.978 - γ)) := by
  subst he hγ
  --> h1 : ∑ l ∈ range 240, dim l * (f l * f' l) ≤ 3.42
  --> h2 : √peak + √(∑ l ∈ range 240, dim l * (f l * f' l) - g * g') ≤ 0.704
  --> ⊢ Channel P Q o o' (1 / (0.978 - (√peak + √(∑ l ∈ range 240, dim l * (f l * f' l) - g * g'))))
  exact (hA.kron1 hB).channel (fnorm_le_of_sq (p.norm q).le (h1.trans (by norm_num)) (by norm_num)) (p.dist q) h2

end frame

variable (d) in
def Ms : Stack (Hs d) Vs := of fun x => Mm d x.1 x.2

theorem stack_eq (γ γ' : ℕ → ℝ) : (1 : Matrix (Hs d) (Hs d) ℝ) ⊗ₖ tw nv spn γ * Ms d * dg nv spn γ' =
    cols d fun q l p => γ p * mm l p q * γ' q := by
  ext ⟨s, x⟩ y
  --> s : Hs d;  x y : Sp nv spn
  --> ⊢ (… * dg nv spn γ') (s, x) y = cols d (fun q l p => γ p * mm l p q * γ' q) (s, x) y
  refine (congrFun₂ (layer_mul _ _ s) x y).trans ?_
  --> ⊢ (layer (… * Ms d) s * dg nv spn γ') x y = …
  rw [layer_hat]
  --> ⊢ (tw nv spn γ * layer (Ms d) s * dg nv spn γ') x y = cols d (fun q l p => γ p * mm l p q * γ' q) (s, x) y
  simp only [cols, cpl, cg, of_apply, eta_mul_apply, mul_dg_apply, tw_mul_apply, layer, Ms, Mm, ten, tm, sg, rv]
  --> ⊢ (-1) ^ ↑x.snd * γ ↑x.fst * (mm ↑s.fst ↑x.fst ↑y.fst * Numerics.t3 (↑s.fst) (spn ↑x.fst) (spn ↑y.fst) ↑s.snd ↑(Fin.rev x.snd) ↑y.snd) * γ' ↑y.fst = γ ↑x.fst * mm ↑s.fst ↑x.fst ↑y.fst * γ' ↑y.fst * ((-1) ^ ↑x.snd * Numerics.t3 (↑s.fst) (spn ↑x.fst) (sec ↑y.fst / 2) ↑s.snd ↑(Fin.rev x.snd) ↑y.snd)
  ring

variable (F : Facts)

theorem powers_dg (k : ℤ) : powers F k 0 = dg nv spn (gg · ^ k) := rfl

theorem hat_cols (k : ℤ) (u : ℕ → ℕ → ℕ → ℝ) : (powers F).hat (Hs d) k 0 * cols d u = cols d fun q l p => gg p ^ k * u q l p :=
  (dg_cols (fun _ => 1) (gg · ^ k)).trans (by simp)

theorem norm_powers (n : ℕ) : ‖powers F n 0‖ ^ 2 = Numerics.csum (n + 5) := by
  rw [← ip_self, ip_eq_trace, Powers.gram, Numerics.csum, ← sum_Sp, trace_diagonal, ← Nat.cast_add]
  --> ⊢ ∑ i, (powers F).g i ^ ↑(n + n) = ∑ x, cp (n + 5) ↑x.fst
  simp only [zpow_natCast]
  --> ⊢ ∑ x, (powers F).g x ^ (n + n) = ∑ x, cp (n + 5) ↑x.fst
  simp [cp, powers, ← pow_mul, two_mul]

def origin : Vs := ⟨⟨0, (sectorFacts F).1⟩, 0⟩

theorem eq_origin (x : Vs) : x = origin F ↔ x.1.1 = 0 :=
  Sp.ext_iff.trans (and_iff_left_of_imp fun h : x.1.1 = 0 => Nat.lt_one_iff.1 (x.2.2.trans_eq (by rw [h, spn, (sectorFacts F).2.1])))

variable (hd : d = 240)

def plane : Plane (Hs d) Vs where
  K := Em (Wm d) (Mm d)
  U := cols d uu
  D := powers F
  Γ := (powers F).hat _
  tK := K_tr hd
  W := Wm d
  M := Ms d
  o := (con hd, origin F)
  sym := Wm_sym hd
  opB := by
    --> ⊢ Op { K := Em (Wm d) (Mm d), U := cols d uu, D := powers F, Γ := Powers.hat (Hs d) (powers F), tK := ⋯ }.B 1.03
    refine ((below_B F hd).1.op (by norm_num) fun x => ?_).of (by simp only [Corner.B, hat_cols, powers_dg, cols_dg]; rfl) le_rfl
    --> x : Vs  ⊢ Numerics.schur (↑x.fst) 0 ≤ 1.03 ^ 2
    exact ((schurFacts F).2 _ x.1.2).1.trans (pow_le_pow_left₀ (Real.sqrt_nonneg _) ((schurFacts F).1 _ (mem_range.1 (sec_lt F (by simp)))) 2)
  opE X := by
    --> ⊢ ‖enlarge (Wm d) X‖ ≤ 1.15 * ‖X‖
    refine le_of_sq_le_sq ?_ (by positivity)
    --> ⊢ ‖enlarge (Wm d) X‖ ^ 2 ≤ (1.15 * ‖X‖) ^ 2
    rw [enlarge, Em_sq, (Frame.self (hd := hd) (gr_Wm hd)).gram, ip_eq_trace, diagonal_transpose, mul_pow, norm_layers, Finset.mul_sum]
    --> ⊢ ((diagonal fun x => w1 ↑x.fst) * gr (layer X)).trace ≤ ∑ i, 1.15 ^ 2 * ip (layer X i) (layer X i)
    exact sum_le_sum fun s _ => (diagonal_mul ..).trans_le (mul_le_mul_of_nonneg_right
      (((gapFacts F).2.2.2.2.2.2.2.2.2 _ (s.1.2.trans_eq hd)).1.trans (by norm_num)) ((sq_nonneg _).trans (ip_self _).ge))
  opW := (rough_Wm F hd 0).1
  hΓ := rfl
  tM := Matrix.ext fun x y => congrFun₂ (Mm_tr x.1) x.2 y
  hK := rfl
  hU := (stack_eq cc (gg · ^ (-4 : ℤ))).symm
  row k s j := by
    --> ⊢ (powers F).mat k s (con hd, origin F).2 j = if (con hd, origin F).2 = j then 1 else 0
    obtain ⟨-, -, h1, h2, -⟩ := sectorFacts F
    --> h1 : gg 0 = 1;  h2 : minus 0 = 0
    have : rv (origin F) = origin F := (eq_origin F _).2 rfl
    fin_cases s <;> simp only [powers, dg, tw, Fin.zero_eta, Fin.mk_one, one_ne_zero, if_true, if_false, diagonal_apply, of_apply, this] <;>
      exact if_congr .rfl (by simp [origin, sg, h1, h2]) rfl
  top := by
    --> ⊢ 0.998 ≤ Ms d (con hd, origin F) (con hd, origin F).2
    obtain ⟨h0, h1, h2, -⟩ := sectorFacts F
    --> h0 : 0 < nv;  h1 : sec 0 = 0;  h2 : gg 0 = 1
    simpa [Ms, Mm, ten, con, origin, spn, h1, h2, t3_scalar, dim, mm, sgn, xx_eq F, h0] using (normFacts F).1
  n4 := fnorm_le_of_sq ((norm_powers F 4).trans_le (normFacts F).2.1) (by norm_num) (by norm_num)
  n6 := (normFacts F).2.2.trans (norm_powers F 6).ge

theorem plane_eq : (plane F hd).K = Em (Wm d) (Mm d) ∧ (plane F hd).U = cols d uu ∧ (plane F hd).D = powers F ∧
    (plane F hd).Γ = (powers F).hat _ ∧ (plane F hd).M = Ms d := ⟨rfl, rfl, rfl, rfl, rfl⟩

theorem plane_gram (v : ℕ) (s t : Fin 2) (x y : Hs d) : letI X := (plane F hd).Γ (left v - 4) s * (plane F hd).M * (plane F hd).D (right v - 4) t
    ip (layer X x) (layer X y) = if x = y then Numerics.spectrum v x.1 / dim x.1 else 0 := by
  have e (a : ℕ) (s) : (powers F (a - 4) s)ᵀ * powers F (a - 4) s = dg nv spn fun p => cp a p / cp 4 p := by
    refine (Powers.gram ..).trans (congrArg _ (funext fun x => ?_))
    --> x : Vs  ⊢ (powers F).g x ^ (↑a - 4 + (↑a - 4)) = (fun p => cp a p / cp 4 p) ↑x.fst
    have := (gg_mem F (mem_range.2 x.1.2)).1.ne'
    --> this : gg ↑x.fst ≠ 0
    simp only [powers, cp_eq F (mem_range.2 x.1.2), zpow_add₀ this, zpow_sub₀ this, zpow_natCast, pow_right_comm _ 2]
    --> ⊢ gg ↑x.fst ^ a / gg ↑x.fst ^ 4 * (gg ↑x.fst ^ a / gg ↑x.fst ^ 4) = (gg ↑x.fst ^ a) ^ 2 / gg ↑x.fst ^ 10 / ((gg ↑x.fst ^ 4) ^ 2 / gg ↑x.fst ^ 10)
    field_simp
  simp only [layer_mul, plane_eq, Powers.hat, layer_hat, show layer (Ms d) = ten d nv spn mm from rfl]
  --> ⊢ ip ((powers F).mat (↑(left v) - 4) s * ten d nv spn mm x * (powers F).mat (↑(right v) - 4) t) ((powers F).mat (↑(left v) - 4) s * ten d nv spn mm y * (powers F).mat (↑(right v) - 4) t) = …
  rw [ip_comm, ip_mul_right, ip_mul_left, mul_assoc, ← mul_assoc, ← mul_assoc _ᵀ]
  --> ⊢ ip (ten d nv spn mm y) (((powers F).mat (↑(left v) - 4) s)ᵀ * (powers F).mat (↑(left v) - 4) s * ten d nv spn mm x * ((powers F).mat (↑(right v) - 4) t * ((powers F).mat (↑(right v) - 4) t)ᵀ)) = …
  simp only [Powers.tr] at e ⊢
  --> e : ∀ (a : ℕ) (s : Fin 2), (powers F).mat (↑a - 4) s * (powers F).mat (↑a - 4) s = dg nv spn fun p => cp a p / cp 4 p
  --> ⊢ ip (ten d nv spn mm y) ((powers F).mat (↑(left v) - 4) s * (powers F).mat (↑(left v) - 4) s * ten d nv spn mm x * ((powers F).mat (↑(right v) - 4) t * (powers F).mat (↑(right v) - 4) t)) = …
  rw [e, e, dg_ten, ten_dg, ip_comm, ip_ten mm_skew, spectrum_eq F hd (mem_range.2 x.1.2)]
  --> ⊢ (if x = y then (∑ p ∈ range nv, ∑ q ∈ range nv, cp (left v) p / cp 4 p * mm (↑x.fst) p q * (cp (right v) q / cp 4 q) * mm (↑x.fst) p q) / dim ↑x.fst else 0) = if x = y then (∑ p ∈ range nv, ∑ r ∈ range nv, cp (left v) p * (xs (↑x.fst) p r * xs (↑x.fst) p r * cp (right v) r)) / dim ↑x.fst else 0
  congr! 4 with _ p hp q hq
  --> a✝ : x = y;  p : ℕ;  hp : p ∈ range nv;  q : ℕ;  hq : q ∈ range nv
  --> ⊢ … = cp (left v) p * (xs (↑x.fst) p q * xs (↑x.fst) p q * cp (right v) q)
  rw [mul_right_comm, mul_assoc _ (mm ..) (mm ..), mm_mul]
  --> ⊢ cp (left v) p / cp 4 p * (cp 4 p * (xs (↑x.fst) p q * xs (↑x.fst) p q * cp 4 q)) * (cp (right v) q / cp 4 q) = …
  field_simp [(cp_pos F hp 4).ne', (cp_pos F hq 4).ne']

theorem plane_K (v : ℕ) (hv : v < 2) : Rep (Psi d) (Psi d) 1 ((plane F hd).Γ (v - 1) 0 * (plane F hd).K)
    (fun g => (corner F hd g).Γ (v - 1) 0 * (corner F hd g).K) (outside v) := by
  obtain ⟨x, h⟩ := rep_K hd
  --> x : ℝ;  h : Rep (Psi d) (Psi d) 1 (Em (Wm d) (Mm d)) (fun x => block d ↑x) x
  refine ((Rep.of_symm Psi_iso (rep_Γ F hd _) (Powers.tr ..)).mul h).sharp ?_ (sector_K F hd · v hv)
  --> ⊢ ‖(Powers.hat (Hs d) (powers F)).mat (↑v - 1) 0 * Em (Wm d) (Mm d)‖ ^ 2 = ∑ l ∈ range 240, w1 l * Numerics.spectrum v l
  have := (Frame.self (hd := hd) (gr_Wm hd)).norm (.self (f := fun l => Numerics.spectrum v l / dim l) (plane_gram F hd v 0 0))
  --> this : ‖Em (Wm d) (layer ((plane F hd).Γ.mat (↑(left v) - 4) 0 * (plane F hd).M * (plane F hd).D.mat (↑(right v) - 4) 0))‖ ^ 2 = ∑ l ∈ range 240, dim l * (w1 l * (Numerics.spectrum v l / dim l))
  change ‖enlarge (plane F hd).W _‖ ^ 2 = _ at this
  --> this : ‖enlarge (plane F hd).W …‖ ^ 2 = …
  simp only [show (left v - 4 : ℤ) = v - 1 ∧ (right v - 4 : ℤ) = 0 by clear * - hv; decide +revert, Powers.one, Matrix.mul_one, Plane.enlarge_Γ,
    Plane.hK, mul_left_comm (dim _), mul_div_cancel₀ _ (dim_pos _).ne'] at this
  --> this : ‖(plane F hd).Γ.mat (↑v - 1) 0 * (plane F hd).K‖ ^ 2 = ∑ x ∈ range 240, w1 x * Numerics.spectrum v x
  exact this

theorem plane_split : Split (Psi d) Phi (plane F hd).toCorner (corner F hd) (outside 1) (outside 0) :=
  ⟨by simpa using plane_K F hd 1 one_lt_two, plane_K F hd 0 two_pos, rep_U F hd, rep_D F hd, fun k => .of_symm Psi_iso (rep_Γ F hd k) (Powers.tr ..)⟩

theorem plane_H : ‖(plane F hd).H‖ ^ 2 = Numerics.hsq := by
  rw [show (plane F hd).H = (plane F hd).Γ (left 3 - 4) 1 * (plane F hd).M * (plane F hd).D (right 3 - 4) 1 by
    simp [Corner.H, Plane.hU, Matrix.mul_assoc, left, right], norm_layers, Numerics.hsq]
  --> ⊢ ∑ s, ip (layer ((plane F hd).Γ.mat (↑(left 3) - 4) 1 * (plane F hd).M * (plane F hd).D.mat (↑(right 3) - 4) 1) s) (layer ((plane F hd).Γ.mat (↑(left 3) - 4) 1 * (plane F hd).M * (plane F hd).D.mat (↑(right 3) - 4) 1) s) = ∑ l ∈ range 240, Numerics.spectrum 3 l
  simp only [plane_gram, if_true, sum_Hs fun l => Numerics.spectrum 3 l / dim l, mul_div_cancel₀ _ (dim_pos _).ne']
  --> ⊢ ∑ x ∈ range d, Numerics.spectrum 3 x = ∑ x ∈ range 240, Numerics.spectrum 3 x
  rw [hd]

theorem frame0 : Frame hd (layer (plane F hd).P) (layer (plane F hd).P (con hd)) g0 (g0 0) := by
  rw [show (plane F hd).P = (plane F hd).Γ (-1) 1 * (plane F hd).M * (plane F hd).D (-1) 0 by simp [Corner.P, Plane.hU, Matrix.mul_assoc]]
  --> ⊢ Frame hd (layer ((plane F hd).Γ.mat (-1) 1 * (plane F hd).M * (plane F hd).D.mat (-1) 0)) (layer ((plane F hd).Γ.mat (-1) 1 * (plane F hd).M * (plane F hd).D.mat (-1) 0) (con hd)) g0 (g0 0)
  exact .self (plane_gram F hd 2 1 0)

theorem plane_graded : Graded (layer (plane F hd).P) (parity 1) fun x => (-1) ^ (1 * sec x.1) := by
  refine graded_of_even _ _ fun s x y h => ?_
  --> s : Hs d;  x y : Vs;  h : (↑s.fst + sec ↑x.fst + sec ↑y.fst) % 2 ≠ 0
  --> ⊢ layer (plane F hd).P s x y = 0
  simp only [Corner.P, plane_eq, hat_cols, powers_dg, cols_dg]
  --> ⊢ layer (cols d fun q l p => gg p ^ (-3) * uu q l p * gg q ^ 3) s x y = 0
  simp [layer, cols, cpl, uu_supp _ _ _ (mt even_of_bad h)]

theorem con_sq : (Wm d (con hd))ᵀ * Wm d (con hd) = diagonal (w2 ·.1 0) := by
  ext s t
  --> s t : Hs d  ⊢ ((Wm d (con hd))ᵀ * Wm d (con hd)) s t = diagonal (fun x => w2 (↑x.fst) 0) s t
  simpa [ip, ← eq_con hd, Matrix.mul_apply (M := _ᵀ), (Wm_sym hd).s12 (con hd), (Wm_sym hd).s23 _ (con hd), (Wm_sym hd).s12 s,
    (Wm_sym hd).s12 t, diagonal_apply] using ip_Wm hd (if · = 0 then 1 else 0) s t

theorem frame1 : Frame hd (step (Wm d) (layer (plane F hd).P)) (diagonal (w2 ·.1 0) ⊗ₖ layer (plane F hd).P (con hd)) g2 Numerics.ref := by
  have p := frame0 F hd
  --> p : Frame hd (layer (plane F hd).P) (layer (plane F hd).P (con hd)) g0 (g0 0)
  have e1 := (Wm_sym hd).tr _ ▸ con_sq hd
  --> e1 : Wm d (con hd) * Wm d (con hd) = diagonal fun x => w2 (↑x.fst) 0
  have e (s) : ip (Wm d s * Wm d (con hd)) (diagonal (w2 ·.1 0)) = _ :=
    .trans (by simp only [← e1, ip_mul_right, transpose_mul, (Wm_sym hd).tr, mul_assoc]) (ip_Wm hd (w2 · 0) s (con hd))
  --> e : ∀ (s : Hs d), ip (Wm d s * Wm d (con hd)) (diagonal fun x => w2 (↑x.fst) 0) = if s = con hd then ∑ c ∈ range 240, w2 (↑s.fst) c * w2 c 0 else 0
  refine ⟨?_, fun s => ?_, ?_⟩
  --> ⊢ gr (step (Wm d) (layer (plane F hd).P)) = diagonal fun x => g2 ↑x.fst
  · rw [gr_step (Wm_sym hd), p.gram, show psi (Wm d) (diagonal _) = diagonal (g1 ·.1) from Matrix.ext (ip_Wm hd g0)]
    --> ⊢ psi (Wm d) (diagonal fun x => g1 ↑x.fst) = diagonal fun x => g2 ↑x.fst
    exact Matrix.ext (ip_Wm hd g1)
  --> s : Hs d  ⊢ ip (step (Wm d) (layer (plane F hd).P) s) … = if s = con hd then Numerics.ref else 0
  · simp +contextual only [step, ip_sum_left, ip_kron, p.overlap, mul_ite, mul_zero, Fintype.sum_ite_eq', e, ite_mul, zero_mul]
    --> ⊢ (if s = con hd then (∑ x ∈ range 240, w2 (↑(con hd).fst) x * w2 x 0) * g0 0 else 0) = …
    rfl
  --> ⊢ ip … (kroneckerMap (fun x1 x2 => x1 * x2) (diagonal fun x => w2 (↑x.fst) 0) (layer (plane F hd).P (con hd))) = Numerics.ref
  · nth_rw 1 [← e1, ip_kron, p.ref, e, if_pos rfl]
    --> ⊢ (∑ c ∈ range 240, w2 (↑(con hd).fst) c * w2 c 0) * g0 0 = Numerics.ref
    rfl

theorem peak0 {p : ℝ} (h : peak ≤ p) (p0 : 0 ≤ p) (p1 : p ≤ 1) : Peak (layer (plane F hd).P (con hd)) (origin F) 1 p := by
  refine ⟨p0, p1, .mono (.mono ?_ fun x => ((schurFacts F).2 _ x.1.2).2) fun x => by simp only [eq_origin]; /-> x : Vs  ⊢ (if ↑x.fst = 0 then 1 else peak) ≤ if ↑x.fst = 0 then 1 else p -/ split_ifs <;> simp [h]⟩
  --> ⊢ Below (layer (plane F hd).P (con hd)) fun x => Numerics.schur (↑x.fst) 1
  have (u : ℕ → ℕ → ℕ → ℝ) : layer (cols d u) (con hd) = layer (cols d fun q l p => if l = 0 then u q l p else 0) (con hd) := rfl
  simp only [Corner.P, plane_eq, hat_cols, powers_dg, cols_dg]
  --> ⊢ Below (layer (cols d fun q l p => gg p ^ (-3) * uu q l p * gg q ^ 3) (con hd)) fun x => Numerics.schur (↑x.fst) 1
  rw [this]
  --> ⊢ Below (layer (cols d fun q l p => if l = 0 then gg p ^ (-3) * uu q l p * gg q ^ 3 else 0) (con hd)) fun x => Numerics.schur (↑x.fst) 1
  refine .layer (below_cols F hd (by norm_num) (fun q l p h => by simp [uu_supp q l p h]) fun q hq r hr l => ?_).1 _
  --> q : ℕ;  hq : q ∈ range nv;  r : ℕ;  hr : r ∈ range nv;  l : ℕ
  --> ⊢ |if l = 0 then gg r ^ (-3) * uu q l r * gg q ^ 3 else 0| = if 1 * l = 0 then |xs l r q| * cp (5 - 1) r * cp (3 + 1) q else 0
  replace hq := (gg_mem F hq).1
  --> hq : 0 < gg q
  replace hr := (gg_mem F hr).1
  --> hr : 0 < gg r
  norm_num [uu, cc, mm, sgn, cp, abs_ite, abs_div, abs_of_pos hq, abs_of_pos hr]
  --> ⊢ (if l = 0 then (gg r ^ 3)⁻¹ * (gg r ^ 2 * (|xs l r q| / (gg r * gg q)) / gg q ^ 4) * gg q ^ 3 else 0) = if l = 0 then |xs l r q| * (gg r ^ 2)⁻¹ * (gg q ^ 2)⁻¹ else 0
  field_simp

end
end Kg

end

section -- K.Main


/-! Both bounds on the free energy. -/

namespace Kg
open Filter Matrix
open scoped Matrix.Norms.Frobenius
open Numerics (w1 w2 estimate lo hi dim tE tO tF tT opT tk th outside)

section
variable {d : ℕ} (F : Facts) (hd : d = 240) {c : Corner (Hs d × Vs) Vs} (S : Split (Psi d) Phi c (corner F hd) (outside 1) (outside 0))
include S

theorem total_h : |ip c.H (c.E 0 4) + ‖c.E 0 4‖ ^ 2| ≤ th := by
  have (v) (hv) := le_total fun g => sector_drift F hd g v 4 _ _ (.inr ⟨hv, rfl, rfl, rfl⟩)
  --> this : ∀ (v : ℕ), v = 1 ∨ v = 2 → ∑ g, dim (↑g / 2) * ((-1) ^ v * ip ((corner F hd g).E 0 ↑4) ((corner F hd g).Γ.mat 0 0 * (corner F hd g).U * (corner F hd g).D.mat (↑(4 + 2)) 1) + (-1) ^ v * ip ((corner F hd g).E 0 ↑4) ((corner F hd g).E 0 ↑4)) ≤ ∑ g ∈ Finset.range 32, dim (g / 2) * Numerics.both v 4 4 g
  rw [ip_comm, ← ip_self, (S.E 0 4).ip_eq S.H, (S.E 0 4).ip_eq (S.E 0 4), abs_eq_max_neg, max_comm, neg_add]
  --> ⊢ max (-∑ g, dim (↑g / 2) * ip ((corner F hd g).E 0 4) (corner F hd g).H + -∑ g, dim (↑g / 2) * ip ((corner F hd g).E 0 4) ((corner F hd g).E 0 4)) (∑ g, dim (↑g / 2) * ip ((corner F hd g).E 0 4) (corner F hd g).H + ∑ g, dim (↑g / 2) * ip ((corner F hd g).E 0 4) ((corner F hd g).E 0 4)) ≤ th
  refine max_le_max (le_trans ?_ (this 1 (.inl rfl))) (le_trans ?_ (this 2 (.inr rfl))) <;> simp [Corner.H, mul_add, Finset.sum_add_distrib]

theorem total_cube : ‖c.cube‖ ^ 2 - ‖c.E 0 4‖ ^ 2 ≤ Numerics.variance := by
  grw [S.cube.norm le_rfl rfl, Real.sq_sqrt (by unfold dim; positivity), ← ip_self (c.E 0 4), (S.E 0 4).ip_eq (S.E 0 4), Numerics.variance,
    ← le_total (f := fun g => Numerics.ncube g ^ 2 - Numerics.nE 0 4 g ^ 2) fun g => (sector_bounds F hd g).cube]
  --> ⊢ ∑ g, dim (↑g / 2) * ‖(corner F hd g).cube‖ ^ 2 + (outside 1 * outside 1 * outside 1) ^ 2 - ∑ g, dim (↑g / 2) * ip ((corner F hd g).E 0 4) ((corner F hd g).E 0 4) ≤ ∑ g, dim (↑g / 2) * (‖(corner F hd g).cube‖ ^ 2 - ‖(corner F hd g).E 0 4‖ ^ 2) + (outside 1 ^ 3) ^ 2
  simp only [ip_self, mul_sub, Finset.sum_sub_distrib]
  --> ⊢ … - ∑ x, dim (↑x / 2) * ‖(corner F hd x).E 0 4‖ ^ 2 ≤ ∑ x, dim (↑x / 2) * ‖(corner F hd x).cube‖ ^ 2 - ∑ x, dim (↑x / 2) * ‖(corner F hd x).E 0 4‖ ^ 2 + (outside 1 ^ 3) ^ 2
  linarith only

theorem total_k : |c.k| ≤ tk := by
  grw [S.k_eq, Finset.abs_sum_le_sum_abs]
  --> ⊢ ∑ i, |dim (↑i / 2) * (corner F hd i).k| ≤ tk
  simp only [abs_mul, abs_of_pos (dim_pos _)]
  --> ⊢ ∑ x, dim (↑x / 2) * |(corner F hd x).k| ≤ tk
  exact le_total fun g => (sector_bounds F hd g).k

theorem total_T : ‖c.T‖ ≤ tT ∧ Op c.T opT :=
  have B (g) := (sector_bounds F hd g).T
  ⟨S.T.norm (le_total fun g => nsq (B g)) rfl,
    .sqrt (.of_norm ((S.T.tr.mul S.T).norm (le_total fun g => nsq (nmul (ntr (B g)) (B g))) rfl))⟩

end

theorem trial {d : ℕ} (F : Facts) (hd : d = 240) : Trial (Wm d) (parity 1) lo hi := by
  obtain ⟨e0, e1, e2, g0, g1, g2, near, p0, p1, hw⟩ := gapFacts F
  --> e0 : Numerics.e00 ≤ 3.42;  e1 : Numerics.e10 ≤ 3.42;  e2 : Numerics.e11 ≤ 3.42
  --> g0 : Numerics.gap0 ≤ 0.704;  g1 : Numerics.gap1 ≤ 0.704;  g2 : Numerics.gap2 ≤ 0.704
  --> near : √(∑ l ∈ Finset.range 240, dim l * (w1 l * Numerics.g0 l) - w1 0 * Numerics.g0 0) ≤ 0.33
  --> p0 : 103e-4 ≤ Numerics.peak;  p1 : Numerics.peak ≤ 0.101
  --> hw : ∀ l < 240, w1 l ≤ 1.32 ∧ w2 l 0 ≤ if l = 0 then 1 else 0.101
  obtain ⟨t1, t2, t3, small⟩ := smallFacts F
  --> t1 : tE 0 2 ≤ 1e-24;  t2 : tO 2 ≤ 1e-10;  t3 : tT ≤ 1e-11
  --> small : hi + tE 0 4 ^ 2 ≤ 1e-56 ∧ tO 3 + tF + Numerics.tKF + Numerics.delta ≤ 1e-25 ∧ Numerics.tL ≤ 1e-13 ∧ 0 ≤ Numerics.variance
  replace hw (s : Hs d) := (hw _ (s.1.2.trans_eq hd)).2
  --> hw : ∀ (s : Hs d), w2 (↑s.fst) 0 ≤ if ↑s.fst = 0 then 1 else 0.101
  simp only [← eq_con hd] at hw
  --> hw : ∀ (s : Hs d), w2 (↑s.fst) 0 ≤ if s = con hd then 1 else 0.101
  have f0 := frame0 F hd
  --> f0 : Frame hd (layer (plane F hd).P) (layer (plane F hd).P (con hd)) Numerics.g0 (Numerics.g0 0)
  have f1 := frame1 F hd
  --> f1 : Frame hd (step (Wm d) (layer (plane F hd).P)) (kroneckerMap (fun x1 x2 => x1 * x2) (diagonal fun x => w2 (↑x.fst) 0) (layer (plane F hd).P (con hd))) Numerics.g2 Numerics.ref
  have b := Below.of_diag (con_sq hd)
  --> b : Below (Wm d (con hd)) fun x => w2 (↑x.fst) 0
  have k0 := peak0 F hd le_rfl (by linarith only [p0]) (by linarith only [p1])
  --> k0 : Peak (layer (plane F hd).P (con hd)) (origin F) 1 Numerics.peak
  have k1 := Peak.kron1 (A := diagonal (w2 ·.1 0)) (o := con hd) ⟨k0.1, k0.2.1,
    (Below.of_diag (by rw [diagonal_transpose, diagonal_mul_diagonal])).mono fun s => by
      --> s : Hs d  ⊢ w2 (↑s.fst) 0 * w2 (↑s.fst) 0 ≤ if s = con hd then 1 else Numerics.peak
      have := b.nonneg s
      --> this : 0 ≤ w2 (↑s.fst) 0
      grw [← sq, hw]
      --> ⊢ (if s = con hd then 1 else 0.101) ^ 2 ≤ if s = con hd then 1 else Numerics.peak
      split_ifs <;> linarith only [p0]⟩ k0
  --> k1 : Peak (kroneckerMap (fun x1 x2 => x1 * x2) (diagonal fun x => w2 (↑x.fst) 0) (layer (plane F hd).P (con hd))) (con hd, origin F) 1 Numerics.peak
  have k2 : Peak (enlarge (plane F hd).W (plane F hd).P) (con hd, origin F) 1.83 0.48 := ⟨by norm_num, by norm_num,
    ((Peak.kron1 ⟨by norm_num, by norm_num, b.mono hw⟩ (peak0 F hd p1 (by norm_num) (by norm_num))).2.2.near
      (((Frame.self (gr_Wm hd)).dist f0).trans near)).mono fun _ => by split_ifs <;> norm_num⟩
  have S := plane_split F hd
  --> S : Split (Psi d) Phi (plane F hd).toCorner (corner F hd) (outside 1) (outside 0)
  have B := sector_bounds F hd
  --> B : ∀ (g : Fin 32), (corner F hd g).Bounds ↑g
  have T := total_T F hd S
  --> T : ‖(plane F hd).T‖ ≤ tT ∧ Op (plane F hd).T opT
  have E (k l : ℤ) (i j) (h) : _ ≤ tE i j := (S.E k l).total fun g => sector_E F hd g i j h
  --> E : ∀ (k l : ℤ) (i j : ℕ), i < 2 ∧ (0 < j ∧ j < 5) ∧ k = -↑i ∧ l = ↑j → ‖(plane F hd).E k l‖ ≤ tE i j
  have O (k : ℤ) (i) (h) : _ ≤ tO i := (S.O k k).total fun g => sector_O F hd g i i h
  --> O : ∀ (k : ℤ) (i : ℕ), i < 4 ∧ i < 4 ∧ (k = ↑i ∧ k = ↑i ∨ k = ↑i ∧ k = ↑i) → ‖(plane F hd).O k k‖ ≤ tO i
  have nF : _ ≤ tF := S.F.total fun g => (B g).F
  --> nF : ‖(plane F hd).F‖ ≤ tF
  have nKF : _ ≤ Numerics.tKF := Plane.nKF (S.FP.total fun g =>
    nmul (((Powers.op _ 0 1).rmul (B g).F).trans (one_mul _).le) (ntr (Real.le_sqrt_of_sq_le (sector_P F hd g).le)))
  --> nKF : ‖(plane F hd).Γ.mat (-1) 0 * (plane F hd).K * (plane F hd).Γ.mat (-1) 1 * turn (plane F hd).F‖ ≤ Numerics.tKF
  have nY : _ ≤ Numerics.tY := S.nY.total fun g => (B g).Y
  --> nY : ‖(plane F hd).Y‖ ≤ Numerics.tY
  have nq := S.quart.norm (y := Numerics.oT * Numerics.oT) (le_total (f := (Numerics.nquart · ^ 2)) fun g => nsq (B g).quart)
    (by rw [Numerics.oT]; /-> ⊢ outside 0 * (outside 1 * outside 1) * outside 0 = outside 0 * outside 1 * (outside 0 * outside 1) -/ ring)
  --> nq : ‖(plane F hd).quart‖ ≤ √(∑ g ∈ Finset.range 32, dim (g / 2) * Numerics.nquart g ^ 2 + (Numerics.oT * Numerics.oT) ^ 2)
  have nf : _ ≤ Numerics.tf := (congrArg₂ (|· - ·|) (plane_H F hd) (norm_powers F 6)).le
  --> nf : |‖(plane F hd).H‖ ^ 2 - ‖(powers F).mat (↑6) 0‖ ^ 2| ≤ Numerics.tf
  refine (plane F hd).trial (plane_graded F hd) (f0.channel f0 k0 k0 Numerics.e00.eq_1 Numerics.gap0.eq_1 e0 g0)
    (f1.channel f0 k1 k0 Numerics.e10.eq_1 Numerics.gap1.eq_1 e1 g1) (f1.channel f1 k1 k1 Numerics.e11.eq_1 Numerics.gap2.eq_1 e2 g2) k2
    ⟨(E 0 2 0 2 (by decide)).trans t1, (O 2 2 (by decide)).trans t2, T.1.trans t3⟩ (O 3 3 (by decide)) (E 0 4 0 4 (by decide)) nF nKF nY ?_ T.2
    (total_cube F hd S) Numerics.tcube.eq_1 ?_ nf (total_h F hd S) (total_k F hd S)
    Numerics.second0.eq_1 Numerics.second1.eq_1 Numerics.second2.eq_1 Numerics.lo.eq_1 Numerics.hi.eq_1 small
  --> ⊢ 1.15 * ‖(plane F hd).E (-1) 2‖ ≤ Numerics.tL
  · grw [Numerics.tL, E (-1) 2 1 2 (by decide)]
  --> ⊢ ‖(plane F hd).quart‖ + 2.06 * Numerics.tKF + 2.72 * opT * Numerics.tL + (1.36 * Numerics.tL) ^ 2 ≤ Numerics.delta
  · grw [Numerics.delta, nq]

theorem seed {d : ℕ} (F : Facts) (hd : d = 240) : Seed (Wm d) (parity 1) lo hi where
  sym := Wm_sym hd
  graded := graded_Wm 1
  plain := (funext (by simp [parity]) : parity 0 = (1 : Hs d → ℝ)) ▸ (rough_Wm F hd 0).2.mono (by norm_num [Numerics.growth])
  twisted := (rough_Wm F hd 1).2.mono (by norm_num [Numerics.growth])
  trial := trial F hd
  small := (finalFacts F).2.2.2.1

theorem eventually_bounds (F : Facts) : ∀ᶠ L : ℕ in atTop, ∀ [NeZero L],
    Real.log (Problem.partition L) / (3 * (L : ℝ) ^ 2) ∈ Set.Icc (estimate - 0.34 * lo) (estimate + 0.168 * hi) := by
  obtain ⟨d, hd⟩ : ∃ d : ℕ, d = 240 := ⟨_, rfl⟩
  have : Nonempty (Hs d) := ⟨con hd⟩
  have hc := seed F hd
  --> hc : Seed (Wm d) (parity 1) lo hi
  obtain ⟨l0, l1, h0, h1, -⟩ := finalFacts F
  --> l0 : 1e-75 ≤ lo;  l1 : lo ≤ 1e-50;  h0 : 1e-75 ≤ hi;  h1 : hi ≤ 1e-55
  generalize lo = x, hi = y at hc l0 l1 h0 h1
  --> x y : ℝ;  hc : Seed (Wm d) (parity 1) x y;  l0 : 1e-75 ≤ x;  l1 : x ≤ 1e-50;  h0 : 1e-75 ≤ y
  --> h1 : y ≤ 1e-55
  --> ⊢ ∀ᶠ (L : ℕ) in atTop, ∀ [inst : NeZero L], … ∈ Set.Icc (estimate - 0.34 * x) (estimate + 0.168 * y)
  obtain ⟨C, C0, up⟩ := growth_upper (Wm_sym hd) 256 (by norm_num) (by linarith) (hc.bootstrap h0)
  --> C : ℝ;  C0 : 0 < C
  --> up : ∀ (L : ℕ), L ≠ 0 → (Tm (Wm d) L ^ L).trace ^ 2 ≤ (C * (1 + 1.005 * y) ^ L) ^ L
  have big (c : ℝ) : ∀ᶠ L : ℕ in atTop, c ≤ L := tendsto_natCast_atTop_atTop.eventually_ge_atTop c
  filter_upwards [hc.trial.growth_lower (by linarith) (by linarith), big 1e90, big (1e90 * Real.log C)] with L low b1 b2 hL
  --> L : ℕ;  low : (((1 - 1.01 * x) ^ L) ^ 2) ^ L ≤ (Tm (Wm d) L ^ (L + L)).trace;  b1 : 1e90 ≤ ↑L
  --> b2 : 1e90 * Real.log C ≤ ↑L;  hL : NeZero L
  obtain ⟨t0, m1, m2⟩ := model hd L
  --> t0 : 0 < (Tm (Wm d) L ^ L).trace
  --> m1 : |Real.log (Problem.partition L) - Real.log (Tm (Wm d) L ^ L).trace - ↑L ^ 2 * (2 * (3 + Real.log Numerics.kap))| ≤ ↑L ^ 2 * 4e-80
  --> m2 : Real.log (Tm (Wm d) L ^ (L + L)).trace ≤ Real.log ((Tm (Wm d) L ^ L).trace ^ 2) + ↑L * 20
  have L0 : (0 : ℝ) < L := by linarith
  have p0 : 0 < 1 - 1.01 * x := by linarith
  have q0 : 0 < 1 + 1.005 * y := by linarith
  have p1 : -1.011 * x ≤ Real.log (1 - 1.01 * x) := by
    grw [← Real.one_sub_inv_le_log_of_pos p0, le_sub_comm, inv_le_iff_one_le_mul₀ p0]
    --> ⊢ 1 ≤ (1 - -1.011 * x) * (1 - 1.01 * x)
    nlinarith only [l0, l1]
  have q1 := Real.log_le_sub_one_of_pos q0
  --> q1 : Real.log (1 + 1.005 * y) ≤ 1 + 1.005 * y - 1
  replace up := Real.log_le_log (pow_pos t0 2) (up L hL.1)
  --> up : Real.log ((Tm (Wm d) L ^ L).trace ^ 2) ≤ Real.log ((C * (1 + 1.005 * y) ^ L) ^ L)
  replace low := (Real.log_le_log (by positivity) low).trans m2
  --> low : Real.log ((((1 - 1.01 * x) ^ L) ^ 2) ^ L) ≤ Real.log ((Tm (Wm d) L ^ L).trace ^ 2) + ↑L * 20
  simp only [Real.log_pow, Real.log_mul C0.ne' (pow_pos q0 L).ne'] at up low
  --> up : ↑2 * Real.log (Tm (Wm d) L ^ L).trace ≤ ↑L * (Real.log C + ↑L * Real.log (1 + 1.005 * y))
  --> low : ↑L * (↑2 * (↑L * Real.log (1 - 1.01 * x))) ≤ ↑2 * Real.log (Tm (Wm d) L ^ L).trace + ↑L * 20
  rw [abs_le] at m1
  --> m1 : -(↑L ^ 2 * 4e-80) ≤ … ∧ Real.log (Problem.partition L) - Real.log (Tm (Wm d) L ^ L).trace - ↑L ^ 2 * (2 * (3 + Real.log Numerics.kap)) ≤ ↑L ^ 2 * 4e-80
  have L2 {a b : ℝ} (h : a ≤ b) := mul_le_mul_of_nonneg_left h (sq_nonneg (L : ℝ))
  --> L2 : ∀ {a b : ℝ}, a ≤ b → ↑L ^ 2 * a ≤ ↑L ^ 2 * b
  rw [Set.mem_Icc, le_div_iff₀ (by positivity), div_le_iff₀ (by positivity), estimate]
  --> ⊢ (2 * (3 + Real.log Numerics.kap) / 3 - 0.34 * x) * (3 * ↑L ^ 2) ≤ Real.log (Problem.partition L) ∧ Real.log (Problem.partition L) ≤ (2 * (3 + Real.log Numerics.kap) / 3 + 0.168 * y) * (3 * ↑L ^ 2)
  constructor
  --> ⊢ (2 * (3 + Real.log Numerics.kap) / 3 - 0.34 * x) * (3 * ↑L ^ 2) ≤ Real.log (Problem.partition L)
  · linarith only [m1.1, low, L2 zero_le_one, L2 l0, L2 p1, mul_le_mul_of_nonneg_left b1 L0.le]
  --> ⊢ Real.log (Problem.partition L) ≤ (2 * (3 + Real.log Numerics.kap) / 3 + 0.168 * y) * (3 * ↑L ^ 2)
  · linarith only [m1.2, up, L2 zero_le_one, L2 h0, L2 q1, mul_le_mul_of_nonneg_left b2 L0.le]

theorem value_bounds (F : Facts) : value ∈ Set.Icc (estimate - 0.34 * lo) (estimate + 0.168 * hi) := by
  have h := ((tendsto_add_atTop_nat 1).eventually (eventually_bounds F)).mono fun _ h => @h inferInstance
  --> h : ∀ᶠ (x : ℕ) in atTop, Real.log (Problem.partition (x + 1)) / (3 * ↑(x + 1) ^ 2) ∈ Set.Icc (estimate - 0.34 * lo) (estimate + 0.168 * hi)
  simp only [Nat.cast_succ] at h
  --> h : ∀ᶠ (x : ℕ) in atTop, … / (3 * (↑x + 1) ^ 2) ∈ …
  obtain ⟨low, up⟩ := eventually_and.1 h
  --> low : ∀ᶠ (x : ℕ) in atTop, estimate - 0.34 * lo ≤ Real.log (Problem.partition (x + 1)) / (3 * (↑x + 1) ^ 2)
  --> up : ∀ᶠ (x : ℕ) in atTop, Real.log (Problem.partition (x + 1)) / (3 * (↑x + 1) ^ 2) ≤ estimate + 0.168 * hi
  exact ⟨le_limsup_of_frequently_le low.frequently (isBoundedUnder_of_eventually_le up),
    limsup_le_of_le (isCoboundedUnder_le_of_eventually_le _ low) up⟩

end Kg

end

section -- K.Low


theorem main : Facts → Lower (0.81695005215265234056644739842901068328533011314070277656491710900132038770790) :=
  fun F => (Kg.finalFacts F).2.2.2.2.1.trans (Kg.value_bounds F).1

end
```

## Numerical facts for the upper bound

These assertions were checked in ball arithmetic. The proof assumes them, as the proposition `Facts` about exact real numbers, with their definitions in the namespace `Numerics`. A body of `...` stands for an array in the certificate.

```python
# Left out here: 1305 repetitive lines, which define bino, fac, sb, dim, skew, trip, theta, t3, t3first, t3last, six, fh and more.
```

The certificate's arrays, by value or by size: cnt: 32; sec: 6823; gD: 6 × 6823; minus: 6823; costD: 6 × 6823; nearD: 32 × 16 × 6823; pivotD: 2 × 32 × 16 × 6823; limitD: 32 × 16 × 427; probeD: 2 × 6823; featureD: 16 × 6823; layerD: 2 × 16 × 128; thresholdD: 1024; frequencyD: 327680; streamD: 9781399; lev: 121; xD: 4 × 16 × 16 × 16 × 16.

The calls to `show` printed:

```text
[2.538723281397960072981818 +/- 4.72e-25]
[6.552481198585371964787319e-12 +/- 3.12e-37]
[2.020108648071210834911554 +/- 3.95e-25]
[0.0007252550225910087699992440 +/- 2.47e-29]
[1.252000952260691779883715 +/- 2.77e-25]
[1.126656863904515789453889e-10 +/- 3.25e-35]
[0.9999798951550786796360626 +/- 1.15e-26]
[7.079567826726571764611391e-10 +/- 2.48e-35]
[1.025882896435348357044859 +/- 1.43e-25]
[9.185364586863890413321141e-11 +/- 8.62e-37]
[0.9999800202037505414409679 +/- 3.61e-26]
[5.336247972540182296024404e-10 +/- 3.90e-35]
[1.022794311072090067682439 +/- 4.70e-25]
[3.334318851998615948933081 +/- 4.35e-25]
[0.3747691670344377018603051 +/- 2.51e-26]
[0.5489353452251752766650922 +/- 2.19e-26]
[0.6954293989716131400404617 +/- 4.34e-26]
[0.3216781257018437441144492 +/- 2.89e-26]
[-9.363352709384396654311699e-97 +/- 3.81e-94]
[1.196184620768924429090829e-74 +/- 2.82e-95]
[1.196184620716792067798068e-74 +/- 2.82e-95]
[4.248714394035169882609893e-74 +/- 4.37e-94]
[0.8169500521526523405664474 +/- 1.58e-27]
[1.207583988321090935306195e-72 +/- 8.75e-94]
```

## Proof for the upper bound

What is the same as in the lower bound's proof, or nearly so, is left out.

```lean
-- Left out here: 886 repetitive declarations (alt, alt_congr, alt_zero, …, value_bounds).
section


theorem main : Facts → Upper (0.81695005215265234056644739842901068328533011314070277656491710900132038792523) :=
  fun F => (Kg.value_bounds F).2.trans (Kg.finalFacts F).2.2.2.2.2

end
```
